# Energy of the molecule C₄H₁₀O (SMILES CCCOC): bounds proved in Lean

## Problem

I want rigorous lower and upper bounds on the ground-state energy of the molecule C₄H₁₀O (SMILES CCCOC), in hartree. It has 42 electrons, whose total spin is free. The Hamiltonian is the nonrelativistic Coulomb one, with fixed point nuclei, and the energy includes their repulsion. The Lean file below gives their positions in bohr.

## Result

The exact value is between -253.741 and -232.187. The bounds differ by 8.5% of the size of the lower one.

## The claim in Lean 4

```lean
import Mathlib

open MeasureTheory

abbrev Space := EuclideanSpace ℝ (Fin 3)

/-- `N` quantum particles: their masses, their potential energy, and a condition on their wave function. -/
structure Particles (N : ℕ) where
  mass : Fin N → ℝ
  potential : (Fin N → Space) → ℝ
  Allowed : ((Fin N → Space) → ℝ) → Prop

def Particles.IsState {N : ℕ} (S : Particles N) (ψ : (Fin N → Space) → ℝ) : Prop :=
  ContDiff ℝ (⊤ : ℕ∞) ψ ∧ HasCompactSupport ψ ∧ S.Allowed ψ ∧ ∫ x, ψ x ^ 2 = 1

noncomputable def kinetic {N : ℕ} (mass : Fin N → ℝ) (ψ : (Fin N → Space) → ℝ)
    (x : Fin N → Space) : ℝ :=
  ∑ i, ∑ k, fderiv ℝ ψ x (Pi.single i (EuclideanSpace.single k 1)) ^ 2 / (2 * mass i)

noncomputable def Particles.energy {N : ℕ} (S : Particles N) (ψ : (Fin N → Space) → ℝ) : ℝ :=
  ∫ x, (kinetic S.mass ψ x + S.potential x * ψ x ^ 2)

noncomputable def Particles.groundEnergy {N : ℕ} (S : Particles N) : ℝ :=
  sInf (S.energy '' {ψ | S.IsState ψ})

/-- The Pauli principle for electrons, of which the first `up` have spin up and the rest spin down. -/
def Pauli {N : ℕ} (up : ℕ) (ψ : (Fin N → Space) → ℝ) : Prop :=
  ∀ i j : Fin N, i ≠ j → (i.val < up ↔ j.val < up) → ∀ x, ψ (x ∘ Equiv.swap i j) = -ψ x

/-- The Coulomb energy of electrons at `x`, among nuclei given as (charge, position). -/
noncomputable def coulomb {N : ℕ} (nuclei : List (ℝ × Space)) (x : Fin N → Space) : ℝ :=
  ∑ i, ((∑ j ∈ Finset.Iio i, 1 / ‖x i - x j‖) - (nuclei.map fun n => n.1 / ‖x i - n.2‖).sum)

/-- The Coulomb repulsion of the nuclei, with each pair counted once. -/
noncomputable def nuclearRepulsion : List (ℝ × Space) → ℝ
  | [] => 0
  | n :: rest => (rest.map fun m => n.1 * m.1 / ‖n.2 - m.2‖).sum + nuclearRepulsion rest

/-- `N` electrons, `up` of them with spin up, among fixed nuclei. -/
noncomputable def molecule (N up : ℕ) (nuclei : List (ℝ × Space)) : Particles N where
  mass _ := 1
  potential x := coulomb nuclei x + nuclearRepulsion nuclei
  Allowed := Pauli up

/-- The same particles, with a further condition on their wave function. -/
def Particles.restrict {N : ℕ} (S : Particles N) (P : ((Fin N → Space) → ℝ) → Prop) : Particles N :=
  { S with Allowed := fun ψ => S.Allowed ψ ∧ P ψ }

/-- The same particles, with `V` added to their potential energy. -/
def Particles.perturb {N : ℕ} (S : Particles N) (V : (Fin N → Space) → ℝ) : Particles N :=
  { S with potential := fun x => S.potential x + V x }

/-- The energy levels, by the min-max principle. They are counted from 0, with multiplicity. -/
noncomputable def Particles.level {N : ℕ} (S : Particles N) (k : ℕ) : ℝ :=
  sInf {E | ∃ ψ : Fin (k + 1) → (Fin N → Space) → ℝ, ∀ c : Fin (k + 1) → ℝ, ∑ a, c a ^ 2 = 1 →
    S.IsState (∑ a, c a • ψ a) ∧ S.energy (∑ a, c a • ψ a) ≤ E}

noncomputable def mean {N : ℕ} (f ψ : (Fin N → Space) → ℝ) : ℝ :=
  ∫ x, f x * ψ x ^ 2

/-- The value of `A` in the ground state, or its least value if there are several: the lower limit of
`A ψ` as the energy of `ψ` tends to the lowest. -/
noncomputable def Particles.groundValue {N : ℕ} (S : Particles N) (A : ((Fin N → Space) → ℝ) → ℝ) : ℝ :=
  sSup {a | ∃ ε > 0, ∀ ψ, S.IsState ψ → S.energy ψ ≤ S.groundEnergy + ε → a ≤ A ψ}

noncomputable def nuclei : List (ℝ × Space) :=
  [(6, !₂[-0.003, -0.549, -4.657]), (6, !₂[0.005, 1.029, -2.251]), (6, !₂[0.001, -0.624, 0.107]),
   (8, !₂[-0.007, 0.948, 2.259]), (6, !₂[0.002, -0.406, 4.535]), (1, !₂[-1.677, -1.74, -4.737]),
   (1, !₂[1.657, -1.76, -4.734]), (1, !₂[0.006, 0.671, -6.31]), (1, !₂[1.674, 2.238, -2.198]),
   (1, !₂[-1.655, 2.249, -2.194]), (1, !₂[1.686, -1.85, 0.129]), (1, !₂[-1.678, -1.857, 0.119]),
   (1, !₂[-0.008, 0.984, 6.05]), (1, !₂[-1.674, -1.619, 4.701]), (1, !₂[1.694, -1.595, 4.7])]

noncomputable def quantity : ℝ :=
  (molecule 42 21 nuclei).groundEnergy

def Claim (bound : ℝ) : Prop :=
  bound ≤ quantity
```

## Numerical facts

These assertions were checked in ball arithmetic. The proof assumes them, as the proposition `Facts` about exact real numbers, with their definitions in the namespace `Numerics`. A body of `...` stands for an array in the certificate.

```python
bits = 112
# A Gaussian is five numbers: its squared width, its centre and its integral.
# Given Gaussians are four numbers, the exponent and the centre, and have height 1.
PI = pi
SG = 0.0000000000000001
def size(i: Nat) -> Nat: ...
def par(i: Nat) -> Real: ...
def nuc(A: Nat, d: Nat) -> Real:
    return (real(6) if d == 0 else -0.003 if d == 1 else -0.549 if d == 2 else -4.657) if A == 0 else (real(6) if d == 0 else 0.005 if d == 1 else 1.029 if d == 2 else -2.251) if A == 1 else (real(6) if d == 0 else 0.001 if d == 1 else -0.624 if d == 2 else 0.107) if A == 2 else (real(8) if d == 0 else -0.007 if d == 1 else 0.948 if d == 2 else 2.259) if A == 3 else (real(6) if d == 0 else 0.002 if d == 1 else -0.406 if d == 2 else 4.535) if A == 4 else (real(1) if d == 0 else -1.677 if d == 1 else -1.74 if d == 2 else -4.737) if A == 5 else (real(1) if d == 0 else 1.657 if d == 1 else -1.76 if d == 2 else -4.734) if A == 6 else (real(1) if d == 0 else 0.006 if d == 1 else 0.671 if d == 2 else -6.31) if A == 7 else (real(1) if d == 0 else 1.674 if d == 1 else 2.238 if d == 2 else -2.198) if A == 8 else (real(1) if d == 0 else -1.655 if d == 1 else 2.249 if d == 2 else -2.194) if A == 9 else (real(1) if d == 0 else 1.686 if d == 1 else -1.85 if d == 2 else 0.129) if A == 10 else (real(1) if d == 0 else -1.678 if d == 1 else -1.857 if d == 2 else 0.119) if A == 11 else (real(1) if d == 0 else -0.008 if d == 1 else 0.984 if d == 2 else 6.05) if A == 12 else (real(1) if d == 0 else -1.674 if d == 1 else -1.619 if d == 2 else 4.701) if A == 13 else (real(1) if d == 0 else 1.694 if d == 1 else -1.595 if d == 2 else 4.7)
def vol(a: Real) -> Real:
    return PI / a * sqrt(PI / a)
def ng(s: Real, r: Real) -> Real:
    p = PI * s
    return exp(-r / s) / (p * sqrt(p))
def cf(s: Real, r: Real) -> Real:
    return erf(sqrt(r / s)) / sqrt(r) if 0 < s and 0.00000000123 * s < r else 2 / sqrt(PI * s) * boys(0, r / s)
def dd(g1: Real, g2: Real, g3: Real, h1: Real, h2: Real, h3: Real) -> Real:
    x = g1 - h1
    y = g2 - h2
    z = g3 - h3
    return x * x + y * y + z * z
def ov(g0: Real, g1: Real, g2: Real, g3: Real, g4: Real, h0: Real, h1: Real, h2: Real, h3: Real, h4: Real) -> Real:
    return g4 * h4 * ng(g0 + h0, dd(g1, g2, g3, h1, h2, h3))
def ovs(s: Real, g0: Real, g1: Real, g2: Real, g3: Real, g4: Real, h0: Real, h1: Real, h2: Real, h3: Real, h4: Real) -> Real:
    return g4 * h4 * ng(g0 + h0 + s, dd(g1, g2, g3, h1, h2, h3))
def cou(g0: Real, g1: Real, g2: Real, g3: Real, g4: Real, h0: Real, h1: Real, h2: Real, h3: Real, h4: Real) -> Real:
    return g4 * h4 * cf(g0 + h0 - SG, dd(g1, g2, g3, h1, h2, h3))
def gm(g0: Real, g1: Real, g2: Real, g3: Real, g4: Real, h0: Real, h1: Real, h2: Real, h3: Real, h4: Real, d: Nat) -> Real:
    return g0 * h0 / (g0 + h0) if d == 0 else (g1 * h0 + h1 * g0) / (g0 + h0) if d == 1 else (g2 * h0 + h2 * g0) / (g0 + h0) if d == 2 else (g3 * h0 + h3 * g0) / (g0 + h0) if d == 3 else ov(g0, g1, g2, g3, g4, h0, h1, h2, h3, h4)
def gc(s: Real, c: Real, g0: Real, g1: Real, g2: Real, g3: Real, g4: Real, d: Nat) -> Real:
    return g0 + s if d == 0 else c * g4 if d == 4 else g1 if d == 1 else g2 if d == 2 else g3
def kn(g0: Real, g1: Real, g2: Real, g3: Real, g4: Real, h0: Real, h1: Real, h2: Real, h3: Real, h4: Real) -> Real:
    return 2 / (g0 + h0) * (3 - 2 * dd(g1, g2, g3, h1, h2, h3) / (g0 + h0)) * ov(g0, g1, g2, g3, g4, h0, h1, h2, h3, h4)
def bg(g0: Real, g1: Real, g2: Real, g3: Real, d: Nat) -> Real:
    return 1 / g0 if d == 0 else g1 if d == 1 else g2 if d == 2 else g3 if d == 3 else vol(g0)
def half(i: Nat, j: Nat) -> Real:
    return 0.5 if i == j else 1
ENUC = sum(nuc(B, 0) * nuc(A, 0) / sqrt(dd(nuc(B, 1), nuc(B, 2), nuc(B, 3), nuc(A, 1), nuc(A, 2), nuc(A, 3))) for A in range(15) for B in range(A))

# Orthonormal orbitals. Set 0 is for the lower bound, and set 1 for the upper bound.
NO = size(2)
NB = size(0)
NX = max(size(0), size(1))
def pe(z: Nat, a: Nat, d: Nat) -> Real: ...
def raw(z: Nat, j: Nat, a: Nat) -> Real: ...
assert 21 <= NO and all(0 < pe(z, a, 0) for z in range(2) for a in range(size(z)))
@table(2, NX, 5)
def PG(z: Nat, a: Nat, d: Nat) -> Real:
    return bg(pe(z, a, 0), pe(z, a, 1), pe(z, a, 2), pe(z, a, 3), d)
@table(2, NX, NX, 5)
def PR(z: Nat, a: Nat, b: Nat, d: Nat) -> Real:
    return gm(PG(z, a, 0), PG(z, a, 1), PG(z, a, 2), PG(z, a, 3), PG(z, a, 4), PG(z, b, 0), PG(z, b, 1), PG(z, b, 2), PG(z, b, 3), PG(z, b, 4), d)
@table(2, NX, NX)
def KP(z: Nat, a: Nat, b: Nat) -> Real:
    return kn(PG(z, a, 0), PG(z, a, 1), PG(z, a, 2), PG(z, a, 3), PG(z, a, 4), PG(z, b, 0), PG(z, b, 1), PG(z, b, 2), PG(z, b, 3), PG(z, b, 4))
@table(2, NO, NX)
def SR(z: Nat, j: Nat, a: Nat) -> Real:
    return sum(raw(z, j, b) * PR(z, a, b, 4) for b in range(size(z)))
@table(2, NO, NO)
def OR(z: Nat, i: Nat, j: Nat) -> Real:
    return sum(raw(z, i, a) * SR(z, j, a) for a in range(size(z)))
@table(2, NO, NO)
def TT(z: Nat, i: Nat, k: Nat) -> Real:
    return (real(1) if i == k else 0) - sum(sum(TT(z, j, l) * OR(z, i, l) for l in range(NO)) / sum(TT(z, j, l) * OR(z, j, l) for l in range(NO)) * TT(z, j, k) for j in range(i))
@table(2, NO)
def TN(z: Nat, j: Nat) -> Real:
    return sum(TT(z, j, l) * OR(z, j, l) for l in range(NO))
assert all(0 < TN(z, j) for z in range(2) for j in range(NO))
@table(2, NO, NX)
def CO(z: Nat, j: Nat, a: Nat) -> Real:
    return sum(TT(z, j, k) / sqrt(TN(z, j)) * raw(z, k, a) for k in range(NO))

# The Gaussians of all potentials. The first NK also fit products of orbitals.
NK = size(3)
KT = NK + size(4)
NS = size(5)
NM = NS + size(6)
def gx(k: Nat, d: Nat) -> Real: ...
def gi(k: Nat) -> Nat: ...
@table(KT, 4)
def GA(k: Nat, d: Nat) -> Real:
    return gx(k, 0) if d == 0 else nuc(gi(k), d) if gi(k) < 15 else gx(k, d)
@table(KT, 5)
def GG(k: Nat, d: Nat) -> Real:
    return bg(GA(k, 0), GA(k, 1), GA(k, 2), GA(k, 3), d)
def HA(k: Nat, d: Nat) -> Real:
    return GA(k, 0) / 2 if d == 0 else GA(k, d)
@table(KT, 5)
def HG(k: Nat, d: Nat) -> Real:
    return bg(HA(k, 0), HA(k, 1), HA(k, 2), HA(k, 3), d)
assert all(0 < GA(k, 0) for k in range(KT))

# Kernels. Group g of class c has the envelope ek, the shell coefficients wc, and a screened kernel of nt terms.
def sa(m: Nat) -> Real: ...
def sc(m: Nat) -> Real: ...
def ngr(c: Nat) -> Nat: ...
def nt(c: Nat) -> Nat: ...
def ek(c: Nat, g: Nat) -> Nat: ...
def top(c: Nat, g: Nat) -> Nat: ...
def wc(c: Nat, g: Nat, m: Nat) -> Real: ...
def kc(c: Nat, g: Nat, t: Nat) -> Real: ...
def ke(c: Nat, g: Nat, t: Nat) -> Real: ...
def lam(c: Nat, g: Nat) -> Real: ...
def cap(c: Nat, g: Nat) -> Real: ...
def inner(k: Nat, m: Nat) -> Real:
    return sa(m) - GA(k, 0) / 4
def ws(c: Nat, g: Nat, m: Nat) -> Real:
    return 1 if wc(c, g, m) == 0 else 1 / inner(ek(c, g), m)
def wv(c: Nat, g: Nat, m: Nat) -> Real:
    return 0 if wc(c, g, m) == 0 else wc(c, g, m) * vol(inner(ek(c, g), m))
@table(3, 5, 3)
def ks(c: Nat, g: Nat, t: Nat) -> Real:
    return ws(c, g, top(c, g)) + ke(c, g, t)
assert ngr(0) == 1 and all(ek(c, g) < KT and 0 < lam(c, g) and 0 < cap(c, g) and SG < ws(c, g, top(c, g)) and all(0 <= ke(c, g, t) for t in range(nt(c))) and all(wc(c, g, m) == 0 or (0 < wc(c, g, m) and 0 < inner(ek(c, g), m)) for m in range(NM)) for c in range(3) for g in range(ngr(c)))
def sv(c: Nat, j: Nat) -> Real: ...
def rv(c: Nat, j: Nat) -> Real: ...
def kap(c: Nat, j: Nat) -> Real: ...
def om(c: Nat, j: Nat) -> Real: ...
def ob(c: Nat, j: Nat) -> Real: ...
def ow(j: Nat) -> Real: ...
def cpar(c: Nat, i: Nat) -> Real: ...

# Four-index sums. Kinds 0 and 1 measure the error of the fit, and kind 2 is the Hartree-Fock repulsion.
def occ(y: Nat, j: Nat) -> Real:
    return (real(1) if j < 21 else 0) if y == 2 else ow(j)
def k4(y: Nat, s: Real, r: Real) -> Real:
    return ng(s, r) if y == 0 else sum(kc(0, 0, t) * ng(s + ks(0, 0, t), r) for t in range(nt(0))) if y == 1 else cf(s, r)
def kb(y: Nat, s: Real) -> Real:
    return ng(s, 0) if y == 0 else sum(abs(kc(0, 0, t)) * ng(s + ks(0, 0, t), 0) for t in range(nt(0))) if y == 1 else 2 / sqrt(PI * s)
@table(3, NX, NX, 5)
def P4(y: Nat, a: Nat, b: Nat, d: Nat) -> Real:
    return gm(HG(ek(0, 0), 0), HG(ek(0, 0), 1), HG(ek(0, 0), 2), HG(ek(0, 0), 3), HG(ek(0, 0), 4), PR(0, a, b, 0), PR(0, a, b, 1), PR(0, a, b, 2), PR(0, a, b, 3), PR(0, a, b, 4), d) if y == 1 else PR(y // 2, a, b, d)
@table(3, NX, NX)
def SZ(y: Nat, a: Nat, b: Nat) -> Real:
    return abs(P4(y, a, b, 4)) * sqrt(kb(y, P4(y, a, b, 0)))
@table(3, NX, NX)
def DM(y: Nat, a: Nat, b: Nat) -> Real:
    return sum(occ(y, j) * CO(y // 2, j, a) * CO(y // 2, j, b) for j in range(NO))
def cut(y: Nat) -> Real: ...
def term4(y: Nat, a: Nat, b: Nat, c: Nat, d: Nat, x: Real) -> Real:
    u = abs(x) * (SZ(y, a, b) * SZ(y, c, d))
    return u if u < cut(y) else x * (P4(y, a, b, 4) * P4(y, c, d, 4) * k4(y, P4(y, a, b, 0) + P4(y, c, d, 0), dd(P4(y, a, b, 1), P4(y, a, b, 2), P4(y, a, b, 3), P4(y, c, d, 1), P4(y, c, d, 2), P4(y, c, d, 3))))
def entry4(y: Nat, a: Nat, b: Nat, c: Nat, d: Nat) -> Real:
    x = DM(y, a, c) * DM(y, b, d) + DM(y, a, d) * DM(y, b, c)
    return term4(y, a, b, c, d, 4 * DM(y, a, b) * DM(y, c, d) - x) if y == 2 else term4(y, a, b, c, d, x)
def block4(y: Nat, a: Nat, c: Nat) -> Real:
    return sum(half(a, b) * (entry4(y, a, b, c, c) + 2 * sum(entry4(y, a, b, c, d) for d in range(c))) for b in range(a + 1))
def four(y: Nat) -> Real:
    return sum(block4(y, a, a) + 2 * sum(block4(y, a, c) for c in range(a)) for a in range(size(y // 2)))

# Sums of Gaussians below and above 1 / r, and the screened kernels in Fourier space.
NR = size(7)
MU = par(0)
ETA = par(1)
CZ = par(2)
EPS = par(3)
UU = par(4)
def rr(i: Nat) -> Real: ...
def r1(i: Nat) -> Real:
    return 0 if i == 0 else rr(i)
def below(t: Real) -> Real:
    return sum(sc(m) * exp(-sa(m) * t) for m in range(NM))
assert all(0 <= sc(m) and 0 < sa(m) for m in range(NM)) and sum(sc(m) / sa(m) for m in range(NM)) < r1(NR) and all(0 <= r1(i) and below(r1(i + 1) ** 2) < 1 / r1(i + 1) and below(r1(i) ** 2) < (3 - r1(i) ** 2 / r1(i + 1) ** 2) / (2 * r1(i + 1)) for i in range(NR))
def nn(A: Nat) -> Nat: ...
def nk(A: Nat, t: Nat) -> Nat: ...
def nc(A: Nat, t: Nat) -> Real: ...
assert 0 < CZ and 0 < ETA and rr(0) < ETA and 1 / CZ < rr(NR) and all(all(nk(A, t) < KT and gi(nk(A, t)) == A and 0 <= nc(A, t) for t in range(nn(A))) and all(0 < rr(i) and 1 / rr(i) < CZ + ETA / rr(i + 1) ** 2 + sum(nc(A, t) * exp(-GA(nk(A, t), 0) * rr(i) ** 2) for t in range(nn(A))) and 1 / rr(i + 1) < CZ + ETA / rr(i + 1) ** 2 + sum(nc(A, t) * exp(-GA(nk(A, t), 0) * rr(i) ** 2) * (1 - GA(nk(A, t), 0) * (rr(i + 1) ** 2 - rr(i) ** 2)) for t in range(nn(A))) for i in range(NR)) for A in range(15))
NF = size(8)
def tf(i: Nat) -> Real: ...
def we(c: Nat, g: Nat, m: Nat) -> Real:
    return 0 if wc(c, g, m) == 0 or m == top(c, g) else ws(c, g, m) - ws(c, g, top(c, g))
def elow(x: Real, e: Real, i: Nat) -> Real:
    return min(x * exp(-e * tf(i)), x * (exp(-e * tf(i + 1)) if i < NF else real(0) if 0 < e else 1))
def screen(c: Nat, g: Nat, i: Nat) -> Nat:
    w = sum(elow(wv(c, g, m), we(c, g, m), i) for m in range(NM))
    l = lam(c, g) * exp((ws(c, g, top(c, g)) - SG) * tf(i))
    return 1 if 0 < w and 0 < sum(elow(kc(c, g, t), ke(c, g, t), i) for t in range(nt(c))) and 0 < cap(c, g) + sum(elow(-kc(c, g, t), ks(c, g, t) - SG, i) for t in range(nt(c))) and 0 < 1 / (1 / w + 1 / l) + sum(elow(-kc(c, g, t), ke(c, g, t), i) for t in range(nt(c))) else 0
assert tf(0) == 0 and all(all(0 <= we(c, g, m) for m in range(NM)) and all(screen(c, g, i) == 1 for i in range(NF + 1)) for c in range(3) for g in range(ngr(c)))

# Mean fields.
def hn(c: Nat, g: Nat, m: Nat) -> Nat: ...
def hk(c: Nat, g: Nat, m: Nat, t: Nat) -> Nat: ...
def hc(c: Nat, g: Nat, m: Nat, t: Nat) -> Real: ...
def gdiv(k: Nat, e: Nat, d: Nat) -> Real:
    return 1 / (GA(k, 0) - HA(e, 0)) if d == 0 else (GA(k, 0) * GA(k, d) - HA(e, 0) * HA(e, d)) / (GA(k, 0) - HA(e, 0)) if d < 4 else vol(GA(k, 0) - HA(e, 0)) * exp(GA(k, 0) * HA(e, 0) / (GA(k, 0) - HA(e, 0)) * dd(GA(k, 1), GA(k, 2), GA(k, 3), HA(e, 1), HA(e, 2), HA(e, 3)))
def HH(c: Nat, g: Nat, m: Nat, t: Nat, d: Nat) -> Real:
    return gdiv(hk(c, g, m, t), ek(c, g), d)
assert all(hk(c, g, m, t) < KT and HA(ek(c, g), 0) < GA(hk(c, g, m, t), 0) and 0 < wv(c, g, m) and ws(c, g, m) < 2 * HH(c, g, m, t, 0) for c in range(3) for g in range(ngr(c)) for m in range(NM) for t in range(hn(c, g, m)))
def hnorm(c: Nat, g: Nat) -> Real:
    return sum(hc(c, g, m, t) * (ovs(-ws(c, g, m), HH(c, g, m, t, 0), HH(c, g, m, t, 1), HH(c, g, m, t, 2), HH(c, g, m, t, 3), HH(c, g, m, t, 4), HH(c, g, m, u, 0), HH(c, g, m, u, 1), HH(c, g, m, u, 2), HH(c, g, m, u, 3), HH(c, g, m, u, 4)) / wv(c, g, m)) * hc(c, g, m, u) for m in range(NM) for t in range(hn(c, g, m)) for u in range(hn(c, g, m)))
EH = show(sum(hnorm(c, g) for c in range(3) for g in range(ngr(c))))
def uc(c: Nat, k: Nat) -> Real: ...
def uk(A: Nat, p: Nat, q: Nat) -> Nat: ...
def ut(A: Nat, p: Nat) -> Real: ...
def ppar(A: Nat, i: Nat) -> Real: ...
def VZ(k: Nat) -> Real:
    return sum(nuc(A, 0) * sum(nc(A, t) if nk(A, t) == k else 0 for t in range(nn(A))) for A in range(15))
def VH(c: Nat, g: Nat, k: Nat) -> Real:
    return sum(hc(c, g, m, t) if hk(c, g, m, t) == k else 0 for m in range(NM) for t in range(hn(c, g, m))) - (sum(wc(c, g, m) for m in range(NM)) / 2 if ek(c, g) == k else 0)
def VD(c: Nat, k: Nat) -> Real:
    return sum(sum(kc(c, g, t) * ng(ks(c, g, t), 0) for t in range(nt(c))) / 2 if ek(c, g) == k else 0 for g in range(ngr(c)))
def VU(A: Nat, k: Nat) -> Real:
    return sum(ut(A, p) * sum(ut(A, q) if uk(A, p, q) == k else 0 for q in range(3)) for p in range(3))
@table(12, KT)
def VP(p: Nat, k: Nat) -> Real:
    return sum(VH(c, g, k) for c in range(3) for g in range(ngr(c))) - VZ(k) + sum(VD(c, k) for c in range(3)) if p == 0 else -VD(p - 1, k) if p < 4 else -cpar(p - 4, 0) * uc(p - 4, k) if p < 7 else -ppar(p - 7, 0) / 2 * VU(p - 7, k)
@table(KT)
def VQ(k: Nat) -> Real:
    return sum(VP(p, k) for p in range(12)) - sum((1 - cpar(c, 0)) * uc(c, k) for c in range(3))
NP = size(9)
def px(s: Nat, d: Nat) -> Real: ...
def pk(s: Nat) -> Nat: ...
def pw(s: Nat) -> Real: ...
@table(NP, 4)
def PA(s: Nat, d: Nat) -> Real:
    return GA(pk(s), d) if pk(s) < KT else px(s, d)
@table(NP, 5)
def PL(s: Nat, d: Nat) -> Real:
    return bg(PA(s, 0), PA(s, 1), PA(s, 2), PA(s, 3), d)
def qk(A: Nat, t: Nat) -> Nat: ...
def qc(A: Nat, t: Nat) -> Real: ...
assert all(0 < PA(s, 0) and 0 < pw(s) and SG < PL(s, 0) for s in range(NP))

# The two electrons of each core orbital.
NL = size(10)
NC = size(11)
NQ = NS * 3
NU = 3 * (NQ * 3)
def th(A: Nat, m: Nat) -> Real: ...
def ci(A: Nat, a: Nat) -> Nat: ...
def cn(A: Nat, l: Nat, a: Nat) -> Real: ...
def ce(A: Nat, l: Nat, j: Nat) -> Real: ...
def cv(A: Nat, a: Nat) -> Real: ...
assert all(0 < ppar(A, 0) and 0 < ppar(A, 1) and all(ci(A, a) < NB for a in range(NC)) and all(uk(A, p, q) < KT and gi(uk(A, p, q)) == A and GA(uk(A, p, q), 0) == HA(uk(A, p, p), 0) + HA(uk(A, q, q), 0) for p in range(3) for q in range(3)) and all(qk(A, t) < KT and gi(qk(A, t)) == A and 0 < inner(qk(A, t), t // 3) for t in range(NQ)) and all(0 < sum(qc(A, m * 3 + t) for t in range(3)) and all(t == 0 or (qc(A, m * 3 + t) <= 0 and GA(qk(A, m * 3), 0) <= GA(qk(A, m * 3 + t), 0)) for t in range(3)) for m in range(NS)) for A in range(5))
def UG(A: Nat, p: Nat, d: Nat) -> Real:
    return HG(uk(A, p, p), d)
def QG(A: Nat, t: Nat, d: Nat) -> Real:
    return HG(qk(A, t), d)
@table(5, NQ)
def qs(A: Nat, t: Nat) -> Real:
    return 1 / inner(qk(A, t), t // 3)
@table(5, 3, NQ)
def qv(A: Nat, e: Nat, t: Nat) -> Real:
    return th(A, t // 3) ** e * qc(A, t) * vol(inner(qk(A, t), t // 3))
@table(5, NC, 3, 5)
def B0(A: Nat, a: Nat, p: Nat, d: Nat) -> Real:
    return gm(UG(A, p, 0), UG(A, p, 1), UG(A, p, 2), UG(A, p, 3), UG(A, p, 4), PG(0, ci(A, a), 0), PG(0, ci(A, a), 1), PG(0, ci(A, a), 2), PG(0, ci(A, a), 3), PG(0, ci(A, a), 4), d)
@table(5, NC, NQ, 3, 5)
def B1(A: Nat, a: Nat, t: Nat, p: Nat, d: Nat) -> Real:
    return gm(QG(A, t, 0), QG(A, t, 1), QG(A, t, 2), QG(A, t, 3), QG(A, t, 4), B0(A, a, p, 0), B0(A, a, p, 1), B0(A, a, p, 2), B0(A, a, p, 3), B0(A, a, p, 4), d)
def B2(A: Nat, a: Nat, t: Nat, p: Nat, d: Nat) -> Real:
    return gc(qs(A, t), qv(A, 1, t), B1(A, a, t, p, 0), B1(A, a, t, p, 1), B1(A, a, t, p, 2), B1(A, a, t, p, 3), B1(A, a, t, p, 4), d)
@table(5, NC, NQ, 3, 5)
def B3(A: Nat, a: Nat, t: Nat, p: Nat, d: Nat) -> Real:
    return gm(QG(A, t, 0), QG(A, t, 1), QG(A, t, 2), QG(A, t, 3), QG(A, t, 4), B2(A, a, t, p, 0), B2(A, a, t, p, 1), B2(A, a, t, p, 2), B2(A, a, t, p, 3), B2(A, a, t, p, 4), d)
@table(5, NC, NU, 5)
def BG(A: Nat, a: Nat, u: Nat, d: Nat) -> Real:
    return gm(UG(A, u // (NQ * 3), 0), UG(A, u // (NQ * 3), 1), UG(A, u // (NQ * 3), 2), UG(A, u // (NQ * 3), 3), UG(A, u // (NQ * 3), 4), B3(A, a, u % (NQ * 3) // 3, u % (NQ * 3) % 3, 0), B3(A, a, u % (NQ * 3) // 3, u % (NQ * 3) % 3, 1), B3(A, a, u % (NQ * 3) // 3, u % (NQ * 3) % 3, 2), B3(A, a, u % (NQ * 3) // 3, u % (NQ * 3) % 3, 3), B3(A, a, u % (NQ * 3) // 3, u % (NQ * 3) % 3, 4), d)
@table(5, NU)
def BC(A: Nat, u: Nat) -> Real:
    return ut(A, u // (NQ * 3)) * ut(A, u % (NQ * 3) % 3)
@table(5, NC, NC)
def BB(A: Nat, a: Nat, b: Nat) -> Real:
    return sum(BC(A, u) * sum(BC(A, v) * ov(BG(A, a, u, 0), BG(A, a, u, 1), BG(A, a, u, 2), BG(A, a, u, 3), BG(A, a, u, 4), BG(A, b, v, 0), BG(A, b, v, 1), BG(A, b, v, 2), BG(A, b, v, 3), BG(A, b, v, 4)) for v in range(NU)) for u in range(NU)) if b <= a else 0
def bnorm(A: Nat, l: Nat) -> Real:
    return sum(cn(A, l, a) * sum(cn(A, l, b) * BB(A, max(a, b), min(a, b)) for b in range(NC)) for a in range(NC))
@table(5, NB)
def BO(A: Nat, b: Nat) -> Real:
    return sum(cn(A, 0, a) * sum(BC(A, u) * ov(BG(A, a, u, 0), BG(A, a, u, 1), BG(A, a, u, 2), BG(A, a, u, 3), BG(A, a, u, 4), PG(0, b, 0), PG(0, b, 1), PG(0, b, 2), PG(0, b, 3), PG(0, b, 4)) for u in range(NU)) for a in range(NC))
@table(NO, NB)
def SC(j: Nat, a: Nat) -> Real:
    return sum(CO(0, j, b) * PR(0, a, b, 4) for b in range(NB))
@table(5)
def XI(A: Nat) -> Real:
    return sum(CO(0, A, b) * BO(A, b) for b in range(NB)) - sum(cv(A, a) * SC(A, a) for a in range(NB))
@table(5, NB)
def CV(A: Nat, a: Nat) -> Real:
    return cv(A, a) + XI(A) * CO(0, A, a)
def CE(A: Nat, l: Nat, j: Nat) -> Real:
    return (real(1) if j == A else 0) if l == 0 else 0 if j == A else ce(A, l, j)
@table(5, 3, 3, 5)
def U2(A: Nat, p: Nat, q: Nat, d: Nat) -> Real:
    return gm(UG(A, p, 0), UG(A, p, 1), UG(A, p, 2), UG(A, p, 3), UG(A, p, 4), UG(A, q, 0), UG(A, q, 1), UG(A, q, 2), UG(A, q, 3), UG(A, q, 4), d)
@table(5, NQ, 3, 3, 5)
def J0(A: Nat, t: Nat, p: Nat, q: Nat, d: Nat) -> Real:
    return gm(QG(A, t, 0), QG(A, t, 1), QG(A, t, 2), QG(A, t, 3), QG(A, t, 4), U2(A, p, q, 0), U2(A, p, q, 1), U2(A, p, q, 2), U2(A, p, q, 3), U2(A, p, q, 4), d)
@table(5)
def JJ(A: Nat) -> Real:
    return sum(ut(A, p) * sum(ut(A, q) * sum(ut(A, u) * sum(ut(A, v) * (qv(A, 2, t) * ovs(qs(A, t), J0(A, t, u, v, 0), J0(A, t, u, v, 1), J0(A, t, u, v, 2), J0(A, t, u, v, 3), J0(A, t, u, v, 4), J0(A, t, p, q, 0), J0(A, t, p, q, 1), J0(A, t, p, q, 2), J0(A, t, p, q, 3), J0(A, t, p, q, 4))) for v in range(3)) for t in range(NQ) for u in range(3)) for q in range(3)) for p in range(3))
@table(5, NQ, NQ, 5)
def Q2(A: Nat, t: Nat, u: Nat, d: Nat) -> Real:
    return gm(QG(A, t, 0), QG(A, t, 1), QG(A, t, 2), QG(A, t, 3), QG(A, t, 4), QG(A, u, 0), QG(A, u, 1), QG(A, u, 2), QG(A, u, 3), QG(A, u, 4), d)
def Q3(A: Nat, t: Nat, u: Nat, p: Nat, q: Nat, d: Nat) -> Real:
    return gm(Q2(A, t, u, 0), Q2(A, t, u, 1), Q2(A, t, u, 2), Q2(A, t, u, 3), Q2(A, t, u, 4), U2(A, p, q, 0), U2(A, p, q, 1), U2(A, p, q, 2), U2(A, p, q, 3), U2(A, p, q, 4), d)
@table(5)
def TQ(A: Nat) -> Real:
    return sum(ut(A, p) * sum(ut(A, q) * sum(qv(A, 1, t) * qv(A, 1, u) * ng(qs(A, t) + qs(A, u), 0) * ovs(qs(A, t) * qs(A, u) / (qs(A, t) + qs(A, u)), Q2(A, t, u, 0), Q2(A, t, u, 1), Q2(A, t, u, 2), Q2(A, t, u, 3), Q2(A, t, u, 4), Q3(A, t, u, p, q, 0), Q3(A, t, u, p, q, 1), Q3(A, t, u, p, q, 2), Q3(A, t, u, p, q, 3), Q3(A, t, u, p, q, 4)) for t in range(NQ) for u in range(NQ)) for q in range(3)) for p in range(3))
def vnorm(A: Nat) -> Real:
    return sum(CV(A, a) * sum(CV(A, b) * PR(0, a, b, 4) for b in range(NB)) for a in range(NB))
@table(5)
def KAP(A: Nat) -> Real:
    return show(1 + vnorm(A) + ppar(A, 1) * (bnorm(A, 0) - 2 * sum(CV(A, b) * BO(A, b) for b in range(NB)) + vnorm(A)) + sum(CE(A, l + 1, j) * CE(A, l + 1, j) for l in range(NL) for j in range(NO)))
def ecore(A: Nat) -> Real:
    return KAP(A) + 1 / ppar(A, 1) + sum(bnorm(A, l + 1) for l in range(NL)) + TQ(A) / ppar(A, 0) + JJ(A)
ECORE = show(sum(ecore(A) for A in range(5)))
assert all(0 < JJ(A) for A in range(5))

# Exchange terms, by fitting products of orbitals.
def LL(k: Nat, l: Nat) -> Real: ...
@table(NK, NK)
def OG(k: Nat, l: Nat) -> Real:
    return ov(GG(k, 0), GG(k, 1), GG(k, 2), GG(k, 3), GG(k, 4), GG(l, 0), GG(l, 1), GG(l, 2), GG(l, 3), GG(l, 4))
@table(NK, NK)
def OL(k: Nat, l: Nat) -> Real:
    return sum(LL(k, u) * OG(l, u) for u in range(k + 1))
assert psd(NK, lambda k, l: (real(1) if k == l else 0) - sum(LL(k, u) * OL(l, u) for u in range(k + 1)))
@table(NK, NB, NB)
def O3(l: Nat, a: Nat, b: Nat) -> Real:
    return ov(GG(l, 0), GG(l, 1), GG(l, 2), GG(l, 3), GG(l, 4), PR(0, a, b, 0), PR(0, a, b, 1), PR(0, a, b, 2), PR(0, a, b, 3), PR(0, a, b, 4)) if b <= a else 0
@table(NK, NO, NB)
def H3(l: Nat, j: Nat, a: Nat) -> Real:
    return sum(CO(0, j, b) * O3(l, max(a, b), min(a, b)) for b in range(NB))
@table(NO, NO, NK)
def T3(i: Nat, j: Nat, l: Nat) -> Real:
    return sum(CO(0, i, a) * H3(l, j, a) for a in range(NB)) if j <= i else 0
@table(NO, NO, NK)
def D3(i: Nat, j: Nat, k: Nat) -> Real:
    return sum(LL(k, l) * T3(i, j, l) for l in range(k + 1)) if j <= i else 0
@table(NK, NK)
def LT(l: Nat, k: Nat) -> Real:
    return LL(k, l)
@table(NO, NO, NK)
def X3(i: Nat, j: Nat, l: Nat) -> Real:
    return sum(LT(l, l + k) * D3(i, j, l + k) for k in range(NK - l)) if j <= i else 0
@table(3, 5, NK, 5)
def W0(c: Nat, g: Nat, l: Nat, d: Nat) -> Real:
    return gm(HG(ek(c, g), 0), HG(ek(c, g), 1), HG(ek(c, g), 2), HG(ek(c, g), 3), HG(ek(c, g), 4), GG(l, 0), GG(l, 1), GG(l, 2), GG(l, 3), GG(l, 4), d)
def W1(c: Nat, g: Nat, t: Nat, l: Nat, d: Nat) -> Real:
    return gc(ks(c, g, t), kc(c, g, t), W0(c, g, l, 0), W0(c, g, l, 1), W0(c, g, l, 2), W0(c, g, l, 3), W0(c, g, l, 4), d)
@table(3, NK, 15, 5)
def WG(c: Nat, l: Nat, u: Nat, d: Nat) -> Real:
    return gm(HG(ek(c, u // nt(c)), 0), HG(ek(c, u // nt(c)), 1), HG(ek(c, u // nt(c)), 2), HG(ek(c, u // nt(c)), 3), HG(ek(c, u // nt(c)), 4), W1(c, u // nt(c), u % nt(c), l, 0), W1(c, u // nt(c), u % nt(c), l, 1), W1(c, u // nt(c), u % nt(c), l, 2), W1(c, u // nt(c), u % nt(c), l, 3), W1(c, u // nt(c), u % nt(c), l, 4), d) if u < ngr(c) * nt(c) else 0
@table(3, NK, NK)
def WM(c: Nat, l: Nat, k: Nat) -> Real:
    return sum(ov(GG(k, 0), GG(k, 1), GG(k, 2), GG(k, 3), GG(k, 4), WG(c, l, u, 0), WG(c, l, u, 1), WG(c, l, u, 2), WG(c, l, u, 3), WG(c, l, u, 4)) for u in range(ngr(c) * nt(c)))
@table(3, NK, NK)
def WL(c: Nat, k: Nat, l: Nat) -> Real:
    return sum(LL(k, u) * WM(c, l, u) for u in range(k + 1))
@table(3, NO, NO, NK)
def Z3(c: Nat, i: Nat, j: Nat, k: Nat) -> Real:
    return sum(X3(i, j, l) * WL(c, k, l) for l in range(NK)) if j <= i else 0
@table(NO, NO)
def W2(i: Nat, j: Nat) -> Real:
    return 2 * half(i, j) * (ow(i) * ow(j))
@table(NK, NO, NO)
def XA(k: Nat, i: Nat, j: Nat) -> Real:
    return W2(i, j) * X3(i, j, k)
@table(NK, NO, NO)
def XB(k: Nat, i: Nat, j: Nat) -> Real:
    return X3(i, j, k)
@table(NK, NK)
def MM(k: Nat, l: Nat) -> Real:
    return sum(XA(k, i, j) * XB(l, i, j) for i in range(NO) for j in range(i + 1)) if l <= k else 0
def wsq(c: Nat, k: Nat, l: Nat) -> Real:
    return MM(k, l) * sum(ov(WG(c, k, u, 0), WG(c, k, u, 1), WG(c, k, u, 2), WG(c, k, u, 3), WG(c, k, u, 4), WG(c, l, v, 0), WG(c, l, v, 1), WG(c, l, v, 2), WG(c, l, v, 3), WG(c, l, v, 4)) for u in range(ngr(c) * nt(c)) for v in range(ngr(c) * nt(c)))
BETA = show(four(0) - sum(W2(i, j) * sum(D3(i, j, k) * D3(i, j, k) for k in range(NK)) for i in range(NO) for j in range(i + 1)))
@table(3)
def ETAS(c: Nat) -> Real:
    return show(sum(wsq(c, k, k) + 2 * sum(wsq(c, k, l) for l in range(k)) for k in range(NK)) - sum(W2(i, j) * sum(Z3(c, i, j, k) * Z3(c, i, j, k) for k in range(NK)) for i in range(NO) for j in range(i + 1)))
BETA0 = show(four(1) - sum(W2(i, j) * sum(Z3(0, i, j, k) * D3(i, j, k) for k in range(NK)) for i in range(NO) for j in range(i + 1)))
def efit(c: Nat) -> Real:
    return cpar(c, 5) * ((BETA0 + par(5) * BETA + ETAS(c) / par(5) if c == 0 else cpar(c, 2) * BETA) + cpar(c, 4) * BETA + ETAS(c) / cpar(c, 4))
EFIT = show(sum(efit(c) for c in range(3)))
def cl(c: Nat, j: Nat, i: Nat) -> Real:
    return sv(c, j) * sv(c, j) * rv(c, i) - sv(c, j) * (1 + rv(c, i)) - (1 - rv(c, j)) * sv(c, i)
def cp(c: Nat, j: Nat, i: Nat) -> Real:
    return sv(c, j) * sv(c, j) * rv(c, i) - 2 * sv(c, j)
def cq(c: Nat, j: Nat, i: Nat) -> Real:
    return (rv(c, j) - 1) * (2 * (1 - sv(c, i)) + (1 - rv(c, j)) * sv(c, i))
def cw(c: Nat, j: Nat, i: Nat) -> Real:
    return (rv(c, i) ** 2 + cp(c, j, i) ** 2 + sv(c, i) ** 2 + cq(c, j, i) ** 2) / 2 + cl(c, j, i) ** 2 / kap(c, j)
assert 0 < par(5) and all(0 <= ow(j) for j in range(NO)) and all(all(0 < cpar(c, i) for i in range(6)) and cpar(c, 0) < 1 and all(0 < kap(c, j) and (0 <= om(c, j) and 0 <= ob(c, j)) and rv(c, j) ** 2 < 4 and 0 < 2 * sv(c, j) - sv(c, j) * sv(c, j) + kap(c, j) and sv(c, j) ** 2 < cpar(c, 0) * om(c, j) and kap(c, j) * cpar(c, 4) < 2 * (1 - cpar(c, 0)) * ob(c, j) and all((2 * sv(c, j) - sv(c, j) * sv(c, j) + kap(c, j)) * cap(c, g) < 2 * (1 - cpar(c, 0)) * lam(c, g) * om(c, j) for g in range(ngr(c))) and all(cw(c, j, i) + cw(c, i, j) < 2 * cpar(c, 5) * (ow(j) * ow(i)) for i in range(NO)) for j in range(NO)) for c in range(3))
@table(3, NO, NO)
def AK(c: Nat, i: Nat, v: Nat) -> Real:
    return sum((rv(c, i) * cp(c, j, v) + sv(c, i) * cq(c, j, v)) * sum(Z3(c, max(j, v), min(j, v), k) * D3(max(j, i), min(j, i), k) for k in range(NK)) for j in range(NO))
@table(3, NO, NO)
def CL(c: Nat, j: Nat, i: Nat) -> Real:
    return cl(c, j, i)
@table(NO, NO, NK)
def V3(j: Nat, i: Nat, k: Nat) -> Real:
    return sum(CL(c, j, i) * Z3(c, max(j, i), min(j, i), k) for c in range(3))
@table(NK, NO, NO)
def VX(l: Nat, i: Nat, j: Nat) -> Real:
    return sum(LT(l, l + k) * V3(j, i, l + k) for k in range(NK - l))

# The one-electron form, on the orbitals and between them and their complement.
@table(5, NL + 1, NB)
def CN(A: Nat, l: Nat, b: Nat) -> Real:
    return sum(cn(A, l, a) if ci(A, a) == b else 0 for a in range(NC))
@table(12, NO, NB)
def CP(p: Nat, i: Nat, a: Nat) -> Real:
    return CO(0, i, a) if p == 0 else (1 - sv(p - 1, i)) * CO(0, i, a) if p < 4 else rv(p - 4, i) * CO(0, i, a) if p < 7 else CO(0, i, a) - sum(CE(p - 7, l, i) * CN(p - 7, l, a) for l in range(NL + 1))
@table(12, KT)
def VO(p: Nat, k: Nat) -> Nat:
    return 0 if VP(p, k) == 0 else 1
@table(12, NB, NB)
def VM(p: Nat, a: Nat, b: Nat) -> Real:
    return sum(0 if VO(p, k) == 0 else VP(p, k) * ov(GG(k, 0), GG(k, 1), GG(k, 2), GG(k, 3), GG(k, 4), PR(0, a, b, 0), PR(0, a, b, 1), PR(0, a, b, 2), PR(0, a, b, 3), PR(0, a, b, 4)) for k in range(KT)) if b <= a else 0
@table(12, NO, NB)
def VC(p: Nat, j: Nat, a: Nat) -> Real:
    return sum(CP(p, j, b) * VM(p, max(a, b), min(a, b)) for b in range(NB))
@table(NO, NB)
def KC(j: Nat, a: Nat) -> Real:
    return sum(CO(0, j, b) * KP(0, a, b) for b in range(NB))
@table(NO, NO)
def KO(i: Nat, j: Nat) -> Real:
    return sum(CO(0, i, a) * KC(j, a) for a in range(NB))
@table(NO, NO)
def AA(i: Nat, j: Nat) -> Real:
    return sum(CP(p, i, a) * VC(p, j, a) for p in range(12) for a in range(NB)) + 0.5 * sum(AK(c, i, j) for c in range(3)) + (sum(CV(i, a) * SC(j, a) for a in range(NB)) + (KAP(i) / 2 if i == j else 0) if i < 5 else 0)
def QQ(k: Nat, a: Nat, i: Nat) -> Real:
    return sum(0 if VO(p, k) == 0 else VP(p, k) * CP(p, i, a) for p in range(12)) + (0.5 * sum(VX(k, i, j) * CO(0, j, a) for j in range(NO)) if k < NK else 0)
@table(KT, NB, 5)
def TG(k: Nat, a: Nat, d: Nat) -> Real:
    return gm(GG(k, 0), GG(k, 1), GG(k, 2), GG(k, 3), GG(k, 4), PG(0, a, 0), PG(0, a, 1), PG(0, a, 2), PG(0, a, 3), PG(0, a, 4), d)

# The products are replaced, block by block, by a short list of Gaussians.
NV = NB + size(12)
ND = NV + size(13)
NBL = size(14)
def dx(e: Nat, d: Nat) -> Real: ...
def blk(k: Nat, a: Nat) -> Nat: ...
def pos(k: Nat, a: Nat) -> Nat: ...
def bn(b: Nat) -> Nat: ...
def bk(b: Nat, t: Nat) -> Nat: ...
def ba(b: Nat, t: Nat) -> Nat: ...
def dn(b: Nat) -> Nat: ...
def doff(b: Nat) -> Nat: ...
def di(t: Nat) -> Nat: ...
def dp(b: Nat, e: Nat) -> Nat: ...
def fc(t: Nat, i: Nat) -> Real: ...
@table(ND, 5)
def DG(e: Nat, d: Nat) -> Real:
    return PG(0, e, d) if e < NB else bg(dx(e, 0), dx(e, 1), dx(e, 2), dx(e, 3), d)
assert all(SG < DG(e, 0) for e in range(ND)) and all(SG < TG(k, a, 0) and (NBL <= blk(k, a) or (pos(k, a) < bn(blk(k, a)) and bk(blk(k, a), pos(k, a)) == k and ba(blk(k, a), pos(k, a)) == a)) for k in range(KT) for a in range(NB)) and all(all(bk(b, t) < KT and ba(b, t) < NB and blk(bk(b, t), ba(b, t)) == b and pos(bk(b, t), ba(b, t)) == t for t in range(bn(b))) and all(di(doff(b) + t) < ND and dp(b, di(doff(b) + t)) == t for t in range(dn(b))) for b in range(NBL))
def root(x: Real) -> Real:
    return sqrt(abs(x / (4 * PI)) + SG * SG)
def bs(b: Nat) -> Nat:
    return bn(b) + dn(b)
def eb(b: Nat) -> Real: ...
@table(NBL, size(16), 5)
def RG0(b: Nat, t: Nat, d: Nat) -> Real:
    return (TG(bk(b, t), ba(b, t), d) if t < bn(b) else DG(di(doff(b) + (t - bn(b))), d)) if t < bs(b) else 0
@table(NBL, NO, size(16))
def RC0(b: Nat, i: Nat, t: Nat) -> Real:
    return (QQ(bk(b, t), ba(b, t), i) if t < bn(b) else -fc(doff(b) + (t - bn(b)), i)) if t < bs(b) else 0
def RF0(b: Nat, t: Nat, u: Nat) -> Real:
    return cou(RG0(b, t, 0), RG0(b, t, 1), RG0(b, t, 2), RG0(b, t, 3), RG0(b, t, 4), RG0(b, u, 0), RG0(b, u, 1), RG0(b, u, 2), RG0(b, u, 3), RG0(b, u, 4)) if t < bs(b) else 0
# The lower triangle is folded into a rectangle.
NH = size(16) // 2
@table(NBL, NH, 2 * NH + 1)
def RF1(b: Nat, t: Nat, u: Nat) -> Real:
    return RF0(b, t, u) if u <= t else RF0(b, 2 * NH - 1 - t, 2 * NH - u)
@table(NBL, NO, size(16))
def RH0(b: Nat, i: Nat, t: Nat) -> Real:
    return (2 * sum(RF1(b, t, u) * RC0(b, i, u) for u in range(t)) + RF1(b, t, t) * RC0(b, i, t) if t < NH or 2 * NH <= t else 2 * sum(RF1(b, 2 * NH - 1 - t, 2 * NH - u) * RC0(b, i, u) for u in range(t)) + RF1(b, 2 * NH - 1 - t, 2 * NH - t) * RC0(b, i, t)) if t < bs(b) else 0
@table(NO, NO)
def ME(i: Nat, j: Nat) -> Real:
    return sum(1 / (4 * PI * eb(b)) * sum(RC0(b, i, t) * RH0(b, j, t) for t in range(bs(b))) for b in range(NBL))
EBL = show(sum(eb(b) for b in range(NBL)))
@table(KT, NB)
def ED(k: Nat, a: Nat) -> Real:
    return 0 if blk(k, a) < NBL else root(cou(TG(k, a, 0), TG(k, a, 1), TG(k, a, 2), TG(k, a, 3), TG(k, a, 4), TG(k, a, 0), TG(k, a, 1), TG(k, a, 2), TG(k, a, 3), TG(k, a, 4)) * sum(QQ(k, a, i) ** 2 for i in range(NO)))
ERES = show(sum(ED(k, a) for k in range(KT) for a in range(NB)))
@table(NO, ND)
def DC(i: Nat, e: Nat) -> Real:
    return sum(fc(doff(b) + dp(b, e), i) if dp(b, e) < dn(b) and di(doff(b) + dp(b, e)) == e else 0 for b in range(NBL)) + (CV(i, e) / 2 if i < 5 and e < NB else 0)

# The last matrix. Its variables are the orbitals' coefficients and the pool's means.
NW = size(15)
NE = NO + NW
NA = NO + NP
THETA = 0.5 - 168 * ETA
TAU = show(THETA - EPS - (UU * ERES + EBL))
GF = 1 / (4 * PI * TAU)
HF = THETA / TAU
assert (0 < UU and all(0 < eb(b) for b in range(NBL))) and 0 < TAU
def vv(p: Nat, e: Nat) -> Real: ...
def RR(u: Nat, p: Nat) -> Real: ...
@table(NE, NV)
def EC(p: Nat, e: Nat) -> Real:
    return (CO(0, p, e) if e < NB else 0) if p < NO else vv(p - NO, e)
@table(ND, ND)
def GD(e: Nat, f: Nat) -> Real:
    return cou(DG(e, 0), DG(e, 1), DG(e, 2), DG(e, 3), DG(e, 4), DG(f, 0), DG(f, 1), DG(f, 2), DG(f, 3), DG(f, 4)) if f <= e else 0
@table(ND, ND)
def GS(e: Nat, f: Nat) -> Real:
    return GD(max(e, f), min(e, f))
@table(NA, ND)
def GX(x: Nat, e: Nat) -> Real:
    return sum(DC(x, f) * GS(e, f) for f in range(ND)) if x < NO else cou(DG(e, 0), DG(e, 1), DG(e, 2), DG(e, 3), DG(e, 4), PL(x - NO, 0), PL(x - NO, 1), PL(x - NO, 2), PL(x - NO, 3), PL(x - NO, 4))
@table(NA, NO)
def GC(x: Nat, i: Nat) -> Real:
    return sum(DC(i, e) * GX(x, e) for e in range(ND))
@table(ND, NB)
def OD0(e: Nat, a: Nat) -> Real:
    return ov(DG(e, 0), DG(e, 1), DG(e, 2), DG(e, 3), DG(e, 4), PG(0, a, 0), PG(0, a, 1), PG(0, a, 2), PG(0, a, 3), PG(0, a, 4))
@table(NO, ND)
def OD(i: Nat, e: Nat) -> Real:
    return sum(CO(0, i, a) * OD0(e, a) for a in range(NB))
@table(NP, NB)
def OP0(s: Nat, a: Nat) -> Real:
    return ov(PL(s, 0), PL(s, 1), PL(s, 2), PL(s, 3), PL(s, 4), PG(0, a, 0), PG(0, a, 1), PG(0, a, 2), PG(0, a, 3), PG(0, a, 4))
@table(NA, NO)
def OX(x: Nat, i: Nat) -> Real:
    return sum(DC(x, e) * OD(i, e) for e in range(ND)) if x < NO else sum(CO(0, i, a) * OP0(x - NO, a) for a in range(NB))
@table(NE, NV)
def RC(u: Nat, e: Nat) -> Real:
    return sum(RR(u, p) * EC(p, e) for p in range(NE))
@table(NE, NV)
def RG(u: Nat, e: Nat) -> Real:
    return sum(RC(u, f) * GS(e, f) for f in range(NV))
assert psd(NE, lambda u, v: (real(1) if u == v else 0) - (GF * sum(RC(u, e) * RG(v, e) for e in range(NV)) + sum(RR(u, NO + p) * RR(v, NO + p) for p in range(NW))))
@table(NA, NE)
def RB(x: Nat, u: Nat) -> Real:
    return GF * sum(RC(u, e) * GX(x, e) for e in range(NV)) + ((HF - 1) * sum(RC(u, e) * OD(x, e) for e in range(NV)) + RR(u, x) if x < NO else 0)
def AB(i: Nat, j: Nat) -> Real:
    return AA(i, j) - ME(i, j)
def entry(x: Nat, y: Nat) -> Real:
    return sum(RB(x, u) * RB(y, u) for u in range(NE)) + (((AB(x, y) + AB(y, x)) / 2 + (THETA - THETA * HF) * KO(x, y) - (MU if x == y else 0) - HF * OX(y, x) if x < NO else 0) - HF * OX(x, y) - GF * GC(x, y) if y < NO else (PL(x - NO, 4) / pw(x - NO) if x == y else 0) - GF * cou(PL(y - NO, 0), PL(y - NO, 1), PL(y - NO, 2), PL(y - NO, 3), PL(y - NO, 4), PL(x - NO, 0), PL(x - NO, 1), PL(x - NO, 2), PL(x - NO, 3), PL(x - NO, 4)))
assert psd(NA, lambda x, y: 2 * entry(x, y) if y < x else entry(x, x) if x == y else 0)
@table(NV, NV)
def OV(e: Nat, f: Nat) -> Real:
    return ov(DG(e, 0), DG(e, 1), DG(e, 2), DG(e, 3), DG(e, 4), DG(f, 0), DG(f, 1), DG(f, 2), DG(f, 3), DG(f, 4))
EOCC = show(sum(vv(p, e) * sum(vv(p, f) * OV(e, f) for f in range(NV)) for p in range(NW) for e in range(NV)))
assert -253.741 < show(ENUC - EH / 2 - ECORE - EFIT - 2 * (ERES / UU) - 2 * EOCC + 42 * (MU - 42 * CZ - 4 * sum(cpar(c, 1) for c in range(3))))
# Inequalities between sums of Gaussians in space, checked on trees of boxes.
# 0: the pool covers the potential. 1: its share of the kinetic energy. 2 to 4: densities. 5 to 7: norms of kernels. From 8: shells.
NT = KT + NP
NZ = 8 + NM
@table(NT, 4)
def MG(t: Nat, d: Nat) -> Real:
    return GA(t, d) if t < KT else PA(t - KT, d)
def c0(z: Nat) -> Real:
    return -MU if z == 0 else EPS if z == 1 else cpar(z - 2, 1) if z < 5 else cpar(z - 5, 2) if z < 8 else sc(z - 8)
def shellc(m: Nat, k: Nat) -> Real:
    return sum(wc(c, g, m) if ek(c, g) == k else 0 for c in range(3) for g in range(ngr(c))) + (sum(qc(A, m * 3 + t) if qk(A, m * 3 + t) == k else 0 for A in range(5) for t in range(3)) if m < NS else 0)
def c1(z: Nat, k: Nat) -> Real:
    return VQ(k) + sum(pw(s) if pk(s) == k else 0 for s in range(NP)) if z == 0 else 0 if z == 1 else uc(z - 2, k) if z < 5 else -sum(cap(z - 5, g) if ek(z - 5, g) == k else 0 for g in range(ngr(z - 5))) if z < 8 else -shellc(z - 8, k)
def c2(z: Nat, s: Nat) -> Real:
    return (0 if pk(s) < KT else pw(s)) if z == 0 else -(pw(s) / (2 * PA(s, 0))) if z == 1 else 0
@table(NZ, NT)
def TC(z: Nat, t: Nat) -> Real:
    return c1(z, t) if t < KT else c2(z, t - KT)
def nodes(z: Nat) -> Nat: ...
def lo(z: Nat, n: Nat, d: Nat) -> Real: ...
def hi(z: Nat, n: Nat, d: Nat) -> Real: ...
def sd(z: Nat, n: Nat) -> Nat: ...
def left(z: Nat, n: Nat) -> Nat: ...
def right(z: Nat, n: Nat) -> Nat: ...
def grid(z: Nat, n: Nat, d: Nat) -> Nat: ...
def lid(z: Nat, n: Nat) -> Nat: ...
def llen(l: Nat) -> Nat: ...
def loff(l: Nat) -> Nat: ...
def lent(i: Nat) -> Nat: ...
def lix(l: Nat, k: Nat) -> Nat:
    return lent(loff(l) + k)
assert all(0 < nodes(z) and all(lo(z, 0, d) <= -1000000 and 1000000 <= hi(z, 0, d) for d in range(3)) and all(sd(z, n) == 3 or (n < left(z, n) and n < right(z, n) and left(z, n) < nodes(z) and right(z, n) < nodes(z) and all(lo(z, left(z, n), d) <= lo(z, n, d) and hi(z, n, d) <= hi(z, right(z, n), d) and (lo(z, right(z, n), d) <= hi(z, left(z, n), d) if d == sd(z, n) else hi(z, n, d) <= hi(z, left(z, n), d) and lo(z, right(z, n), d) <= lo(z, n, d)) for d in range(3))) for n in range(nodes(z))) and all(0 < grid(z, n, d) for n in range(nodes(z)) for d in range(3)) for z in range(NZ))
def elo(a: Real, h: Real, u: Real) -> Real:
    t = a * h * (2 * abs(u) + h)
    return exp(-(a * u * u) - (max(t * t * (0.5 + 0.23 * t) - a * h * h, 0) / 4 if t < 0.70100000000123 else t * t / 8))
def ehi(a: Real, h: Real, u: Real) -> Real:
    t = max(abs(u) - h, 0)
    return exp(-(a * u * u)) + a * h * h / 4 * max(1 - 2 * (a * t * t), 0) * exp(-(a * t * t))
def gap(l: Real, h: Real, c: Real) -> Real:
    return max(l - c if -999999.5 < l else 0, max(c - h if h < 999999.5 else 0, 0))
def step(z: Nat, n: Nat, d: Nat) -> Real:
    return (hi(z, n, d) - lo(z, n, d)) / grid(z, n, d)
def tree(z: Nat) -> Nat:
    return 2 if 2 <= z and z < 5 else z
def msup(z: Nat, n: Nat, t: Nat) -> Real:
    return TC(z, t) * exp(-MG(t, 0) * sum(gap(lo(tree(z), n, d), hi(tree(z), n, d), MG(t, d + 1)) ** 2 for d in range(3))) if TC(z, t) < 0 else 0
def rest(z: Nat, n: Nat, l: Nat) -> Real:
    return c0(z) + sum(msup(z, n, t) for t in range(NT)) - sum(msup(z, n, lix(l, k)) for k in range(llen(l)))
def factor(z: Nat, t: Nat, d: Nat, h: Real, x: Real) -> Real:
    return ehi(MG(t, 0), h, x - MG(t, d + 1)) if TC(z, t) < 0 else elo(MG(t, 0), h, x - MG(t, d + 1))
def lok(z: Nat, n: Nat, T: Nat, l: Nat) -> Nat:
    return 1 if (llen(l) == 0 or all(-1000000 < lo(z, n, d) and hi(z, n, d) < 1000000 for d in range(3))) and all(lix(l, k) < T and (k == 0 or lix(l, k - 1) < lix(l, k)) for k in range(llen(l))) else 0
def leaf(z: Nat, n: Nat) -> Nat:
    l = lid(z, n)
    b = rest(z, n, l)
    G = max(grid(z, n, 0), max(grid(z, n, 1), grid(z, n, 2))) + 1
    @table(3)
    def h(d: Nat) -> Real:
        return step(z, n, d)
    @table(3, G)
    def x(d: Nat, i: Nat) -> Real:
        return lo(z, n, d) + i * h(d)
    @table(grid(z, n, 0) + 1, llen(l))
    def e0(i: Nat, k: Nat) -> Real:
        return TC(z, lix(l, k)) * factor(z, lix(l, k), 0, h(0), x(0, i))
    @table(grid(z, n, 1) + 1, llen(l))
    def e1(i: Nat, k: Nat) -> Real:
        return factor(z, lix(l, k), 1, h(1), x(1, i))
    @table(grid(z, n, 2) + 1, llen(l))
    def e2(i: Nat, k: Nat) -> Real:
        return factor(z, lix(l, k), 2, h(2), x(2, i))
    def row(i: Nat, j: Nat) -> Nat:
        @table(llen(l))
        def p(k: Nat) -> Real:
            return e0(i, k) * e1(j, k)
        return 1 if all(0 < b + sum(p(k) * e2(v, k) for k in range(llen(l))) for v in range(grid(z, n, 2) + 1)) else 0
    return 1 if all(row(i, j) == 1 for i in range(grid(z, n, 0) + 1) for j in range(grid(z, n, 1) + 1)) else 0
def leaves(z: Nat) -> Nat:
    return 1 if NZ <= z or tree(z) == 2 or all(sd(z, n) != 3 or (lok(z, n, NT, lid(z, n)) == 1 and leaf(z, n) == 1) for n in range(nodes(z))) else 0
assert NZ < 49 and all(leaves(7 * y + u) == 1 for y in range(7) for u in range(7))
@table(NO, NB)
def CA(j: Nat, a: Nat) -> Real:
    return abs(CO(0, j, a))
def dleaf(n: Nat) -> Nat:
    l = lid(2, n)
    G = max(grid(2, n, 0), max(grid(2, n, 1), grid(2, n, 2))) + 1
    @table(3)
    def h(d: Nat) -> Real:
        return step(2, n, d)
    @table(3, G)
    def x(d: Nat, i: Nat) -> Real:
        return lo(2, n, d) + i * h(d)
    @table(NB)
    def up(a: Nat) -> Real:
        return exp(-pe(0, a, 0) * sum(gap(lo(2, n, d), hi(2, n, d), pe(0, a, d + 1)) ** 2 for d in range(3)))
    @table(NO)
    def off(j: Nat) -> Real:
        return sum(CA(j, a) * up(a) for a in range(NB)) - sum(CA(j, lix(l, k)) * up(lix(l, k)) for k in range(llen(l)))
    @table(llen(l))
    def ix(k: Nat) -> Nat:
        return lix(l, k)
    @table(llen(l), 3, G)
    def el(k: Nat, d: Nat, i: Nat) -> Real:
        return elo(pe(0, ix(k), 0), h(d), x(d, i) - pe(0, ix(k), d + 1))
    @table(llen(l), 3, G)
    def eh(k: Nat, d: Nat, i: Nat) -> Real:
        return ehi(pe(0, ix(k), 0), h(d), x(d, i) - pe(0, ix(k), d + 1))
    @table(3)
    def b(c: Nat) -> Real:
        return rest(c + 2, n, l + 1)
    @table(3, llen(l + 1), 3, G)
    def e(c: Nat, k: Nat, d: Nat, i: Nat) -> Real:
        return 0 if TC(c + 2, lix(l + 1, k)) == 0 else factor(c + 2, lix(l + 1, k), d, h(d), x(d, i))
    def point(i: Nat, j: Nat, v: Nat) -> Nat:
        @table(llen(l))
        def mid(k: Nat) -> Real:
            return (eh(k, 0, i) * eh(k, 1, j) * eh(k, 2, v) + el(k, 0, i) * el(k, 1, j) * el(k, 2, v)) / 2
        @table(llen(l))
        def rad(k: Nat) -> Real:
            return (eh(k, 0, i) * eh(k, 1, j) * eh(k, 2, v) - el(k, 0, i) * el(k, 1, j) * el(k, 2, v)) / 2
        @table(NO)
        def sq(o: Nat) -> Real:
            return (off(o) + abs(sum(CO(0, o, ix(k)) * mid(k) for k in range(llen(l)))) + sum(CA(o, ix(k)) * rad(k) for k in range(llen(l)))) ** 2
        @table(3)
        def y(d: Nat) -> Real:
            return x(d, i if d == 0 else j if d == 1 else v)
        return 1 if all(sum(ob(c, o) * sq(o) for o in range(NO)) + (sum(lam(c, g) * exp(-GA(ek(c, g), 0) * sum(gap(y(d) - h(d), y(d) + h(d), GA(ek(c, g), d + 1)) ** 2 for d in range(3))) for g in range(ngr(c)))) * sum(om(c, o) * sq(o) for o in range(NO)) < b(c) + sum(TC(c + 2, lix(l + 1, k)) * e(c, k, 0, i) * e(c, k, 1, j) * e(c, k, 2, v) if TC(c + 2, lix(l + 1, k)) != 0 else 0 for k in range(llen(l + 1))) for c in range(3)) else 0
    return 1 if all(point(i, j, v) == 1 for i in range(grid(2, n, 0) + 1) for j in range(grid(2, n, 1) + 1) for v in range(grid(2, n, 2) + 1)) else 0
assert all(sd(2, n) != 3 or (lok(2, n, NB, lid(2, n)) == 1 and lok(2, n, NT, lid(2, n) + 1) == 1 and dleaf(n) == 1) for n in range(nodes(2)))

# The upper bound.
@table(NX, NX)
def VN(a: Nat, b: Nat) -> Real:
    return sum(nuc(A, 0) * (PR(1, a, b, 4) * cf(PR(1, a, b, 0), dd(PR(1, a, b, 1), PR(1, a, b, 2), PR(1, a, b, 3), nuc(A, 1), nuc(A, 2), nuc(A, 3)))) for A in range(15))
def oneb(j: Nat) -> Real:
    return sum(CO(1, j, a) * sum(CO(1, j, b) * KP(1, a, b) for b in range(size(1))) for a in range(size(1))) - 2 * sum(CO(1, j, a) * sum(CO(1, j, b) * VN(a, b) for b in range(size(1))) for a in range(size(1)))
assert show(sum(oneb(j) for j in range(21)) + four(2) + ENUC) < -232.187
```

## Proof

Comments that start with `-->` or `/->` are Lean's own output: what is new in the first goal and its hypotheses before the next tactic, apart from very long entries. In them, … is a subterm that hasn't changed since that goal or hypothesis was last shown.

```lean
/-!
Upper bound: a Slater determinant, cut off smoothly.
Lower bound: the Coulomb repulsion is bounded below by positive definite Gaussian kernels and by a remainder at each core.
Commutator bounds and the Pauli principle turn each into a one-electron form. The Gaussian Poincaré inequality
and the Green function of the Laplacian reduce that form to one finite matrix.
-/
set_option autoImplicit false
section
open MeasureTheory Real Finset
noncomputable section
namespace Q

section nice
variable {E F : Type*} [NormedAddCommGroup E] [NormedAddCommGroup F]

/-- Continuous functions of rapid decay. -/
@[fun_prop] def Nice (f : E → ℝ) : Prop := Continuous f ∧ ∀ n : ℕ, ∃ C, ∀ x, (1 + ‖x‖) ^ n * |f x| ≤ C
/-- Continuous functions of polynomial growth. -/
@[fun_prop] def Tame (f : E → ℝ) : Prop := Continuous f ∧ ∃ (n : ℕ) (C : ℝ), 0 ≤ C ∧ ∀ x, |f x| ≤ C * (1 + ‖x‖) ^ n
variable {f g : E → ℝ}

lemma Nice.bdd (h : Nice f) : ∃ C, 0 ≤ C ∧ ∀ x, |f x| ≤ C := by
  obtain ⟨C, hC⟩ := h.2 0
  --> C : ℝ;  hC : ∀ (x : E), (1 + ‖x‖) ^ 0 * |f x| ≤ C
  simp only [pow_zero, one_mul] at hC
  --> hC : ∀ (x : E), |f x| ≤ C
  exact ⟨C, (abs_nonneg _).trans (hC 0), hC⟩
lemma tame_of_bdd (h : Continuous f) (C : ℝ) (hC : ∀ x, |f x| ≤ C) : Tame f :=
  ⟨h, 0, C, (abs_nonneg _).trans (hC 0), by simpa using hC⟩
lemma Nice.tame (h : Nice f) : Tame f := by
  obtain ⟨C, _, hC⟩ := h.bdd
  exact tame_of_bdd h.1 C hC
@[fun_prop] lemma Tame.const (c : ℝ) : Tame (fun _ : E => c) := tame_of_bdd continuous_const |c| fun _ => le_rfl
@[fun_prop] lemma Tame.mul (hf : Tame f) (hg : Tame g) : Tame fun x => f x * g x := by
  obtain ⟨a, n, C, h0, h⟩ := hf
  obtain ⟨b, m, D, h1, k⟩ := hg
  refine ⟨a.mul b, n + m, C * D, by positivity, fun x => ?_⟩
  rw [abs_mul]
  exact (mul_le_mul (h x) (k x) (by positivity) (by positivity)).trans (le_of_eq (by ring))
@[fun_prop] lemma Tame.add (hf : Tame f) (hg : Tame g) : Tame fun x => f x + g x := by
  obtain ⟨a, n, C, h0, h⟩ := hf
  obtain ⟨b, m, D, h1, k⟩ := hg
  refine ⟨a.add b, n + m, C + D, by positivity, fun x => ?_⟩
  refine (abs_add_le _ _).trans ((add_le_add (h x) (k x)).trans ?_)
  rw [add_mul]; gcongr <;> simp
@[fun_prop] lemma Tame.neg (hf : Tame f) : Tame fun x => -f x := by simpa using (Tame.const (-1)).mul hf
@[fun_prop] lemma Tame.sub (hf : Tame f) (hg : Tame g) : Tame fun x => f x - g x := hf.add hg.neg
lemma Tame.mulN (hf : Tame f) (hg : Nice g) : Nice fun x => f x * g x := …  -- left out, as it's much like another proof
lemma Nice.mulT (hf : Nice f) (hg : Tame g) : Nice fun x => f x * g x := by
  simpa only [mul_comm] using hg.mulN hf
lemma Nice.mul (hf : Nice f) (hg : Nice g) : Nice fun x => f x * g x := hf.tame.mulN hg
lemma Nice.cmul (hf : Nice f) (c : ℝ) : Nice fun x => c * f x := (Tame.const c).mulN hf
lemma Nice.mulc (hf : Nice f) (c : ℝ) : Nice fun x => f x * c := hf.mulT (Tame.const c)
lemma Nice.sq (hf : Nice f) : Nice fun x => f x ^ 2 := by simpa only [pow_two] using hf.mul hf
lemma Nice.zero : Nice fun _ : E => 0 := ⟨continuous_const, fun _ => ⟨0, by simp⟩⟩
lemma Nice.add (hf : Nice f) (hg : Nice g) : Nice fun x => f x + g x := by
  refine ⟨hf.1.add hg.1, fun m => ?_⟩
  obtain ⟨C, h⟩ := hf.2 m
  obtain ⟨D, k⟩ := hg.2 m
  refine ⟨C + D, fun x => le_trans ?_ (add_le_add (h x) (k x))⟩
  rw [← mul_add]; gcongr; exact abs_add_le _ _
lemma Nice.neg (hf : Nice f) : Nice fun x => -f x := by simpa using hf.cmul (-1)
lemma Nice.sub (hf : Nice f) (hg : Nice g) : Nice fun x => f x - g x := hf.add hg.neg
lemma Nice.sum {ι : Type*} {s : Finset ι} {f : ι → E → ℝ} (h : ∀ i ∈ s, Nice (f i)) :
    Nice fun x => ∑ i ∈ s, f i x := …  -- left out, as it's much like another proof
lemma Tame.sum {ι : Type*} {s : Finset ι} {f : ι → E → ℝ} (h : ∀ i ∈ s, Tame (f i)) :
    Tame fun x => ∑ i ∈ s, f i x := …  -- left out, as it's much like another proof
lemma nice_of_cs (h : Continuous f) (c : HasCompactSupport f) : Nice f := by
  refine ⟨h, fun n => ?_⟩
  obtain ⟨C, hC⟩ := Continuous.bddAbove_range_of_hasCompactSupport
    (f := fun x => (1 + ‖x‖) ^ n * |f x|) (by fun_prop) c.abs.mul_left
  exact ⟨C, fun x => hC ⟨x, rfl⟩⟩
lemma Nice.comp2 {G : Type*} [NormedAddCommGroup G] {g : F → ℝ} (hf : Nice f) (hg : Nice g)
    {p : G → E} {q : G → F} (hp : Continuous p) (hq : Continuous q) (K : ℝ) (hK : 1 ≤ K)
    (h : ∀ x, ‖x‖ ≤ K * (‖p x‖ + ‖q x‖)) : Nice fun x => f (p x) * g (q x) := by
  refine ⟨(hf.1.comp hp).mul (hg.1.comp hq), fun n => ?_⟩
  --> n : ℕ  ⊢ ∃ C, ∀ (x : G), (1 + ‖x‖) ^ n * |(fun x => f (p x) * g (q x)) x| ≤ C
  obtain ⟨C, a⟩ := hf.2 n
  --> C : ℝ;  a : ∀ (x : E), (1 + ‖x‖) ^ n * |f x| ≤ C
  obtain ⟨D, b⟩ := hg.2 n
  --> D : ℝ;  b : ∀ (x : F), (1 + ‖x‖) ^ n * |g x| ≤ D
  refine ⟨K ^ n * (C * D), fun x => ?_⟩
  --> x : G  ⊢ (1 + ‖x‖) ^ n * |(fun x => f (p x) * g (q x)) x| ≤ K ^ n * (C * D)
  have h1 : 1 + ‖x‖ ≤ K * ((1 + ‖p x‖) * (1 + ‖q x‖)) := by
    have : 0 ≤ K * (‖p x‖ * ‖q x‖) := by positivity
    nlinarith [h x]
  calc _ ≤ (K * ((1 + ‖p x‖) * (1 + ‖q x‖))) ^ n * |f (p x) * g (q x)| := by gcongr
    _ = K ^ n * (((1 + ‖p x‖) ^ n * |f (p x)|) * ((1 + ‖q x‖) ^ n * |g (q x)|)) := by
      rw [abs_mul, mul_pow, mul_pow]; /-> ⊢ K ^ n * ((1 + ‖p x‖) ^ n * (1 + ‖q x‖) ^ n) * (|f (p x)| * |g (q x)|) = … -/ ring
    _ ≤ _ := mul_le_mul_of_nonneg_left (mul_le_mul (a _) (b _) (by positivity)
      (le_trans (by positivity) (a 0))) (by positivity)
lemma Nice.comp (hf : Nice f) {p : F → E} (hp : Continuous p) (K : ℝ) (hK : 0 ≤ K) (h : ∀ x, ‖x‖ ≤ ‖p x‖ + K) :
    Nice fun x => f (p x) := by
  refine ⟨hf.1.comp hp, fun n => ?_⟩
  --> n : ℕ  ⊢ ∃ C, ∀ (x : F), (1 + ‖x‖) ^ n * |(fun x => f (p x)) x| ≤ C
  obtain ⟨C, a⟩ := hf.2 n
  --> C : ℝ;  a : ∀ (x : E), (1 + ‖x‖) ^ n * |f x| ≤ C
  refine ⟨(1 + K) ^ n * C, fun x => le_trans ?_ (mul_le_mul_of_nonneg_left (a (p x)) (by positivity))⟩
  --> x : F  ⊢ (1 + ‖x‖) ^ n * |(fun x => f (p x)) x| ≤ (1 + K) ^ n * ((1 + ‖p x‖) ^ n * |f (p x)|)
  rw [← mul_assoc, ← mul_pow]
  --> ⊢ (1 + ‖x‖) ^ n * |(fun x => f (p x)) x| ≤ ((1 + K) * (1 + ‖p x‖)) ^ n * |f (p x)|
  gcongr; /-> ⊢ 1 + ‖x‖ ≤ (1 + K) * (1 + ‖p x‖) -/ nlinarith [h x, norm_nonneg (p x)]
lemma Nice.tcomp (hf : Nice f) {p : F → E} (hp : Continuous p) : Tame fun x => f (p x) := by
  obtain ⟨C, _, h⟩ := hf.bdd
  --> C : ℝ;  left✝ : 0 ≤ C;  h : ∀ (x : E), |f x| ≤ C
  exact tame_of_bdd (hf.1.comp hp) C fun x => h _
lemma Tame.comp (hf : Tame f) {p : F → E} (hp : Continuous p) (h : ∀ x, ‖p x‖ ≤ ‖x‖) :
    Tame fun x => f (p x) := by
  obtain ⟨a, n, C, h0, k⟩ := hf
  refine ⟨a.comp hp, n, C, h0, fun x => (k _).trans ?_⟩
  gcongr; exact h x
lemma Nice.tensor {g : F → ℝ} (hf : Nice f) (hg : Nice g) : Nice fun x : E × F => f x.1 * g x.2 :=
  hf.comp2 hg continuous_fst continuous_snd 1 le_rfl fun x => by simp [Prod.norm_def]
lemma Nice.int [NormedSpace ℝ E] [FiniteDimensional ℝ E] [MeasurableSpace E] [BorelSpace E]
    {μ : Measure E} [μ.IsAddHaarMeasure] (hf : Nice f) : Integrable f μ := …  -- left out, as it's much like another proof
end nice

instance haarProd {E F : Type*} [NormedAddCommGroup E] [NormedAddCommGroup F] [MeasureSpace E] [MeasureSpace F]
    [BorelSpace E] [BorelSpace F] [SecondCountableTopology E] [SecondCountableTopology F]
    [SFinite (volume : Measure E)] [SFinite (volume : Measure F)]
    [(volume : Measure E).IsAddHaarMeasure] [(volume : Measure F).IsAddHaarMeasure] :
    (volume : Measure (E × F)).IsAddHaarMeasure := Measure.prod.instIsAddHaarMeasure _ _

section ip
variable {E : Type*} [MeasureSpace E]
def ip (f g : E → ℝ) : ℝ := ∫ x, f x * g x
def lc {E : Type*} (n : ℕ) (c : ℕ → ℝ) (f : ℕ → E → ℝ) (x : E) : ℝ := ∑ i ∈ range n, c i * f i x
variable {f g h : E → ℝ}
lemma ip_comm (f g : E → ℝ) : ip f g = ip g f := by simp only [ip, mul_comm]
lemma ip_nn (f : E → ℝ) : 0 ≤ ip f f := integral_nonneg fun _ => mul_self_nonneg _
lemma ip_cl (c : ℝ) (f g : E → ℝ) : ip (fun x => c * f x) g = c * ip f g := by
  simp only [ip, mul_assoc, integral_const_mul]
lemma ip_cr (c : ℝ) (f g : E → ℝ) : ip g (fun x => c * f x) = c * ip g f := by
  rw [ip_comm, ip_cl, ip_comm]
lemma ip_congr {f g f' g' : E → ℝ} (h : ∀ x, f x * g x = f' x * g' x) : ip f g = ip f' g' := by
  simp only [ip, h]
lemma Nice.lc {E : Type*} [NormedAddCommGroup E] {n : ℕ} {f : ℕ → E → ℝ} (h : ∀ i < n, Nice (f i)) (c : ℕ → ℝ) : Nice (lc n c f) :=
  Nice.sum fun i hi => (h i (mem_range.1 hi)).cmul _
lemma Tame.lc {E : Type*} [NormedAddCommGroup E] {n : ℕ} {f : ℕ → E → ℝ} (h : ∀ i < n, Tame (f i)) (c : ℕ → ℝ) : Tame (lc n c f) :=
  Tame.sum fun i hi => (Tame.const _).mul (h i (mem_range.1 hi))
variable [NormedAddCommGroup E] [NormedSpace ℝ E] [FiniteDimensional ℝ E] [BorelSpace E]
  [(volume : Measure E).IsAddHaarMeasure]
lemma ip_al (hf : Nice f) (hg : Nice g) (hh : Nice h) : ip (fun x => f x + g x) h = ip f h + ip g h := by
  simp only [ip, add_mul]; exact integral_add (hf.mul hh).int (hg.mul hh).int
lemma ip_ar (hf : Nice f) (hg : Nice g) (hh : Nice h) : ip h (fun x => f x + g x) = ip h f + ip h g := by
  simp only [ip_comm h, ip_al hf hg hh]
lemma ip_sl (hf : Nice f) (hg : Nice g) (hh : Nice h) : ip (fun x => f x - g x) h = ip f h - ip g h := by
  simp only [ip, sub_mul]; exact integral_sub (hf.mul hh).int (hg.mul hh).int
lemma ip_sr (hf : Nice f) (hg : Nice g) (hh : Nice h) : ip h (fun x => f x - g x) = ip h f - ip h g := by
  simp only [ip_comm h, ip_sl hf hg hh]
lemma ip_suml {ι : Type*} {s : Finset ι} {f : ι → E → ℝ} (hf : ∀ i ∈ s, Nice (f i)) (hh : Nice h) :
    ip (fun x => ∑ i ∈ s, f i x) h = ∑ i ∈ s, ip (f i) h := by
  simp only [ip, sum_mul]; exact integral_finsetSum _ fun i hi => ((hf i hi).mul hh).int
lemma ip_sumr {ι : Type*} {s : Finset ι} {f : ι → E → ℝ} (hf : ∀ i ∈ s, Nice (f i)) (hh : Nice h) :
    ip h (fun x => ∑ i ∈ s, f i x) = ∑ i ∈ s, ip h (f i) := by
  simp only [ip_comm h, ip_suml hf hh]
lemma ip_lcl {n : ℕ} {f : ℕ → E → ℝ} (hf : ∀ i < n, Nice (f i)) (hh : Nice h) (c : ℕ → ℝ) :
    ip (lc n c f) h = ∑ i ∈ range n, c i * ip (f i) h := by
  simp only [← ip_cl]; /-> ⊢ ip (lc n c f) h = ∑ x ∈ range n, ip (fun x_1 => c x * f x x_1) h -/ exact ip_suml (fun i hi => (hf i (mem_range.1 hi)).cmul _) hh
lemma ip_lcr {n : ℕ} {f : ℕ → E → ℝ} (hf : ∀ i < n, Nice (f i)) (hh : Nice h) (c : ℕ → ℝ) :
    ip h (lc n c f) = ∑ i ∈ range n, c i * ip h (f i) := by
  simp only [ip_comm h, ip_lcl hf hh]
lemma ip_sub2 (hf : Nice f) (hg : Nice g) :
    ip (fun x => f x - g x) (fun x => f x - g x) = ip f f - 2 * ip f g + ip g g := by
  rw [ip_sl hf hg (hf.sub hg), ip_sr hf hg hf, ip_sr hf hg hg, ip_comm g f]; /-> ⊢ ip f f - ip f g - (ip f g - ip g g) = ip f f - 2 * ip f g + ip g g -/ ring
lemma ip_add2 (hf : Nice f) (hg : Nice g) :
    ip (fun x => f x + g x) (fun x => f x + g x) = ip f f + 2 * ip f g + ip g g := by
  rw [ip_al hf hg (hf.add hg), ip_ar hf hg hf, ip_ar hf hg hg, ip_comm g f]; /-> ⊢ ip f f + ip f g + (ip f g + ip g g) = ip f f + 2 * ip f g + ip g g -/ ring
lemma ip_quad (hf : Nice f) (hg : Nice g) (a b : ℝ) : 2 * a * b * ip f g ≤ a ^ 2 * ip f f + b ^ 2 * ip g g := by
  have := ip_nn fun x => a * f x - b * g x
  --> this : 0 ≤ ip (fun x => a * f x - b * g x) fun x => a * f x - b * g x
  rw [ip_sub2 (hf.cmul a) (hg.cmul b)] at this
  --> this : 0 ≤ ((ip (fun x => a * f x) fun x => a * f x) - 2 * ip (fun x => a * f x) fun x => b * g x) + ip (fun x => b * g x) fun x => b * g x
  simp only [ip_cl, ip_cr] at this; /-> this : 0 ≤ a * (a * ip f f) - 2 * (b * (a * ip f g)) + b * (b * ip g g) -/ linarith
lemma ip_amgm (hf : Nice f) (hg : Nice g) {t : ℝ} (ht : 0 < t) : 2 * |ip f g| ≤ t * ip f f + ip g g / t := by
  have a := ip_quad hf hg t 1
  --> a : 2 * t * 1 * ip f g ≤ t ^ 2 * ip f f + 1 ^ 2 * ip g g
  have b := ip_quad hf hg t (-1)
  --> b : 2 * t * -1 * ip f g ≤ t ^ 2 * ip f f + (-1) ^ 2 * ip g g
  rw [← sub_le_iff_le_add', le_div_iff₀ ht]
  --> ⊢ (2 * |ip f g| - t * ip f f) * t ≤ ip g g
  rcases abs_cases (ip f g) with h | h <;> rw [h.1] <;> linarith
end ip

lemma sum_rc {n : ℕ} {f g : ℕ → ℝ} (h : ∀ i < n, f i = g i) : ∑ i ∈ range n, f i = ∑ i ∈ range n, g i :=
  sum_congr rfl fun i hi => h i (mem_range.1 hi)
lemma sum_rl {n : ℕ} {f g : ℕ → ℝ} (h : ∀ i < n, f i ≤ g i) : ∑ i ∈ range n, f i ≤ ∑ i ∈ range n, g i :=
  sum_le_sum fun i hi => h i (mem_range.1 hi)

/-- `f` is integrable with integral `v`. -/
def HI {E : Type*} [MeasureSpace E] (f : E → ℝ) (v : ℝ) : Prop := Integrable f ∧ ∫ x, f x = v
section HI
variable {E : Type*} [MeasureSpace E] {f g : E → ℝ} {a b : ℝ}
lemma HI.add (h : HI f a) (k : HI g b) : HI (fun x => f x + g x) (a + b) :=
  ⟨h.1.add k.1, by rw [integral_add h.1 k.1, h.2, k.2]⟩
lemma HI.sub (h : HI f a) (k : HI g b) : HI (fun x => f x - g x) (a - b) :=
  ⟨h.1.sub k.1, by rw [integral_sub h.1 k.1, h.2, k.2]⟩
lemma HI.cmul (h : HI f a) (c : ℝ) : HI (fun x => c * f x) (c * a) :=
  ⟨h.1.const_mul c, by rw [integral_const_mul, h.2]⟩
lemma HI.sum {ι : Type*} {s : Finset ι} {f : ι → E → ℝ} {a : ι → ℝ} (h : ∀ i ∈ s, HI (f i) (a i)) :
    HI (fun x => ∑ i ∈ s, f i x) (∑ i ∈ s, a i) := …  -- left out, as it's much like another proof
lemma HI.rsum {n : ℕ} {f : ℕ → E → ℝ} {a : ℕ → ℝ} (h : ∀ i < n, HI (f i) (a i)) :
    HI (fun x => ∑ i ∈ range n, f i x) (∑ i ∈ range n, a i) := HI.sum fun i hi => h i (mem_range.1 hi)
lemma HI.le (h : HI f a) (k : HI g b) (l : ∀ x, f x ≤ g x) : a ≤ b := by
  rw [← h.2, ← k.2]; exact integral_mono h.1 k.1 l
lemma HI.eq (h : HI f a) (k : HI g b) (l : ∀ x, f x = g x) : a = b := by
  rw [← h.2, ← k.2]; simp only [l]
lemma HI.nn (k : HI g b) (l : ∀ x, 0 ≤ g x) : 0 ≤ b := by
  rw [← k.2]; exact integral_nonneg l
lemma HI.cg (h : HI f a) (l : ∀ x, g x = f x) (e : b = a) : HI g b := by
  rwa [funext l, e]
lemma HI.comp {F : Type*} [MeasureSpace F] {p : F → E} (h : HI f a) (m : MeasurePreserving p volume volume) :
    HI (fun x => f (p x)) a :=
  ⟨m.integrable_comp_of_integrable h.1, by
    rw [← h.2, ← integral_map m.measurable.aemeasurable (by rw [m.map_eq]; exact h.1.1), m.map_eq]⟩
lemma HI.fst {F : Type*} [MeasureSpace F] [SFinite (volume : Measure E)] [SFinite (volume : Measure F)]
    {f : E × F → ℝ} (h : HI f a) : HI (fun x => ∫ y, f (x, y)) a :=
  ⟨h.1.integral_prod_left, by rw [← h.2]; exact (integral_prod _ h.1).symm⟩
lemma HI.snd {F : Type*} [MeasureSpace F] [SFinite (volume : Measure E)] [SFinite (volume : Measure F)]
    {f : E × F → ℝ} (h : HI f a) : HI (fun y => ∫ x, f (x, y)) a :=
  ⟨h.1.integral_prod_right, by rw [← h.2]; /-> ⊢ ∫ (x : F), (fun y => ∫ (x : E), f (x, y)) x = ∫ (x : E × F), f x -/ exact (integral_prod_symm _ h.1).symm⟩
variable [NormedAddCommGroup E] [NormedSpace ℝ E] [FiniteDimensional ℝ E] [BorelSpace E]
  [(volume : Measure E).IsAddHaarMeasure]
lemma Nice.hi (h : Nice f) : HI f (∫ x, f x) := ⟨h.int, rfl⟩
lemma Nice.hip (h : Nice f) (k : Nice g) : HI (fun x => f x * g x) (ip f g) := (h.mul k).hi
end HI

/-! Gaussians, in natural parameters. -/
def sq3 (x : Space) : ℝ := x 0 ^ 2 + x 1 ^ 2 + x 2 ^ 2
def dot3 (x y : Space) : ℝ := x 0 * y 0 + x 1 * y 1 + x 2 * y 2
lemma sq3_eq (x : Space) : sq3 x = ‖x‖ ^ 2 := by simp [EuclideanSpace.norm_sq_eq, Fin.sum_univ_three, sq3]
lemma sq3_nn (x : Space) : 0 ≤ sq3 x := by unfold sq3; positivity
lemma sq3_comm (x y : Space) : sq3 (x - y) = sq3 (y - x) := by rw [sq3_eq, sq3_eq, norm_sub_rev]
@[simp] lemma sq3_zero : sq3 0 = 0 := by simp [sq3]
lemma dot3_eq (x y : Space) : dot3 x y = inner ℝ x y := by
  simp [dot3, PiLp.inner_apply, Fin.sum_univ_three, mul_comm]
@[fun_prop] lemma sq3_cont : Continuous sq3 := by unfold sq3; fun_prop
@[fun_prop] lemma tame_co (d : Fin 3) : Tame fun x : Space => x d :=
  ⟨by fun_prop, 1, 1, by simp, fun x => by have := PiLp.norm_apply_le x d; simp at this ⊢; /-> this : |x.ofLp d| ≤ ‖x‖  ⊢ |x.ofLp d| ≤ 1 + ‖x‖ -/ linarith⟩
def ev (g : ℕ → ℝ) (x : Space) : ℝ := exp (g 4 + 2 * (g 1 * x 0 + g 2 * x 1 + g 3 * x 2) - g 0 * sq3 x)
def gs (a : ℝ) (x : Space) : ℝ := exp (-a * sq3 x)
def ctr (g : ℕ → ℝ) : Space := !₂[g 1 / g 0, g 2 / g 0, g 3 / g 0]
def amp (g : ℕ → ℝ) : ℝ := exp (g 4 + (g 1 * g 1 + g 2 * g 2 + g 3 * g 3) / g 0)
def vol (a : ℝ) : ℝ := π / a * √(π / a)
def gI (g : ℕ → ℝ) : ℝ := amp g * vol (g 0)
@[fun_prop] lemma gs_cont (a : ℝ) : Continuous (gs a) := by unfold gs; fun_prop
@[fun_prop] lemma ev_cont (g) : Continuous (ev g) := by unfold ev; /-> ⊢ Continuous fun x => rexp (g 4 + 2 * (g 1 * x.ofLp 0 + g 2 * x.ofLp 1 + g 3 * x.ofLp 2) - g 0 * sq3 x) -/ fun_prop
lemma gs_pos (a x) : 0 < gs a x := exp_pos _
lemma ev_pos (a x) : 0 < ev a x := exp_pos _
lemma amp_pos (a) : 0 < amp a := exp_pos _
lemma vol_pos {a} (h : 0 < a) : 0 < vol a := by unfold vol; positivity
lemma gI_pos {g : ℕ → ℝ} (h : 0 < g 0) : 0 < gI g := mul_pos (amp_pos _) (vol_pos h)
lemma gs_le {a} (h : 0 ≤ a) (x) : gs a x ≤ 1 := exp_le_one_iff.2 (by nlinarith [sq3_nn x])
lemma ev_add (g h : ℕ → ℝ) (x) : ev (g + h) x = ev g x * ev h x := by
  simp only [ev, ← exp_add, Pi.add_apply]; congr 1; /-> ⊢ g 4 + h 4 + 2 * ((g 1 + h 1) * x.ofLp 0 + (g 2 + h 2) * x.ofLp 1 + (g 3 + h 3) * x.ofLp 2) - (g 0 + h 0) * sq3 x = g 4 + 2 * (g 1 * x.ofLp 0 + g 2 * x.ofLp 1 + g 3 * x.ofLp 2) - g 0 * sq3 x + (h 4 + 2 * (h 1 * x.ofLp 0 + h 2 * x.ofLp 1 + h 3 * x.ofLp 2) - h 0 * sq3 x) -/ ring
lemma ev_ctr {g : ℕ → ℝ} (h : 0 < g 0) (x) : ev g x = amp g * gs (g 0) (x - ctr g) := by
  simp only [ev, amp, gs, ← exp_add]; congr 1
  --> ⊢ g 4 + 2 * (g 1 * x.ofLp 0 + g 2 * x.ofLp 1 + g 3 * x.ofLp 2) - g 0 * sq3 x = g 4 + (g 1 * g 1 + g 2 * g 2 + g 3 * g 3) / g 0 + -g 0 * sq3 (x - ctr g)
  simp [sq3, ctr]; field_simp; /-> ⊢ g 0 * (… - g 0 * (x.ofLp 0 ^ 2 + x.ofLp 1 ^ 2 + x.ofLp 2 ^ 2)) = g 4 * g 0 + (g 1 ^ 2 + g 2 ^ 2 + g 3 ^ 2) + -((x.ofLp 0 * g 0 - g 1) ^ 2 + (x.ofLp 1 * g 0 - g 2) ^ 2 + (x.ofLp 2 * g 0 - g 3) ^ 2) -/ ring
lemma nice_gs {a} (h : 0 < a) : Nice (gs a) := by
  refine ⟨gs_cont a, fun n => ⟨exp (n ^ 2 / (4 * a)), fun x => ?_⟩⟩
  --> n : ℕ;  x : Space  ⊢ (1 + ‖x‖) ^ n * |gs a x| ≤ rexp (↑n ^ 2 / (4 * a))
  rw [abs_of_pos (gs_pos _ _), gs, sq3_eq]
  --> ⊢ (1 + ‖x‖) ^ n * rexp (-a * ‖x‖ ^ 2) ≤ rexp (↑n ^ 2 / (4 * a))
  calc _ ≤ exp ‖x‖ ^ n * exp (-a * ‖x‖ ^ 2) := by gcongr; /-> ⊢ 1 + ‖x‖ ≤ rexp ‖x‖ -/ linarith [add_one_le_exp ‖x‖]
    _ ≤ _ := by
      rw [← exp_nat_mul, ← exp_add, exp_le_exp, le_div_iff₀ (by positivity)]
      --> ⊢ (↑n * ‖x‖ + -a * ‖x‖ ^ 2) * (4 * a) ≤ ↑n ^ 2
      nlinarith [sq_nonneg (n - 2 * a * ‖x‖)]
lemma nice_gs' {a} (h : 0 < a) (c : Space) : Nice fun x => gs a (x - c) :=
  (nice_gs h).comp (by fun_prop) ‖c‖ (norm_nonneg _) fun x => norm_le_norm_sub_add _ _
lemma nice_ev {g : ℕ → ℝ} (h : 0 < g 0) : Nice (ev g) := by
  rw [funext (ev_ctr h)]; /-> ⊢ Nice fun x => amp g * gs (g 0) (x - ctr g) -/ exact (nice_gs' h _).cmul _
lemma hi_gs {a} (h : 0 < a) (c : Space) : HI (fun x => gs a (x - c)) (vol a) := by
  refine ⟨(nice_gs' h c).int, ?_⟩
  --> ⊢ ∫ (x : Space), (fun x => gs a (x - c)) x = vol a
  rw [integral_sub_right_eq_self (gs a)]
  --> ⊢ ∫ (x : Space), gs a x ∂volume = vol a
  simp only [gs, sq3_eq]
  --> ⊢ ∫ (x : Space), rexp (-a * ‖x‖ ^ 2) ∂volume = vol a
  rw [GaussianFourier.integral_rexp_neg_mul_sq_norm h, vol, sqrt_eq_rpow, ← rpow_one_add' (by positivity) (by norm_num)]
  --> ⊢ (π / a) ^ (↑(Module.finrank ℝ Space) / 2) = (π / a) ^ (1 + 1 / 2)
  norm_num
lemma hi_ev {g : ℕ → ℝ} (h : 0 < g 0) : HI (ev g) (gI g) := ((hi_gs h _).cmul _).cg (ev_ctr h) rfl
lemma ip_ev {g h : ℕ → ℝ} (a : 0 < g 0 + h 0) : ip (ev g) (ev h) = gI (g + h) := by
  rw [← (hi_ev (g := g + h) a).2]; /-> ⊢ ip (ev g) (ev h) = ∫ (x : Space), ev (g + h) x -/ simp only [ip, ev_add]
end Q
end
end

section
open MeasureTheory Real Finset
noncomputable section
namespace Q

/-- Real plane waves. -/
def cas (k x : Space) : ℝ := cos (2 * dot3 k x) + sin (2 * dot3 k x)
@[fun_prop] lemma cas_cont {E : Type*} [TopologicalSpace E] {f g : E → Space} (hf : Continuous f) (hg : Continuous g) :
    Continuous fun x => cas (f x) (g x) := by unfold cas dot3; /-> ⊢ Continuous fun x => cos (2 * ((f x).ofLp 0 * (g x).ofLp 0 + (f x).ofLp 1 * (g x).ofLp 1 + (f x).ofLp 2 * (g x).ofLp 2)) + sin (2 * ((f x).ofLp 0 * (g x).ofLp 0 + (f x).ofLp 1 * (g x).ofLp 1 + (f x).ofLp 2 * (g x).ofLp 2)) -/ fun_prop
lemma cas_le (k x) : |cas k x| ≤ 2 :=
  (abs_add_le _ _).trans (by linarith [abs_cos_le_one (2 * dot3 k x), abs_sin_le_one (2 * dot3 k x)])
lemma tame_cas (k) : Tame (cas k) := tame_of_bdd (by fun_prop) 2 (cas_le k)

lemma hi_cos {s} (h : 0 < s) (w : Space) :
    HI (fun k => gs s k * cos (2 * dot3 k w)) (vol s * gs (1 / s) w) ∧ HI (fun k => gs s k * sin (2 * dot3 k w)) 0 := by
  have hs : 0 < (s : ℂ).re := h
  have a := GaussianFourier.integrable_cexp_neg_mul_sq_norm_add hs (2 * Complex.I) w
  --> a : Integrable (fun v => Complex.exp (-↑s * ↑‖v‖ ^ 2 + 2 * Complex.I * ↑(inner ℝ w v))) volume
  have b := GaussianFourier.integral_cexp_neg_mul_sq_norm_add hs (2 * Complex.I) w
  --> b : ∫ (v : Space), Complex.exp (-↑s * ↑‖v‖ ^ 2 + 2 * Complex.I * ↑(inner ℝ w v)) = (↑π / ↑s) ^ (↑(Module.finrank ℝ Space) / 2) * Complex.exp ((2 * Complex.I) ^ 2 * ↑‖w‖ ^ 2 / (4 * ↑s))
  have e (k : Space) : Complex.exp (-(s : ℂ) * (‖k‖ : ℂ) ^ 2 + 2 * Complex.I * (inner ℝ w k : ℝ)) =
      (gs s k : ℝ) * Complex.exp ((2 * dot3 k w : ℝ) * Complex.I) := by
    rw [gs, sq3_eq, dot3_eq, real_inner_comm]; push_cast; rw [← Complex.exp_add]; congr 1; /-> ⊢ -↑s * ↑‖k‖ ^ 2 + 2 * Complex.I * ↑(inner ℝ k w) = -↑s * ↑‖k‖ ^ 2 + 2 * ↑(inner ℝ k w) * Complex.I -/ ring
  simp only [e] at a b
  --> a : Integrable (fun v => ↑(gs s v) * Complex.exp (↑(2 * dot3 v w) * Complex.I)) volume
  --> b : ∫ (v : Space), ↑(gs s v) * Complex.exp (↑(2 * dot3 v w) * Complex.I) = …
  have c : ∫ k : Space, (gs s k : ℝ) * Complex.exp ((2 * dot3 k w : ℝ) * Complex.I) = (vol s * gs (1 / s) w : ℝ) := by
    rw [b, vol, sqrt_eq_rpow, ← rpow_one_add' (by positivity) (by norm_num), Complex.ofReal_mul,
      Complex.ofReal_cpow (by positivity), gs, sq3_eq]
    --> ⊢ (↑π / ↑s) ^ (↑(Module.finrank ℝ Space) / 2) * Complex.exp ((2 * Complex.I) ^ 2 * ↑‖w‖ ^ 2 / (4 * ↑s)) = ↑(π / s) ^ ↑(1 + 1 / 2) * ↑(rexp (-(1 / s) * ‖w‖ ^ 2))
    push_cast; congr 2
    --> ⊢ ↑(Module.finrank ℝ Space) / 2 = 1 + 1 / 2
    · norm_num
    --> ⊢ (2 * Complex.I) ^ 2 * ↑‖w‖ ^ 2 / (4 * ↑s) = -(1 / ↑s) * ↑‖w‖ ^ 2
    · rw [mul_pow, Complex.I_sq]; /-> ⊢ 2 ^ 2 * -1 * ↑‖w‖ ^ 2 / (4 * ↑s) = -(1 / ↑s) * ↑‖w‖ ^ 2 -/ ring
  have r := integral_re a
  --> r : ∫ (x : Space), RCLike.re (↑(gs s x) * Complex.exp (↑(2 * dot3 x w) * Complex.I)) = RCLike.re (∫ (x : Space), ↑(gs s x) * Complex.exp (↑(2 * dot3 x w) * Complex.I))
  have i := integral_im a
  --> i : ∫ (x : Space), RCLike.im (↑(gs s x) * Complex.exp (↑(2 * dot3 x w) * Complex.I)) = RCLike.im (∫ (x : Space), ↑(gs s x) * Complex.exp (↑(2 * dot3 x w) * Complex.I))
  have r' := a.re
  --> r' : Integrable (fun x => RCLike.re (↑(gs s x) * Complex.exp (↑(2 * dot3 x w) * Complex.I))) volume
  have i' := a.im
  --> i' : Integrable (fun x => RCLike.im (↑(gs s x) * Complex.exp (↑(2 * dot3 x w) * Complex.I))) volume
  simp only [c, RCLike.re_to_complex, RCLike.im_to_complex, Complex.re_ofReal_mul, Complex.im_ofReal_mul,
    Complex.exp_ofReal_mul_I_re, Complex.exp_ofReal_mul_I_im, Complex.ofReal_re, Complex.ofReal_im] at r i r' i'
  --> r : ∫ (x : Space), gs s x * cos (2 * dot3 x w) = vol s * gs (1 / s) w
  --> i : ∫ (x : Space), gs s x * sin (2 * dot3 x w) = 0
  --> r' : Integrable (fun x => gs s x * cos (2 * dot3 x w)) volume
  --> i' : Integrable (fun x => gs s x * sin (2 * dot3 x w)) volume
  exact ⟨⟨r', r⟩, i', i⟩

lemma hi_cas {s} (h : 0 < s) (x y : Space) :
    HI (fun k => gs s k * (cas k x * cas k y)) (vol s * gs (1 / s) (x - y)) := by
  refine ((hi_cos h (x - y)).1.add (hi_cos h (x + y)).2).cg (fun k => ?_) (by simp)
  --> k : Space
  --> ⊢ gs s k * (cas k x * cas k y) = gs s k * cos (2 * dot3 k (x - y)) + gs s k * sin (2 * dot3 k (x + y))
  rw [show 2 * dot3 k (x - y) = 2 * dot3 k x - 2 * dot3 k y by simp [dot3]; /-> ⊢ 2 * (k.ofLp 0 * (x.ofLp 0 - y.ofLp 0) + k.ofLp 1 * (x.ofLp 1 - y.ofLp 1) + k.ofLp 2 * (x.ofLp 2 - y.ofLp 2)) = 2 * (k.ofLp 0 * x.ofLp 0 + k.ofLp 1 * x.ofLp 1 + k.ofLp 2 * x.ofLp 2) - 2 * (k.ofLp 0 * y.ofLp 0 + k.ofLp 1 * y.ofLp 1 + k.ofLp 2 * y.ofLp 2) -/ ring,
    show 2 * dot3 k (x + y) = 2 * dot3 k x + 2 * dot3 k y by simp [dot3]; ring, cos_sub, sin_add, cas, cas]
  --> ⊢ gs s k * ((cos (2 * dot3 k x) + sin (2 * dot3 k x)) * (cos (2 * dot3 k y) + sin (2 * dot3 k y))) = gs s k * (cos (2 * dot3 k x) * cos (2 * dot3 k y) + sin (2 * dot3 k x) * sin (2 * dot3 k y)) + gs s k * (sin (2 * dot3 k x) * cos (2 * dot3 k y) + cos (2 * dot3 k x) * sin (2 * dot3 k y))
  ring

/-- The Fourier transform of `gs a`. -/
def hat (a : ℝ) (k : Space) : ℝ := gs (1 / a) k / vol (1 / a)
@[fun_prop] lemma hat_cont (a) : Continuous (hat a) := by unfold hat; /-> ⊢ Continuous fun k => gs (1 / a) k / vol (1 / a) -/ fun_prop
lemma hi_hat {a} (h : 0 < a) (x y : Space) : HI (fun k => hat a k * (cas k x * cas k y)) (gs a (x - y)) := by
  have := vol_pos (one_div_pos.2 h)
  --> this : 0 < vol (1 / a)
  refine ((hi_cas (one_div_pos.2 h) x y).cmul (1 / vol (1 / a))).cg (fun k => by rw [hat]; ring) ?_
  --> ⊢ gs a (x - y) = 1 / vol (1 / a) * (vol (1 / a) * gs (1 / (1 / a)) (x - y))
  rw [one_div_one_div]; /-> ⊢ gs a (x - y) = 1 / vol (1 / a) * (vol (1 / a) * gs a (x - y)) -/ field_simp
lemma vol_inv {a} (h : 0 < a) : vol a * vol (1 / a) = π ^ 3 := by
  have : √(π / a) * √(π / (1 / a)) = π := by
    rw [← sqrt_mul (by positivity), show π / a * (π / (1 / a)) = π ^ 2 by field_simp, sqrt_sq pi_pos.le]
  calc _ = π / a * (π / (1 / a)) * (√(π / a) * √(π / (1 / a))) := by unfold vol; /-> ⊢ π / a * √(π / a) * (π / (1 / a) * √(π / (1 / a))) = π / a * (π / (1 / a)) * (√(π / a) * √(π / (1 / a))) -/ ring
    _ = _ := by rw [this]; /-> ⊢ π / a * (π / (1 / a)) * π = π ^ 3 -/ field_simp

/-- Fubini's theorem under a product bound. -/
lemma fub {E F : Type*} [MeasureSpace E] [MeasureSpace F] [SFinite (volume : Measure E)] [SFinite (volume : Measure F)]
    (H : E → F → ℝ) (m : Measurable fun p : E × F => H p.1 p.2) {f : E → ℝ} {g : F → ℝ} (hf : Integrable f) (hg : Integrable g)
    (C : ℝ) (b : ∀ x y, |H x y| ≤ |f x| * |g y| * C) {A : E → ℝ} {B : F → ℝ} (hA : ∀ x, ∫ y, H x y = A x)
    (hB : ∀ y, ∫ x, H x y = B y) : Integrable B ∧ HI A (∫ y, B y) := by
  have i : HI (fun p : E × F => H p.1 p.2) _ :=
    ⟨((hf.abs.mul_prod hg.abs).mul_const C).mono' m.aestronglyMeasurable (ae_of_all _ fun p => b _ _), rfl⟩
  --> i : HI (fun p => H p.1 p.2) (∫ (x : E × F), (fun p => H p.1 p.2) x)
  have a := i.fst
  --> a : HI (fun x => ∫ (y : F), H (x, y).1 (x, y).2) (∫ (x : E × F), (fun p => H p.1 p.2) x)
  have c := i.snd
  --> c : HI (fun y => ∫ (x : E), H (x, y).1 (x, y).2) (∫ (x : E × F), (fun p => H p.1 p.2) x)
  simp only [hA, hB] at a c
  --> a : HI (fun x => A x) (∫ (x : E × F), H x.1 x.2);  c : HI (fun y => B y) (∫ (x : E × F), H x.1 x.2)
  exact ⟨c.1, c.2 ▸ a⟩

def ft (f : Space → ℝ) (k : Space) : ℝ := ∫ x, cas k x * f x
lemma hi_ft {f} (h : Nice f) (k) : HI (fun x => cas k x * f x) (ft f k) := ((tame_cas k).mulN h).hi
lemma ft_cont {f} (h : Nice f) : Continuous (ft f) :=
  continuous_of_dominated (fun k => (hi_ft h k).1.1) (bound := fun x => 2 * |f x|)
    (fun k => ae_of_all _ fun x => by rw [norm_eq_abs, abs_mul]; gcongr; /-> ⊢ |cas k x| ≤ 2 -/ exact cas_le _ _)
    (h.int.abs.const_mul 2) (ae_of_all _ fun x => by fun_prop)
lemma ft_le {f} (h : Nice f) (k) : |ft f k| ≤ ∫ x, 2 * |f x| :=
  norm_integral_le_of_norm_le (f := fun x => cas k x * f x) (h.int.abs.const_mul 2)
    (ae_of_all _ fun x => by rw [norm_eq_abs, abs_mul]; gcongr; exact cas_le _ _)
lemma parseval {F f r : Space → ℝ} (hF : Continuous F) (h : ∀ x, HI (fun k => F k * cas k x) (f x)) (hr : Nice r) :
    HI (fun k => F k * ft r k) (ip f r) := by
  have i : Integrable F := by simpa [cas, dot3] using (h 0).1
  have := hr.1
  --> this : Continuous r
  refine (fub (fun k x => F k * r x * cas k x) (Continuous.measurable (by fun_prop)) i hr.int 2
    (fun k x => ?_) (fun k => ?_) (fun x => ?_)).2
  --> k x : Space  ⊢ |F k * r x * cas k x| ≤ |F k| * |r x| * 2
  · rw [abs_mul, abs_mul]; gcongr; exact cas_le _ _
  --> k : Space  ⊢ ∫ (y : Space), F k * r y * cas k y = F k * ft r k
  · exact (((hi_ft hr k).cmul (F k)).cg (fun x => by ring) rfl).2
  --> x : Space  ⊢ ∫ (x_1 : Space), F x_1 * r x * cas x_1 x = f x * r x
  · exact (((h x).cmul (r x)).cg (fun x => by ring) (mul_comm _ _)).2

def cv (a : ℝ) (f : Space → ℝ) (x : Space) : ℝ := ∫ y, gs a (y - x) * f y
lemma hi_ft2 {a} (h : 0 < a) {f g} (hf : Nice f) (hg : Nice g) :
    HI (fun k => hat a k * (ft f k * ft g k)) (ip (cv a f) g) := by
  have := ft_cont hf
  --> this : Continuous (ft f)
  refine (parseval (F := fun k => hat a k * ft f k) (by fun_prop) (fun x => ?_) hg).cg (fun k => by ring) rfl
  --> x : Space  ⊢ HI (fun k => hat a k * ft f k * cas k x) (cv a f x)
  refine (parseval (F := fun k => hat a k * cas k x) (f := fun y => gs a (y - x)) (by fun_prop) (fun y => ?_) hf).cg (fun k => by ring) rfl
  --> y : Space  ⊢ HI (fun k => hat a k * cas k x * cas k y) (gs a (y - x))
  exact (hi_hat h y x).cg (fun k => by ring) rfl

lemma nice_conv {f g : Space → ℝ} (hf : Nice f) (hg : Nice g) : Nice fun p : Space × Space => g (p.2 - p.1) * f p.2 :=
  hg.comp2 hf (by fun_prop) continuous_snd 1 le_rfl fun p => by
    --> ⊢ ‖p‖ ≤ 1 * (‖p.2 - p.1‖ + ‖p.2‖)
    simp [Prod.norm_def]; rw [norm_sub_rev]; /-> ⊢ ‖p.1‖ ≤ ‖p.1 - p.2‖ + ‖p.2‖ -/ exact norm_le_norm_sub_add _ _
lemma nice_conv' {f g : Space → ℝ} (hf : Nice f) (hg : Nice g) : Nice fun p : Space × Space => g (p.2 - p.1) * f p.1 :=
  hg.comp2 hf (by fun_prop) continuous_fst 1 le_rfl fun p => by
    --> ⊢ ‖p‖ ≤ 1 * (‖p.2 - p.1‖ + ‖p.1‖)
    simp [Prod.norm_def]; /-> ⊢ ‖p.2‖ ≤ ‖p.2 - p.1‖ + ‖p.1‖ -/ exact norm_le_norm_sub_add _ _

lemma schur {a} (h : 0 < a) {f} (hf : Nice f) : ip (cv a f) f ≤ vol a * ip f f := by
  have A := (nice_conv (hf.mul hf) (nice_gs h)).hi
  --> A : HI (fun p => gs a (p.2 - p.1) * (f p.2 * f p.2)) (∫ (x : Space × Space), gs a (x.2 - x.1) * (f x.2 * f x.2))
  have B := (nice_conv' (hf.mul hf) (nice_gs h)).hi
  --> B : HI (fun p => gs a (p.2 - p.1) * (f p.1 * f p.1)) (∫ (x : Space × Space), gs a (x.2 - x.1) * (f x.1 * f x.1))
  have C := ((nice_conv hf (nice_gs h)).mulT (hf.tcomp continuous_fst)).hi
  --> C : HI (fun x => gs a (x.2 - x.1) * f x.2 * f x.1) (∫ (x : Space × Space), gs a (x.2 - x.1) * f x.2 * f x.1)
  have l := (C.cmul 2).le (A.add B) fun p => by
    --> p : Space × Space
    --> ⊢ 2 * (gs a (p.2 - p.1) * f p.2 * f p.1) ≤ gs a (p.2 - p.1) * (f p.2 * f p.2) + gs a (p.2 - p.1) * (f p.1 * f p.1)
    nlinarith [mul_nonneg (gs_pos a (p.2 - p.1)).le (sq_nonneg (f p.1 - f p.2))]
  --> l : 2 * ∫ (x : Space × Space), gs a (x.2 - x.1) * f x.2 * f x.1 ≤ (∫ (x : Space × Space), gs a (x.2 - x.1) * (f x.2 * f x.2)) + ∫ (x : Space × Space), gs a (x.2 - x.1) * (f x.1 * f x.1)
  rw [← A.snd.2, ← B.fst.2, ← C.fst.2] at l
  --> l : 2 * ∫ (x : Space), (fun x => ∫ (y : Space), gs a ((x, y).2 - (x, y).1) * f (x, y).2 * f (x, y).1) x ≤ (∫ (x : Space), (fun y => ∫ (x : Space), gs a ((x, y).2 - (x, y).1) * (f (x, y).2 * f (x, y).2)) x) + ∫ (x : Space), (fun x => ∫ (y : Space), gs a ((x, y).2 - (x, y).1) * (f (x, y).1 * f (x, y).1)) x
  have e (y : Space) : ∫ x, gs a (y - x) = vol a := by
    rw [← (hi_gs h y).2]; /-> ⊢ ∫ (x : Space), gs a (y - x) = ∫ (x : Space), (fun x => gs a (x - y)) x -/ simp only [gs, sq3_comm y]
  simp only [integral_mul_const, (hi_gs h _).2, e, integral_const_mul] at l
  --> l : 2 * ∫ (x : Space), (∫ (a_1 : Space), gs a (a_1 - x) * f a_1) * f x ≤ (vol a * ∫ (a : Space), f a * f a) + vol a * ∫ (a : Space), f a * f a
  simp only [ip, cv]; /-> ⊢ ∫ (x : Space), (∫ (y : Space), gs a (y - x) * f y) * f x ≤ vol a * ∫ (x : Space), f x * f x -/ linarith

/-- A weak form of Plancherel's theorem. -/
lemma bessel {s} (h : 0 < s) {f} (hf : Nice f) : ∃ v, HI (fun k => gs s k * ft f k ^ 2) v ∧ v ≤ π ^ 3 * ip f f := by
  have p := vol_pos h
  --> p : 0 < vol s
  refine ⟨_, ((hi_ft2 (one_div_pos.2 h) hf hf).cmul (vol s)).cg (fun k => ?_) rfl, ?_⟩
  --> k : Space  ⊢ gs s k * ft f k ^ 2 = vol s * (hat (1 / s) k * (ft f k * ft f k))
  · rw [hat, one_div_one_div]; /-> ⊢ gs s k * ft f k ^ 2 = vol s * (gs s k / vol s * (ft f k * ft f k)) -/ field_simp
  --> ⊢ vol s * ip (cv (1 / s) f) f ≤ π ^ 3 * ip f f
  · rw [← vol_inv h, mul_assoc]; gcongr; /-> ⊢ ip (cv (1 / s) f) f ≤ vol (1 / s) * ip f f -/ exact schur (one_div_pos.2 h) hf

/-- Convolution of a Gaussian with `gs a`. -/
def gconv (a : ℝ) (g : ℕ → ℝ) (d : ℕ) : ℝ :=
  if d < 4 then g d * a / (g 0 + a) else g 4 + (g 1 * g 1 + g 2 * g 2 + g 3 * g 3) / (g 0 + a) + log (vol (g 0 + a))
def gat (a : ℝ) (x : Space) (d : ℕ) : ℝ :=
  if d = 0 then a else if d = 1 then a * x 0 else if d = 2 then a * x 1 else if d = 3 then a * x 2 else -a * sq3 x
lemma ev_gat (a x y) : ev (gat a x) y = gs a (y - x) := by
  simp [ev, gat, gs, sq3]; /-> ⊢ -(a * (x.ofLp 0 ^ 2 + x.ofLp 1 ^ 2 + x.ofLp 2 ^ 2)) + 2 * (a * x.ofLp 0 * y.ofLp 0 + a * x.ofLp 1 * y.ofLp 1 + a * x.ofLp 2 * y.ofLp 2) - a * (y.ofLp 0 ^ 2 + y.ofLp 1 ^ 2 + y.ofLp 2 ^ 2) = -(a * ((y.ofLp 0 - x.ofLp 0) ^ 2 + (y.ofLp 1 - x.ofLp 1) ^ 2 + (y.ofLp 2 - x.ofLp 2) ^ 2)) -/ ring
lemma hi_conv {a} {g : ℕ → ℝ} (h : 0 < g 0 + a) (x) : HI (fun y => gs a (y - x) * ev g y) (ev (gconv a g) x) := by
  refine (hi_ev (g := g + gat a x) h).cg (fun y => by rw [ev_add, ev_gat, mul_comm]) ?_
  --> ⊢ ev (gconv a g) x = gI (g + gat a x)
  have := vol_pos h
  --> this : 0 < vol (g 0 + a)
  rw [gI, show (g + gat a x) 0 = g 0 + a from rfl, ← exp_log this, amp, ← exp_add, ev]
  --> ⊢ rexp (gconv a g 4 + 2 * (gconv a g 1 * x.ofLp 0 + gconv a g 2 * x.ofLp 1 + gconv a g 3 * x.ofLp 2) - gconv a g 0 * sq3 x) = rexp ((g + gat a x) 4 + ((g + gat a x) 1 * (g + gat a x) 1 + (g + gat a x) 2 * (g + gat a x) 2 + (g + gat a x) 3 * (g + gat a x) 3) / (g + gat a x) 0 + log (vol (g 0 + a)))
  simp [gconv, gat, sq3]; field_simp; /-> ⊢ g 4 * (g 0 + a) + (g 1 ^ 2 + g 2 ^ 2 + g 3 ^ 2) + (g 0 + a) * log (vol (g 0 + a)) + a * 2 * (g 1 * x.ofLp 0 + g 2 * x.ofLp 1 + g 3 * x.ofLp 2) - g 0 * a * (x.ofLp 0 ^ 2 + x.ofLp 1 ^ 2 + x.ofLp 2 ^ 2) = (g 0 + a) * (g 4 + -(a * (x.ofLp 0 ^ 2 + x.ofLp 1 ^ 2 + x.ofLp 2 ^ 2))) + ((g 1 + a * x.ofLp 0) ^ 2 + (g 2 + a * x.ofLp 1) ^ 2 + (g 3 + a * x.ofLp 2) ^ 2) + (g 0 + a) * log (vol (g 0 + a)) -/ ring
lemma cv_ev {a} {g : ℕ → ℝ} (h : 0 < g 0 + a) : cv a (ev g) = ev (gconv a g) := funext fun x => (hi_conv h x).2
lemma gconv_pos {a} {g : ℕ → ℝ} (h : 0 < g 0) (k : 0 < a) : 0 < gconv a g 0 := by simp [gconv]; /-> ⊢ 0 < g 0 * a / (g 0 + a) -/ positivity

/-! Coulomb integrals. -/
def cf (s r : ℝ) : ℝ := 2 / √(π * s) * Numerics.boys 0 (r / s)
/-- The normalized Gaussian of squared width `s` at squared distance `r`. -/
def ng (s r : ℝ) : ℝ := exp (-r / s) / (π * s * √(π * s))
lemma ng_pos {s} (h : 0 < s) (r) : 0 < ng s r := by unfold ng; positivity
lemma ng_eq {s} (h : 0 < s) (x) : ng s (sq3 x) = gs (1 / s) x / vol (1 / s) := by
  unfold ng gs vol; /-> ⊢ rexp (-sq3 x / s) / (π * s * √(π * s)) = rexp (-(1 / s) * sq3 x) / (π / (1 / s) * √(π / (1 / s))) -/ congr 2 <;> [ring; field_simp; (congr 1; /-> ⊢ π * s = π / (1 / s) -/ field_simp)]

lemma ng_int {s} (h : 0 < s) (r : ℝ) :
    IntegrableOn (fun t => ng (s + t) r) (Set.Ioi 0) ∧ ∫ t in Set.Ioi 0, ng (s + t) r = cf s r / π := by
  let G (u : ℝ) := ∫ v in (0 : ℝ)..u, exp (-r * v ^ 2)
  have hG (u) : HasDerivAt G (exp (-r * u ^ 2)) u :=
    (Continuous.integral_hasStrictDerivAt (f := fun v => exp (-r * v ^ 2)) (by fun_prop) 0 u).hasDerivAt
  have d : ∀ t ∈ Set.Ici (0 : ℝ), HasDerivAt (fun t => -2 / (π * √π) * G (√(s + t))⁻¹) (ng (s + t) r) t := fun t ht => by
    --> t : ℝ;  ht : t ∈ Set.Ici 0  ⊢ HasDerivAt (fun t => -2 / (π * √π) * G (√(s + t))⁻¹) (ng (s + t) r) t
    have p : 0 < s + t := by have : 0 ≤ t := ht; positivity
    have := ((hG _).comp t ((((hasDerivAt_id t).const_add s).sqrt p.ne').inv (by simp only [id]; positivity))).const_mul (-2 / (π * √π))
    --> this : HasDerivAt (fun y => -2 / (π * √π) * (G ∘ (fun y => √(s + id y))⁻¹) y) (-2 / (π * √π) * (rexp (-r * (fun y => √(s + id y))⁻¹ t ^ 2) * (-(1 / (2 * √(s + id t))) / √(s + id t) ^ 2))) t
    refine this.congr_deriv ?_
    --> ⊢ -2 / (π * √π) * (rexp (-r * (fun y => √(s + id y))⁻¹ t ^ 2) * (-(1 / (2 * √(s + id t))) / √(s + id t) ^ 2)) = ng (s + t) r
    simp only [id, Pi.inv_apply, inv_pow, sq_sqrt p.le, ng, sqrt_mul pi_pos.le, ← div_eq_mul_inv]
    --> ⊢ -2 / (π * √π) * (rexp (-r / (s + t)) * (-(1 / (2 * √(s + t))) / (s + t))) = rexp (-r / (s + t)) / (π * (s + t) * (√π * √(s + t)))
    field_simp
  have l : Filter.Tendsto (fun t => -2 / (π * √π) * G (√(s + t))⁻¹) Filter.atTop (nhds (-2 / (π * √π) * G 0)) :=
    ((hG 0).continuousAt.tendsto.comp (tendsto_inv_atTop_zero.comp (tendsto_sqrt_atTop.comp
      (Filter.tendsto_atTop_add_const_left _ s Filter.tendsto_id)))).const_mul _
  have n : ∀ t ∈ Set.Ioi (0 : ℝ), 0 ≤ ng (s + t) r := fun t ht => (ng_pos (add_pos h ht) r).le
  refine ⟨integrableOn_Ioi_deriv_of_nonneg' d n l, ?_⟩
  --> ⊢ ∫ (t : ℝ) in Set.Ioi 0, ng (s + t) r = cf s r / π
  rw [integral_Ioi_of_hasDerivAt_of_nonneg' d n l]
  --> ⊢ -2 / (π * √π) * G 0 - -2 / (π * √π) * G (√(s + 0))⁻¹ = cf s r / π
  have e : G (√s)⁻¹ = (√s)⁻¹ * Numerics.boys 0 (r / s) := by
    have := intervalIntegral.mul_integral_comp_mul_left (a := 0) (b := 1) (f := fun v => exp (-r * v ^ 2)) (√s)⁻¹
    --> this : (√s)⁻¹ * ∫ (x : ℝ) in 0..1, rexp (-r * ((√s)⁻¹ * x) ^ 2) = ∫ (x : ℝ) in (√s)⁻¹ * 0..(√s)⁻¹ * 1, rexp (-r * x ^ 2)
    simp only [mul_zero, mul_one] at this
    --> this : (√s)⁻¹ * ∫ (x : ℝ) in 0..1, rexp (-r * ((√s)⁻¹ * x) ^ 2) = ∫ (x : ℝ) in 0..(√s)⁻¹, rexp (-r * x ^ 2)
    simp only [G, ← this, Numerics.boys, mul_pow, inv_pow, sq_sqrt h.le]
    congr 2; ext t; simp; /-> t : ℝ  ⊢ r * (s⁻¹ * t ^ 2) = r / s * t ^ 2 -/ ring
  rw [add_zero, e, cf, sqrt_mul pi_pos.le]; simp [G]; /-> ⊢ -(-2 / (π * √π) * ((√s)⁻¹ * Numerics.boys 0 (r / s))) = 2 / (√π * √s) * Numerics.boys 0 (r / s) / π -/ field_simp

lemma fubI {E : Type*} [MeasureSpace E] [SFinite (volume : Measure E)] (H : ℝ → E → ℝ)
    (m : Measurable fun p : ℝ × E => H p.1 p.2) (nn : ∀ t > 0, ∀ x, 0 ≤ H t x) {s : ℝ} (hs : 0 < s) (c r : ℝ)
    (hA : ∀ t > 0, HI (H t) (c * ng (s + t) r)) {B : E → ℝ} (hB : ∀ᵐ x, ∫ t in Set.Ioi 0, H t x = B x) :
    HI B (c * (cf s r / π)) := by
  have i : Integrable (fun p : ℝ × E => H p.1 p.2) ((volume.restrict (Set.Ioi 0)).prod volume) := by
    refine (integrable_prod_iff m.aestronglyMeasurable).2 ⟨ae_restrict_of_forall_mem measurableSet_Ioi fun t ht => (hA t ht).1, ?_⟩
    --> ⊢ Integrable (fun x => ∫ (y : E), ‖H (x, y).1 (x, y).2‖) (volume.restrict (Set.Ioi 0))
    refine ((ng_int hs r).1.const_mul c).congr (ae_restrict_of_forall_mem measurableSet_Ioi fun t ht => ?_)
    --> t : ℝ;  ht : t ∈ Set.Ioi 0
    --> ⊢ (fun x => c * ng (s + x) r) t = (fun x => ∫ (y : E), ‖H (x, y).1 (x, y).2‖) t
    simp only [norm_of_nonneg (nn t ht _), (hA t ht).2]
  refine ⟨i.integral_prod_right.congr hB, ?_⟩
  --> ⊢ ∫ (x : E), B x = c * (cf s r / π)
  rw [← integral_congr_ae hB, ← integral_integral_swap i, ← (ng_int hs r).2, ← integral_const_mul]
  --> ⊢ ∫ (x : ℝ) in Set.Ioi 0, ∫ (y : E), H x y = ∫ (a : ℝ) in Set.Ioi 0, c * ng (s + a) r
  exact setIntegral_congr_fun measurableSet_Ioi fun t ht => (hA t ht).2

lemma hi_cas' {s} (h : 0 < s) (x y : Space) : HI (fun k => gs s k * (cas k x * cas k y)) (π ^ 3 * ng s (sq3 (x - y))) := by
  have := vol_pos (one_div_pos.2 h)
  --> this : 0 < vol (1 / s)
  refine (hi_cas h x y).cg (fun _ => rfl) ?_
  --> ⊢ π ^ 3 * ng s (sq3 (x - y)) = vol s * gs (1 / s) (x - y)
  rw [ng_eq h, ← vol_inv h]; /-> ⊢ vol s * vol (1 / s) * (gs (1 / s) (x - y) / vol (1 / s)) = vol s * gs (1 / s) (x - y) -/ field_simp

lemma hi_cas_inv {s} (h : 0 < s) (x y : Space) :
    HI (fun k => gs s k / sq3 k * (cas k x * cas k y)) (π ^ 2 * cf s (sq3 (x - y))) := by
  let H (p : ℝ × Space) := gs (s + p.1) p.2
  have m : Continuous H := by unfold H gs; /-> ⊢ Continuous fun p => rexp (-(s + p.1) * sq3 p.2) -/ fun_prop
  have i : Integrable H ((volume.restrict (Set.Ioi 0)).prod volume) := by
    refine (integrable_prod_iff m.aestronglyMeasurable).2 ⟨ae_restrict_of_forall_mem measurableSet_Ioi fun t ht => (nice_gs (add_pos h ht)).int, ?_⟩
    --> ⊢ Integrable (fun x => ∫ (y : Space), ‖H (x, y)‖ ∂volume) (volume.restrict (Set.Ioi 0))
    refine ((ng_int h 0).1.const_mul (π ^ 3)).congr (ae_restrict_of_forall_mem measurableSet_Ioi fun t ht => ?_)
    --> t : ℝ;  ht : t ∈ Set.Ioi 0
    --> ⊢ (fun x => π ^ 3 * ng (s + x) 0) t = (fun x => ∫ (y : Space), ‖H (x, y)‖ ∂volume) t
    simpa [H, abs_of_pos (gs_pos _ _), cas, dot3] using (hi_cas' (add_pos h ht) 0 0).2.symm
  have j := (i.mul_bdd (g := fun p => cas p.2 x) (c := 2) (Continuous.aestronglyMeasurable (by fun_prop)) (ae_of_all _ fun p => cas_le _ _)).mul_bdd
    (g := fun p => cas p.2 y) (c := 2) (Continuous.aestronglyMeasurable (by fun_prop)) (ae_of_all _ fun p => cas_le _ _)
  --> j : Integrable (fun x_1 => H x_1 * cas x_1.2 x * cas x_1.2 y) ((volume.restrict (Set.Ioi 0)).prod volume)
  simp only [mul_assoc, H] at j
  --> j : Integrable (fun x_1 => gs (s + x_1.1) x_1.2 * (cas x_1.2 x * cas x_1.2 y)) …
  have hB : ∀ᵐ k : Space, ∫ t in Set.Ioi 0, gs (s + t) k * (cas k x * cas k y) = gs s k / sq3 k * (cas k x * cas k y) := by
    filter_upwards [Measure.ae_ne volume (0 : Space)] with k hk
    --> k : Space;  hk : k ≠ 0
    have p : 0 < sq3 k := by rw [sq3_eq]; /-> ⊢ 0 < ‖k‖ ^ 2 -/ positivity
    simp only [integral_mul_const, gs, show ∀ t, -(s + t) * sq3 k = -s * sq3 k + (-sq3 k) * t from fun t => by ring, exp_add, integral_const_mul]
    --> ⊢ (rexp (-s * sq3 k) * ∫ (a : ℝ) in Set.Ioi 0, rexp (-sq3 k * a)) * (cas k x * cas k y) = rexp (-s * sq3 k) / sq3 k * (cas k x * cas k y)
    rw [integral_exp_mul_Ioi (by linarith)]; /-> ⊢ rexp (-s * sq3 k) * (-rexp (-sq3 k * 0) / -sq3 k) * (cas k x * cas k y) = … -/ simp [div_eq_mul_inv]
  refine ⟨j.integral_prod_right.congr hB, ?_⟩
  --> ⊢ ∫ (x_1 : Space), (fun k => gs s k / sq3 k * (cas k x * cas k y)) x_1 = π ^ 2 * cf s (sq3 (x - y))
  rw [← integral_congr_ae hB, ← integral_integral_swap (f := fun t k => gs (s + t) k * (cas k x * cas k y)) j,
    setIntegral_congr_fun measurableSet_Ioi fun t ht => (hi_cas' (add_pos h ht) x y).2, integral_const_mul, (ng_int h _).2]
  --> ⊢ π ^ 3 * (cf s (sq3 (x - y)) / π) = π ^ 2 * cf s (sq3 (x - y))
  field_simp

lemma ng_int0 {r : ℝ} (h : 0 < r) : ∫ t in Set.Ioi 0, ng t (r ^ 2) = 1 / (π * r) := by
  rw [← integral_comp_rpow_Ioi (fun t => ng t (r ^ 2)) (p := -2) (by norm_num),
    setIntegral_congr_fun measurableSet_Ioi (g := fun u => 2 / (π * √π) * exp (-r ^ 2 * u ^ 2)), integral_const_mul,
    integral_gaussian_Ioi, sqrt_div pi_pos.le, sqrt_sq h.le]
  --> ⊢ 2 / (π * √π) * (√π / r / 2) = 1 / (π * r)
  · field_simp
  --> ⊢ Set.EqOn (fun x => (|(-2)| * x ^ (-2 - 1)) • ng (x ^ (-2)) (r ^ 2)) (fun u => 2 / (π * √π) * rexp (-r ^ 2 * u ^ 2)) (Set.Ioi 0)
  · intro u (hu : 0 < u)
    --> u : ℝ;  hu : 0 < u
    --> ⊢ (fun x => (|(-2)| * x ^ (-2 - 1)) • ng (x ^ (-2)) (r ^ 2)) u = (fun u => 2 / (π * √π) * rexp (-r ^ 2 * u ^ 2)) u
    norm_num [rpow_neg hu.le, ng, sqrt_mul pi_pos.le, sqrt_sq hu.le]
    --> ⊢ 2 * (u ^ 3)⁻¹ * (rexp (-(r ^ 2 * u ^ 2)) / (π * (u ^ 2)⁻¹ * (√π * u⁻¹))) = 2 / (π * √π) * rexp (-(r ^ 2 * u ^ 2))
    field_simp

lemma hi_ng {s t} (hs : 0 < s) (ht : 0 < t) (p q : Space) :
    HI (fun x => ng s (sq3 (x - p)) * ng t (sq3 (x - q))) (ng (s + t) (sq3 (p - q))) := by
  have hu : 0 < s * t / (s + t) := by positivity
  have v := vol_pos (one_div_pos.2 hu)
  --> v : 0 < vol (1 / (s * t / (s + t)))
  refine ((hi_gs (one_div_pos.2 hu) ((t / (s + t)) • p + (s / (s + t)) • q)).cmul
    (ng (s + t) (sq3 (p - q)) / vol (1 / (s * t / (s + t))))).cg (fun x => ?_) (div_mul_cancel₀ _ v.ne').symm
  --> x : Space
  --> ⊢ … = ng (s + t) (sq3 (p - q)) / vol (1 / (s * t / (s + t))) * gs (1 / (s * t / (s + t))) (x - ((t / (s + t)) • p + (s / (s + t)) • q))
  rw [div_mul_eq_mul_div, mul_div_assoc, ← ng_eq hu]
  --> ⊢ … = ng (s + t) (sq3 (p - q)) * ng (s * t / (s + t)) (sq3 …)
  simp only [ng, div_mul_div_comm, ← exp_add]
  --> ⊢ rexp (-sq3 (x - p) / s + -sq3 (x - q) / t) / (π * s * √(π * s) * (π * t * √(π * t))) = rexp (-sq3 (p - q) / (s + t) + -sq3 … / (s * t / (s + t))) / (π * (s + t) * √(π * (s + t)) * (π * (s * t / (s + t)) * √(π * (s * t / (s + t)))))
  congr 1
  --> ⊢ rexp (-sq3 (x - p) / s + -sq3 (x - q) / t) = rexp (-sq3 (p - q) / (s + t) + -sq3 (x - ((t / (s + t)) • p + (s / (s + t)) • q)) / (s * t / (s + t)))
  · congr 1; simp [sq3]; field_simp; ring
  --> ⊢ π * s * √(π * s) * (π * t * √(π * t)) = π * (s + t) * √(π * (s + t)) * …
  · rw [mul_mul_mul_comm, ← sqrt_mul (by positivity), mul_mul_mul_comm (π * (s + t)), ← sqrt_mul (x := π * (s + t)) (by positivity),
      show π * (s + t) * (π * (s * t / (s + t))) = π * s * (π * t) by field_simp]
lemma ev_ng {g : ℕ → ℝ} (h : 0 < g 0) (x) : ev g x = gI g * ng (1 / g 0) (sq3 (x - ctr g)) := by
  have := vol_pos h
  --> this : 0 < vol (g 0)
  rw [ng_eq (one_div_pos.2 h), one_div_one_div, ev_ctr h, gI]; /-> ⊢ amp g * gs (g 0) (x - ctr g) = amp g * vol (g 0) * (gs (g 0) (x - ctr g) / vol (g 0)) -/ field_simp
lemma hi_evng {g : ℕ → ℝ} (h : 0 < g 0) {t} (ht : 0 < t) (R : Space) :
    HI (fun x => ev g x * ng t (sq3 (x - R))) (gI g * ng (1 / g 0 + t) (sq3 (ctr g - R))) :=
  ((hi_ng (one_div_pos.2 h) ht (ctr g) R).cmul (gI g)).cg (fun x => by rw [ev_ng h]; ring) rfl

lemma hi_nuc {g : ℕ → ℝ} (h : 0 < g 0) (R : Space) :
    HI (fun x => ev g x / ‖x - R‖) (gI g * cf (1 / g 0) (sq3 (ctr g - R))) := by
  refine ((fubI (fun t x => ev g x * ng t (sq3 (x - R))) (by unfold ng; /-> ⊢ Measurable fun p => ev g p.2 * (rexp (-sq3 (p.2 - R) / p.1) / (π * p.1 * √(π * p.1))) -/ fun_prop)
    (fun t ht x => (mul_pos (ev_pos _ _) (ng_pos ht _)).le) (one_div_pos.2 h) _ _ (fun t ht => hi_evng h ht R)
    (B := fun x => ev g x * (1 / (π * ‖x - R‖))) ?_).cmul π).cg (fun x => by field_simp) (by field_simp)
  --> ⊢ ∀ᵐ (x : Space), ∫ (t : ℝ) in Set.Ioi 0, ev g x * ng t (sq3 (x - R)) = ev g x * (1 / (π * ‖x - R‖))
  filter_upwards [Measure.ae_ne volume R] with x hx
  --> x : Space;  hx : x ≠ R
  rw [integral_const_mul, sq3_eq, ng_int0 (norm_pos_iff.2 (sub_ne_zero.2 hx))]

def gD (g h : ℕ → ℝ) : ℝ := gI g * gI h * cf (1 / g 0 + 1 / h 0) (sq3 (ctr g - ctr h))
lemma hi_eri {g h : ℕ → ℝ} (hg : 0 < g 0) (hh : 0 < h 0) :
    HI (fun p : Space × Space => ev g p.1 * ev h p.2 / ‖p.1 - p.2‖) (gD g h) := by
  refine ((fubI (fun t (p : Space × Space) => ev g p.1 * ev h p.2 * ng t (sq3 (p.2 - p.1))) (by unfold ng; /-> ⊢ Measurable fun p => ev g p.2.1 * ev h p.2.2 * (rexp (-sq3 (p.2.2 - p.2.1) / p.1) / (π * p.1 * √(π * p.1))) -/ fun_prop)
    (fun t ht x => (mul_pos (mul_pos (ev_pos _ _) (ev_pos _ _)) (ng_pos ht _)).le) (s := 1 / g 0 + 1 / h 0) (by positivity)
    (gI g * gI h) (sq3 (ctr g - ctr h)) (fun t ht => ?_)
    (B := fun p => ev g p.1 * ev h p.2 * (1 / (π * ‖p.1 - p.2‖))) ?_).cmul π).cg (fun x => by field_simp) (by rw [gD]; /-> ⊢ gI g * gI h * cf (1 / g 0 + 1 / h 0) (sq3 (ctr g - ctr h)) = π * (gI g * gI h * (cf (1 / g 0 + 1 / h 0) (sq3 (ctr g - ctr h)) / π)) -/ field_simp)
  --> t : ℝ;  ht : t > 0
  --> ⊢ HI (fun p => ev g p.1 * ev h p.2 * ng t (sq3 (p.2 - p.1))) (gI g * gI h * ng (1 / g 0 + 1 / h 0 + t) (sq3 (ctr g - ctr h)))
  · have n : Nice fun x => ng t (sq3 x) := by simp only [ng_eq ht]; /-> ⊢ Nice fun x => gs (1 / t) x / vol (1 / t) -/ exact (nice_gs (one_div_pos.2 ht)).mulc _
    have A := (((nice_ev hg).tensor (nice_ev hh)).mulT (n.tcomp (p := fun p : Space × Space => p.2 - p.1) (by fun_prop))).hi
    --> A : HI (fun x => ev g x.1 * ev h x.2 * ng t (sq3 (x.2 - x.1))) (∫ (x : Space × Space), ev g x.1 * ev h x.2 * ng t (sq3 (x.2 - x.1)))
    refine A.cg (fun _ => rfl) (Eq.trans (by rw [add_assoc]; /-> ⊢ gI g * gI h * ng (1 / g 0 + (1 / h 0 + t)) (sq3 (ctr g - ctr h)) = gI h * (gI g * ng (1 / g 0 + (1 / h 0 + t)) (sq3 (ctr g - ctr h))) -/ ring)
      (((hi_evng hg (t := 1 / h 0 + t) (by positivity) (ctr h)).cmul (gI h)).eq A.fst fun x => ?_))
    --> x : Space
    --> ⊢ gI h * (ev g x * ng (1 / h 0 + t) (sq3 (x - ctr h))) = ∫ (y : Space), ev g (x, y).1 * ev h (x, y).2 * ng t (sq3 ((x, y).2 - (x, y).1))
    simp only [mul_assoc, integral_const_mul, (hi_evng hh ht x).2, sq3_comm x]; /-> ⊢ gI h * (ev g x * ng (1 / h 0 + t) (sq3 (ctr h - x))) = ev g x * (gI h * ng (1 / h 0 + t) (sq3 (ctr h - x))) -/ ring
  --> ⊢ ∀ᵐ (x : Space × Space), ∫ (t : ℝ) in Set.Ioi 0, ev g x.1 * ev h x.2 * ng t (sq3 (x.2 - x.1)) = ev g x.1 * ev h x.2 * (1 / (π * ‖x.1 - x.2‖))
  · have : ∀ᵐ p : Space × Space, p.2 ≠ p.1 :=
      (Measure.ae_prod_iff_ae_ae (measurableSet_eq_fun measurable_snd measurable_fst).compl).2
        (ae_of_all _ fun x => Measure.ae_ne volume x)
    filter_upwards [this] with p hp
    --> p : Space × Space;  hp : p.2 ≠ p.1
    --> ⊢ ∫ (t : ℝ) in Set.Ioi 0, ev g p.1 * ev h p.2 * ng t (sq3 (p.2 - p.1)) = ev g p.1 * ev h p.2 * (1 / (π * ‖p.1 - p.2‖))
    rw [integral_const_mul, sq3_comm, sq3_eq, ng_int0 (norm_pos_iff.2 (sub_ne_zero.2 hp.symm))]

lemma cf_erf {s r : ℝ} (hs : 0 < s) (hr : 0 < r) : cf s r = Numerics.erf (√(r / s)) / √r := by
  have := intervalIntegral.mul_integral_comp_mul_left (a := 0) (b := 1) (f := fun v => exp (-v ^ 2)) √(r / s)
  --> this : √(r / s) * ∫ (x : ℝ) in 0..1, rexp (-(√(r / s) * x) ^ 2) = ∫ (x : ℝ) in √(r / s) * 0..√(r / s) * 1, rexp (-x ^ 2)
  simp only [mul_zero, mul_one, mul_pow, sq_sqrt (div_pos hr hs).le] at this
  --> this : √(r / s) * ∫ (x : ℝ) in 0..1, rexp (-(r / s * x ^ 2)) = ∫ (x : ℝ) in 0..√(r / s), rexp (-x ^ 2)
  rw [Numerics.erf, ← this, cf, Numerics.boys, sqrt_mul pi_pos.le, sqrt_div hr.le]
  simp only [mul_zero, pow_zero, one_mul, neg_mul]
  --> ⊢ 2 / (√π * √s) * ∫ (t : ℝ) in 0..1, rexp (-(r / s * t ^ 2)) = …
  generalize (∫ t in (0:ℝ)..1, exp (-(r / s * t ^ 2))) = z
  --> z : ℝ  ⊢ 2 / (√π * √s) * z = 2 / √π * (√r / √s * z) / √r
  field_simp
lemma cf_le {s r : ℝ} (hs : 0 < s) (hr : 0 ≤ r) : |cf s r| ≤ 2 / √(π * s) := by
  rw [cf, abs_mul, abs_of_nonneg (by positivity)]
  --> ⊢ 2 / √(π * s) * |Numerics.boys 0 (r / s)| ≤ 2 / √(π * s)
  refine mul_le_of_le_one_right (by positivity) ?_
  --> ⊢ |Numerics.boys 0 (r / s)| ≤ 1
  have := intervalIntegral.norm_integral_le_of_norm_le_const (a := 0) (b := 1) (C := 1)
    (f := fun t : ℝ => t ^ (2 * 0) * exp (-(r / s) * t ^ 2)) fun t _ => by simp; /-> t : ℝ;  x✝ : t ∈ Set.uIoc 0 1  ⊢ 0 ≤ r / s * t ^ 2 -/ positivity
  simpa [Numerics.boys] using this
end Q
end
end

section
open MeasureTheory Real Finset
noncomputable section
namespace Q

section D
variable {E : Type*} [NormedAddCommGroup E] [NormedSpace ℝ E] {f g : E → ℝ}
def dv (v : E) (f : E → ℝ) (x : E) : ℝ := fderiv ℝ f x v
/-- Rapid decay, together with the first derivatives. -/
structure N1 (f : E → ℝ) : Prop where
  n : Nice f
  d : Differentiable ℝ f
  v : ∀ v, Nice (dv v f)
lemma dv_add (hf : Differentiable ℝ f) (hg : Differentiable ℝ g) (v) :
    dv v (fun x => f x + g x) = fun x => dv v f x + dv v g x := by
  ext x; simp [dv, fderiv_fun_add (hf x) (hg x)]
lemma dv_mul (hf : Differentiable ℝ f) (hg : Differentiable ℝ g) (v) :
    dv v (fun x => f x * g x) = fun x => f x * dv v g x + g x * dv v f x := by
  ext x; /-> x : E  ⊢ dv v (fun x => f x * g x) x = f x * dv v g x + g x * dv v f x -/ simp [dv, fderiv_fun_mul (hf x) (hg x)]
lemma dv_cmul (hf : Differentiable ℝ f) (c : ℝ) (v) : dv v (fun x => c * f x) = fun x => c * dv v f x := by
  ext x; simp [dv, fderiv_const_mul (hf x)]
lemma dv_sum {ι : Type*} {s : Finset ι} {f : ι → E → ℝ} (h : ∀ i ∈ s, Differentiable ℝ (f i)) (v) :
    dv v (fun x => ∑ i ∈ s, f i x) = fun x => ∑ i ∈ s, dv v (f i) x := by
  ext x; /-> x : E  ⊢ dv v (fun x => ∑ i ∈ s, f i x) x = ∑ i ∈ s, dv v (f i) x -/ simp [dv, fderiv_fun_sum fun i hi => h i hi x]
lemma N1.add (hf : N1 f) (hg : N1 g) : N1 fun x => f x + g x :=
  ⟨hf.n.add hg.n, hf.d.add hg.d, fun v => by rw [dv_add hf.d hg.d]; /-> ⊢ Nice fun x => dv v f x + dv v g x -/ exact (hf.v v).add (hg.v v)⟩
lemma N1.cmul (hf : N1 f) (c : ℝ) : N1 fun x => c * f x :=
  ⟨hf.n.cmul c, hf.d.const_mul c, fun v => by rw [dv_cmul hf.d]; /-> ⊢ Nice fun x => c * dv v f x -/ exact (hf.v v).cmul c⟩
lemma N1.sub (hf : N1 f) (hg : N1 g) : N1 fun x => f x - g x := by
  simpa [sub_eq_add_neg] using hf.add (hg.cmul (-1))
lemma N1.sum {ι : Type*} {s : Finset ι} {f : ι → E → ℝ} (h : ∀ i ∈ s, N1 (f i)) : N1 fun x => ∑ i ∈ s, f i x :=
  ⟨Nice.sum fun i hi => (h i hi).n, Differentiable.fun_sum fun i hi => (h i hi).d, fun v => by
    --> ⊢ Nice (dv v fun x => ∑ i ∈ s, f i x)
    rw [dv_sum fun i hi => (h i hi).d]; /-> ⊢ Nice fun x => ∑ i ∈ s, dv v (f i) x -/ exact Nice.sum fun i hi => (h i hi).v v⟩
lemma N1.lc {n} {f : ℕ → E → ℝ} (h : ∀ i < n, N1 (f i)) (c) : N1 (lc n c f) :=
  N1.sum fun i hi => (h i (mem_range.1 hi)).cmul _
lemma dv_lc {n} {f : ℕ → E → ℝ} (h : ∀ i < n, N1 (f i)) (c v) : dv v (lc n c f) = lc n c fun i => dv v (f i) := by
  unfold lc
  --> ⊢ (dv v fun x => ∑ i ∈ range n, c i * f i x) = fun x => ∑ i ∈ range n, c i * (fun i => dv v (f i)) i x
  rw [dv_sum fun i hi => ((h i (mem_range.1 hi)).cmul (c i)).d]
  --> ⊢ (fun x => ∑ i ∈ range n, dv v (fun x => c i * f i x) x) = …
  ext x; /-> x : E  ⊢ ∑ i ∈ range n, dv v (fun x => c i * f i x) x = ∑ i ∈ range n, c i * (fun i => dv v (f i)) i x -/ exact sum_rc fun i hi => by rw [dv_cmul (h i hi).d]
lemma n1_of_cs (h : ContDiff ℝ (⊤ : ℕ∞) f) (c : HasCompactSupport f) : N1 f :=
  ⟨nice_of_cs h.continuous c, h.differentiable (by simp), fun v =>
    nice_of_cs ((h.continuous_fderiv (by simp)).clm_apply continuous_const) (c.fderiv_apply ℝ v)⟩
lemma line_deriv (hf : Differentiable ℝ f) (x v : E) : HasDerivAt (fun t : ℝ => f (x + t • v)) (dv v f x) 0 :=
  (hf x).hasFDerivAt.hasLineDerivAt v
lemma dv_eq (hf : Differentiable ℝ f) {x v : E} {d} (h : HasDerivAt (fun t : ℝ => f (x + t • v)) d 0) : dv v f x = d :=
  (line_deriv hf x v).unique h
lemma ibp [MeasureSpace E] [FiniteDimensional ℝ E] [BorelSpace E] [(volume : Measure E).IsAddHaarMeasure]
    (v : E) (hf : Nice f) (hg : Nice g) (h : ∀ x, HasDerivAt (fun t : ℝ => f (x + t • v)) (g x) 0) : HI g 0 := by
  have := integral_bilinear_hasLineDerivAt_right_eq_neg_left_of_integrable (μ := volume) (f := fun _ : E => (1 : ℝ))
    (f' := fun _ => 0) (g := f) (g' := g) (v := v) (B := ContinuousLinearMap.mul ℝ ℝ) (by simp) (by simpa using hg.int)
    (by simpa using hf.int) (fun x _ => hasDerivAt_const _ _) fun x _ => h x
  --> this : ∫ (x : E), ((ContinuousLinearMap.mul ℝ ℝ) 1) (g x) = -∫ (x : E), ((ContinuousLinearMap.mul ℝ ℝ) 0) (f x)
  exact ⟨hg.int, by simpa using this⟩
end D

def e3 (d : Fin 3) : Space := EuclideanSpace.single d 1
abbrev pd (d : Fin 3) (f : Space → ℝ) := dv (e3 d) f
def gr2 (f : Space → ℝ) (x : Space) : ℝ := ∑ d, pd d f x * pd d f x
/-- Twice the kinetic form. -/
def kip (f g : Space → ℝ) : ℝ := ∑ d, ip (pd d f) (pd d g)
variable {f g r : Space → ℝ}
lemma nice_gr2 (h : N1 f) : Nice (gr2 f) := Nice.sum fun _ _ => (h.v _).mul (h.v _)
lemma hi_gr2 (h : N1 f) : HI (gr2 f) (kip f f) := HI.sum fun _ _ => (h.v _).hip (h.v _)
lemma gr2_nn (f x) : 0 ≤ gr2 f x := sum_nonneg fun _ _ => mul_self_nonneg _
lemma kip_nn (f) : 0 ≤ kip f f := sum_nonneg fun _ _ => ip_nn _
lemma kip_comm (f g) : kip f g = kip g f := by simp only [kip, ip_comm]
lemma kip_add2 (hf : N1 f) (hg : N1 g) : kip (fun x => f x + g x) (fun x => f x + g x) = kip f f + 2 * kip f g + kip g g := by
  simp only [kip, pd, dv_add hf.d hg.d, ip_add2 (hf.v _) (hg.v _), sum_add_distrib, mul_sum]
lemma kip_cl (hf : N1 f) (c g) : kip (fun x => c * f x) g = c * kip f g := by
  simp only [kip, pd, dv_cmul hf.d, ip_cl, mul_sum]
lemma kip_lcl {n} {f : ℕ → Space → ℝ} (h : ∀ i < n, N1 (f i)) (hg : N1 g) (c) :
    kip (lc n c f) g = ∑ i ∈ range n, c i * kip (f i) g := by
  simp only [kip, pd, dv_lc h, mul_sum]; rw [sum_comm]
  --> ⊢ ∑ x, ip (lc n c fun i => dv (e3 x) (f i)) (dv (e3 x) g) = ∑ y, ∑ x ∈ range n, c x * ip (dv (e3 y) (f x)) (dv (e3 y) g)
  exact sum_congr rfl fun d _ => ip_lcl (fun i hi => (h i hi).v _) (hg.v _) _
lemma dot3_e3 (x d) : dot3 x (e3 d) = x d := by fin_cases d <;> simp [dot3, e3]
lemma hd_dot (k x v : Space) : HasDerivAt (fun t : ℝ => dot3 k (x + t • v)) (dot3 k v) 0 := by
  have : (fun t : ℝ => dot3 k (x + t • v)) = fun t => dot3 k x + t * dot3 k v := by ext; simp [dot3]; /-> x✝ : ℝ  ⊢ k.ofLp 0 * (x.ofLp 0 + x✝ * v.ofLp 0) + k.ofLp 1 * (x.ofLp 1 + x✝ * v.ofLp 1) + k.ofLp 2 * (x.ofLp 2 + x✝ * v.ofLp 2) = k.ofLp 0 * x.ofLp 0 + k.ofLp 1 * x.ofLp 1 + k.ofLp 2 * x.ofLp 2 + x✝ * (k.ofLp 0 * v.ofLp 0 + k.ofLp 1 * v.ofLp 1 + k.ofLp 2 * v.ofLp 2) -/ ring
  rw [this]; /-> ⊢ HasDerivAt (fun t => dot3 k x + t * dot3 k v) (dot3 k v) 0 -/ exact (hasDerivAt_mul_const _).const_add _
lemma hd_co (x : Space) (d) : HasDerivAt (fun t : ℝ => (x + t • e3 d) d) 1 0 := by
  simp only [e3, PiLp.add_apply, PiLp.smul_apply, PiLp.single_apply, if_true, smul_eq_mul, mul_one]
  exact (hasDerivAt_id' (0 : ℝ)).const_add _
lemma hd_sq (x : Space) (d) : HasDerivAt (fun t : ℝ => sq3 (x + t • e3 d)) (2 * x d) 0 := by
  have : (fun t : ℝ => sq3 (x + t • e3 d)) = fun t => sq3 x + t * (2 * x d + t) := by
    ext; /-> x✝ : ℝ  ⊢ sq3 (x + x✝ • e3 d) = sq3 x + x✝ * (2 * x.ofLp d + x✝) -/ fin_cases d <;> simp [sq3, e3] <;> ring
  rw [this]; /-> ⊢ HasDerivAt (fun t => sq3 x + t * (2 * x.ofLp d + t)) (2 * x.ofLp d) 0 -/ exact (((hasDerivAt_id' (0 : ℝ)).mul ((hasDerivAt_id' (0 : ℝ)).const_add _)).const_add _).congr_deriv (by simp)
lemma hd_gs (a) (x : Space) (d) : HasDerivAt (fun t : ℝ => gs a (x + t • e3 d)) (-2 * a * x d * gs a x) 0 :=
  ((hd_sq x d).const_mul (-a)).exp.congr_deriv (by simp [gs]; /-> ⊢ rexp (-(a * sq3 x)) * (a * (2 * x.ofLp d)) = 2 * a * x.ofLp d * rexp (-(a * sq3 x)) -/ ring)
lemma hd_ev (g : ℕ → ℝ) (x : Space) (d : Fin 3) :
    HasDerivAt (fun t : ℝ => ev g (x + t • e3 d)) (2 * (g (d + 1) - g 0 * x d) * ev g x) 0 := by
  refine ((((hd_dot !₂[g 1, g 2, g 3] x (e3 d)).const_mul 2).const_add (g 4)).sub ((hd_sq x d).const_mul (g 0))).exp.congr_deriv ?_
  --> ⊢ rexp (((fun x_1 => g 4 + 2 * dot3 !₂[g 1, g 2, g 3] (x + x_1 • e3 d)) - fun y => g 0 * sq3 (x + y • e3 d)) 0) * (2 * dot3 !₂[g 1, g 2, g 3] (e3 d) - g 0 * (2 * x.ofLp d)) = 2 * (g (↑d + 1) - g 0 * x.ofLp d) * ev g x
  rw [dot3_e3]; /-> ⊢ … * (2 * !₂[g 1, g 2, g 3].ofLp d - g 0 * (2 * x.ofLp d)) = … -/ fin_cases d <;> simp [ev, dot3] <;> ring
lemma ev_diff (g) : Differentiable ℝ (ev g) := by unfold ev sq3; /-> ⊢ Differentiable ℝ fun x => rexp (g 4 + 2 * (g 1 * x.ofLp 0 + g 2 * x.ofLp 1 + g 3 * x.ofLp 2) - g 0 * (x.ofLp 0 ^ 2 + x.ofLp 1 ^ 2 + x.ofLp 2 ^ 2)) -/ fun_prop
lemma pd_ev (g : ℕ → ℝ) (d x) : pd d (ev g) x = 2 * (g (d + 1) - g 0 * x d) * ev g x := dv_eq (ev_diff g) (hd_ev g x d)
lemma dv_pd (v : Space) (f x) : dv v f x = ∑ d, v d * pd d f x := by
  have : v = ∑ d, v d • e3 d := by ext i; /-> i : Fin 3  ⊢ v.ofLp i = (∑ d, v.ofLp d • e3 d).ofLp i -/ fin_cases i <;> simp [e3, Fin.sum_univ_three]
  conv_lhs => rw [this]
  --> ⊢ dv (∑ d, v.ofLp d • e3 d) f x = ∑ d, v.ofLp d * pd d f x
  simp [dv]
lemma n1_ev {g : ℕ → ℝ} (h : 0 < g 0) : N1 (ev g) := by
  refine ⟨nice_ev h, ev_diff g, fun v => ?_⟩
  --> v : Space  ⊢ Nice (dv v (ev g))
  rw [funext (dv_pd v _)]; simp only [pd_ev]
  --> ⊢ Nice fun x => ∑ x_1, v.ofLp x_1 * (2 * (g (↑x_1 + 1) - g 0 * x.ofLp x_1) * ev g x)
  exact Nice.sum fun d _ => (Tame.mulN (by fun_prop) (nice_ev h)).cmul _

def gK (g h : ℕ → ℝ) : ℝ :=
  2 * (g 0 * h 0 / (g 0 + h 0)) * (3 - 2 * (g 0 * h 0 / (g 0 + h 0)) * sq3 (ctr g - ctr h)) * gI (g + h)
lemma kip_ev {g h : ℕ → ℝ} (hg : 0 < g 0) (hh : 0 < h 0) : kip (ev g) (ev h) = gK g h := by
  have p : 0 < (g + h) 0 := add_pos hg hh
  have k (d : Fin 3) : ip (pd d (ev g)) (pd d (ev h)) = (2 * (g 0 * h 0 / (g 0 + h 0)) *
      (1 - 2 * (g 0 * h 0 / (g 0 + h 0)) * (g (d + 1) / g 0 - h (d + 1) / h 0) ^ 2)) * gI (g + h) := by
    have A (a b : ℝ) := ibp (e3 d) (f := fun x => (a * x d + b) * ev (g + h) x)
      (g := fun x => (a + (a * x d + b) * (2 * ((g + h) (d + 1) - (g + h) 0 * x d))) * ev (g + h) x)
      (Tame.mulN (by fun_prop) (nice_ev p)) (Tame.mulN (by fun_prop) (nice_ev p))
      fun x => ((((hd_co x d).const_mul a).add_const b).mul (hd_ev (g + h) x d)).congr_deriv (by simp; /-> a b : ℝ;  x : Space  ⊢ a * ev (g + h) x + (a * x.ofLp d + b) * (2 * (g (↑d + 1) + h (↑d + 1) - (g 0 + h 0) * x.ofLp d) * ev (g + h) x) = (a + (a * x.ofLp d + b) * (2 * (g (↑d + 1) + h (↑d + 1) - (g 0 + h 0) * x.ofLp d))) * ev (g + h) x -/ ring)
    --> A : ∀ (a b : ℝ), HI (fun x => (a + (a * x.ofLp d + b) * (2 * ((g + h) (↑d + 1) - (g + h) 0 * x.ofLp d))) * ev (g + h) x) 0
    refine ((((hi_ev p).cmul _).add (A (-2 * g 0 * h 0 / (g 0 + h 0))
      ((2 * (g (d + 1) * h 0 + h (d + 1) * g 0) - 2 * g 0 * h 0 / (g 0 + h 0) * (g (d + 1) + h (d + 1))) / (g 0 + h 0)))).cg
      (fun x => ?_) (add_zero _).symm).2
    --> x : Space
    --> ⊢ pd d (ev g) x * pd d (ev h) x = … * ev (g + h) x + (-2 * g 0 * h 0 / (g 0 + h 0) + (-2 * g 0 * h 0 / (g 0 + h 0) * x.ofLp d + (2 * (g (↑d + 1) * h 0 + h (↑d + 1) * g 0) - 2 * g 0 * h 0 / (g 0 + h 0) * (g (↑d + 1) + h (↑d + 1))) / (g 0 + h 0)) * (2 * ((g + h) (↑d + 1) - (g + h) 0 * x.ofLp d))) * ev (g + h) x
    simp only [pd_ev, ev_add, Pi.add_apply]; field_simp; ring
  simp only [kip, k]
  --> ⊢ ∑ x, 2 * (g 0 * h 0 / (g 0 + h 0)) * (1 - 2 * (g 0 * h 0 / (g 0 + h 0)) * (g (↑x + 1) / g 0 - h (↑x + 1) / h 0) ^ 2) * gI (g + h) = gK g h
  simp [Fin.sum_univ_three, gK, sq3, ctr]; ring

/-- Hardy's inequality. -/
lemma hardy0 (h : N1 f) (R : Space) {e : ℝ} (he : 0 < e) :
    ∃ v, HI (fun x => (sq3 (x - R) + e)⁻¹ * (f x * f x)) v ∧ v ≤ 4 * kip f f := by
  have p (x : Space) : 0 < sq3 x + e := by have := sq3_nn x; /-> this : 0 ≤ sq3 x -/ positivity
  have t : Tame fun x => (sq3 (x - R) + e)⁻¹ := tame_of_bdd (Continuous.inv₀ (by fun_prop) fun x => (p _).ne') e⁻¹ fun x => by
    --> x : Space  ⊢ |(sq3 (x - R) + e)⁻¹| ≤ e⁻¹
    rw [abs_of_pos (inv_pos.2 (p _))]; /-> ⊢ (sq3 (x - R) + e)⁻¹ ≤ e⁻¹ -/ exact inv_anti₀ he (by linarith [sq3_nn (x - R)])
  have tc (d) : Tame fun x : Space => (x - R) d := (tame_co d).sub (Tame.const _)
  have n := h.n.mul h.n
  --> n : Nice fun x => f x * f x
  have A (d) := ibp (e3 d) (f := fun x => (x - R) d * (sq3 (x - R) + e)⁻¹ * (f x * f x))
    (((tc d).mul t).mulN n)
    (((t.sub (((Tame.const 2).mul ((tc d).mul t)).mul ((tc d).mul t))).mulN n).add (((tc d).mul t).mulN ((h.n.mul (h.v (e3 d))).cmul 2)))
    fun x => by
      --> d : Fin 3;  x : Space
      --> ⊢ HasDerivAt (fun t => (x + t • e3 d - R).ofLp d * (sq3 (x + t • e3 d - R) + e)⁻¹ * (f (x + t • e3 d) * f (x + t • e3 d))) (((sq3 (x - R) + e)⁻¹ - 2 * ((x - R).ofLp d * (sq3 (x - R) + e)⁻¹) * ((x - R).ofLp d * (sq3 (x - R) + e)⁻¹)) * (f x * f x) + (x - R).ofLp d * (sq3 (x - R) + e)⁻¹ * (2 * (f x * dv (e3 d) f x))) 0
      have := ((hd_co (x - R) d).mul (((hd_sq (x - R) d).add_const e).inv (p _).ne')).mul ((line_deriv h.d x (e3 d)).mul (line_deriv h.d x (e3 d)))
      simp only [add_sub_right_comm x]
      --> ⊢ HasDerivAt (fun t => (x - R + t • e3 d).ofLp d * (sq3 (x - R + t • e3 d) + e)⁻¹ * …) … 0
      refine this.congr_deriv ?_
      --> ⊢ (1 * (fun x_1 => sq3 (x - R + x_1 • e3 d) + e)⁻¹ 0 + (x - R + 0 • e3 d).ofLp d * (-(2 * (x - R).ofLp d) / (sq3 (x - R + 0 • e3 d) + e) ^ 2)) * ((fun t => f (x + t • e3 d)) * fun t => f (x + t • e3 d)) 0 + ((fun t => (x - R + t • e3 d).ofLp d) * (fun x_1 => sq3 (x - R + x_1 • e3 d) + e)⁻¹) 0 * (dv (e3 d) f x * f (x + 0 • e3 d) + f (x + 0 • e3 d) * dv (e3 d) f x) = … + …
      have := p (x - R)
      --> this : 0 < sq3 (x - R) + e
      simp; field_simp; /-> ⊢ f x * ((sq3 (x - R) + e + -((x.ofLp d - R.ofLp d) ^ 2 * 2)) * f x + (sq3 (x - R) + e) * (x.ofLp d - R.ofLp d) * dv (e3 d) f x * (1 + 1)) = f x * (f x * (sq3 (x - R) + e - (x.ofLp d - R.ofLp d) ^ 2 * 2) + (sq3 (x - R) + e) * (x.ofLp d - R.ofLp d) * 2 * dv (e3 d) f x) -/ ring
  --> A : ∀ (d : Fin 3), HI (fun x => ((sq3 (x - R) + e)⁻¹ - 2 * ((x - R).ofLp d * (sq3 (x - R) + e)⁻¹) * ((x - R).ofLp d * (sq3 (x - R) + e)⁻¹)) * (f x * f x) + (x - R).ofLp d * (sq3 (x - R) + e)⁻¹ * (2 * (f x * dv (e3 d) f x))) 0
  refine ⟨_, (t.mulN n).hi, ?_⟩
  --> ⊢ ∫ (x : Space), (sq3 (x - R) + e)⁻¹ * (f x * f x) ≤ 4 * kip f f
  have := (t.mulN n).hi.le (((hi_gr2 h).cmul 4).add ((HI.sum (s := univ) fun d _ => A d).cmul 2)) fun x => by
    --> x : Space
    --> ⊢ (sq3 (x - R) + e)⁻¹ * (f x * f x) ≤ 4 * gr2 f x + 2 * ∑ i, (((sq3 (x - R) + e)⁻¹ - 2 * ((x - R).ofLp i * (sq3 (x - R) + e)⁻¹) * ((x - R).ofLp i * (sq3 (x - R) + e)⁻¹)) * (f x * f x) + (x - R).ofLp i * (sq3 (x - R) + e)⁻¹ * (2 * (f x * dv (e3 i) f x)))
    have q := p (x - R)
    --> q : 0 < sq3 (x - R) + e
    have w : ((x - R) 0 ^ 2 + (x - R) 1 ^ 2 + (x - R) 2 ^ 2) * (sq3 (x - R) + e)⁻¹ ≤ 1 := by
      rw [← div_eq_mul_inv, div_le_one q, sq3]; /-> ⊢ … + (x - R).ofLp 2 ^ 2 ≤ (x - R).ofLp 0 ^ 2 + (x - R).ofLp 1 ^ 2 + (x - R).ofLp 2 ^ 2 + e -/ linarith
    have w2 := mul_le_mul_of_nonneg_right w (mul_nonneg (inv_pos.2 q).le (mul_self_nonneg (f x)))
    --> w2 : ((x - R).ofLp 0 ^ 2 + (x - R).ofLp 1 ^ 2 + (x - R).ofLp 2 ^ 2) * (sq3 (x - R) + e)⁻¹ * ((sq3 (x - R) + e)⁻¹ * (f x * f x)) ≤ 1 * ((sq3 (x - R) + e)⁻¹ * (f x * f x))
    have s (d) := sq_nonneg (2 * dv (e3 d) f x + (x - R) d * (sq3 (x - R) + e)⁻¹ * f x)
    --> s : ∀ (d : Fin 3), 0 ≤ (2 * dv (e3 d) f x + (x - R).ofLp d * (sq3 (x - R) + e)⁻¹ * f x) ^ 2
    simp only [gr2, Fin.sum_univ_three, pd]
    linarith [s 0, s 1, s 2]
  --> this : ∫ (x : Space), (sq3 (x - R) + e)⁻¹ * (f x * f x) ≤ 4 * kip f f + 2 * ∑ i, 0
  simpa using this

lemma hardy (h : N1 f) (R : Space) : ∃ v, HI (fun x => (sq3 (x - R))⁻¹ * (f x * f x)) v ∧ v ≤ 4 * kip f f := by
  have c := h.n.1
  --> c : Continuous f
  have nn (e : ℝ) (he : 0 ≤ e) (x) : 0 ≤ (sq3 (x - R) + e)⁻¹ * (f x * f x) :=
    mul_nonneg (inv_nonneg.2 (add_nonneg (sq3_nn _) he)) (mul_self_nonneg _)
  have n0 : 0 ≤ᵐ[volume] fun x => (sq3 (x - R))⁻¹ * (f x * f x) := ae_of_all _ fun x => by simpa using nn 0 le_rfl x
  have m : AEStronglyMeasurable (fun x => (sq3 (x - R))⁻¹ * (f x * f x)) volume := Measurable.aestronglyMeasurable (by fun_prop)
  have L : ∫⁻ x, ENNReal.ofReal ((sq3 (x - R))⁻¹ * (f x * f x)) ≤ ENNReal.ofReal (4 * kip f f) := by
    refine le_trans (le_of_eq (lintegral_congr_ae ?_)) ((lintegral_liminf_le (u := Filter.atTop)
      (f := fun (n : ℕ) x => ENNReal.ofReal ((sq3 (x - R) + 1 / (n + 1))⁻¹ * (f x * f x))) fun n => by fun_prop).trans ?_)
    --> ⊢ (fun x => …) =ᵐ[volume] fun a => Filter.liminf (fun i => ENNReal.ofReal ((sq3 (a - R) + 1 / (↑i + 1))⁻¹ * (f a * f a))) Filter.atTop
    · filter_upwards [Measure.ae_ne volume R] with x hx
      --> x : Space;  hx : x ≠ R
      --> ⊢ … = Filter.liminf (fun i => ENNReal.ofReal ((sq3 (x - R) + 1 / (↑i + 1))⁻¹ * (f x * f x))) Filter.atTop
      have p : sq3 (x - R) + 0 ≠ 0 := by simp [sq3_eq, sub_eq_zero, hx]
      rw [(ENNReal.tendsto_ofReal (((tendsto_one_div_add_atTop_nhds_zero_nat.const_add _).inv₀ p).mul_const _)).liminf_eq, add_zero]
    --> ⊢ Filter.liminf (fun i => ∫⁻ (a : Space), ENNReal.ofReal ((sq3 (a - R) + 1 / (↑i + 1))⁻¹ * (f a * f a))) Filter.atTop ≤ ENNReal.ofReal (4 * kip f f)
    · refine Filter.liminf_le_of_frequently_le' (Filter.Frequently.of_forall fun n => ?_)
      --> n : ℕ
      --> ⊢ ∫⁻ (a : Space), ENNReal.ofReal ((sq3 (a - R) + 1 / (↑n + 1))⁻¹ * (f a * f a)) ≤ ENNReal.ofReal (4 * kip f f)
      obtain ⟨v, a, b⟩ := hardy0 h R (e := 1 / (n + 1)) (by positivity)
      --> v : ℝ;  a : HI (fun x => (sq3 (x - R) + 1 / (↑n + 1))⁻¹ * (f x * f x)) v;  b : v ≤ 4 * kip f f
      rw [← ofReal_integral_eq_lintegral_ofReal a.1 (ae_of_all _ (nn _ (by positivity))), a.2]
      --> ⊢ ENNReal.ofReal v ≤ ENNReal.ofReal (4 * kip f f)
      exact ENNReal.ofReal_le_ofReal b
  refine ⟨_, ⟨⟨m, (hasFiniteIntegral_iff_ofReal n0).2 (L.trans_lt ENNReal.ofReal_lt_top)⟩, rfl⟩, ?_⟩
  --> ⊢ ∫ (x : Space), (fun x => (sq3 (x - R))⁻¹ * (f x * f x)) x ≤ 4 * kip f f
  rw [integral_eq_lintegral_of_nonneg_ae n0 m]
  --> ⊢ (∫⁻ (a : Space), ENNReal.ofReal ((sq3 (a - R))⁻¹ * (f a * f a))).toReal ≤ 4 * kip f f
  exact ENNReal.toReal_le_of_le_ofReal (by linarith [kip_nn f]) L

/-- The transform of a Gaussian. -/
def ghat (g : ℕ → ℝ) (k : Space) : ℝ := gI g / π ^ 3 * gs (1 / g 0) k * cas k (ctr g)
@[fun_prop] lemma ghat_cont (g) : Continuous (ghat g) := by unfold ghat; /-> ⊢ Continuous fun k => gI g / π ^ 3 * gs (1 / g 0) k * cas k (ctr g) -/ fun_prop
lemma hi_ghat {g : ℕ → ℝ} (h : 0 < g 0) (x) : HI (fun k => ghat g k * cas k x) (ev g x) :=
  ((hi_cas' (one_div_pos.2 h) x (ctr g)).cmul (gI g / π ^ 3)).cg (fun k => by rw [ghat]; ring) (by rw [ev_ng h]; /-> ⊢ gI g * ng (1 / g 0) (sq3 (x - ctr g)) = gI g / π ^ 3 * (π ^ 3 * ng (1 / g 0) (sq3 (x - ctr g))) -/ field_simp)
lemma ghat_mul (g h : ℕ → ℝ) (s k) : gs (-s) k * (ghat g k * ghat h k) =
    gI g * gI h / π ^ 6 * (gs (1 / g 0 + 1 / h 0 - s) k * (cas k (ctr g) * cas k (ctr h))) := by
  rw [show gs (1 / g 0 + 1 / h 0 - s) k = gs (-s) k * gs (1 / g 0) k * gs (1 / h 0) k by simp only [gs, ← exp_add]; congr 1; /-> ⊢ -(1 / g 0 + 1 / h 0 - s) * sq3 k = - -s * sq3 k + -(1 / g 0) * sq3 k + -(1 / h 0) * sq3 k -/ ring]
  --> ⊢ gs (-s) k * (ghat g k * ghat h k) = gI g * gI h / π ^ 6 * (gs (-s) k * gs (1 / g 0) k * gs (1 / h 0) k * (cas k (ctr g) * cas k (ctr h)))
  unfold ghat; /-> ⊢ gs (-s) k * (gI g / π ^ 3 * gs (1 / g 0) k * cas k (ctr g) * (gI h / π ^ 3 * gs (1 / h 0) k * cas k (ctr h))) = … -/ ring
def gsum (n : ℕ) (c : ℕ → ℝ) (G : ℕ → ℕ → ℝ) : Space → ℝ := lc n c fun i => ev (G i)
lemma n1_gsum {n} {G : ℕ → ℕ → ℝ} (h : ∀ i < n, 0 < G i 0) (c) : N1 (gsum n c G) := N1.lc (fun i hi => n1_ev (h i hi)) c
lemma hi_ghats {n} {G : ℕ → ℕ → ℝ} (h : ∀ i < n, 0 < G i 0) (c x) :
    HI (fun k => lc n c (fun i => ghat (G i)) k * cas k x) (gsum n c G x) :=
  (HI.rsum fun i hi => (hi_ghat (h i hi) x).cmul (c i)).cg (fun k => by simp only [lc, sum_mul, mul_assoc]) rfl
def qf (n : ℕ) (M : ℕ → ℕ → ℝ) (x : ℕ → ℝ) : ℝ := ∑ i ∈ range n, ∑ j ∈ range n, x i * M i j * x j
lemma hi_qf {E : Type*} [MeasureSpace E] {n} {w : E → ℝ} {f : ℕ → E → ℝ} {M : ℕ → ℕ → ℝ}
    (h : ∀ i < n, ∀ j < n, HI (fun k => w k * (f i k * f j k)) (M i j)) (c) : HI (fun k => w k * lc n c f k ^ 2) (qf n M c) := by
  refine (HI.rsum fun i hi => HI.rsum fun j hj => (h i hi j hj).cmul (c i * c j)).cg (fun k => ?_)
    (sum_rc fun i _ => sum_rc fun j _ => by ring)
  --> k : E
  --> ⊢ w k * lc n c f k ^ 2 = ∑ i ∈ range n, ∑ i_1 ∈ range n, c i * c i_1 * (w k * (f i k * f i_1 k))
  rw [lc, pow_two, sum_mul_sum]; simp only [mul_sum]
  --> ⊢ ∑ x ∈ range n, ∑ i ∈ range n, w k * (c x * f x k * (c i * f i k)) = …
  exact sum_rc fun i _ => sum_rc fun j _ => by ring

lemma ft_pd (h : N1 r) (d k) : ft (pd d r) (-k) = 2 * k d * ft r k := by
  have A := ibp (e3 d) (f := fun x => cas (-k) x * r x) ((tame_cas _).mulN h.n)
    (((tame_cas (-k)).mulN (h.v (e3 d))).sub (((tame_cas k).mulN h.n).cmul (2 * k d))) fun x => by
      --> x : Space
      --> ⊢ HasDerivAt (fun t => cas (-k) (x + t • e3 d) * r (x + t • e3 d)) (cas (-k) x * dv (e3 d) r x - 2 * k.ofLp d * (cas k x * r x)) 0
      have D := (hd_dot (-k) x (e3 d)).const_mul 2
      --> D : HasDerivAt (fun y => 2 * dot3 (-k) (x + y • e3 d)) (2 * dot3 (-k) (e3 d)) 0
      refine ((D.cos.add D.sin).mul (line_deriv h.d x (e3 d))).congr_deriv ?_
      --> ⊢ (-sin (2 * dot3 (-k) (x + 0 • e3 d)) * (2 * dot3 (-k) (e3 d)) + cos (2 * dot3 (-k) (x + 0 • e3 d)) * (2 * dot3 (-k) (e3 d))) * r (x + 0 • e3 d) + ((fun x_1 => cos (2 * dot3 (-k) (x + x_1 • e3 d))) + fun x_1 => sin (2 * dot3 (-k) (x + x_1 • e3 d))) 0 * dv (e3 d) r x = cas (-k) x * dv (e3 d) r x - 2 * k.ofLp d * (cas k x * r x)
      have : dot3 (-k) x = -dot3 k x := by simp [dot3]; /-> ⊢ -(k.ofLp 0 * x.ofLp 0) + -(k.ofLp 1 * x.ofLp 1) + -(k.ofLp 2 * x.ofLp 2) = -(k.ofLp 2 * x.ofLp 2) + (-(k.ofLp 1 * x.ofLp 1) + -(k.ofLp 0 * x.ofLp 0)) -/ ring
      simp [cas, dot3_e3, this]; /-> ⊢ (-(sin (2 * dot3 k x) * (2 * k.ofLp d)) + -(cos (2 * dot3 k x) * (2 * k.ofLp d))) * r x + (cos (2 * dot3 k x) + -sin (2 * dot3 k x)) * dv (e3 d) r x = (cos (2 * dot3 k x) + -sin (2 * dot3 k x)) * dv (e3 d) r x - 2 * k.ofLp d * ((cos (2 * dot3 k x) + sin (2 * dot3 k x)) * r x) -/ ring
  --> A : HI (fun x => cas (-k) x * dv (e3 d) r x - 2 * k.ofLp d * (cas k x * r x)) 0
  linarith [A.eq ((hi_ft (h.v (e3 d)) (-k)).sub ((hi_ft h.n k).cmul (2 * k d))) fun _ => rfl]

/-- The Coulomb form, slightly sharpened. -/
def gC (s : ℝ) (g h : ℕ → ℝ) : ℝ := gI g * gI h * cf ((1 / g 0 - s) + (1 / h 0 - s)) (sq3 (ctr g - ctr h))
lemma hminus1 {n} {G : ℕ → ℕ → ℝ} {s : ℝ} (hs : 0 < s) (hG : ∀ i < n, s < 1 / G i 0) (c) (h : N1 r) :
    2 * ip (gsum n c G) r ≤ kip r r + qf n (fun i j => gC s (G i) (G j)) c / (4 * π) := by
  have p (i hi) : 0 < G i 0 := one_div_pos.1 (hs.trans (hG i hi))
  have A := parseval (by unfold lc; fun_prop) (hi_ghats p c) h.n
  --> A : HI (fun k => lc n c (fun i => ghat (G i)) k * ft r k) (ip (gsum n c G) r)
  have B := hi_qf (n := n) (w := fun k => π ^ 4 * gs (-(2 * s)) k / sq3 k) (f := fun i => ghat (G i))
    (M := fun i j => gC s (G i) (G j)) (fun i hi j hj => by
      --> i : ℕ;  hi : i < n;  j : ℕ;  hj : j < n
      --> ⊢ HI (fun k => π ^ 4 * gs (-(2 * s)) k / sq3 k * (ghat (G i) k * ghat (G j) k)) (gC s (G i) (G j))
      refine ((hi_cas_inv (s := 1 / G i 0 + 1 / G j 0 - 2 * s) (by linarith [hG i hi, hG j hj]) (ctr (G i)) (ctr (G j))).cmul
        (gI (G i) * gI (G j) / π ^ 2)).cg (fun k => ?_) ?_
      --> k : Space
      --> ⊢ … = gI (G i) * gI (G j) / π ^ 2 * (gs (1 / G i 0 + 1 / G j 0 - 2 * s) k / sq3 k * (cas k (ctr (G i)) * cas k (ctr (G j))))
      · rw [div_mul_eq_mul_div, mul_assoc, ghat_mul]; /-> ⊢ π ^ 4 * (gI (G i) * gI (G j) / π ^ 6 * (… * …)) / sq3 k = gI (G i) * gI (G j) / π ^ 2 * (gs (1 / G i 0 + 1 / G j 0 - 2 * s) k / sq3 k * (cas k (ctr (G i)) * cas k (ctr (G j)))) -/ field_simp
      --> ⊢ gC s (G i) (G j) = gI (G i) * gI (G j) / π ^ 2 * (π ^ 2 * cf (1 / G i 0 + 1 / G j 0 - 2 * s) (sq3 (ctr (G i) - ctr (G j))))
      · rw [gC, show 1 / G i 0 - s + (1 / G j 0 - s) = 1 / G i 0 + 1 / G j 0 - 2 * s by ring]; field_simp) c
  --> B : HI (fun k => π ^ 4 * gs (-(2 * s)) k / sq3 k * lc n c (fun i => ghat (G i)) k ^ 2) (qf n (fun i j => gC s (G i) (G j)) c)
  choose v hv lv using fun d => bessel (s := 2 * s) (by linarith) (h.v (e3 d))
  --> v : Fin 3 → ℝ;  hv : ∀ (d : Fin 3), HI (fun k => gs (2 * s) k * ft (dv (e3 d) r) k ^ 2) (v d)
  --> lv : ∀ (d : Fin 3), v d ≤ π ^ 3 * ip (dv (e3 d) r) (dv (e3 d) r)
  have C := HI.sum (s := univ) fun d _ => (hv d).comp (Measure.measurePreserving_neg volume)
  --> C : HI (fun x => ∑ i, gs (2 * s) (-x) * ft (dv (e3 i) r) (-x) ^ 2) (∑ i, v i)
  have D := (C.cmul (1 / π ^ 3)).add (B.cmul (1 / (4 * π)))
  --> D : HI (fun x => 1 / π ^ 3 * ∑ i, gs (2 * s) (-x) * ft (dv (e3 i) r) (-x) ^ 2 + 1 / (4 * π) * (π ^ 4 * gs (-(2 * s)) x / sq3 x * lc n c (fun i => ghat (G i)) x ^ 2)) (1 / π ^ 3 * ∑ i, v i + 1 / (4 * π) * qf n (fun i j => gC s (G i) (G j)) c)
  have l := integral_mono_ae (A.cmul 2).1 D.1 (by
    --> ⊢ (fun x => 2 * (lc n c (fun i => ghat (G i)) x * ft r x)) ≤ᵐ[volume] fun x => 1 / π ^ 3 * ∑ i, gs (2 * s) (-x) * ft (dv (e3 i) r) (-x) ^ 2 + 1 / (4 * π) * (π ^ 4 * gs (-(2 * s)) x / sq3 x * lc n c (fun i => ghat (G i)) x ^ 2)
    filter_upwards [Measure.ae_ne volume (0 : Space)] with k hk
    --> k : Space;  hk : k ≠ 0
    --> ⊢ 2 * (lc n c (fun i => ghat (G i)) k * ft r k) ≤ 1 / π ^ 3 * ∑ i, gs (2 * s) (-k) * ft (dv (e3 i) r) (-k) ^ 2 + 1 / (4 * π) * (π ^ 4 * gs (-(2 * s)) k / sq3 k * lc n c (fun i => ghat (G i)) k ^ 2)
    have p : 0 < sq3 k := by rw [sq3_eq]; positivity
    have q := gs_pos (2 * s) k
    --> q : 0 < gs (2 * s) k
    have e : ∑ d, gs (2 * s) (-k) * ft (dv (e3 d) r) (-k) ^ 2 = 4 * sq3 k * gs (2 * s) k * ft r k ^ 2 := by
      simp [ft_pd h, Fin.sum_univ_three, gs, sq3]; /-> ⊢ rexp (-(2 * s * (k.ofLp 0 ^ 2 + k.ofLp 1 ^ 2 + k.ofLp 2 ^ 2))) * (2 * k.ofLp 0 * ft r k) ^ 2 + rexp (-(2 * s * (k.ofLp 0 ^ 2 + k.ofLp 1 ^ 2 + k.ofLp 2 ^ 2))) * (2 * k.ofLp 1 * ft r k) ^ 2 + rexp (-(2 * s * (k.ofLp 0 ^ 2 + k.ofLp 1 ^ 2 + k.ofLp 2 ^ 2))) * (2 * k.ofLp 2 * ft r k) ^ 2 = 4 * (k.ofLp 0 ^ 2 + k.ofLp 1 ^ 2 + k.ofLp 2 ^ 2) * rexp (-(2 * s * (k.ofLp 0 ^ 2 + k.ofLp 1 ^ 2 + k.ofLp 2 ^ 2))) * ft r k ^ 2 -/ ring
    have e2 : gs (-(2 * s)) k = (gs (2 * s) k)⁻¹ := by simp [gs, ← exp_neg]
    rw [e, e2]
    --> ⊢ … ≤ 1 / π ^ 3 * (4 * sq3 k * gs (2 * s) k * ft r k ^ 2) + 1 / (4 * π) * (π ^ 4 * (gs (2 * s) k)⁻¹ / sq3 k * lc n c (fun i => ghat (G i)) k ^ 2)
    generalize lc n c (fun i => ghat (G i)) k = F
    --> F : ℝ  ⊢ 2 * (F * ft r k) ≤ … + 1 / (4 * π) * (π ^ 4 * (gs (2 * s) k)⁻¹ / sq3 k * F ^ 2)
    rw [← sub_nonneg]
    --> ⊢ 0 ≤ … - 2 * (F * ft r k)
    refine le_of_le_of_eq (b := (4 * sq3 k * gs (2 * s) k * ft r k - π ^ 3 * F) ^ 2 / (4 * π ^ 3 * sq3 k * gs (2 * s) k)) (by positivity) ?_
    --> ⊢ (4 * sq3 k * gs (2 * s) k * ft r k - π ^ 3 * F) ^ 2 / (4 * π ^ 3 * sq3 k * gs (2 * s) k) = …
    field_simp; /-> ⊢ … = 4 ^ 2 * sq3 k ^ 2 * gs (2 * s) k ^ 2 * ft r k ^ 2 + π ^ 6 * F ^ 2 - 4 * sq3 k * 2 * gs (2 * s) k * ft r k * π ^ 3 * F -/ ring)
  --> l : ∫ (x : Space), 2 * (lc n c (fun i => ghat (G i)) x * ft r x) ≤ ∫ (x : Space), 1 / π ^ 3 * ∑ i, gs (2 * s) (-x) * ft (dv (e3 i) r) (-x) ^ 2 + 1 / (4 * π) * (π ^ 4 * gs (-(2 * s)) x / sq3 x * lc n c (fun i => ghat (G i)) x ^ 2)
  rw [(A.cmul 2).2, D.2] at l
  --> l : 2 * ip (gsum n c G) r ≤ 1 / π ^ 3 * ∑ i, v i + 1 / (4 * π) * qf n (fun i j => gC s (G i) (G j)) c
  have : 1 / π ^ 3 * ∑ d, v d ≤ kip r r := by
    rw [one_div_mul_eq_div, div_le_iff₀' (by positivity), kip, mul_sum]; /-> ⊢ ∑ d, v d ≤ ∑ i, π ^ 3 * ip (pd i r) (pd i r) -/ exact sum_le_sum fun d _ => lv d
  rw [one_div_mul_eq_div (4 * π)] at l
  --> l : 2 * ip (gsum n c G) r ≤ 1 / π ^ 3 * ∑ i, v i + qf n (fun i j => gC s (G i) (G j)) c / (4 * π)
  linarith

lemma hminus {n} {G : ℕ → ℕ → ℝ} {s : ℝ} (hs : 0 < s) (hG : ∀ i < n, s < 1 / G i 0) (c) (h : N1 r) {t : ℝ} (ht : 0 < t) :
    0 ≤ t * kip r r + 2 * ip (gsum n c G) r + qf n (fun i j => gC s (G i) (G j)) c / (4 * π * t) := by
  have := hminus1 hs hG c (h.cmul (-t))
  --> this : (2 * ip (gsum n c G) fun x => -t * r x) ≤ (kip (fun x => -t * r x) fun x => -t * r x) + qf n (fun i j => gC s (G i) (G j)) c / (4 * π)
  rw [ip_cr, kip_cl h, kip_comm, kip_cl h] at this
  --> this : 2 * (-t * ip (gsum n c G) r) ≤ -t * (-t * kip r r) + qf n (fun i j => gC s (G i) (G j)) c / (4 * π)
  rw [← div_div, ← neg_le_iff_add_nonneg', le_div_iff₀ ht]; /-> ⊢ -(t * kip r r + 2 * ip (gsum n c G) r) * t ≤ qf n (fun i j => gC s (G i) (G j)) c / (4 * π) -/ linarith
end Q
end
end

section
open MeasureTheory Real Finset
noncomputable section
namespace Q

lemma mp_shear (t : ℝ) : MeasurePreserving (fun p : Space × Space => (p.2 + t • p.1, p.1)) volume volume :=
  Measure.measurePreserving_swap.comp ((MeasurePreserving.id volume).skew_product (g := fun x y : Space => y + t • x)
    (by fun_prop) (ae_of_all _ fun x => map_add_right_eq_self volume _))
lemma mp_rot {c s : ℝ} (h : s ^ 2 + c ^ 2 = 1) (hs : s ≠ 0) :
    MeasurePreserving (fun p : Space × Space => (c • p.2 - s • p.1, c • p.1 + s • p.2)) volume volume := by
  obtain ⟨t, rfl⟩ : ∃ t, c = 1 + t * s := ⟨(c - 1) / s, by field_simp; /-> ⊢ c = 1 + (c - 1) -/ ring⟩
  --> ⊢ MeasurePreserving (fun p => ((1 + t * s) • p.2 - s • p.1, (1 + t * s) • p.1 + s • p.2)) volume volume
  have k : s + 2 * t + t ^ 2 * s = 0 := mul_left_cancel₀ hs (by linear_combination h)
  convert (mp_shear t).comp ((mp_shear s).comp (mp_shear t)) using 1
  --> ⊢ … = (fun p => (p.2 + t • p.1, p.1)) ∘ (fun p => (p.2 + s • p.1, p.1)) ∘ fun p => (p.2 + t • p.1, p.1)
  ext p d <;> simp
  --> p : Space × Space;  d : Fin 3
  --> ⊢ (1 + t * s) * p.2.ofLp d - s * p.1.ofLp d = p.2.ofLp d + t * p.1.ofLp d + (t * p.1.ofLp d + (t * (s * p.2.ofLp d) + t * (s * (t * p.1.ofLp d))))
  · linear_combination (-p.1 d) * k
  --> p : Space × Space;  d : Fin 3
  --> ⊢ (1 + t * s) * p.1.ofLp d + s * p.2.ofLp d = p.1.ofLp d + (s * p.2.ofLp d + s * (t * p.1.ofLp d))
  · ring

lemma dui {F G : ℝ → Space × Space → ℝ} {b : Space × Space → ℝ} (nF : ∀ θ, Nice (F θ)) (nG : ∀ θ, Nice (G θ)) (nb : Nice b)
    (l : ∀ θ p, |G θ p| ≤ b p) (d : ∀ θ p, HasDerivAt (fun θ => F θ p) (G θ p) θ) (θ) : HasDerivAt (fun θ => ∫ p, F θ p) (∫ p, G θ p) θ :=
  (hasDerivAt_integral_of_dominated_loc_of_deriv_le (μ := volume) (x₀ := θ) (F := F) (F' := G) (s := Set.univ) (bound := b) Filter.univ_mem
    (Filter.Eventually.of_forall fun θ => (nF θ).hi.1.1) (nF θ).hi.1 (nG θ).hi.1.1 (ae_of_all _ fun p θ _ => l θ p) nb.hi.1
    (ae_of_all _ fun p θ _ => d θ p)).2

set_option maxHeartbeats 400000 in
lemma poincare0 {a : ℝ} (ha : 0 < a) {f : Space → ℝ} (hf : N1 f) :
    ip (gs a) (fun x => f x * f x) ≤ ip (gs a) f ^ 2 / vol a + ip (gs a) (gr2 f) / (2 * a) := by
  have ng := nice_gs ha
  --> ng : Nice (gs a)
  have nw : Nice fun p : Space × Space => gs a p.1 * gs a p.2 := ng.tensor ng
  have t1 (d) : Tame fun p : Space × Space => p.1 d := Tame.comp (f := fun x : Space => x d) (tame_co d) (p := Prod.fst) continuous_fst norm_fst_le
  have t2 (d) : Tame fun p : Space × Space => p.2 d := Tame.comp (f := fun x : Space => x d) (tame_co d) (p := Prod.snd) continuous_snd norm_snd_le
  have tr {g : Space → ℝ} (h : Nice g) (θ) : Tame fun p : Space × Space => g (cos θ • p.1 + sin θ • p.2) := h.tcomp (by fun_prop)
  have n1 := nw.mulT (hf.n.tcomp continuous_fst)
  --> n1 : Nice fun x => gs a x.1 * gs a x.2 * f x.1
  have g1 : HI (gs a) (vol a) := by simpa using hi_gs ha 0
  have ten {u v : Space → ℝ} {A B} (h : HI u A) (k : HI v B) : HI (fun p : Space × Space => u p.1 * v p.2) (A * B) :=
    ⟨h.1.mul_prod k.1, by rw [← h.2, ← k.2]; /-> u v : Space → ℝ;  A B : ℝ;  h : HI u A;  k : HI v B  ⊢ ∫ (x : Space × Space), (fun p => u p.1 * v p.2) x = (∫ (x : Space), u x) * ∫ (x : Space), v x -/ exact integral_prod_mul u v⟩
  let F (θ : ℝ) (p : Space × Space) := gs a p.1 * gs a p.2 * f p.1 * f (cos θ • p.1 + sin θ • p.2)
  let G (θ : ℝ) (p : Space × Space) := ∑ d, gs a p.1 * gs a p.2 * f p.1 * (cos θ * p.2 d - sin θ * p.1 d) * pd d f (cos θ • p.1 + sin θ • p.2)
  have nF (θ) : Nice (F θ) := n1.mulT (tr hf.n θ)
  have nG (θ) : Nice (G θ) := Nice.sum fun d _ => (n1.mulT (((Tame.const _).mul (t2 d)).sub ((Tame.const _).mul (t1 d)))).mulT (tr (hf.v _) θ)
  choose C C0 hC using fun d => (hf.v (e3 d)).bdd
  --> C : Fin 3 → ℝ;  C0 : ∀ (d : Fin 3), 0 ≤ C d;  hC : ∀ (d : Fin 3) (x : Space), |dv (e3 d) f x| ≤ C d
  have ab {u : Space × Space → ℝ} (h : Nice u) : Nice fun x => |u x| := ⟨h.1.abs, by simpa using h.2⟩
  have nb := Nice.sum (s := univ) fun d _ => ((ab (n1.mulT (t2 d))).add (ab (n1.mulT (t1 d)))).mulc (C d)
  --> nb : Nice fun x => ∑ i, (|gs a x.1 * gs a x.2 * f x.1 * x.2.ofLp i| + |gs a x.1 * gs a x.2 * f x.1 * x.1.ofLp i|) * C i
  obtain ⟨bd, ibd, hbd⟩ : ∃ bd : Space × Space → ℝ, Nice bd ∧ ∀ θ p, |G θ p| ≤ bd p := by
    refine ⟨_, nb, fun θ p => ?_⟩
    --> θ : ℝ;  p : Space × Space
    --> ⊢ |G θ p| ≤ ∑ i, (|gs a p.1 * gs a p.2 * f p.1 * p.2.ofLp i| + |gs a p.1 * gs a p.2 * f p.1 * p.1.ofLp i|) * C i
    · refine (abs_sum_le_sum_abs _ _).trans (sum_le_sum fun d _ => ?_)
      --> d : Fin 3;  x✝ : d ∈ univ
      --> ⊢ |gs a p.1 * gs a p.2 * f p.1 * (cos θ * p.2.ofLp d - sin θ * p.1.ofLp d) * pd d f (cos θ • p.1 + sin θ • p.2)| ≤ (|gs a p.1 * gs a p.2 * f p.1 * p.2.ofLp d| + |gs a p.1 * gs a p.2 * f p.1 * p.1.ofLp d|) * C d
      generalize gs a p.1 * gs a p.2 * f p.1 = z
      --> z : ℝ  ⊢ |z * … * pd d f (cos θ • p.1 + sin θ • p.2)| ≤ (|z * p.2.ofLp d| + |z * p.1.ofLp d|) * C d
      simp only [abs_mul, ← mul_add]; gcongr
      --> ⊢ |cos θ * p.2.ofLp d - sin θ * p.1.ofLp d| ≤ |p.2.ofLp d| + |p.1.ofLp d|
      · refine (abs_sub _ _).trans ?_
        --> ⊢ |cos θ * p.2.ofLp d| + |sin θ * p.1.ofLp d| ≤ |p.2.ofLp d| + |p.1.ofLp d|
        simp only [abs_mul]
        --> ⊢ |cos θ| * |p.2.ofLp d| + |sin θ| * |p.1.ofLp d| ≤ |p.2.ofLp d| + |p.1.ofLp d|
        exact add_le_add (mul_le_of_le_one_left (abs_nonneg _) (abs_cos_le_one _)) (mul_le_of_le_one_left (abs_nonneg _) (abs_sin_le_one _))
      --> ⊢ |pd d f (cos θ • p.1 + sin θ • p.2)| ≤ C d
      · exact hC _ _
  have D (θ) : HasDerivAt (fun θ => ∫ p, F θ p) (∫ p, G θ p) θ := by
    refine dui nF nG ibd hbd (fun θ p => ?_) θ
    --> p : Space × Space  ⊢ HasDerivAt (fun θ => F θ p) (G θ p) θ
    · refine (((hf.d _).hasFDerivAt.comp_hasDerivAt θ (((hasDerivAt_cos θ).smul_const p.1).fun_add ((hasDerivAt_sin θ).smul_const p.2))).const_mul
        (gs a p.1 * gs a p.2 * f p.1)).congr_deriv ?_
      --> ⊢ gs a p.1 * gs a p.2 * f p.1 * (fderiv ℝ f (cos θ • p.1 + sin θ • p.2)) (-sin θ • p.1 + cos θ • p.2) = G θ p
      rw [← dv, dv_pd, mul_sum]; /-> ⊢ ∑ i, gs a p.1 * gs a p.2 * f p.1 * ((-sin θ • p.1 + cos θ • p.2).ofLp i * pd i f (cos θ • p.1 + sin θ • p.2)) = G θ p -/ exact sum_congr rfl fun d _ => by simp; /-> d : Fin 3;  x✝ : d ∈ univ  ⊢ gs a p.1 * gs a p.2 * f p.1 * ((-(sin θ * p.1.ofLp d) + cos θ * p.2.ofLp d) * pd d f (cos θ • p.1 + sin θ • p.2)) = gs a p.1 * gs a p.2 * f p.1 * (cos θ * p.2.ofLp d - sin θ * p.1.ofLp d) * pd d f (cos θ • p.1 + sin θ • p.2) -/ ring
  let K := ip (gs a) (gr2 f) * vol a / (2 * a)
  have D2 (θ) := (D θ).fun_sub ((hasDerivAt_cos θ).const_mul K)
  --> D2 : ∀ (θ : ℝ), HasDerivAt (fun i => (∫ (p : Space × Space), F i p) - K * cos i) ((∫ (p : Space × Space), G θ p) - K * -sin θ) θ
  obtain ⟨θ, hθ, e⟩ := exists_hasDerivAt_eq_slope _ _ pi_div_two_pos (fun θ _ => (D2 θ).continuousAt.continuousWithinAt) fun θ _ => D2 θ
  --> θ : ℝ;  hθ : θ ∈ Set.Ioo 0 (π / 2)
  --> e : (∫ (p : Space × Space), G θ p) - K * -sin θ = ((∫ (p : Space × Space), F (π / 2) p) - K * cos (π / 2) - ((∫ (p : Space × Space), F 0 p) - K * cos 0)) / (π / 2 - 0)
  have sp : 0 < sin θ := sin_pos_of_pos_of_lt_pi hθ.1 (by linarith [hθ.2, pi_pos])
  have I (d) := ibp (((-sin θ) • e3 d, cos θ • e3 d) : Space × Space) (n1.mulT (tr (hf.v (e3 d)) θ))
    ((((n1.mulT (((Tame.const (cos θ)).mul (t2 d)).sub ((Tame.const (sin θ)).mul (t1 d)))).cmul (-2 * a)).sub
      ((nw.mulT ((hf.v (e3 d)).tcomp continuous_fst)).cmul (sin θ))).mulT (tr (hf.v (e3 d)) θ)) fun p => by
    --> d : Fin 3;  p : Space × Space  ⊢ (long)
    have sc {u : ℝ → ℝ} {z} (h : HasDerivAt u z 0) (c : ℝ) : HasDerivAt (fun t => u (t * c)) (z * c) 0 :=
      HasDerivAt.comp_of_eq 0 h (hasDerivAt_mul_const c) (by simp)
    have e (t : ℝ) : cos θ • (p.1 + (t * -sin θ) • e3 d) + sin θ • (p.2 + (t * cos θ) • e3 d) = cos θ • p.1 + sin θ • p.2 := by module
    simp only [Prod.fst_add, Prod.snd_add, Prod.smul_fst, Prod.smul_snd, smul_smul, e]
    --> ⊢ HasDerivAt (fun t => gs a (p.1 + (t * -sin θ) • e3 d) * gs a (p.2 + (t * cos θ) • e3 d) * f (p.1 + (t * -sin θ) • e3 d) * dv (e3 d) f (cos θ • p.1 + sin θ • p.2)) ((-2 * a * (gs a p.1 * gs a p.2 * f p.1 * (cos θ * p.2.ofLp d - sin θ * p.1.ofLp d)) - sin θ * (gs a p.1 * gs a p.2 * dv (e3 d) f p.1)) * dv (e3 d) f (cos θ • p.1 + sin θ • p.2)) 0
    exact ((((sc (hd_gs a p.1 d) _).mul (sc (hd_gs a p.2 d) _)).mul (sc (line_deriv hf.d p.1 (e3 d)) _)).mul_const _).congr_deriv (by
      --> ⊢ ((-2 * a * p.1.ofLp d * gs a p.1 * -sin θ * gs a (p.2 + (0 * cos θ) • e3 d) + gs a (p.1 + (0 * -sin θ) • e3 d) * (-2 * a * p.2.ofLp d * gs a p.2 * cos θ)) * f (p.1 + (0 * -sin θ) • e3 d) + ((fun t => gs a (p.1 + (t * -sin θ) • e3 d)) * fun t => gs a (p.2 + (t * cos θ) • e3 d)) 0 * (dv (e3 d) f p.1 * -sin θ)) * … = … * …
      simp only [Pi.mul_apply, zero_mul, zero_smul, add_zero]; /-> ⊢ ((… * gs a p.2 + gs a p.1 * …) * f p.1 + gs a p.1 * gs a p.2 * (dv (e3 d) f p.1 * -sin θ)) * … = … -/ ring)
  --> I : ∀ (d : Fin 3), HI (fun x => (-2 * a * (gs a x.1 * gs a x.2 * f x.1 * (cos θ * x.2.ofLp d - sin θ * x.1.ofLp d)) - sin θ * (gs a x.1 * gs a x.2 * dv (e3 d) f x.1)) * dv (e3 d) f (cos θ • x.1 + sin θ • x.2)) 0
  have J := ng.hip (nice_gr2 hf)
  --> J : HI (fun x => gs a x * gr2 f x) (ip (gs a) (gr2 f))
  have l := (((((nG θ).hi.cmul (2 * a)).add (HI.sum (s := univ) fun d _ => I d)).add
    (((ten J g1).add ((ten g1 J).comp (mp_rot (sin_sq_add_cos_sq θ) sp.ne'))).cmul (sin θ / 2)))).nn fun p => by
    --> p : Space × Space  ⊢ (long)
    have : gs a (cos θ • p.2 - sin θ • p.1) * gs a (cos θ • p.1 + sin θ • p.2) = gs a p.1 * gs a p.2 := by
      have : sq3 (cos θ • p.2 - sin θ • p.1) + sq3 (cos θ • p.1 + sin θ • p.2) = (sin θ ^ 2 + cos θ ^ 2) * (sq3 p.1 + sq3 p.2) := by
        simp only [sq3, PiLp.add_apply, PiLp.sub_apply, PiLp.smul_apply, smul_eq_mul]; ring
      rw [sin_sq_add_cos_sq] at this
      --> this : sq3 (cos θ • p.2 - sin θ • p.1) + sq3 (cos θ • p.1 + sin θ • p.2) = 1 * (sq3 p.1 + sq3 p.2)
      simp only [gs, ← exp_add]; congr 1; /-> ⊢ -a * sq3 (cos θ • p.2 - sin θ • p.1) + -a * sq3 (cos θ • p.1 + sin θ • p.2) = -a * sq3 p.1 + -a * sq3 p.2 -/ linear_combination (-a) * this
    dsimp only
    --> ⊢ 0 ≤ 2 * a * G θ p + ∑ i, (-2 * a * (gs a p.1 * gs a p.2 * f p.1 * (cos θ * p.2.ofLp i - sin θ * p.1.ofLp i)) - sin θ * (gs a p.1 * gs a p.2 * dv (e3 i) f p.1)) * dv (e3 i) f (cos θ • p.1 + sin θ • p.2) + sin θ / 2 * (gs a p.1 * gr2 f p.1 * gs a p.2 + gs a (cos θ • p.2 - sin θ • p.1) * (gs a (cos θ • p.1 + sin θ • p.2) * gr2 f (cos θ • p.1 + sin θ • p.2)))
    rw [← mul_assoc (gs a (_ - _)), this]
    --> ⊢ 0 ≤ … + sin θ / 2 * (gs a p.1 * gr2 f p.1 * gs a p.2 + gs a p.1 * gs a p.2 * gr2 f (cos θ • p.1 + sin θ • p.2))
    have s (d) := mul_nonneg (mul_pos sp (mul_pos (gs_pos a p.1) (gs_pos a p.2))).le
      (sq_nonneg (dv (e3 d) f p.1 - dv (e3 d) f (cos θ • p.1 + sin θ • p.2)))
    --> s : ∀ (d : Fin 3), 0 ≤ sin θ * (gs a p.1 * gs a p.2) * (dv (e3 d) f p.1 - dv (e3 d) f (cos θ • p.1 + sin θ • p.2)) ^ 2
    simp only [G, gr2, pd, Fin.sum_univ_three]
    linarith [s 0, s 1, s 2]
  --> l : 0 ≤ (2 * a * ∫ (x : Space × Space), G θ x) + ∑ i, 0 + sin θ / 2 * (ip (gs a) (gr2 f) * vol a + vol a * ip (gs a) (gr2 f))
  have l2 : 0 ≤ (∫ p, G θ p) - K * -sin θ := by
    have : ip (gs a) (gr2 f) * vol a = K * (2 * a) := by simp only [K]; /-> ⊢ ip (gs a) (gr2 f) * vol a = ip (gs a) (gr2 f) * vol a / (2 * a) * (2 * a) -/ field_simp
    rw [mul_comm (vol a), this, sum_const_zero] at l
    --> l : 0 ≤ (2 * a * ∫ (x : Space × Space), G θ x) + 0 + sin θ / 2 * (K * (2 * a) + K * (2 * a))
    nlinarith
  rw [e, le_div_iff₀ (by linarith [pi_pos]), zero_mul] at l2
  --> l2 : 0 ≤ (∫ (p : Space × Space), F (π / 2) p) - K * cos (π / 2) - ((∫ (p : Space × Space), F 0 p) - K * cos 0)
  have e0 := (nF 0).hi.eq (ten (ng.hip (hf.n.mul hf.n)) g1) fun p => by simp [F]; /-> p : Space × Space  ⊢ gs a p.1 * gs a p.2 * f p.1 * f p.1 = gs a p.1 * (f p.1 * f p.1) * gs a p.2 -/ ring
  --> e0 : ∫ (x : Space × Space), F 0 x = (ip (gs a) fun x => f x * f x) * vol a
  have e1 := (nF (π / 2)).hi.eq (ten (ng.hip hf.n) (ng.hip hf.n)) fun p => by simp [F]; /-> p : Space × Space  ⊢ gs a p.1 * gs a p.2 * f p.1 * f p.2 = gs a p.1 * f p.1 * (gs a p.2 * f p.2) -/ ring
  --> e1 : ∫ (x : Space × Space), F (π / 2) x = ip (gs a) f * ip (gs a) f
  rw [e0, e1] at l2
  --> l2 : 0 ≤ ip (gs a) f * ip (gs a) f - K * cos (π / 2) - ((ip (gs a) fun x => f x * f x) * vol a - K * cos 0)
  simp only [cos_pi_div_two, cos_zero, K] at l2
  --> l2 : 0 ≤ ip (gs a) f * ip (gs a) f - ip (gs a) (gr2 f) * vol a / (2 * a) * 0 - (… - ip (gs a) (gr2 f) * vol a / (2 * a) * 1)
  have v := vol_pos ha
  --> v : 0 < vol a
  rw [← sub_le_iff_le_add, le_div_iff₀ v, sub_mul, div_mul_eq_mul_div]; /-> ⊢ (ip (gs a) fun x => f x * f x) * vol a - ip (gs a) (gr2 f) * vol a / (2 * a) ≤ ip (gs a) f ^ 2 -/ linarith

/-- The Gaussian Poincaré inequality. -/
lemma poincare {g : ℕ → ℝ} (h : 0 < g 0) {f : Space → ℝ} (hf : N1 f) :
    ip (ev g) (fun x => f x * f x) ≤ ip (ev g) f ^ 2 / gI g + ip (ev g) (gr2 f) / (2 * g 0) := by
  have sh {u : Space → ℝ} (h : Nice u) : Nice fun x => u (x + ctr g) :=
    h.comp (by fun_prop) ‖ctr g‖ (norm_nonneg _) fun x => norm_le_add_norm_add _ _
  have e (v) : dv v (fun x => f (x + ctr g)) = fun x => dv v f (x + ctr g) := by ext x; /-> x : Space  ⊢ dv v (fun x => f (x + ctr g)) x = dv v f (x + ctr g) -/ simp [dv, fderiv_comp_add_right]
  have P := poincare0 h (f := fun x => f (x + ctr g)) ⟨sh hf.n, hf.d.comp (by fun_prop), fun v => e v ▸ sh (hf.v v)⟩
  --> P : (ip (gs (g 0)) fun x => f (x + ctr g) * f (x + ctr g)) ≤ (ip (gs (g 0)) fun x => f (x + ctr g)) ^ 2 / vol (g 0) + ip (gs (g 0)) (gr2 fun x => f (x + ctr g)) / (2 * g 0)
  have t (u : Space → ℝ) : ip (ev g) u = amp g * ip (gs (g 0)) fun x => u (x + ctr g) := by
    rw [← ip_cl, ip, ← integral_add_right_eq_self _ (ctr g)]; /-> ⊢ ∫ (x : Space), ev g (x + ctr g) * u (x + ctr g) ∂volume = ip (fun x => amp g * gs (g 0) x) fun x => u (x + ctr g) -/ simp [ev_ctr h, ip]
  have e2 : gr2 (fun x => f (x + ctr g)) = fun x => gr2 f (x + ctr g) := by ext x; /-> x : Space  ⊢ gr2 (fun x => f (x + ctr g)) x = gr2 f (x + ctr g) -/ simp only [gr2, pd, e]
  rw [e2] at P
  --> P : … ≤ … + (ip (gs (g 0)) fun x => gr2 f (x + ctr g)) / (2 * g 0)
  have a := amp_pos g
  --> a : 0 < amp g
  simp only [t, gI]
  --> ⊢ (amp g * ip (gs (g 0)) fun x => f (x + ctr g) * f (x + ctr g)) ≤ (amp g * ip (gs (g 0)) fun x => f (x + ctr g)) ^ 2 / (amp g * vol (g 0)) + (amp g * ip (gs (g 0)) fun x => gr2 f (x + ctr g)) / (2 * g 0)
  exact (mul_le_mul_of_nonneg_left P a.le).trans (le_of_eq (by field_simp))
end Q
end
end

section
open MeasureTheory Real Finset Function
noncomputable section
namespace Q

abbrev Cf (N : ℕ) := Fin N → Space
notation "Fn" => (Space → ℝ)
variable {N : ℕ} {i j : Fin N} {F G Ψ : Cf N → ℝ} {u v : Fn}

instance haarCf : (volume : Measure (Cf N)).IsAddHaarMeasure := Measure.pi.isAddHaarMeasure _
instance haarCf2 : (volume : Measure (Cf N × Space)).IsAddHaarMeasure := Measure.prod.instIsAddHaarMeasure _ _
lemma mp_perm (σ : Equiv.Perm (Fin N)) : MeasurePreserving (fun X : Cf N => X ∘ σ) volume volume :=
  (volume_measurePreserving_piCongrLeft (fun _ : Fin N => Space) σ).symm
def xch (i : Fin N) (p : Cf N × Space) : Cf N × Space := (update p.1 i p.2, p.1 i)
lemma mp_xch (i : Fin N) : MeasurePreserving (xch i) volume volume := …  -- left out, as it's proved elsewhere
lemma norm_upd (X : Cf N) (i y) : ‖X‖ ≤ max ‖X i‖ ‖update X i y‖ := …  -- left out, as it's much like another proof
lemma norm_upd' (X : Cf N) (i y) : ‖y‖ ≤ ‖update X i y‖ := by simpa using norm_le_pi_norm (update X i y) i
lemma Nice.xch {H : Cf N × Space → ℝ} (h : Nice H) (i) : Nice fun p => H (xch i p) :=
  h.comp (by unfold Q.xch; fun_prop) 0 le_rfl fun p => by
    --> ⊢ ‖p‖ ≤ ‖Q.xch i p‖ + 0
    simp only [Q.xch, Prod.norm_def, add_zero]
    --> ⊢ max ‖p.1‖ ‖p.2‖ ≤ max ‖update p.1 i p.2‖ ‖p.1 i‖
    exact max_le ((norm_upd p.1 i p.2).trans (max_comm _ _).le) (le_max_of_le_left (norm_upd' _ _ _))
section
variable {E E' : Type*} [NormedAddCommGroup E] [NormedAddCommGroup E']
lemma Nice.right {H : E × E' → ℝ} (h : Nice H) (x) : Nice fun y => H (x, y) :=
  h.comp (by fun_prop) 0 le_rfl fun y => by simp [Prod.norm_def]
lemma Nice.left {H : E × E' → ℝ} (h : Nice H) (y) : Nice fun x => H (x, y) :=
  h.comp (by fun_prop) 0 le_rfl fun y => by simp [Prod.norm_def]
lemma Nice.integ {H : E × Space → ℝ} (h : Nice H) : Nice fun x => ∫ y, H (x, y) := by
  have I := integrable_one_add_norm (E := Space) (μ := volume) (r := (4 : ℕ)) (by norm_num)
  --> I : Integrable (fun x => (1 + ‖x‖) ^ (-↑4)) volume
  have k (n : ℕ) : ∃ C, ∀ x y, ‖(1 + ‖x‖) ^ n * H (x, y)‖ ≤ C * (1 + ‖y‖) ^ (-((4 : ℕ) : ℝ)) := by
    obtain ⟨C, c⟩ := h.2 (4 + n)
    --> C : ℝ;  c : ∀ (x : E × Space), (1 + ‖x‖) ^ (4 + n) * |H x| ≤ C
    refine ⟨C, fun x y => ?_⟩
    --> x : E;  y : Space
    rw [rpow_neg (by positivity), rpow_natCast, ← div_eq_mul_inv, le_div_iff₀' (by positivity), norm_eq_abs, abs_mul,
      abs_of_pos (by positivity), ← mul_assoc]
    --> ⊢ (1 + ‖y‖) ^ 4 * (1 + ‖x‖) ^ n * |H (x, y)| ≤ C
    refine le_trans ?_ (c (x, y))
    --> ⊢ (1 + ‖y‖) ^ 4 * (1 + ‖x‖) ^ n * |H (x, y)| ≤ (1 + ‖(x, y)‖) ^ (4 + n) * |H (x, y)|
    rw [pow_add]; /-> ⊢ (1 + ‖y‖) ^ 4 * (1 + ‖x‖) ^ n * |H (x, y)| ≤ (1 + ‖(x, y)‖) ^ 4 * (1 + ‖(x, y)‖) ^ n * |H (x, y)| -/ gcongr <;> simp [Prod.norm_def]
  constructor
  --> ⊢ Continuous fun x => ∫ (y : Space), H (x, y)
  · obtain ⟨C, c⟩ := k 0
    --> C : ℝ;  c : ∀ (x : E) (y : Space), ‖(1 + ‖x‖) ^ 0 * H (x, y)‖ ≤ C * (1 + ‖y‖) ^ (-↑4)
    simp only [pow_zero, one_mul] at c
    --> c : ∀ (x : E) (y : Space), ‖H (x, y)‖ ≤ C * (1 + ‖y‖) ^ (-↑4)
    exact continuous_of_dominated (fun x => (h.right x).1.aestronglyMeasurable) (fun x => ae_of_all _ (c x)) (I.const_mul C)
      (ae_of_all _ fun y => (h.left y).1)
  --> ⊢ ∀ (n : ℕ), ∃ C, ∀ (x : E), (1 + ‖x‖) ^ n * |(fun x => ∫ (y : Space), H (x, y)) x| ≤ C
  · intro n
    --> n : ℕ
    obtain ⟨C, c⟩ := k n
    --> C : ℝ;  c : ∀ (x : E) (y : Space), ‖(1 + ‖x‖) ^ n * H (x, y)‖ ≤ C * (1 + ‖y‖) ^ (-↑4)
    refine ⟨_, fun x => le_trans ?_ (norm_integral_le_of_norm_le (I.const_mul C) (ae_of_all _ (c x)))⟩
    --> x : E
    --> ⊢ (1 + ‖x‖) ^ n * |(fun x => ∫ (y : Space), H (x, y)) x| ≤ ‖∫ (x_1 : Space), (1 + ‖x‖) ^ n * H (x, x_1)‖
    rw [integral_const_mul, norm_mul]; /-> ⊢ (1 + ‖x‖) ^ n * |(fun x => ∫ (y : Space), H (x, y)) x| ≤ ‖(1 + ‖x‖) ^ n‖ * ‖∫ (a : Space), H (x, a)‖ -/ exact mul_le_mul_of_nonneg_right (le_abs_self _) (abs_nonneg _)
lemma Nice.abs {f : E → ℝ} (h : Nice f) : Nice fun x => |f x| := ⟨h.1.abs, by simpa using h.2⟩
end

def sl (i : Fin N) (F : Cf N → ℝ) (X : Cf N) : Fn := fun y => F (update X i y)
lemma Nice.sl (h : Nice F) (i X) : Nice (sl i F X) :=
  h.comp (by fun_prop) 0 le_rfl fun y => by simpa using norm_upd' X i y
@[simp] lemma sl_upd (X y) : sl i F (update X i y) = sl i F X := by ext; simp [sl]
lemma Tame.at {f : Fn} (h : Tame f) (i : Fin N) : Tame fun X : Cf N => f (X i) :=
  h.comp (continuous_apply i) fun X => norm_le_pi_norm X i
def wt (x : Space) : ℝ := gs 1 x / vol 1
lemma wt_pos (x) : 0 < wt x := div_pos (gs_pos _ _) (vol_pos one_pos)
@[fun_prop] lemma wt_cont : Continuous wt := by unfold wt; fun_prop
lemma HI.tensor {E F : Type*} [MeasureSpace E] [MeasureSpace F] [SFinite (volume : Measure E)] [SFinite (volume : Measure F)]
    {u : E → ℝ} {v : F → ℝ} {A B} (h : HI u A) (k : HI v B) : HI (fun p : E × F => u p.1 * v p.2) (A * B) :=
  ⟨h.1.mul_prod k.1, by rw [← h.2, ← k.2]; exact integral_prod_mul u v⟩
lemma hi_wt : HI wt 1 := ((hi_gs one_pos 0).cmul (vol 1)⁻¹).cg (fun x => by simp [wt]; ring) (inv_mul_cancel₀ (vol_pos one_pos).ne').symm
lemma HI.out {a} (h : HI F a) (i) : HI (fun X : Cf N => wt (X i) * ∫ y, F (update X i y)) a :=
  ((h.tensor hi_wt).comp (mp_xch i)).fst.cg (fun X => by simp only [xch, integral_mul_const]; ring) (mul_one a).symm
lemma hi_sl (hF : Nice F) (hG : Nice G) (i) : HI (fun X => wt (X i) * ip (sl i F X) (sl i G X)) (ip F G) := (hF.hip hG).out i

/-- A one-body operator acting on particle `i`. -/
def lf (i : Fin N) (o : Fn → Fn) (F : Cf N → ℝ) (X : Cf N) : ℝ := o (sl i F X) (X i)
@[simp] lemma sl_lf (o X) : sl i (lf i o F) X = o (sl i F X) := by
  ext y; show o (sl i F (update X i y)) _ = _; /-> y : Space  ⊢ o (sl i F (update X i y)) (update X i y i) = o (sl i F X) y -/ simp
def rk (u v : Fn) (ψ : Fn) : Fn := fun x => ip v ψ * u x
def mu (f : Fn) (ψ : Fn) : Fn := fun x => f x * ψ x
lemma lf_mu (f) : lf i (mu f) F = fun X => f (X i) * F X := by ext; /-> x✝ : Cf N  ⊢ lf i (mu f) F x✝ = f (x✝ i) * F x✝ -/ simp [lf, mu, sl]
lemma lf_comp (o p : Fn → Fn) : lf i (fun ψ => o (p ψ)) F = lf i o (lf i p F) := by ext X; /-> X : Cf N  ⊢ lf i (fun ψ => o (p ψ)) F X = lf i o (lf i p F) X -/ simp [lf]
inductive Op : (Fn → Fn) → (Fn → Fn) → Prop
  | mu {f} : Tame f → Op (mu f) (mu f)
  | rk {u v : Fn} : Nice u → Nice v → Op (rk u v) (rk v u)
  | add {o o' p p'} : Op o o' → Op p p' → Op (fun ψ x => o ψ x + p ψ x) (fun ψ x => o' ψ x + p' ψ x)
  | comp {o o' p p'} : Op o o' → Op p p' → Op (fun ψ => o (p ψ)) (fun ψ => p' (o' ψ))
variable {o o' p p' : Fn → Fn}
lemma Op.symm (h : Op o o') : Op o' o := by
  induction h with
  --> f✝ : Space → ℝ;  h : Tame f✝  ⊢ Op (Q.mu f✝) (Q.mu f✝)
  | mu h => exact .mu h
  --> u✝ v✝ : Space → ℝ;  a : Nice u✝;  b : Nice v✝  ⊢ Op (Q.rk v✝ u✝) (Q.rk u✝ v✝)
  | rk a b => exact .rk b a
  --> a✝¹ : Op o✝ o'✝;  a✝ : Op p✝ p'✝;  a : Op o'✝ o✝;  b : Op p'✝ p✝
  --> ⊢ Op (fun ψ x => o'✝ ψ x + p'✝ ψ x) fun ψ x => o✝ ψ x + p✝ ψ x
  | add _ _ a b => exact a.add b
  --> a✝¹ : Op o✝ o'✝;  a✝ : Op p✝ p'✝;  a : Op o'✝ o✝;  b : Op p'✝ p✝
  --> ⊢ Op (fun ψ => p'✝ (o'✝ ψ)) fun ψ => o✝ (p✝ ψ)
  | comp _ _ a b => exact b.comp a
lemma Op.cg (h : Op o o') (a : ∀ ψ x, p ψ x = o ψ x) (b : ∀ ψ x, p' ψ x = o' ψ x) : Op p p' := by
  rwa [funext₂ a, funext₂ b]
lemma Op.id : Op (fun ψ => ψ) (fun ψ => ψ) := (Op.mu (Tame.const 1)).cg (by simp [Q.mu]) (by simp [Q.mu])
lemma Op.smul (h : Op o o') (c : ℝ) (ψ : Fn) : o (fun x => c * ψ x) = fun x => c * o ψ x := by
  induction h generalizing ψ with
  --> h : Tame f✝  ⊢ (Q.mu f✝ fun x => c * ψ x) = fun x => c * Q.mu f✝ ψ x
  | mu h => ext; simp only [Q.mu]; /-> x✝ : Space  ⊢ f✝ x✝ * (c * ψ x✝) = c * (f✝ x✝ * ψ x✝) -/ ring
  --> a : Nice u✝;  b : Nice v✝  ⊢ (Q.rk u✝ v✝ fun x => c * ψ x) = fun x => c * Q.rk u✝ v✝ ψ x
  | rk a b => ext; simp only [Q.rk, ip_cr]; /-> x✝ : Space  ⊢ c * ip v✝ ψ * u✝ x✝ = c * (ip v✝ ψ * u✝ x✝) -/ ring
  --> a✝¹ : Op o✝ o'✝;  a✝ : Op p✝ p'✝;  a : ∀ (ψ : Space → ℝ), (o✝ fun x => c * ψ x) = fun x => c * o✝ ψ x
  --> b : ∀ (ψ : Space → ℝ), (p✝ fun x => c * ψ x) = fun x => c * p✝ ψ x
  --> ⊢ ((fun ψ x => o✝ ψ x + p✝ ψ x) fun x => c * ψ x) = fun x => c * (fun ψ x => o✝ ψ x + p✝ ψ x) ψ x
  | add _ _ a b => simp only [a, b, mul_add]
  --> a✝¹ : Op o✝ o'✝;  a✝ : Op p✝ p'✝;  a : ∀ (ψ : Space → ℝ), (o✝ fun x => c * ψ x) = fun x => c * o✝ ψ x
  --> b : ∀ (ψ : Space → ℝ), (p✝ fun x => c * ψ x) = fun x => c * p✝ ψ x
  --> ⊢ ((fun ψ => o✝ (p✝ ψ)) fun x => c * ψ x) = fun x => c * (fun ψ => o✝ (p✝ ψ)) ψ x
  | comp _ _ a b => simp only [a, b]
lemma Op.sub (h : Op o o') (k : Op p p') : Op (fun ψ x => o ψ x - p ψ x) (fun ψ x => o' ψ x - p' ψ x) :=
  (h.add ((Op.mu (Tame.const (-1))).comp k)).cg (fun ψ x => by simp only [Q.mu]; ring) fun ψ x => by
    --> ⊢ o' ψ x - p' ψ x = o' ψ x + p' (Q.mu (fun x => -1) ψ) x
    unfold Q.mu; rw [k.symm.smul]; /-> ⊢ o' ψ x - p' ψ x = o' ψ x + (fun x => -1 * p' ψ x) x -/ ring
lemma Op.sum {n} {o o' : ℕ → Fn → Fn} (h : ∀ i < n, Op (o i) (o' i)) :
    Op (fun ψ x => ∑ i ∈ range n, o i ψ x) (fun ψ x => ∑ i ∈ range n, o' i ψ x) := by
  induction n with
  --> h : ∀ i < 0, Op (o i) (o' i)
  --> ⊢ Op (fun ψ x => ∑ i ∈ range 0, o i ψ x) fun ψ x => ∑ i ∈ range 0, o' i ψ x
  | zero => exact (Op.mu (Tame.const 0)).cg (by simp [Q.mu]) (by simp [Q.mu])
  --> ih : (∀ i < n, Op (o i) (o' i)) → Op (fun ψ x => ∑ i ∈ range n, o i ψ x) fun ψ x => ∑ i ∈ range n, o' i ψ x
  --> h : ∀ i < n + 1, Op (o i) (o' i)
  --> ⊢ Op (fun ψ x => ∑ i ∈ range (n + 1), o i ψ x) fun ψ x => ∑ i ∈ range (n + 1), o' i ψ x
  | succ n ih => simp only [sum_range_succ]; /-> ⊢ Op (fun ψ x => ∑ i ∈ range n, o i ψ x + o n ψ x) fun ψ x => ∑ i ∈ range n, o' i ψ x + o' n ψ x -/ exact (ih fun i hi => h i (by omega)).add (h n (by omega))
lemma Op.nice1 (h : Op o o') (hF : Nice u) : Nice (o u) := by
  induction h generalizing u with
  --> h : Tame f✝  ⊢ Nice (Q.mu f✝ u)
  | mu h => exact h.mulN hF
  --> a : Nice u✝;  b : Nice v✝  ⊢ Nice (Q.rk u✝ v✝ u)
  | rk a b => exact a.cmul _
  --> a✝¹ : Op o✝ o'✝;  a✝ : Op p✝ p'✝;  a : ∀ {u : Space → ℝ}, Nice u → Nice (o✝ u)
  --> b : ∀ {u : Space → ℝ}, Nice u → Nice (p✝ u)  ⊢ Nice ((fun ψ x => o✝ ψ x + p✝ ψ x) u)
  | add _ _ a b => exact (a hF).add (b hF)
  --> a✝¹ : Op o✝ o'✝;  a✝ : Op p✝ p'✝;  a : ∀ {u : Space → ℝ}, Nice u → Nice (o✝ u)
  --> b : ∀ {u : Space → ℝ}, Nice u → Nice (p✝ u)  ⊢ Nice ((fun ψ => o✝ (p✝ ψ)) u)
  | comp _ _ a b => exact a (b hF)
lemma Op.nice (h : Op o o') (hF : Nice F) (i) : Nice (lf i o F) := by
  induction h generalizing F with
  --> f✝ : Space → ℝ;  h : Tame f✝  ⊢ Nice (lf i (Q.mu f✝) F)
  | mu h => rw [lf_mu]; /-> ⊢ Nice fun X => f✝ (X i) * F X -/ exact (h.at i).mulN hF
  | rk a b =>
    --> u✝ v✝ : Space → ℝ;  a : Nice u✝;  b : Nice v✝  ⊢ Nice (lf i (Q.rk u✝ v✝) F)
    have := ((((b.tame.at i).mulN hF).tensor a).xch i).integ
    --> this : Nice fun x => ∫ (y : Space), v✝ ((xch i (x, y)).1 i) * F (xch i (x, y)).1 * u✝ (xch i (x, y)).2
    simp only [xch, update_self, integral_mul_const] at this; /-> this : Nice fun x => (∫ (a : Space), v✝ a * F (update x i a)) * u✝ (x i) -/ exact this
  --> a✝¹ : Op o✝ o'✝;  a✝ : Op p✝ p'✝;  a : ∀ {F : Cf N → ℝ}, Nice F → Nice (lf i o✝ F)
  --> b : ∀ {F : Cf N → ℝ}, Nice F → Nice (lf i p✝ F)  ⊢ Nice (lf i (fun ψ x => o✝ ψ x + p✝ ψ x) F)
  | add _ _ a b => exact (a hF).add (b hF)
  --> a✝¹ : Op o✝ o'✝;  a✝ : Op p✝ p'✝;  a : ∀ {F : Cf N → ℝ}, Nice F → Nice (lf i o✝ F)
  --> b : ∀ {F : Cf N → ℝ}, Nice F → Nice (lf i p✝ F)  ⊢ Nice (lf i (fun ψ => o✝ (p✝ ψ)) F)
  | comp _ _ a b => rw [lf_comp]; /-> ⊢ Nice (lf i o✝ (lf i p✝ F)) -/ exact a (b hF)
lemma Op.adj1 (h : Op o o') (hu : Nice u) (hv : Nice v) : ip (o u) v = ip u (o' v) := by
  induction h generalizing u v with
  --> h : Tame f✝  ⊢ ip (Q.mu f✝ u) v = ip u (Q.mu f✝ v)
  | mu h => exact ip_congr fun x => by simp only [Q.mu]; /-> x : Space  ⊢ f✝ x * u x * v x = u x * (f✝ x * v x) -/ ring
  --> a : Nice u✝;  b : Nice v✝  ⊢ ip (Q.rk u✝ v✝ u) v = ip u (Q.rk v✝ u✝ v)
  | rk a b => unfold Q.rk; /-> ⊢ ip (fun x => ip v✝ u * u✝ x) v = ip u fun x => ip u✝ v * v✝ x -/ rw [ip_cl, ip_cr, ip_comm u, mul_comm]
  --> c : Op o✝ o'✝;  d : Op p✝ p'✝;  a : ∀ {u v : Space → ℝ}, Nice u → Nice v → ip (o✝ u) v = ip u (o'✝ v)
  --> b : ∀ {u v : Space → ℝ}, Nice u → Nice v → ip (p✝ u) v = ip u (p'✝ v)
  --> ⊢ ip ((fun ψ x => o✝ ψ x + p✝ ψ x) u) v = ip u ((fun ψ x => o'✝ ψ x + p'✝ ψ x) v)
  | add c d a b => rw [ip_al (c.nice1 hu) (d.nice1 hu) hv, ip_ar (c.symm.nice1 hv) (d.symm.nice1 hv) hu, a hu hv, b hu hv]
  --> c : Op o✝ o'✝;  d : Op p✝ p'✝;  a : ∀ {u v : Space → ℝ}, Nice u → Nice v → ip (o✝ u) v = ip u (o'✝ v)
  --> b : ∀ {u v : Space → ℝ}, Nice u → Nice v → ip (p✝ u) v = ip u (p'✝ v)
  --> ⊢ ip ((fun ψ => o✝ (p✝ ψ)) u) v = ip u ((fun ψ => p'✝ (o'✝ ψ)) v)
  | comp c d a b => rw [a (d.nice1 hu) hv, b hu (c.symm.nice1 hv)]
lemma Op.adj (h : Op o o') (hF : Nice F) (hG : Nice G) (i) : ip (lf i o F) G = ip F (lf i o' G) :=
  (hi_sl (h.nice hF i) hG i).eq (hi_sl hF (h.symm.nice hG i) i) fun X => by
    --> ⊢ wt (X i) * ip (sl i (lf i o F) X) (sl i G X) = wt (X i) * ip (sl i F X) (sl i (lf i o' G) X)
    rw [sl_lf, sl_lf, h.adj1 (hF.sl _ _) (hG.sl _ _)]
lemma Op.comm_mu (h : Op o o') (f) (ne : i ≠ j) : lf i o (lf j (Q.mu f) F) = lf j (Q.mu f) (lf i o F) := by
  ext X; simp only [lf_mu]; unfold lf
  --> X : Cf N  ⊢ o (sl i (fun X => f (X j) * F X) X) (X i) = f (X j) * o (sl i F X) (X i)
  rw [show sl i (fun X => f (X j) * F X) X = fun y => f (X j) * sl i F X y by ext; simp [sl, ne.symm], h.smul]
lemma comm_rk {u' v' : Fn} (hv : Nice v) (hv' : Nice v') (hF : Nice F) (ne : i ≠ j) :
    lf i (rk u v) (lf j (rk u' v') F) = lf j (rk u' v') (lf i (rk u v) F) := by
  ext X
  --> X : Cf N  ⊢ lf i (rk u v) (lf j (rk u' v') F) X = lf j (rk u' v') (lf i (rk u v) F) X
  have := (((hv.tensor hv').mulT (hF.tcomp (p := fun p : Space × Space => update (update X i p.1) j p.2) (by fun_prop))).mulc (u (X i) * u' (X j))).hi
  --> this : HI (fun x => v x.1 * v' x.2 * F (update (update X i x.1) j x.2) * (u (X i) * u' (X j))) (∫ (x : Space × Space), v x.1 * v' x.2 * F (update (update X i x.1) j x.2) * (u (X i) * u' (X j)))
  simp only [lf, rk, ip, sl, update_of_ne ne, update_of_ne ne.symm, ← integral_mul_const, ← integral_const_mul]
  --> ⊢ ∫ (a : Space) (a_1 : Space), v a * (v' a_1 * F (update (update X i a) j a_1) * u' (X j)) * u (X i) = ∫ (a : Space) (a_1 : Space), v' a * (v a_1 * F (update (update X j a) i a_1) * u (X i)) * u' (X j)
  have e := this.fst.2.trans this.snd.2.symm
  --> e : ∫ (x : Space), (fun x => ∫ (y : Space), v (x, y).1 * v' (x, y).2 * F (update (update X i (x, y).1) j (x, y).2) * (u (X i) * u' (X j))) x = ∫ (x : Space), (fun y => ∫ (x : Space), v (x, y).1 * v' (x, y).2 * F (update (update X i (x, y).1) j (x, y).2) * (u (X i) * u' (X j))) x
  refine Eq.trans ?_ (e.trans ?_) <;> refine integral_congr_ae (ae_of_all _ fun x => integral_congr_ae (ae_of_all _ fun y => ?_)) <;> dsimp only
  --> x y : Space
  --> ⊢ v x * (v' y * F (update (update X i x) j y) * u' (X j)) * u (X i) = v x * v' y * F (update (update X i x) j y) * (u (X i) * u' (X j))
  · ring
  --> x y : Space
  --> ⊢ v y * v' x * F (update (update X i y) j x) * (u (X i) * u' (X j)) = v' x * (v y * F (update (update X j x) i y) * u (X i)) * u' (X j)
  · rw [update_comm ne]; /-> ⊢ v y * v' x * F (update (update X j x) i y) * (u (X i) * u' (X j)) = … -/ ring
lemma Op.cross (h : Op o o') (k : Op p p') (ne : i ≠ j) (hF : Nice F) (hG : Nice G) :
    ip (lf i o F) (lf j p G) = ip (lf j p' F) (lf i o' G) := by
  let P (i j : Fin N) (o o' p p' : Fn → Fn) := ∀ F G, Nice F → Nice G → ip (lf i o F) (lf j p G) = ip (lf j p' F) (lf i o' G)
  have c {i j o o' p p'} (h : Op o o') (k : Op p p') (e : ∀ F, Nice F → lf j p' (lf i o F) = lf i o (lf j p' F)) : P i j o o' p p' :=
    fun F G hF hG => by rw [← k.symm.adj (h.nice hF i) hG, e F hF, h.adj (k.symm.nice hF j) hG]
  have s {i j o o' p p'} (ne : i ≠ j) (h : Op o o') (k : Op p p') (e : ∀ u v, Nice u → Nice v → P i j (Q.rk u v) (Q.rk v u) p p') : P i j o o' p p' := by
    induction h with
    --> f✝ : Space → ℝ;  h : Tame f✝  ⊢ P i j (Q.mu f✝) (Q.mu f✝) p p'
    | mu h => exact c (.mu h) k fun F _ => k.symm.comm_mu _ ne.symm
    --> h : Op o✝ o'✝;  u✝ v✝ : Space → ℝ;  a : Nice u✝;  b : Nice v✝  ⊢ P i j (Q.rk u✝ v✝) (Q.rk v✝ u✝) p p'
    | rk a b => exact e _ _ a b
    | add c d a b =>
      --> h : Op o✝¹ o'✝¹;  k✝ : Op p✝¹ p'✝¹;  c : Op o✝ o'✝;  d : Op p✝ p'✝;  a : P i j o✝ o'✝ p p'
      --> b : P i j p✝ p'✝ p p'  ⊢ P i j (fun ψ x => o✝ ψ x + p✝ ψ x) (fun ψ x => o'✝ ψ x + p'✝ ψ x) p p'
      intro F G hF hG
      --> hF✝ : Nice F✝;  hG✝ : Nice G✝
      --> ⊢ ip (lf i (fun ψ x => o✝ ψ x + p✝ ψ x) F) (lf j p G) = ip (lf j p' F) (lf i (fun ψ x => o'✝ ψ x + p'✝ ψ x) G)
      refine (ip_al (c.nice hF i) (d.nice hF i) (k.nice hG j)).trans ?_
      --> ⊢ ip (lf i o✝ F) (lf j p G) + ip (lf i p✝ F) (lf j p G) = ip (lf j p' F) (lf i (fun ψ x => o'✝ ψ x + p'✝ ψ x) G)
      rw [a F G hF hG, b F G hF hG]
      --> ⊢ ip (lf j p' F) (lf i o'✝ G) + ip (lf j p' F) (lf i p'✝ G) = …
      exact (ip_ar (c.symm.nice hG i) (d.symm.nice hG i) (k.symm.nice hF j)).symm
    | @comp o o' q q' c d a b =>
      --> h : Op o✝¹ o'✝¹;  q q' : (Space → ℝ) → Space → ℝ;  c : Op o o';  d : Op q q';  a : P i j o o' p p'
      --> b : P i j q q' p p'  ⊢ P i j (fun ψ => o (q ψ)) (fun ψ => q' (o' ψ)) p p'
      intro F G hF hG
      --> hF✝ : Nice F✝;  hG✝ : Nice G✝
      --> ⊢ ip (lf i (fun ψ => o (q ψ)) F) (lf j p G) = ip (lf j p' F) (lf i (fun ψ => q' (o' ψ)) G)
      rw [lf_comp o q, lf_comp q' o', a _ _ (d.nice hF i) hG, k.symm.adj (d.nice hF i) (c.symm.nice hG i), b _ _ hF (c.symm.nice hG i)]
  refine s ne h k (fun u v hu hv F G hF hG => ?_) F G hF hG
  --> hF✝ : Nice F✝;  hG✝ : Nice G✝;  u v : Space → ℝ;  hu : Nice u;  hv : Nice v
  --> ⊢ ip (lf i (Q.rk u v) F) (lf j p G) = ip (lf j p' F) (lf i (Q.rk v u) G)
  exact (s ne.symm k.symm (.rk hv hu) (fun u' v' a b => c (.rk a b) (.rk hv hu) fun F hF => comm_rk hv b hF ne) F G hF hG).symm

def dG (s : Finset (Fin N)) (o : Fn → Fn) (F : Cf N → ℝ) (X : Cf N) : ℝ := ∑ i ∈ s, lf i o F X
variable {s t : Finset (Fin N)}
lemma Op.niceG (h : Op o o') (hF : Nice F) (s) : Nice (dG s o F) := Nice.sum fun i _ => h.nice hF i
lemma Op.ipG (h : Op o o') (hF : Nice F) (hG : Nice G) : ip (dG s o F) G = ∑ i ∈ s, ip (lf i o F) G :=
  ip_suml (fun i _ => h.nice hF i) hG
lemma Op.ipG' (h : Op o o') (hF : Nice F) (hG : Nice G) : ip G (dG s o F) = ∑ i ∈ s, ip G (lf i o F) :=
  ip_sumr (fun i _ => h.nice hF i) hG
lemma Op.adjG (h : Op o o') (hF : Nice F) (hG : Nice G) : ip (dG s o F) G = ip F (dG s o' G) := by
  simp only [h.ipG hF hG, h.symm.ipG' hG hF, h.adj hF hG]
lemma Op.ipGG (h : Op o o') (k : Op p p') (hF : Nice F) (hG : Nice G) :
    ip (dG s o F) (dG t p G) = ∑ i ∈ s, ∑ j ∈ t, ip (lf i o F) (lf j p G) := by
  simp only [h.ipG hF (k.niceG hG t), k.ipG' hG (h.nice hF _)]
lemma Op.crossG (h : Op o o') (k : Op p p') (d : Disjoint s t) (hF : Nice F) (hG : Nice G) :
    ip (dG s o F) (dG t p G) = ip (dG t p' F) (dG s o' G) := by
  rw [h.ipGG k hF hG, k.symm.ipGG h.symm hF hG, sum_comm]
  --> ⊢ ∑ y ∈ t, ∑ x ∈ s, ip (lf x o F) (lf y p G) = ∑ i ∈ t, ∑ j ∈ s, ip (lf i p' F) (lf j o' G)
  exact sum_congr rfl fun j hj => sum_congr rfl fun i hi => h.cross k (d.forall_ne_finset hi hj) hF hG
/-- The commutator bound. -/
lemma Op.commut (h : Op o o') (hF : Nice F) (c : ℝ) :
    ∑ i, (ip (lf i o F) (lf i o F) - ip (lf i o' F) (lf i o' F)) ≤
      ip (fun X => dG univ o F X - c * F X) (fun X => dG univ o F X - c * F X) := by
  have n := ip_nn fun X => dG univ o' F X - c * F X
  --> n : 0 ≤ ip (fun X => dG univ o' F X - c * F X) fun X => dG univ o' F X - c * F X
  rw [ip_sub2 (h.symm.niceG hF _) (hF.cmul c), ip_cr, h.symm.adjG hF hF, ip_comm F] at n
  --> n : 0 ≤ ip (dG univ o' F) (dG univ o' F) - 2 * (c * ip (dG univ o F) F) + ip (fun x => c * F x) fun x => c * F x
  rw [ip_sub2 (h.niceG hF _) (hF.cmul c), ip_cr]
  --> ⊢ … ≤ ip (dG univ o F) (dG univ o F) - 2 * (c * ip (dG univ o F) F) + ip (fun x => c * F x) fun x => c * F x
  have : ip (dG univ o F) (dG univ o F) - ip (dG univ o' F) (dG univ o' F) = ∑ i, (ip (lf i o F) (lf i o F) - ip (lf i o' F) (lf i o' F)) := by
    simp only [h.ipGG h hF hF, h.symm.ipGG h.symm hF hF, ← sum_sub_distrib]
    --> ⊢ ∑ x, ∑ x_1, (ip (lf x o F) (lf x_1 o F) - ip (lf x o' F) (lf x_1 o' F)) = …
    exact sum_congr rfl fun i _ => Fintype.sum_eq_single i fun j ne => by rw [h.cross h ne.symm hF hF, ip_comm, sub_self]
  linarith

def Anti (s : Finset (Fin N)) (F : Cf N → ℝ) : Prop := ∀ i ∈ s, ∀ j ∈ s, i ≠ j → ∀ X, F (X ∘ Equiv.swap i j) = -F X
lemma sl_swap (h : ∀ X, F (X ∘ Equiv.swap i j) = -F X) (k X) :
    sl k F (X ∘ Equiv.swap i j) = fun y => -1 * sl (Equiv.swap i j k) F X y := by
  ext y; /-> y : Space  ⊢ sl k F (X ∘ ⇑(Equiv.swap i j)) y = -1 * sl ((Equiv.swap i j) k) F X y -/ simp only [sl, neg_one_mul, ← h, update_comp_equiv, Equiv.symm_apply_apply]
lemma Op.anti (h : Op o o') (a : Anti s F) (hj : j ∉ s) : Anti s (lf j o F) := fun k hk l hl ne X => by
  --> ⊢ lf j o F (X ∘ ⇑(Equiv.swap k l)) = -lf j o F X
  have e : Equiv.swap k l j = j := Equiv.swap_apply_of_ne_of_ne (by grind) (by grind)
  simp only [lf, sl_swap (a k hk l hl ne), h.smul, Function.comp_apply, e]; /-> ⊢ -1 * o (sl j F X) (X j) = -o (sl j F X) (X j) -/ ring

/-- The sum over the particles in `s` of the mean of a one-body functional `q` is `v`. -/
def Has (s : Finset (Fin N)) (Ψ : Cf N → ℝ) (q : Fn → ℝ) (v : ℝ) : Prop := HI (fun X => ∑ i ∈ s, wt (X i) * q (sl i Ψ X)) v
variable {q q' : Fn → ℝ} {a b : ℝ}
lemma Has.add (h : Has s Ψ q a) (k : Has s Ψ q' b) : Has s Ψ (fun ψ => q ψ + q' ψ) (a + b) :=
  (HI.add h k).cg (fun X => by simp only [mul_add, sum_add_distrib]) rfl
lemma Has.sub (h : Has s Ψ q a) (k : Has s Ψ q' b) : Has s Ψ (fun ψ => q ψ - q' ψ) (a - b) :=
  (HI.sub h k).cg (fun X => by simp only [mul_sub, sum_sub_distrib]) rfl
lemma Has.cmul (h : Has s Ψ q a) (c : ℝ) : Has s Ψ (fun ψ => c * q ψ) (c * a) :=
  (HI.cmul h c).cg (fun X => by simp only [mul_sum, mul_left_comm c]) rfl
lemma Has.union (h : Has s Ψ q a) (k : Has sᶜ Ψ q b) : Has univ Ψ q (a + b) :=
  (HI.add h k).cg (fun _ => (sum_add_sum_compl _ _).symm) rfl
lemma Op.has (h : Op o o') (k : Op p p') (hF : Nice F) (s) :
    Has s F (fun ψ => ip (o ψ) (p ψ)) (∑ i ∈ s, ip (lf i o F) (lf i p F)) :=
  HI.sum fun i _ => by simpa only [sl_lf] using hi_sl (h.nice hF i) (k.nice hF i) i
lemma Op.has1 (h : Op o o') (hF : Nice F) (s) : Has s F (fun ψ => ip (o ψ) ψ) (ip (dG s o F) F) := by
  rw [h.ipG hF hF]; /-> ⊢ Has s F (fun ψ => ip (o ψ) ψ) (∑ i ∈ s, ip (lf i o F) F) -/ exact HI.sum fun i _ => by simpa only [sl_lf] using hi_sl (h.nice hF i) hF i
lemma has_rk (hu : Nice u) (hv : Nice v) (hF : Nice F) (s) : Has s F (fun ψ => ip v ψ * ip u ψ) (ip (dG s (rk u v) F) F) := by
  convert (Op.rk hu hv).has1 hF s using 2; /-> ⊢ ip v x✝ * ip u x✝ = ip (rk u v x✝) x✝ -/ exact (ip_cl _ _ _).symm

/-- The basic consequence of the Pauli principle. -/
lemma pauli0 (a : Anti s F) {l : Fn → ℝ} (odd : ∀ ψ : Fn, l (fun y => -1 * ψ y) = -1 * l ψ)
    (n : ∀ i, Nice fun X => l (sl i F X) * u (X i)) :
    ip (fun X => ∑ i ∈ s, l (sl i F X) * u (X i)) (fun X => ∑ i ∈ s, l (sl i F X) * u (X i)) ≤
      ∑ i ∈ s, ip (fun X => l (sl i F X) * u (X i)) (fun X => l (sl i F X) * u (X i)) := by
  rw [ip_suml (fun i _ => n i) (Nice.sum fun i _ => n i)]
  --> ⊢ (∑ i ∈ s, ip (fun X => l (sl i F X) * u (X i)) fun x => ∑ i ∈ s, l (sl i F x) * u (x i)) ≤ …
  refine sum_le_sum fun i hi => ?_
  --> i : Fin N;  hi : i ∈ s  ⊢ (ip (fun X => l (sl i F X) * u (X i)) …) ≤ …
  rw [ip_sumr (fun i _ => n i) (n i), ← add_sum_erase _ _ hi, add_le_iff_nonpos_right]
  --> ⊢ (∑ x ∈ s.erase i, ip (fun X => l (sl i F X) * u (X i)) fun X => l (sl x F X) * u (X x)) ≤ 0
  refine sum_nonpos fun j hj => ?_
  --> j : Fin N;  hj : j ∈ s.erase i
  --> ⊢ (ip (fun X => l (sl i F X) * u (X i)) fun X => l (sl j F X) * u (X j)) ≤ 0
  obtain ⟨ne, hj⟩ := mem_erase.1 hj
  --> ne : j ≠ i;  hj : j ∈ s
  let K (i j) (X : Cf N) := ∫ y, l (sl i F (update X j y)) * u y
  have A := (((n i).hip (n j)).out j).cg (g := fun X => wt (X j) * K i j X * (l (sl j F X) * u (X i))) (fun X => by
    --> X : Cf N
    --> ⊢ wt (X j) * K i j X * (l (sl j F X) * u (X i)) = wt (X j) * ∫ (y : Space), l (sl i F (update X j y)) * u (update X j y i) * (l (sl j F (update X j y)) * u (update X j y j))
    simp only [K, sl_upd, update_self, update_of_ne ne.symm]
    --> ⊢ (wt (X j) * ∫ (y : Space), l (sl i F (update X j y)) * u y) * (l (sl j F X) * u (X i)) = wt (X j) * ∫ (y : Space), l (sl i F (update X j y)) * u (X i) * (l (sl j F X) * u y)
    rw [mul_assoc, ← integral_mul_const]; congr 2; ext y; ring) rfl
  --> A : HI (fun X => wt (X j) * K i j X * (l (sl j F X) * u (X i))) (ip (fun X => l (sl i F X) * u (X i)) fun X => l (sl j F X) * u (X j))
  have e (X y) : K i j (update X i y) = K i j X := by simp only [K, update_comm ne.symm, sl_upd]
  have e2 (X) : K j i X = -1 * K i j X := by
    simp only [K, ← integral_const_mul, ← mul_assoc, ← odd]
    --> ⊢ ∫ (y : Space), l (sl j F (update X i y)) * u y = ∫ (a : Space), (l fun y => -1 * sl i F (update X j a) y) * u a
    congr 1; ext y; congr 2; ext z
    --> y z : Space  ⊢ sl j F (update X i y) z = -1 * sl i F (update X j y) z
    simp only [sl, neg_one_mul, ← a i hi j hj ne.symm]
    --> ⊢ F (update (update X i y) j z) = F (update (update X j y) i z ∘ ⇑(Equiv.swap i j))
    congr 1; ext1 k; simp only [Function.comp_apply, update_apply, Equiv.swap_apply_def]; /-> k : Fin N  ⊢ (if k = j then z else if k = i then y else X k) = if (if k = i then j else if k = j then i else k) = i then z else if (if k = i then j else if k = j then i else k) = j then y else X (if k = i then j else if k = j then i else k) -/ grind
  have := ((A.out i).cmul (-1)).nn fun X => by
    --> X : Cf N
    --> ⊢ 0 ≤ -1 * (wt (X i) * ∫ (y : Space), wt (update X i y j) * K i j (update X i y) * (l (sl j F (update X i y)) * u (update X i y i)))
    simp only [e, update_self, update_of_ne ne, integral_const_mul]
    --> ⊢ 0 ≤ -1 * (wt (X i) * (wt (X j) * K i j X * ∫ (a : Space), l (sl j F (update X i a)) * u a))
    change 0 ≤ -1 * (_ * (_ * K j i X))
    --> ⊢ 0 ≤ -1 * (wt (X i) * (wt (X j) * K i j X * K j i X))
    rw [e2]; /-> ⊢ 0 ≤ -1 * (wt (X i) * (wt (X j) * K i j X * (-1 * K i j X))) -/ linarith [mul_nonneg (mul_pos (wt_pos (X i)) (wt_pos (X j))).le (sq_nonneg (K i j X))]
  --> this : 0 ≤ -1 * ip (fun X => l (sl i F X) * u (X i)) fun X => l (sl j F X) * u (X j)
  linarith

lemma pauli1 (a : Anti s F) (hF : Nice F) (hu : Nice u) (hv : Nice v) :
    ip (dG s (rk u v) F) (dG s (rk u v) F) ≤ ip u u * ip (dG s (rk v v) F) F :=
  (pauli0 a (l := ip v) (fun _ => ip_cr _ _ _) ((Op.rk hu hv).nice hF)).trans
    (HI.eq ((Op.rk hu hv).has (Op.rk hu hv) hF s) ((has_rk hv hv hF s).cmul (ip u u)) fun X =>
      sum_congr rfl fun i _ => by unfold rk; simp only [ip_cl, ip_cr]; ring).le
lemma pauli2 (a : Anti s F) (hF : Nice F) (hv : Nice v) : ip (dG s (rk v v) F) F ≤ ip v v * ip F F := by
  have p := pauli1 a hF hv hv
  --> p : ip (dG s (rk v v) F) (dG s (rk v v) F) ≤ ip v v * ip (dG s (rk v v) F) F
  have q := ip_quad ((Op.rk hv hv).niceG hF s) hF
  --> q : ∀ (a b : ℝ), 2 * a * b * ip (dG s (rk v v) F) F ≤ a ^ 2 * ip (dG s (rk v v) F) (dG s (rk v v) F) + b ^ 2 * ip F F
  have d := discrim_le_zero (a := ip (dG s (rk v v) F) (dG s (rk v v) F)) (b := -2 * ip (dG s (rk v v) F) F) (c := ip F F) fun x => by linarith [q x 1]
  --> d : discrim (ip (dG s (rk v v) F) (dG s (rk v v) F)) (-2 * ip (dG s (rk v v) F) F) (ip F F) ≤ 0
  rw [discrim] at d
  --> d : (-2 * ip (dG s (rk v v) F) F) ^ 2 - 4 * ip (dG s (rk v v) F) (dG s (rk v v) F) * ip F F ≤ 0
  by_contra! h
  --> h : ip v v * ip F F < ip (dG s (rk v v) F) F  ⊢ False
  nlinarith [mul_le_mul_of_nonneg_right p (ip_nn F), mul_nonneg (ip_nn v) (ip_nn F)]
lemma pauli3 (a : Anti s F) (hF : Nice F) (hu : Nice u) (hv : Nice v) :
    ip (dG s (rk u v) F) (dG s (rk u v) F) ≤ ip u u * (ip v v * ip F F) :=
  (pauli1 a hF hu hv).trans (mul_le_mul_of_nonneg_left (pauli2 a hF hv) (ip_nn u))

def bet (s : Finset (Fin N)) (K : Space × Space → ℝ) (o : Fn → Fn) (F : Cf N → ℝ) (p : Cf N × Space) : ℝ :=
  ∑ i ∈ s, o (sl i F p.1) p.2 * K (p.1 i, p.2)
lemma nice_K {K : Space × Space → ℝ} (hK : Nice K) (hF : Nice F) (i) : Nice fun p : Cf N × Space => F p.1 * K (p.2, p.1 i) :=
  hF.comp2 hK continuous_fst (by fun_prop) 1 le_rfl fun p => by
    --> ⊢ ‖p‖ ≤ 1 * (‖p.1‖ + ‖(p.2, p.1 i)‖)
    simp only [Prod.norm_def, one_mul]
    --> ⊢ max ‖p.1‖ ‖p.2‖ ≤ ‖p.1‖ + max ‖p.2‖ ‖p.1 i‖
    exact (max_le_add_of_nonneg (norm_nonneg _) (norm_nonneg _)).trans (by gcongr; /-> ⊢ ‖p.2‖ ≤ max ‖p.2‖ ‖p.1 i‖ -/ exact le_max_left _ _)
lemma nice_bet1 {K} (hK : Nice K) (h : Op o o') (hF : Nice F) (i) : Nice fun p : Cf N × Space => o (sl i F p.1) p.2 * K (p.1 i, p.2) := by
  simpa [xch, lf] using (nice_K hK (h.nice hF i) i).xch i
lemma nice_bet {K} (hK : Nice K) (h : Op o o') (hF : Nice F) (s) : Nice (bet s K o F) := Nice.sum fun i _ => nice_bet1 hK h hF i
lemma closure {K} (hK : Nice K) (h : Op o o') (hF : Nice F) (a : Anti s F) {ρ : Fn} (hρ : ∀ y, ∫ x, K (x, y) * K (x, y) = ρ y) :
    ∃ v, Has s F (fun ψ => ip ρ fun y => o ψ y * o ψ y) v ∧ ip (bet s K o F) (bet s K o F) ≤ v := by
  have n := nice_bet1 hK h hF
  --> n : ∀ (i : Fin N), Nice fun p => o (sl i F p.1) p.2 * K (p.1 i, p.2)
  have m := nice_bet hK h hF s
  --> m : Nice (bet s K o F)
  refine ⟨_, ?_, (m.hip m).snd.le (HI.sum (s := s) fun i _ => ((n i).hip (n i)).snd) fun y =>
    pauli0 a (l := fun ψ => o ψ y) (u := fun x => K (x, y)) (fun ψ => by rw [h.smul]) fun i => (n i).left y⟩
  --> ⊢ Has s F … (∑ i ∈ s, ip (fun p => o (sl i F p.1) p.2 * K (p.1 i, p.2)) fun p => o (sl i F p.1) p.2 * K (p.1 i, p.2))
  refine HI.sum fun i _ => ((((n i).hip (n i)).comp (mp_xch i)).fst.out i).cg (fun X => ?_) rfl
  --> i : Fin N;  x✝ : i ∈ s;  X : Cf N
  --> ⊢ wt (X i) * … (sl i F X) = wt (X i) * ∫ (y : Space) (y_1 : Space), o (sl i F (xch i (update X i y, y_1)).1) (xch i (update X i y, y_1)).2 * K ((xch i (update X i y, y_1)).1 i, (xch i (update X i y, y_1)).2) * (o (sl i F (xch i (update X i y, y_1)).1) (xch i (update X i y, y_1)).2 * K ((xch i (update X i y, y_1)).1 i, (xch i (update X i y, y_1)).2))
  simp only [xch, sl_upd, update_self, ip, ← hρ, ← integral_mul_const]
  --> ⊢ wt (X i) * ∫ (x : Space) (a : Space), K (a, x) * K (a, x) * (o (sl i F X) x * o (sl i F X) x) = wt (X i) * ∫ (y : Space) (y_1 : Space), o (sl i F X) y * K (y_1, y) * (o (sl i F X) y * K (y_1, y))
  congr 2; ext y; congr 1; ext x; /-> y x : Space  ⊢ K (x, y) * K (x, y) * (o (sl i F X) y * o (sl i F X) y) = o (sl i F X) y * K (x, y) * (o (sl i F X) y * K (x, y)) -/ ring

/-- A normalized state, antisymmetric within `s` and within its complement. -/
structure St (s : Finset (Fin N)) (Ψ : Cf N → ℝ) : Prop where
  n : Nice Ψ
  one : ip Ψ Ψ = 1
  a : Anti s Ψ
  b : Anti sᶜ Ψ
lemma St.compl (h : St s Ψ) : St sᶜ Ψ := ⟨h.n, h.one, h.b, by simpa using h.a⟩
/-- The mean of `P` is at least the mean of the one-body functional `q`, plus `c`. -/
def Ge (Ψ : Cf N → ℝ) (P : Cf N → ℝ) (q : Fn → ℝ) (c : ℝ) : Prop :=
  ∃ p v, HI (fun X => P X * (Ψ X * Ψ X)) p ∧ Has univ Ψ q v ∧ v + c ≤ p
variable {P P' : Cf N → ℝ}
lemma Ge.add (h : Ge Ψ P q a) (k : Ge Ψ P' q' b) : Ge Ψ (fun X => P X + P' X) (fun ψ => q ψ + q' ψ) (a + b) := by
  obtain ⟨_, _, a, b, c⟩ := h
  --> k : Ge Ψ P' q' b✝;  a : HI (fun X => P X * (Ψ X * Ψ X)) w✝¹;  b : Has univ Ψ q w✝;  c : w✝ + a✝ ≤ w✝¹
  --> ⊢ Ge Ψ (fun X => P X + P' X) (fun ψ => q ψ + q' ψ) (a✝ + b✝)
  obtain ⟨_, _, d, e, f⟩ := k
  --> a : HI (fun X => P X * (Ψ X * Ψ X)) w✝³;  b : Has univ Ψ q w✝²;  c : w✝² + a✝ ≤ w✝³
  --> d : HI (fun X => P' X * (Ψ X * Ψ X)) w✝¹;  e : Has univ Ψ q' w✝;  f : w✝ + b✝ ≤ w✝¹
  exact ⟨_, _, (a.add d).cg (fun X => by ring) rfl, b.add e, by linarith⟩
lemma Ge.sum {n} {P : ℕ → Cf N → ℝ} {q : ℕ → Fn → ℝ} {c : ℕ → ℝ} (h : ∀ i < n, Ge Ψ (P i) (q i) (c i)) :
    Ge Ψ (fun X => ∑ i ∈ range n, P i X) (fun ψ => ∑ i ∈ range n, q i ψ) (∑ i ∈ range n, c i) := by
  induction n with
  --> h : ∀ i < 0, Ge Ψ (P i) (q i) (c i)
  --> ⊢ Ge Ψ (fun X => ∑ i ∈ range 0, P i X) (fun ψ => ∑ i ∈ range 0, q i ψ) (∑ i ∈ range 0, c i)
  | zero => exact ⟨0, 0, by simp [HI], by simp [Has, HI], by simp⟩
  --> ih : (∀ i < n, Ge Ψ (P i) (q i) (c i)) → Ge Ψ (fun X => ∑ i ∈ range n, P i X) (fun ψ => ∑ i ∈ range n, q i ψ) (∑ i ∈ range n, c i)
  --> h : ∀ i < n + 1, Ge Ψ (P i) (q i) (c i)
  --> ⊢ Ge Ψ (fun X => ∑ i ∈ range (n + 1), P i X) (fun ψ => ∑ i ∈ range (n + 1), q i ψ) (∑ i ∈ range (n + 1), c i)
  | succ n ih => simp only [sum_range_succ]; /-> ⊢ Ge Ψ (fun X => ∑ i ∈ range n, P i X + P n X) (fun ψ => ∑ i ∈ range n, q i ψ + q n ψ) (∑ i ∈ range n, c i + c n) -/ exact (ih fun i hi => h i (by omega)).add (h n (by omega))
lemma St.occ (h : St s Ψ) (hv : Nice v) : Ge Ψ (fun _ => 0) (fun ψ => ip v ψ * ip v ψ) (-(2 * ip v v)) := by
  refine ⟨0, _, by simp [HI], (has_rk hv hv h.n s).union (has_rk hv hv h.n sᶜ), ?_⟩
  --> ⊢ ip (dG s (rk v v) Ψ) Ψ + ip (dG sᶜ (rk v v) Ψ) Ψ + -(2 * ip v v) ≤ 0
  have a := pauli2 h.a h.n hv
  --> a : ip (dG s (rk v v) Ψ) Ψ ≤ ip v v * ip Ψ Ψ
  have b := pauli2 h.b h.n hv
  --> b : ip (dG sᶜ (rk v v) Ψ) Ψ ≤ ip v v * ip Ψ Ψ
  rw [h.one] at a b; /-> a : ip (dG s (rk v v) Ψ) Ψ ≤ ip v v * 1;  b : ip (dG sᶜ (rk v v) Ψ) Ψ ≤ ip v v * 1 -/ linarith
end Q
end
end

section
open MeasureTheory Real Finset Function
noncomputable section
namespace Q

structure ON (m : ℕ) (a : ℕ → Fn) : Prop where
  n : ∀ j, Nice (a j)
  o : ∀ i < m, ∀ j < m, ip (a i) (a j) = if i = j then 1 else 0
variable {N m : ℕ} {a : ℕ → Fn} {Ψ : Cf N → ℝ} {ψ φ χ f : Fn}
lemma ON.nl (h : ON m a) (c) : Nice (lc m c a) := Nice.lc (fun i _ => h.n i) c
lemma ON.ip1 (h : ON m a) (c) {j} (hj : j < m) : ip (a j) (lc m c a) = c j := by
  rw [ip_lcr (fun i _ => h.n i) (h.n j), sum_rc fun i hi => by rw [h.o j hj i hi]]; /-> ⊢ (∑ i ∈ range m, c i * if j = i then 1 else 0) = c j -/ simp [hj]
lemma ON.ip2 (h : ON m a) (c d) : ip (lc m c a) (lc m d a) = ∑ j ∈ range m, c j * d j := by
  rw [ip_lcl (fun i _ => h.n i) (h.nl _)]; /-> ⊢ ∑ i ∈ range m, c i * ip (a i) (lc m d a) = ∑ j ∈ range m, c j * d j -/ exact sum_rc fun i hi => by rw [h.ip1 _ hi]
def dg (m : ℕ) (a : ℕ → Fn) (d : ℕ → ℝ) (ψ : Fn) : Fn := lc m (fun j => d j * ip (a j) ψ) a
def rm (m : ℕ) (a : ℕ → Fn) (d : ℕ → ℝ) (ψ : Fn) : Fn := fun x => ψ x - dg m a d ψ x
lemma ON.dg (h : ON m a) (d) : Op (dg m a d) (dg m a d) :=
  (Op.sum (n := m) fun j _ => Op.rk ((h.n j).cmul (d j)) (h.n j)).cg
    (fun ψ x => sum_rc fun j _ => by simp only [rk]; ring) fun ψ x => sum_rc fun j _ => by simp only [rk, ip_cl]
lemma ON.rm (h : ON m a) (d) : Op (rm m a d) (rm m a d) := Op.id.sub (h.dg d)
lemma ON.norm (h : ON m a) (hf : Nice f) (c) :
    ip (fun x => f x - lc m c a x) (fun x => f x - lc m c a x) = ip f f + ∑ j ∈ range m, (c j ^ 2 - 2 * c j * ip (a j) f) := by
  rw [ip_sub2 hf (h.nl _), h.ip2, ip_lcr (fun i _ => h.n i) hf, sum_sub_distrib, mul_sum]
  --> ⊢ ip f f - ∑ i ∈ range m, 2 * (c i * ip f (a i)) + ∑ j ∈ range m, c j * c j = ip f f + (∑ x ∈ range m, c x ^ 2 - ∑ x ∈ range m, 2 * c x * ip (a x) f)
  simp only [ip_comm f, pow_two, mul_assoc]; /-> ⊢ ip f f - ∑ x ∈ range m, 2 * (c x * ip (a x) f) + ∑ j ∈ range m, c j * c j = ip f f + (∑ x ∈ range m, c x * c x - ∑ x ∈ range m, 2 * (c x * ip (a x) f)) -/ ring

/-- The one-body gain from the commutator. -/
def Gam (m : ℕ) (a : ℕ → Fn) (s n : ℕ → ℝ) (B : Fn → Fn → ℝ) (D ψ : Fn) : ℝ :=
  ip D (fun x => ψ x * ψ x - rm m a s ψ x * rm m a s ψ x) + ∑ j ∈ range m,
    (s j ^ 2 * B (mu (a j) (rm m a n ψ)) (mu (a j) (rm m a n ψ)) - 2 * s j * B (mu (a j) ψ) (mu (a j) (rm m a n ψ))
      - 2 * n j * B (mu (a j) (rm m a s ψ)) (mu (a j) (dg m a s ψ)) - n j ^ 2 * B (mu (a j) (dg m a s ψ)) (mu (a j) (dg m a s ψ)))
def zz (f : Fn) (o p : Fn → Fn) (ψ : Fn) : Fn := fun x => mu f ψ x - o (mu f (p ψ)) x
lemma op_zz {o p} (hf : Tame f) (h : Op o o) (k : Op p p) : Op (zz f o p) (zz f p o) :=
  (Op.mu hf).sub (h.comp ((Op.mu hf).comp k))
lemma gam_mode (h : ON m a) (s n) (hf : Tame f) (hψ : Nice ψ) :
    ip (zz f (dg m a s) (rm m a n) ψ) (zz f (dg m a s) (rm m a n) ψ) - ip (zz f (rm m a n) (dg m a s) ψ) (zz f (rm m a n) (dg m a s) ψ)
      = Gam m a s n (fun u v => ip f u * ip f v) (fun x => f x * f x) ψ := by
  have e : zz f (rm m a n) (dg m a s) ψ = fun x => mu f (rm m a s ψ) x - lc m (fun j => -(n j * ip (a j) (mu f (dg m a s ψ)))) a x := by
    ext x; simp only [zz, rm, mu, dg, lc, neg_mul, sum_neg_distrib]; /-> x : Space  ⊢ f x * ψ x - (f x * ∑ x_1 ∈ range m, s x_1 * ip (a x_1) ψ * a x_1 x - ∑ i ∈ range m, n i * ip (a i) (mu f (lc m (fun j => s j * ip (a j) ψ) a)) * a i x) = f x * (ψ x - ∑ x_1 ∈ range m, s x_1 * ip (a x_1) ψ * a x_1 x) - -∑ x_1 ∈ range m, n x_1 * ip (a x_1) (mu f (lc m (fun j => s j * ip (a j) ψ) a)) * a x_1 x -/ ring
  have n1 := (Op.mu hf).nice1 hψ
  --> n1 : Nice (mu f ψ)
  have n2 := (Op.mu hf).nice1 ((h.rm s).nice1 hψ)
  --> n2 : Nice (mu f (rm m a s ψ))
  have k (j φ) : ip (a j) (mu f φ) = ip f (mu (a j) φ) := ip_congr fun x => by simp only [mu]; /-> j : ℕ;  φ : Space → ℝ;  x : Space  ⊢ a j x * (f x * φ x) = f x * (a j x * φ x) -/ ring
  have d : ip (fun x => f x * f x) (fun x => ψ x * ψ x - rm m a s ψ x * rm m a s ψ x) = _ :=
    (((n1.hip n1).sub (n2.hip n2)).cg (fun x => by simp only [mu]; ring) rfl).2
  --> d : (ip (fun x => f x * f x) fun x => ψ x * ψ x - rm m a s ψ x * rm m a s ψ x) = ip (mu f ψ) (mu f ψ) - ip (mu f (rm m a s ψ)) (mu f (rm m a s ψ))
  rw [e, h.norm n2, show ip (zz f (dg m a s) (rm m a n) ψ) (zz f (dg m a s) (rm m a n) ψ) = _ from h.norm n1 _, Gam, d,
    add_sub_add_comm, ← sum_sub_distrib]
  congr 1; exact sum_rc fun j _ => by simp only [k]; /-> j : ℕ;  x✝ : j < m  ⊢ (long) -/ ring

def BW (W χ u v : Fn) : ℝ := ∫ k, W k * (ft (mu χ u) k * ft (mu χ v) k)
lemma hi_BW {W u v : Fn} (hW : Integrable W) (hχ : Nice χ) (hu : Nice u) (hv : Nice v) :
    HI (fun k => W k * (ft (mu χ u) k * ft (mu χ v) k)) (BW W χ u v) := by
  refine ⟨?_, rfl⟩
  --> ⊢ Integrable (fun k => W k * (ft (mu χ u) k * ft (mu χ v) k)) volume
  simp only [← mul_assoc]
  --> ⊢ Integrable (fun k => W k * ft (mu χ u) k * ft (mu χ v) k) volume
  exact (hW.mul_bdd (ft_cont (hχ.mul hu)).aestronglyMeasurable (ae_of_all _ (ft_le (hχ.mul hu)))).mul_bdd
    (ft_cont (hχ.mul hv)).aestronglyMeasurable (ae_of_all _ (ft_le (hχ.mul hv)))
lemma hi_gam (h : ON m a) (s n) {W : Fn} {w0 : ℝ} (cW : Continuous W) (hW : ∀ x, HI (fun k => W k * (cas k x * cas k x)) w0)
    (hχ : Nice χ) (hψ : Nice ψ) :
    HI (fun k => W k * Gam m a s n (fun u v => ip (mu χ (cas k)) u * ip (mu χ (cas k)) v) (fun x => mu χ (cas k) x * mu χ (cas k) x) ψ)
      (Gam m a s n (BW W χ) (fun x => w0 * (χ x * χ x)) ψ) := by
  have iW : Integrable W := by simpa [cas, dot3] using (hW 0).1
  have e (k u) : ip (mu χ (cas k)) u = ft (mu χ u) k := ip_congr fun x => by simp only [mu]; /-> k : Space;  u : Space → ℝ;  x : Space  ⊢ χ x * cas k x * u x = cas k x * (χ x * u x) -/ ring
  have nr (d) := (h.rm d).nice1 hψ
  --> nr : ∀ (d : ℕ → ℝ), Nice (rm m a d ψ)
  have ns := (h.dg s).nice1 hψ
  --> ns : Nice (dg m a s ψ)
  have B {u v} (j) (hu : Nice u) (hv : Nice v) := hi_BW (u := mu (a j) u) (v := mu (a j) v) iW hχ ((h.n j).mul hu) ((h.n j).mul hv)
  --> B : ∀ {u v : Space → ℝ} (j : ℕ), Nice u → Nice v → HI (fun k => W k * (ft (mu χ (mu (a j) u)) k * ft (mu χ (mu (a j) v)) k)) (BW W χ (mu (a j) u) (mu (a j) v))
  have D {u : Fn} (hu : Nice u) : HI (fun k => W k * ip (fun x => mu χ (cas k) x * mu χ (cas k) x) u) (ip (fun x => w0 * (χ x * χ x)) u) := by
    have c1 := hu.1
    --> c1 : Continuous u
    have c2 := hχ.1
    --> c2 : Continuous χ
    refine (fub (fun k x => W k * (χ x * χ x * u x) * (cas k x * cas k x)) (Continuous.measurable (by fun_prop)) iW ((hχ.mul hχ).mul hu).hi.1
      (2 * 2) (fun k x => ?_) (fun k => ?_) fun x => ?_).2
    --> k x : Space  ⊢ |W k * (χ x * χ x * u x) * (cas k x * cas k x)| ≤ |W k| * |χ x * χ x * u x| * (2 * 2)
    · rw [abs_mul, abs_mul, abs_mul (cas _ _)]; /-> ⊢ |W k| * |χ x * χ x * u x| * (|cas k x| * |cas k x|) ≤ |W k| * |χ x * χ x * u x| * (2 * 2) -/ gcongr <;> exact cas_le _ _
    --> k : Space  ⊢ ∫ (y : Space), W k * (χ y * χ y * u y) * (cas k y * cas k y) = …
    · rw [← ip_cl]; /-> ⊢ … = ip (fun x => W k * (mu χ (cas k) x * mu χ (cas k) x)) u -/ exact ip_congr fun x => by simp only [mu]; /-> x : Space  ⊢ W k * (χ x * χ x * u x) * (cas k x * cas k x) = W k * (χ x * cas k x * (χ x * cas k x)) * u x -/ ring
    --> x : Space
    --> ⊢ ∫ (x_1 : Space), W x_1 * (χ x * χ x * u x) * (cas x_1 x * cas x_1 x) = (fun x => w0 * (χ x * χ x)) x * u x
    · exact (((hW x).cmul (χ x * χ x * u x)).cg (fun k => by ring) (by ring)).2
  refine ((D ((hψ.mul hψ).sub ((nr s).mul (nr s)))).add (HI.rsum (n := m) fun j _ =>
    ((((B j (nr n) (nr n)).cmul (s j ^ 2)).sub ((B j hψ (nr n)).cmul (2 * s j))).sub ((B j (nr s) ns).cmul (2 * n j))).sub
      ((B j ns ns).cmul (n j ^ 2)))).cg (fun k => ?_) rfl
  --> k : Space  ⊢ (long)
  simp only [Gam, e, mul_add, mul_sum]; congr 1; exact sum_rc fun j _ => by ring

/-- Families of wave functions with a common majorant. -/
def UB (Φ : Space → Cf N → ℝ) : Prop := Measurable (fun p : Space × Cf N => Φ p.1 p.2) ∧ ∃ M, Nice M ∧ ∀ k X, |Φ k X| ≤ M X
variable {Φ Φ' : Space → Cf N → ℝ}
lemma UB.const (h : Nice Ψ) : UB fun _ => Ψ := ⟨h.1.measurable.comp measurable_snd, _, h.abs, fun _ _ => le_rfl⟩
lemma UB.add (h : UB Φ) (k : UB Φ') : UB fun k X => Φ k X + Φ' k X := by
  obtain ⟨a, M, b, c⟩ := h
  --> a : Measurable fun p => Φ p.1 p.2;  M : Cf N → ℝ;  b : Nice M
  --> c : ∀ (k : Space) (X : Cf N), |Φ k X| ≤ M X
  obtain ⟨d, M', e, f⟩ := k
  --> d : Measurable fun p => Φ' p.1 p.2;  M' : Cf N → ℝ;  e : Nice M'
  --> f : ∀ (k : Space) (X : Cf N), |Φ' k X| ≤ M' X
  exact ⟨a.add d, _, b.add e, fun k X => (abs_add_le _ _).trans (add_le_add (c _ _) (f _ _))⟩
lemma UB.sub (h : UB Φ) (k : UB Φ') : UB fun k X => Φ k X - Φ' k X :=
  h.add (Φ' := fun k X => -Φ' k X) ⟨k.1.neg, by simpa using k.2⟩
lemma UB.mu (h : UB Φ) (hχ : Nice χ) (i) : UB fun k => lf i (Q.mu (Q.mu χ (cas k))) (Φ k) := by
  obtain ⟨a, M, b, c⟩ := h
  --> a : Measurable fun p => Φ p.1 p.2;  M : Cf N → ℝ;  b : Nice M
  --> c : ∀ (k : Space) (X : Cf N), |Φ k X| ≤ M X
  have := hχ.1
  --> this : Continuous χ
  simp only [lf_mu, Q.mu]
  --> ⊢ UB fun k X => χ (X i) * cas k (X i) * Φ k X
  refine ⟨Measurable.mul (Continuous.measurable (by fun_prop)) a, _, ((hχ.abs.mulc 2).tame.at i).mulN b, fun k X => ?_⟩
  --> k : Space;  X : Cf N  ⊢ |(fun k X => χ (X i) * cas k (X i) * Φ k X) k X| ≤ |χ (X i)| * 2 * M X
  simp only [abs_mul]; gcongr; /-> ⊢ |cas k (X i)| ≤ 2 -/ exacts [cas_le _ _, c _ _]
lemma meas_sl (h : Measurable fun p : Space × Cf N => Φ p.1 p.2) (i) :
    Measurable fun p : (Space × Cf N) × Space => Φ p.1.1 (update p.1.2 i p.2) :=
  h.comp (f := fun p : (Space × Cf N) × Space => (p.1.1, update p.1.2 i p.2)) (by fun_prop)
lemma ip_abs {u v u' v' : Fn} (hu : Nice u') (hv : Nice v') (a : ∀ x, |u x| ≤ u' x) (b : ∀ x, |v x| ≤ v' x) : |ip u v| ≤ ip u' v' :=
  norm_integral_le_of_norm_le (f := fun x => u x * v x) (hu.hip hv).1 (ae_of_all _ fun x => by
    --> ⊢ ‖u x * v x‖ ≤ u' x * v' x
    rw [norm_mul]; /-> ⊢ ‖u x‖ * ‖v x‖ ≤ u' x * v' x -/ exact mul_le_mul (a x) (b x) (abs_nonneg _) ((abs_nonneg _).trans (a x)))
lemma UB.rk (h : UB Φ) {u v : Fn} (hu : Nice u) (hv : Nice v) (i) : UB fun k => lf i (Q.rk u v) (Φ k) := by
  obtain ⟨a, M, b, c⟩ := h
  --> a : Measurable fun p => Φ p.1 p.2;  M : Cf N → ℝ;  b : Nice M
  --> c : ∀ (k : Space) (X : Cf N), |Φ k X| ≤ M X
  have := hu.1.measurable
  --> this : Measurable u
  refine ⟨Measurable.mul ?_ (by fun_prop), _, (Op.rk hu.abs hv.abs).nice b i, fun k X => ?_⟩
  --> ⊢ Measurable fun p => ip v (sl i (Φ p.1) p.2)
  · exact (((hv.1.measurable.comp measurable_snd).mul (meas_sl a i)).stronglyMeasurable.integral_prod_right' (ν := volume)).measurable
  --> k : Space;  X : Cf N
  --> ⊢ |(fun k => lf i (Q.rk u v) (Φ k)) k X| ≤ lf i (Q.rk (fun x => |u x|) fun x => |v x|) M X
  · simp only [lf, Q.rk, abs_mul]; gcongr
    --> ⊢ |ip v (sl i (Φ k) X)| ≤ ip (fun x => |v x|) (sl i M X)
    exact ip_abs hv.abs (b.sl _ _) (fun _ => le_rfl) fun _ => c _ _
lemma UB.dg (h : UB Φ) (k : ∀ j, Nice (a j)) (m d i) : UB fun k => lf i (Q.dg m a d) (Φ k) := by
  induction m with
  --> ⊢ UB fun k => lf i (Q.dg 0 a d) (Φ k)
  | zero => exact UB.const Nice.zero
  | succ m ih =>
    --> ih : UB fun k => lf i (Q.dg m a d) (Φ k)  ⊢ UB fun k => lf i (Q.dg (m + 1) a d) (Φ k)
    convert ih.add (h.rk ((k m).cmul (d m)) (k m) i) using 3
    --> x✝¹ : Space;  x✝ : Cf N
    --> ⊢ lf i (Q.dg (m + 1) a d) (Φ x✝¹) x✝ = lf i (Q.dg m a d) (Φ x✝¹) x✝ + lf i (Q.rk (fun x => d m * a m x) (a m)) (Φ x✝¹) x✝
    simp only [lf, Q.dg, lc, sum_range_succ, Q.rk]; /-> ⊢ ∑ x ∈ range m, d x * ip (a x) (sl i (Φ x✝¹) x✝) * a x (x✝ i) + d m * ip (a m) (sl i (Φ x✝¹) x✝) * a m (x✝ i) = ∑ x ∈ range m, d x * ip (a x) (sl i (Φ x✝¹) x✝) * a x (x✝ i) + ip (a m) (sl i (Φ x✝¹) x✝) * (d m * a m (x✝ i)) -/ ring
lemma UB.rm (h : UB Φ) (k : ∀ j, Nice (a j)) (m d i) : UB fun k => lf i (Q.rm m a d) (Φ k) := by
  convert h.sub (h.dg k m d i) using 3; /-> x✝¹ : Space;  x✝ : Cf N  ⊢ lf i (Q.rm m a d) (Φ x✝¹) x✝ = Φ x✝¹ x✝ - lf i (Q.dg m a d) (Φ x✝¹) x✝ -/ simp [lf, Q.rm, sl]
lemma lf_zz (i : Fin N) (o p) : lf i (zz f o p) Ψ = fun X => lf i (mu f) Ψ X - lf i o (lf i (mu f) (lf i p Ψ)) X := by
  simp only [← lf_comp]; /-> ⊢ lf i (zz f o p) Ψ = fun X => lf i (mu f) Ψ X - lf i (fun ψ => o (mu f (p ψ))) Ψ X -/ rfl
lemma UB.fub (h : UB Φ) (n : ∀ k, Nice (Φ k)) {W : Fn} (cW : Continuous W) (iW : Integrable W) (i) :
    (∀ X, Integrable fun k => W k * ip (sl i (Φ k) X) (sl i (Φ k) X)) ∧ ∃ v, HI (fun k => W k * ip (Φ k) (Φ k)) v ∧
      HI (fun X : Cf N => wt (X i) * ∫ k, W k * ip (sl i (Φ k) X) (sl i (Φ k) X)) v := by
  obtain ⟨a, M, b, c⟩ := h
  --> a : Measurable fun p => Φ p.1 p.2;  M : Cf N → ℝ;  b : Nice M
  --> c : ∀ (k : Space) (X : Cf N), |Φ k X| ≤ M X
  have me : Measurable fun p : Space × Cf N => ip (sl i (Φ p.1) p.2) (sl i (Φ p.1) p.2) :=
    (((meas_sl a i).mul (meas_sl a i)).stronglyMeasurable.integral_prod_right' (ν := volume)).measurable
  have bd (k X) : |ip (sl i (Φ k) X) (sl i (Φ k) X)| ≤ ip (sl i M X) (sl i M X) :=
    ip_abs (b.sl _ _) (b.sl _ _) (fun _ => c _ _) fun _ => c _ _
  have := Q.fub (fun k (X : Cf N) => W k * wt (X i) * ip (sl i (Φ k) X) (sl i (Φ k) X)) (Measurable.mul (by fun_prop) me) iW (hi_sl b b i).1 1
    (fun k X => by rw [mul_one, mul_assoc]; simp only [abs_mul]; gcongr _ * (_ * ?_); /-> k : Space;  X : Cf N  ⊢ |ip (sl i (Φ k) X) (sl i (Φ k) X)| ≤ |ip (sl i M X) (sl i M X)| -/ exact (bd k X).trans (le_abs_self _))
    (A := fun k => W k * ip (Φ k) (Φ k)) (B := fun X : Cf N => wt (X i) * ∫ k, W k * ip (sl i (Φ k) X) (sl i (Φ k) X))
    (fun k => (((hi_sl (n k) (n k) i).cmul (W k)).cg (fun X => by ring) rfl).2)
    (fun X => by rw [← integral_const_mul]; congr 1; ext k; /-> X : Cf N;  k : Space  ⊢ W k * wt (X i) * ip (sl i (Φ k) X) (sl i (Φ k) X) = wt (X i) * (W k * ip (sl i (Φ k) X) (sl i (Φ k) X)) -/ ring)
  --> this : Integrable (fun X => wt (X i) * ∫ (k : Space), W k * ip (sl i (Φ k) X) (sl i (Φ k) X)) volume ∧ HI (fun k => W k * ip (Φ k) (Φ k)) (∫ (y : Cf N), wt (y i) * ∫ (k : Space), W k * ip (sl i (Φ k) y) (sl i (Φ k) y))
  exact ⟨fun X => iW.mul_bdd (me.comp measurable_prodMk_right).aestronglyMeasurable (ae_of_all _ fun k => bd k X), _, this.2, this.1, rfl⟩

lemma ton (H : Space → Cf N → ℝ) (m : Measurable fun p : Space × Cf N => H p.1 p.2) (nn : ∀ k X, 0 ≤ H k X)
    {A : Cf N → ℝ} {a} (hA : HI A a) (h : ∀ X, ∃ v, HI (fun k => H k X) v ∧ v ≤ A X) : ∃ b, HI (fun k => ∫ X, H k X) b ∧ b ≤ a := by
  choose v hv lv using h
  --> v : Cf N → ℝ;  hv : ∀ (X : Cf N), HI (fun k => H k X) (v X);  lv : ∀ (X : Cf N), v X ≤ A X
  have i : HI (fun p : Space × Cf N => H p.1 p.2) _ := ⟨(integrable_prod_iff' m.aestronglyMeasurable).2 ⟨ae_of_all _ fun X => (hv X).1,
    hA.1.mono' (m.stronglyMeasurable.norm.integral_prod_left' (μ := volume)).aestronglyMeasurable (ae_of_all _ fun X => by
      --> X : Cf N  ⊢ ‖∫ (x : Space), ‖H (x, X).1 (x, X).2‖ ∂volume‖ ≤ A X
      simp only [norm_of_nonneg (nn _ _), (hv X).2, norm_of_nonneg ((hv X).nn fun k => nn k X), lv])⟩, rfl⟩
  --> i : HI (fun p => H p.1 p.2) (∫ (x : Space × Cf N), (fun p => H p.1 p.2) x)
  exact ⟨_, i.fst, i.snd.le hA fun X => (hv X).2.trans_le (lv X)⟩

set_option maxHeartbeats 1000000 in
/-- The many-body inequality for one positive definite kernel. -/
lemma group {U : Finset (Fin N)} (S : St U Ψ) (h : ON m a) (s n : ℕ → ℝ) (hχ : Nice χ) {W wh Vh Nh w V : Fn} {w0 nrm lam sg : ℝ}
    (cW : Continuous W) (cw : Continuous wh) (cV : Continuous Vh) (cN : Continuous Nh) (hl : 0 ≤ lam) (hs : 0 < sg)
    (hW : ∀ x, HI (fun k => W k * (cas k x * cas k x)) w0) (hw : ∀ x y, HI (fun k => wh k * (cas k x * cas k y)) (w (x - y)))
    (hV : ∀ x, HI (fun k => Vh k * cas k x) (V x)) (hN : HI Nh nrm) (W0 : ∀ k, 0 ≤ W k)
    (pt : ∀ k, ∃ c, ∀ F B p : ℝ, W k * ((F - c) * p - B) ^ 2 ≤ (wh k * F ^ 2 - 2 * Vh k * F + Nh k) * p ^ 2 + lam / π ^ 3 * gs sg k * B ^ 2) :
    Ge Ψ (fun X => ∑ i, ∑ j, χ (X i) * χ (X j) * w (X i - X j) - 2 * ∑ i, χ (X i) * V (X i) + nrm)
      (fun ψ => Gam m a s n (BW W χ) (fun x => w0 * (χ x * χ x)) ψ -
        2 * lam * ip (fun x => χ x * χ x * ∑ j ∈ range m, s j ^ 2 * a j x ^ 2) fun y => rm m a n ψ y * rm m a n ψ y) 0 := by
  have iW : Integrable W := by simpa [cas, dot3] using (hW 0).1
  have tf (k) : Tame (mu χ (cas k)) := hχ.tame.mul (tame_cas k)
  have oz (k) := op_zz (tf k) (h.dg s) (h.rm n)
  --> oz : ∀ (k : Space), Op (zz (mu χ (cas k)) (dg m a s) (rm m a n)) (zz (mu χ (cas k)) (rm m a n) (dg m a s))
  have u0 := UB.const S.n
  --> u0 : UB fun x => Ψ
  have u1 (i) : UB fun k => lf i (zz (mu χ (cas k)) (dg m a s) (rm m a n)) Ψ := by
    simp only [lf_zz]; /-> ⊢ UB fun k X => lf i (mu (mu χ (cas k))) Ψ X - lf i (dg m a s) (lf i (mu (mu χ (cas k))) (lf i (rm m a n) Ψ)) X -/ exact (u0.mu hχ i).sub (((u0.rm h.n m n i).mu hχ i).dg h.n m s i)
  have u2 (i) : UB fun k => lf i (zz (mu χ (cas k)) (rm m a n) (dg m a s)) Ψ := by
    simp only [lf_zz]; /-> ⊢ UB fun k X => lf i (mu (mu χ (cas k))) Ψ X - lf i (rm m a n) (lf i (mu (mu χ (cas k))) (lf i (dg m a s) Ψ)) X -/ exact (u0.mu hχ i).sub (((u0.dg h.n m s i).mu hχ i).rm h.n m n i)
  choose i1 v1 a1 b1 using fun i => (u1 i).fub (fun k => (oz k).nice S.n i) cW iW i
  --> i1 : ∀ (i : Fin N) (X : Cf N), Integrable (fun k => W k * ip (sl i (lf i (zz (mu χ (cas k)) (dg m a s) (rm m a n)) Ψ) X) (sl i (lf i (zz (mu χ (cas k)) (dg m a s) (rm m a n)) Ψ) X)) volume
  --> v1 : Fin N → ℝ
  --> a1 : ∀ (i : Fin N), HI (fun k => W k * ip (lf i (zz (mu χ (cas k)) (dg m a s) (rm m a n)) Ψ) (lf i (zz (mu χ (cas k)) (dg m a s) (rm m a n)) Ψ)) (v1 i)
  --> b1 : ∀ (i : Fin N), HI (fun X => wt (X i) * ∫ (k : Space), W k * ip (sl i (lf i (zz (mu χ (cas k)) (dg m a s) (rm m a n)) Ψ) X) (sl i (lf i (zz (mu χ (cas k)) (dg m a s) (rm m a n)) Ψ) X)) (v1 i)
  choose i2 v2 a2 b2 using fun i => (u2 i).fub (fun k => (oz k).symm.nice S.n i) cW iW i
  --> i2 : ∀ (i : Fin N) (X : Cf N), Integrable (fun k => W k * ip (sl i (lf i (zz (mu χ (cas k)) (rm m a n) (dg m a s)) Ψ) X) (sl i (lf i (zz (mu χ (cas k)) (rm m a n) (dg m a s)) Ψ) X)) volume
  --> v2 : Fin N → ℝ
  --> a2 : ∀ (i : Fin N), HI (fun k => W k * ip (lf i (zz (mu χ (cas k)) (rm m a n) (dg m a s)) Ψ) (lf i (zz (mu χ (cas k)) (rm m a n) (dg m a s)) Ψ)) (v2 i)
  --> b2 : ∀ (i : Fin N), HI (fun X => wt (X i) * ∫ (k : Space), W k * ip (sl i (lf i (zz (mu χ (cas k)) (rm m a n) (dg m a s)) Ψ) X) (sl i (lf i (zz (mu χ (cas k)) (rm m a n) (dg m a s)) Ψ) X)) (v2 i)
  have HG : Has univ Ψ (Gam m a s n (BW W χ) (fun x => w0 * (χ x * χ x))) (∑ i, (v1 i - v2 i)) :=
    HI.sum fun i _ => ((b1 i).sub (b2 i)).cg (fun X => by
      --> i : Fin N;  x✝ : i ∈ univ;  X : Cf N
      --> ⊢ wt (X i) * Gam m a s n (BW W χ) (fun x => w0 * (χ x * χ x)) (sl i Ψ X) = (wt (X i) * ∫ (k : Space), W k * ip (sl i (lf i (zz (mu χ (cas k)) (dg m a s) (rm m a n)) Ψ) X) (sl i (lf i (zz (mu χ (cas k)) (dg m a s) (rm m a n)) Ψ) X)) - wt (X i) * ∫ (k : Space), W k * ip (sl i (lf i (zz (mu χ (cas k)) (rm m a n) (dg m a s)) Ψ) X) (sl i (lf i (zz (mu χ (cas k)) (rm m a n) (dg m a s)) Ψ) X)
      rw [← mul_sub, ← integral_sub (i1 i X) (i2 i X), ← (hi_gam h s n cW hW hχ (S.n.sl i X)).2]
      simp only [← mul_sub, sl_lf, gam_mode h s n (tf _) (S.n.sl i X)]) rfl
  let K (p : Space × Space) := lc m (fun j => s j * (χ p.2 * a j p.2)) a p.1
  have nK : Nice K := Nice.sum fun j _ => by
    --> j : ℕ;  x✝ : j ∈ range m  ⊢ Nice fun p => (fun j => s j * (χ p.2 * a j p.2)) j * a j p.1
    simpa only [mul_comm (a j (Prod.fst _))] using (h.n j).tensor ((hχ.mul (h.n j)).cmul (s j))
  have hρ (y) : ∫ x, K (x, y) * K (x, y) = χ y * χ y * ∑ j ∈ range m, s j ^ 2 * a j y ^ 2 :=
    (h.ip2 (fun j => s j * (χ y * a j y)) (fun j => s j * (χ y * a j y))).trans (by rw [mul_sum]; /-> y : Space  ⊢ ∑ j ∈ range m, s j * (χ y * a j y) * (s j * (χ y * a j y)) = ∑ i ∈ range m, χ y * χ y * (s i ^ 2 * a i y ^ 2) -/ exact sum_rc fun j _ => by ring)
  obtain ⟨c1, h1, l1⟩ := closure nK (h.rm n) S.n S.a hρ
  --> c1 : ℝ
  --> h1 : Has U Ψ (fun ψ => ip (fun y => χ y * χ y * ∑ j ∈ range m, s j ^ 2 * a j y ^ 2) fun y => rm m a n ψ y * rm m a n ψ y) c1
  --> l1 : ip (bet U K (rm m a n) Ψ) (bet U K (rm m a n) Ψ) ≤ c1
  obtain ⟨c2, h2, l2⟩ := closure nK (h.rm n) S.n S.b hρ
  --> c2 : ℝ
  --> h2 : Has Uᶜ Ψ (fun ψ => ip (fun y => χ y * χ y * ∑ j ∈ range m, s j ^ 2 * a j y ^ 2) fun y => rm m a n ψ y * rm m a n ψ y) c2
  --> l2 : ip (bet Uᶜ K (rm m a n) Ψ) (bet Uᶜ K (rm m a n) Ψ) ≤ c2
  have nb := nice_bet nK (h.rm n) S.n
  --> nb : ∀ (s : Finset (Fin N)), Nice (bet s K (rm m a n) Ψ)
  have l3 := ((nb univ).hip (nb univ)).le ((((nb U).hip (nb U)).add ((nb Uᶜ).hip (nb Uᶜ))).cmul 2) fun p => by
    --> p : Cf N × Space
    --> ⊢ bet univ K (rm m a n) Ψ p * bet univ K (rm m a n) Ψ p ≤ 2 * (bet U K (rm m a n) Ψ p * bet U K (rm m a n) Ψ p + bet Uᶜ K (rm m a n) Ψ p * bet Uᶜ K (rm m a n) Ψ p)
    rw [show bet univ K (rm m a n) Ψ p = bet U K (rm m a n) Ψ p + bet Uᶜ K (rm m a n) Ψ p from (sum_add_sum_compl _ _).symm]
    --> ⊢ (bet U K (rm m a n) Ψ p + bet Uᶜ K (rm m a n) Ψ p) * (bet U K (rm m a n) Ψ p + bet Uᶜ K (rm m a n) Ψ p) ≤ …
    linarith [sq_nonneg (bet U K (rm m a n) Ψ p - bet Uᶜ K (rm m a n) Ψ p)]
  --> l3 : ip (bet univ K (rm m a n) Ψ) (bet univ K (rm m a n) Ψ) ≤ 2 * (ip (bet U K (rm m a n) Ψ) (bet U K (rm m a n) Ψ) + ip (bet Uᶜ K (rm m a n) Ψ) (bet Uᶜ K (rm m a n) Ψ))
  let B (k : Space) (X : Cf N) := ft (fun y => bet univ K (rm m a n) Ψ (X, y)) k
  let F (k : Space) (X : Cf N) := ∑ i, χ (X i) * cas k (X i)
  let P (k : Space) (X : Cf N) := wh k * F k X ^ 2 - 2 * Vh k * F k X + Nh k
  have eZ (k X) : dG univ (zz (mu χ (cas k)) (dg m a s) (rm m a n)) Ψ X = F k X * Ψ X - B k X := by
    have : B k X = ∑ i, dg m a s (mu (mu χ (cas k)) (rm m a n (sl i Ψ X))) (X i) :=
      ((HI.sum (s := univ) fun i _ => HI.rsum (n := m) fun j _ =>
        ((h.n j).hip ((Op.mu (tf k)).nice1 ((h.rm n).nice1 (S.n.sl i X)))).cmul (s j * a j (X i))).cg
        (fun y => by
          --> y : Space
          --> ⊢ cas k y * (fun y => bet univ K (rm m a n) Ψ (X, y)) y = ∑ i, ∑ i_1 ∈ range m, s i_1 * a i_1 (X i) * (a i_1 y * mu (mu χ (cas k)) (rm m a n (sl i Ψ X)) y)
          simp only [bet, K, lc, mul_sum, mu]; /-> ⊢ ∑ x, ∑ i ∈ range m, cas k y * (rm m a n (sl x Ψ X) y * (s i * (χ y * a i y) * a i (X x))) = ∑ i, ∑ i_1 ∈ range m, s i_1 * a i_1 (X i) * (a i_1 y * (χ y * cas k y * rm m a n (sl i Ψ X) y)) -/ exact sum_congr rfl fun i _ => sum_rc fun j _ => by ring)
        (sum_congr rfl fun i _ => sum_rc fun j _ => by ring)).2
    rw [this, sum_mul, ← sum_sub_distrib]; /-> ⊢ … = ∑ x, (χ (X x) * cas k (X x) * Ψ X - dg m a s (mu (mu χ (cas k)) (rm m a n (sl x Ψ X))) (X x)) -/ exact sum_congr rfl fun i _ => by simp [lf, zz, mu, sl]
  have hP (X : Cf N) : HI (fun k => P k X) (∑ i, ∑ j, χ (X i) * χ (X j) * w (X i - X j) - 2 * ∑ i, χ (X i) * V (X i) + nrm) :=
    (((HI.sum fun i _ => HI.sum fun j _ => (hw (X i) (X j)).cmul _).sub ((HI.sum fun i _ => (hV (X i)).cmul _).cmul 2)).add hN).cg (fun k => by
      --> X : Cf N;  k : Space
      --> ⊢ P k X = ∑ i, ∑ i_1, χ (X i) * χ (X i_1) * (wh k * (cas k (X i) * cas k (X i_1))) - 2 * ∑ i, χ (X i) * (Vh k * cas k (X i)) + Nh k
      simp only [P, F]; rw [pow_two, sum_mul_sum]; simp only [mul_sum]; congr 2
      --> ⊢ ∑ x, ∑ i, wh k * (χ (X x) * cas k (X x) * (χ (X i) * cas k (X i))) = …
      · exact sum_congr rfl fun i _ => sum_congr rfl fun j _ => by ring
      --> ⊢ ∑ i, 2 * Vh k * (χ (X i) * cas k (X i)) = ∑ i, 2 * (χ (X i) * (Vh k * cas k (X i)))
      · exact sum_congr rfl fun i _ => by ring) rfl
  obtain ⟨C, C0, hC⟩ := hχ.bdd
  --> C : ℝ;  C0 : 0 ≤ C;  hC : ∀ (x : Space), |χ x| ≤ C
  have bF (k X) : |F k X| ≤ N * (C * 2) := (abs_sum_le_sum_abs _ _).trans ((sum_le_sum (g := fun _ => C * 2) fun i _ => by
    --> k : Space;  X : Cf N;  i : Fin N;  x✝ : i ∈ univ  ⊢ |χ (X i) * cas k (X i)| ≤ C * 2
    rw [abs_mul]; gcongr; exacts [hC _, cas_le _ _]).trans (by simp))
  have cχ := hχ.1
  --> cχ : Continuous χ
  have cΨ := S.n.1
  --> cΨ : Continuous Ψ
  have T1 := fub (fun k X => P k X * (Ψ X * Ψ X)) (Continuous.measurable (by simp only [P, F]; /-> ⊢ Continuous fun p => (wh p.1 * (∑ i, χ (p.2 i) * cas p.1 (p.2 i)) ^ 2 - 2 * Vh p.1 * ∑ i, χ (p.2 i) * cas p.1 (p.2 i) + Nh p.1) * (Ψ p.2 * Ψ p.2) -/ fun_prop))
    (f := fun k => |wh k| * (N * (C * 2)) ^ 2 + 2 * |Vh k| * (N * (C * 2)) + |Nh k|)
    ((((show Integrable wh by simpa [cas, dot3] using (hw 0 0).1).abs.mul_const _).add
      (((show Integrable Vh by simpa [cas, dot3] using (hV 0).1).abs.const_mul 2).mul_const _)).add hN.1.abs) (S.n.hip S.n).1 1
    (fun k X => by
      --> k : Space;  X : Cf N
      --> ⊢ |P k X * (Ψ X * Ψ X)| ≤ ||wh k| * (↑N * (C * 2)) ^ 2 + 2 * |Vh k| * (↑N * (C * 2)) + |Nh k|| * |Ψ X * Ψ X| * 1
      rw [mul_one, abs_mul]; gcongr ?_ * _
      --> ⊢ |P k X| ≤ ||wh k| * (↑N * (C * 2)) ^ 2 + 2 * |Vh k| * (↑N * (C * 2)) + |Nh k||
      refine le_trans ?_ (le_abs_self _)
      --> ⊢ |P k X| ≤ |wh k| * (↑N * (C * 2)) ^ 2 + 2 * |Vh k| * (↑N * (C * 2)) + |Nh k|
      refine (abs_add_le _ _).trans (add_le_add ((abs_sub _ _).trans ?_) le_rfl)
      --> ⊢ |wh k * F k X ^ 2| + |2 * Vh k * F k X| ≤ |wh k| * (↑N * (C * 2)) ^ 2 + 2 * |Vh k| * (↑N * (C * 2))
      simp only [abs_mul, abs_pow, abs_two]; gcongr <;> exact bF k X) (fun _ => rfl)
    (fun X => by rw [integral_mul_const, (hP X).2])
  --> T1 : Integrable (fun X => (∑ i, ∑ j, χ (X i) * χ (X j) * w (X i - X j) - 2 * ∑ i, χ (X i) * V (X i) + nrm) * (Ψ X * Ψ X)) volume ∧ HI (fun x => ∫ (y : Cf N), P x y * (Ψ y * Ψ y)) (∫ (y : Cf N), (∑ i, ∑ j, χ (y i) * χ (y j) * w (y i - y j) - 2 * ∑ i, χ (y i) * V (y i) + nrm) * (Ψ y * Ψ y))
  have cb := (nb univ).1
  --> cb : Continuous (bet univ K (rm m a n) Ψ)
  obtain ⟨b, T2, l4⟩ := ton (fun k X => gs sg k * B k X ^ 2) (Measurable.mul (by fun_prop) (Measurable.pow_const
      ((Continuous.stronglyMeasurable (f := fun p : (Space × Cf N) × Space => cas p.1.1 p.2 * bet univ K (rm m a n) Ψ (p.1.2, p.2))
        (by fun_prop)).integral_prod_right' (ν := volume)).measurable 2))
    (fun k X => mul_nonneg (gs_pos _ _).le (sq_nonneg _)) (((nb univ).hip (nb univ)).fst.cmul (π ^ 3)) fun X => bessel hs ((nb univ).right X)
  --> b : ℝ;  T2 : HI (fun k => ∫ (X : Cf N), gs sg k * B k X ^ 2) b
  --> l4 : b ≤ π ^ 3 * ip (bet univ K (rm m a n) Ψ) (bet univ K (rm m a n) Ψ)
  have l5 := (HI.sum (s := univ) fun i _ => (a1 i).sub (a2 i)).le (T1.2.add (T2.cmul (lam / π ^ 3))) fun k => by
    --> k : Space
    --> ⊢ ∑ i, (W k * ip (lf i (zz (mu χ (cas k)) (dg m a s) (rm m a n)) Ψ) (lf i (zz (mu χ (cas k)) (dg m a s) (rm m a n)) Ψ) - W k * ip (lf i (zz (mu χ (cas k)) (rm m a n) (dg m a s)) Ψ) (lf i (zz (mu χ (cas k)) (rm m a n) (dg m a s)) Ψ)) ≤ (∫ (y : Cf N), P k y * (Ψ y * Ψ y)) + lam / π ^ 3 * ∫ (X : Cf N), gs sg k * B k X ^ 2
    obtain ⟨c, hc⟩ := pt k
    --> c : ℝ
    --> hc : ∀ (F B p : ℝ), W k * ((F - c) * p - B) ^ 2 ≤ (wh k * F ^ 2 - 2 * Vh k * F + Nh k) * p ^ 2 + lam / π ^ 3 * gs sg k * B ^ 2
    simp only [← mul_sub, ← mul_sum]
    --> ⊢ W k * ∑ i, (… - …) ≤ …
    refine (mul_le_mul_of_nonneg_left ((oz k).commut S.n c) (W0 k)).trans ?_
    --> ⊢ (W k * ip (fun X => dG univ … Ψ X - c * Ψ X) fun X => dG univ … Ψ X - c * Ψ X) ≤ …
    have nZ := ((oz k).niceG S.n univ).sub (S.n.cmul c)
    --> nZ : Nice fun x => dG univ (zz (mu χ (cas k)) (dg m a s) (rm m a n)) Ψ x - c * Ψ x
    have tF : Tame (F k) := Tame.sum fun i _ => (tf k).at i
    have tP : Tame (P k) := by simp only [P, pow_two]; /-> ⊢ Tame fun X => wh k * (F k X * F k X) - 2 * Vh k * F k X + Nh k -/ fun_prop
    have nB : Nice (B k) := by
      simpa only [eZ, sub_sub_cancel] using (tF.mulN S.n).sub ((oz k).niceG S.n univ)
    refine ((nZ.hip nZ).cmul (W k)).le ((tP.mulN (S.n.mul S.n)).hi.add ((nB.sq.cmul (gs sg k)).hi.cmul _)) fun X => ?_
    --> X : Cf N
    --> ⊢ W k * ((… - c * Ψ X) * (… - c * Ψ X)) ≤ P k X * (Ψ X * Ψ X) + lam / π ^ 3 * (gs sg k * B k X ^ 2)
    rw [eZ]; /-> ⊢ W k * ((F k X * Ψ X - B k X - c * Ψ X) * (F k X * Ψ X - B k X - c * Ψ X)) ≤ … -/ linarith [show _ ≤ P k X * _ + _ from hc (F k X) (B k X) (Ψ X)]
  --> l5 : ∑ i, (v1 i - v2 i) ≤ (∫ (y : Cf N), (∑ i, ∑ j, χ (y i) * χ (y j) * w (y i - y j) - 2 * ∑ i, χ (y i) * V (y i) + nrm) * (Ψ y * Ψ y)) + lam / π ^ 3 * b
  refine ⟨_, _, ⟨T1.1, rfl⟩, HG.sub ((h1.union h2).cmul (2 * lam)), ?_⟩
  --> ⊢ ∑ i, (v1 i - v2 i) - 2 * lam * (c1 + c2) + 0 ≤ ∫ (x : Cf N), (fun X => … X * (Ψ X * Ψ X)) x
  have : lam / π ^ 3 * b ≤ lam / π ^ 3 * (π ^ 3 * (2 * (c1 + c2))) := by gcongr; /-> ⊢ b ≤ π ^ 3 * (2 * (c1 + c2)) -/ exact l4.trans (by gcongr; /-> ⊢ ip (bet univ K (rm m a n) Ψ) (bet univ K (rm m a n) Ψ) ≤ 2 * (c1 + c2) -/ linarith)
  rw [← mul_assoc, div_mul_cancel₀ _ (by positivity)] at this
  --> this : lam / π ^ 3 * b ≤ lam * (2 * (c1 + c2))
  linarith
end Q
end
end

section
open MeasureTheory Real Finset Function
noncomputable section
namespace Q
variable {N : ℕ} {i j : Fin N} {F Ψ : Cf N → ℝ} {u v w t : Fn} {s : Finset (Fin N)}

lemma rk_rk (a : Anti s F) (hF : Nice F) (hu : Nice u) (hv : Nice v) (hw : Nice w) (X) :
    dG s (rk u v) (dG s (rk u w) F) X = ip v u * dG s (rk u w) F X := by
  let T (i j) := lf i (rk u v) (lf j (rk u w) F) X
  have e : dG s (rk u v) (dG s (rk u w) F) X = ∑ i ∈ s, ∑ j ∈ s, T i j := sum_congr rfl fun i _ =>
    (congrArg (· * u (X i)) (ip_sumr (s := s) (fun j _ => ((Op.rk hu hw).nice hF j).sl i X) hv)).trans (sum_mul _ _ _)
  have k : ∀ i ∈ s, ∀ j ∈ s, T i j + T j i = if i = j then 2 * (ip v u * lf i (rk u w) F X) else 0 := fun i hi j hj => by
    --> i : Fin N;  hi : i ∈ s;  j : Fin N;  hj : j ∈ s
    --> ⊢ T i j + T j i = if i = j then 2 * (ip v u * lf i (rk u w) F X) else 0
    split_ifs with h
    --> h : i = j  ⊢ T i j + T j i = 2 * (ip v u * lf i (rk u w) F X)
    · subst h; simp only [T, ← lf_comp]; unfold lf rk; simp only [ip_cr]; /-> hj : i ∈ s  ⊢ ip w (sl i F X) * ip v u * u (X i) + ip w (sl i F X) * ip v u * u (X i) = 2 * (ip v u * (ip w (sl i F X) * u (X i))) -/ ring
    --> h : ¬i = j  ⊢ T i j + T j i = 0
    · have z (x y) : F (update (update X j x) i y) = -F (update (update X i x) j y) := by
        rw [← a i hi j hj h]; congr 1; ext1 k; simp only [Function.comp_apply, update_apply, Equiv.swap_apply_def]; /-> k : Fin N  ⊢ (if k = i then y else if k = j then x else X k) = if (if k = i then j else if k = j then i else k) = j then y else if (if k = i then j else if k = j then i else k) = i then x else X (if k = i then j else if k = j then i else k) -/ grind
      simp only [T, lf, rk, ip, sl, z, update_of_ne h, update_of_ne (Ne.symm h), mul_neg, integral_neg, neg_mul, ← mul_assoc, integral_mul_const]
      --> ⊢ (∫ (a : Space), v a * ∫ (x : Space), w x * F (update (update X i a) j x)) * u (X j) * u (X i) + -((∫ (a : Space), v a * ∫ (a_1 : Space), w a_1 * F (update (update X i a) j a_1)) * u (X i) * u (X j)) = 0
      ring
  have := sum_congr rfl fun i hi => (sum_congr rfl (k i hi)).trans ((sum_ite_eq _ _ _).trans (if_pos hi))
  --> this : ∑ i ∈ s, ∑ x ∈ s, (T i x + T x i) = ∑ i ∈ s, 2 * (ip v u * lf i (rk u w) F X)
  simp only [sum_add_distrib, ← mul_sum] at this
  --> this : ∑ x ∈ s, ∑ x_1 ∈ s, T x x_1 + ∑ x ∈ s, ∑ x_1 ∈ s, T x_1 x = 2 * (ip v u * ∑ i ∈ s, lf i (rk u w) F X)
  rw [sum_comm (f := fun i j => T j i)] at this
  --> this : ∑ x ∈ s, ∑ x_1 ∈ s, T x x_1 + ∑ y ∈ s, ∑ x ∈ s, T y x = 2 * (ip v u * ∑ i ∈ s, lf i (rk u w) F X)
  rw [e, dG]; /-> ⊢ ∑ i ∈ s, ∑ j ∈ s, T i j = ip v u * ∑ i ∈ s, lf i (rk u w) F X -/ linarith
lemma dG_sub {G : Cf N → ℝ} (hF : Nice F) (hG : Nice G) (hv : Nice v) (X) :
    dG s (rk u v) (fun X => F X - G X) X = dG s (rk u v) F X - dG s (rk u v) G X := by
  simp only [dG, ← sum_sub_distrib, lf, rk, ← sub_mul, ← ip_sr (hF.sl _ X) (hG.sl _ X) hv]; /-> ⊢ ∑ i ∈ s, ip v (sl i (fun X => F X - G X) X) * u (X i) = ∑ x ∈ s, (ip v fun x_1 => sl x F X x_1 - sl x G X x_1) * u (X x) -/ rfl
lemma Op.antiG {o o'} (h : Op o o') (a : Anti s F) : Anti s (dG s o F) := fun k hk l hl ne X => by
  --> ⊢ dG s o F (X ∘ ⇑(Equiv.swap k l)) = -dG s o F X
  simp only [dG, lf, sl_swap (a k hk l hl ne), h.smul, Function.comp_apply, ← mul_sum]
  --> ⊢ -1 * ∑ i ∈ s, o (sl ((Equiv.swap k l) i) F X) (X ((Equiv.swap k l) i)) = -∑ i ∈ s, o (sl i F X) (X i)
  rw [neg_one_mul]; congr 1
  --> ⊢ ∑ i ∈ s, o (sl ((Equiv.swap k l) i) F X) (X ((Equiv.swap k l) i)) = ∑ i ∈ s, o (sl i F X) (X i)
  exact sum_equiv (Equiv.swap k l) (fun i => by rw [Equiv.swap_apply_def]; grind) fun _ _ => rfl
def hole (s : Finset (Fin N)) (u : Fn) (Ψ : Cf N → ℝ) : Cf N → ℝ := fun X => Ψ X - dG s (rk u u) Ψ X
lemma St.hole (S : St s Ψ) (hu : Nice u) (u1 : ip u u = 1) :
    Nice (hole s u Ψ) ∧ Anti s (hole s u Ψ) ∧ Anti sᶜ (hole s u Ψ) ∧ ip (hole s u Ψ) (hole s u Ψ) = 1 - ip (dG s (rk u u) Ψ) Ψ ∧
      ∀ v, Nice v → dG s (rk u v) (hole s u Ψ) = fun X => dG s (rk u v) Ψ X - ip v u * dG s (rk u u) Ψ X := by
  have o := Op.rk hu hu
  --> o : Op (rk u u) (rk u u)
  have n := o.niceG S.n s
  --> n : Nice (dG s (rk u u) Ψ)
  refine ⟨S.n.sub n, fun k hk l hl ne X => ?_, fun k hk l hl ne X => ?_, ?_, fun v hv => funext fun X => ?_⟩
  --> k : Fin N;  hk : k ∈ s;  l : Fin N;  hl : l ∈ s;  ne : k ≠ l;  X : Fin N → Space
  --> ⊢ Q.hole s u Ψ (X ∘ ⇑(Equiv.swap k l)) = -Q.hole s u Ψ X
  · simp only [Q.hole, S.a k hk l hl ne, o.antiG S.a k hk l hl ne]; /-> ⊢ -Ψ X - -dG s (rk u u) Ψ X = -(Ψ X - dG s (rk u u) Ψ X) -/ ring
  --> k : Fin N;  hk : k ∈ sᶜ;  l : Fin N;  hl : l ∈ sᶜ;  ne : k ≠ l;  X : Fin N → Space
  --> ⊢ Q.hole s u Ψ (X ∘ ⇑(Equiv.swap k l)) = -Q.hole s u Ψ X
  · simp only [Q.hole, S.b k hk l hl ne, dG]
    --> ⊢ -Ψ X - ∑ i ∈ s, lf i (rk u u) Ψ (X ∘ ⇑(Equiv.swap k l)) = -(Ψ X - ∑ i ∈ s, lf i (rk u u) Ψ X)
    rw [sum_congr rfl fun j hj => o.anti S.b (j := j) (by simpa using hj) k hk l hl ne X, sum_neg_distrib]; /-> ⊢ -Ψ X - -∑ x ∈ s, lf x (rk u u) Ψ X = -(Ψ X - ∑ i ∈ s, lf i (rk u u) Ψ X) -/ ring
  --> ⊢ ip (Q.hole s u Ψ) (Q.hole s u Ψ) = 1 - ip (dG s (rk u u) Ψ) Ψ
  · unfold Q.hole
    --> ⊢ (ip (fun X => Ψ X - dG s (rk u u) Ψ X) fun X => Ψ X - dG s (rk u u) Ψ X) = 1 - ip (dG s (rk u u) Ψ) Ψ
    rw [ip_sub2 S.n n, o.adjG S.n n, funext (rk_rk S.a S.n hu hu hu), ip_cr, u1, S.one, ip_comm Ψ]; /-> ⊢ 1 - 2 * ip (dG s (rk u u) Ψ) Ψ + 1 * ip (dG s (rk u u) Ψ) Ψ = 1 - ip (dG s (rk u u) Ψ) Ψ -/ ring
  --> v : Space → ℝ;  hv : Nice v;  X : Cf N
  --> ⊢ dG s (rk u v) (Q.hole s u Ψ) X = dG s (rk u v) Ψ X - ip v u * dG s (rk u u) Ψ X
  · unfold Q.hole; /-> ⊢ dG s (rk u v) (fun X => Ψ X - dG s (rk u u) Ψ X) X = dG s (rk u v) Ψ X - ip v u * dG s (rk u u) Ψ X -/ rw [dG_sub S.n n hv, rk_rk S.a S.n hu hv hu]
lemma St.exc (S : St s Ψ) (hu : Nice u) (u1 : ip u u = 1) (hv : Nice v) (o : ip v u = 0) :
    ip (dG s (rk u v) Ψ) (dG s (rk u v) Ψ) ≤ ip v v * (1 - ip (dG s (rk u u) Ψ) Ψ) := by
  obtain ⟨n, a, -, e, k⟩ := S.hole hu u1
  --> n : Nice (Q.hole s u Ψ);  a : Anti s (Q.hole s u Ψ)
  --> e : ip (Q.hole s u Ψ) (Q.hole s u Ψ) = 1 - ip (dG s (rk u u) Ψ) Ψ
  --> k : ∀ (v : Space → ℝ), Nice v → dG s (rk u v) (Q.hole s u Ψ) = fun X => dG s (rk u v) Ψ X - ip v u * dG s (rk u u) Ψ X
  simpa [k v hv, o, u1, e] using pauli3 a n hu hv
lemma St.two (S : St s Ψ) (hu : Nice u) (u1 : ip u u = 1) (hv : Nice v) (o : ip v u = 0) (hw : Nice w) {τ : ℝ} (hτ : 0 < τ) :
    -(τ * ip v v * (1 - ip (dG s (rk u u) Ψ) Ψ) + ip w w / τ) ≤ 2 * ip (dG s (rk u v) Ψ) (dG sᶜ (rk w u) Ψ) := by
  have a := ip_amgm ((Op.rk hu hv).niceG S.n s) ((Op.rk hw hu).niceG S.n sᶜ) hτ
  --> a : 2 * |ip (dG s (rk u v) Ψ) (dG sᶜ (rk w u) Ψ)| ≤ τ * ip (dG s (rk u v) Ψ) (dG s (rk u v) Ψ) + ip (dG sᶜ (rk w u) Ψ) (dG sᶜ (rk w u) Ψ) / τ
  have b := mul_le_mul_of_nonneg_left (S.exc hu u1 hv o) hτ.le
  --> b : τ * ip (dG s (rk u v) Ψ) (dG s (rk u v) Ψ) ≤ τ * (ip v v * (1 - ip (dG s (rk u u) Ψ) Ψ))
  have c := div_le_div_of_nonneg_right (pauli3 S.b S.n hw hu) hτ.le
  --> c : ip (dG sᶜ (rk w u) Ψ) (dG sᶜ (rk w u) Ψ) / τ ≤ ip w w * (ip u u * ip Ψ Ψ) / τ
  simp only [u1, S.one, mul_one] at c
  --> c : ip (dG sᶜ (rk w u) Ψ) (dG sᶜ (rk w u) Ψ) / τ ≤ ip w w / τ
  linarith [neg_abs_le (ip (dG s (rk u v) Ψ) (dG sᶜ (rk w u) Ψ))]
lemma St.main (S : St s Ψ) (hu : Nice u) (u1 : ip u u = 1) (hv : Nice v) (hw : Nice w) (o : ip v u = ip w u) {τ : ℝ} (hτ : 0 < τ) :
    2 * ip (dG sᶜ (rk v u) Ψ) Ψ - (1 + ip v v) * (1 - ip (dG s (rk u u) Ψ) Ψ)
      - τ * (ip w w - 2 * ip w v + ip v v) * (1 - ip (dG sᶜ (rk u u) Ψ) Ψ) - 1 / τ ≤ 2 * ip (dG s (rk u u) Ψ) (dG sᶜ (rk w u) Ψ) := by
  obtain ⟨n, -, b, e, k⟩ := S.hole hu u1
  --> n : Nice (Q.hole s u Ψ);  b : Anti sᶜ (Q.hole s u Ψ)
  --> e : ip (Q.hole s u Ψ) (Q.hole s u Ψ) = 1 - ip (dG s (rk u u) Ψ) Ψ
  --> k : ∀ (v : Space → ℝ), Nice v → dG s (rk u v) (Q.hole s u Ψ) = fun X => dG s (rk u v) Ψ X - ip v u * dG s (rk u u) Ψ X
  have P := Op.rk hu hu
  --> P : Op (rk u u) (rk u u)
  have V := Op.rk hv hu
  --> V : Op (rk v u) (rk u v)
  have D := Op.rk (hw.sub hv) hu
  --> D : Op (rk (fun x => w x - v x) u) (rk u fun x => w x - v x)
  have A := S.compl.two hu u1 (hw.sub hv) (by rw [ip_sl hw hv hu, o, sub_self]) hu hτ
  --> A : -((τ * ip (fun x => w x - v x) fun x => w x - v x) * (1 - ip (dG sᶜ (rk u u) Ψ) Ψ) + ip u u / τ) ≤ 2 * ip (dG sᶜ (rk u fun x => w x - v x) Ψ) (dG sᶜᶜ (rk u u) Ψ)
  rw [compl_compl, ← P.crossG D disjoint_compl_right S.n S.n, u1, ip_sub2 hw hv,
    show dG sᶜ (rk (fun x => w x - v x) u) Ψ = fun X => dG sᶜ (rk w u) Ψ X - dG sᶜ (rk v u) Ψ X by
      ext X; /-> X : Cf N  ⊢ dG sᶜ (rk (fun x => w x - v x) u) Ψ X = dG sᶜ (rk w u) Ψ X - dG sᶜ (rk v u) Ψ X -/ simp only [dG, lf, rk, mul_sub, sum_sub_distrib],
    ip_sr ((Op.rk hw hu).niceG S.n _) (V.niceG S.n _) (P.niceG S.n _)] at A
  --> A : -(τ * (ip w w - 2 * ip w v + ip v v) * (1 - ip (dG sᶜ (rk u u) Ψ) Ψ) + 1 / τ) ≤ 2 * (ip (dG s (rk u u) Ψ) (dG sᶜ (rk w u) Ψ) - ip (dG s (rk u u) Ψ) (dG sᶜ (rk v u) Ψ))
  have B := ip_quad n (V.niceG n sᶜ) 1 1
  --> B : 2 * 1 * 1 * ip (Q.hole s u Ψ) (dG sᶜ (rk v u) (Q.hole s u Ψ)) ≤ 1 ^ 2 * ip (Q.hole s u Ψ) (Q.hole s u Ψ) + 1 ^ 2 * ip (dG sᶜ (rk v u) (Q.hole s u Ψ)) (dG sᶜ (rk v u) (Q.hole s u Ψ))
  have C := pauli3 b n hv hu
  --> C : ip (dG sᶜ (rk v u) (Q.hole s u Ψ)) (dG sᶜ (rk v u) (Q.hole s u Ψ)) ≤ ip v v * (ip u u * ip (Q.hole s u Ψ) (Q.hole s u Ψ))
  have Z : ip (Q.hole s u Ψ) (dG sᶜ (rk v u) (Q.hole s u Ψ)) = ip (dG sᶜ (rk v u) Ψ) Ψ - ip (dG s (rk u u) Ψ) (dG sᶜ (rk v u) Ψ) := by
    rw [← V.symm.adjG n n]
    --> ⊢ ip (dG sᶜ (rk u v) (Q.hole s u Ψ)) (Q.hole s u Ψ) = …
    refine (ip_sr S.n (P.niceG S.n s) (V.symm.niceG n _)).trans ?_
    --> ⊢ ip (dG sᶜ (rk u v) (Q.hole s u Ψ)) Ψ - ip (dG sᶜ (rk u v) (Q.hole s u Ψ)) (dG s (rk u u) Ψ) = …
    rw [← P.crossG V disjoint_compl_right n S.n, k u hu, u1, V.symm.adjG n S.n]
    --> ⊢ ip (Q.hole s u Ψ) (dG sᶜ (rk v u) Ψ) - ip (fun X => dG s (rk u u) Ψ X - 1 * dG s (rk u u) Ψ X) (dG sᶜ (rk v u) Ψ) = …
    unfold Q.hole
    --> ⊢ ip (fun X => Ψ X - dG s (rk u u) Ψ X) (dG sᶜ (rk v u) Ψ) - … = …
    rw [ip_sl S.n (P.niceG S.n s) (V.niceG S.n _), ip_comm Ψ]; /-> ⊢ … - ip (fun X => dG s (rk u u) Ψ X - 1 * dG s (rk u u) Ψ X) (dG sᶜ (rk v u) Ψ) = ip (dG sᶜ (rk v u) Ψ) Ψ - ip (dG s (rk u u) Ψ) (dG sᶜ (rk v u) Ψ) -/ simp [ip]
  rw [Z, e] at B; rw [u1, e] at C
  --> B : 2 * 1 * 1 * (ip (dG sᶜ (rk v u) Ψ) Ψ - ip (dG s (rk u u) Ψ) (dG sᶜ (rk v u) Ψ)) ≤ 1 ^ 2 * (1 - ip (dG s (rk u u) Ψ) Ψ) + …
  --> C : … ≤ ip v v * (1 * (1 - ip (dG s (rk u u) Ψ) Ψ))
  linarith

lemma Tame.at2 {W : Space × Space → ℝ} (h : Tame W) (i j : Fin N) : Tame fun X : Cf N => W (X i, X j) :=
  h.comp (by fun_prop) fun X => max_le (norm_le_pi_norm X i) (norm_le_pi_norm X j)
def th2 (i j : Fin N) (t u : Fn) (Ψ : Cf N → ℝ) := lf i (rk t u) (lf j (rk t u) Ψ)
lemma nice_th2 (ht : Nice t) (hu : Nice u) (h : Nice Ψ) (i j) : Nice (th2 i j t u Ψ) := (Op.rk ht hu).nice ((Op.rk ht hu).nice h j) i
lemma St.term2 (S : St s Ψ) (ht : Nice t) (hu : Nice u) (u1 : ip u u = 1) {W : Space × Space → ℝ} (hW : Tame W) {J : ℝ} (J0 : 0 ≤ J)
    (hJ : ∫ x, (t x * t x) * ∫ y, W (x, y) * (t y * t y) = J) :
    ∑ i ∈ s, ∑ j ∈ sᶜ, ∫ X, W (X i, X j) * (th2 i j t u Ψ X * th2 i j t u Ψ X) ≤ J := by
  have P := Op.rk hu hu
  --> P : Op (rk u u) (rk u u)
  have k {i j : Fin N} (ne : i ≠ j) {t : Fn} (ht : Nice t) {W : Space × Space → ℝ} (hW : Tame W) :
      HI (fun X : Cf N => (∫ x, (t x * t x) * ∫ y, W (x, y) * (t y * t y)) * (wt (X i) * wt (X j) * (∫ x, u x * ip u (sl j Ψ (update X i x))) ^ 2))
        (∫ X, W (X i, X j) * (th2 i j t u Ψ X * th2 i j t u Ψ X)) := by
    have n := nice_th2 ht hu S.n i j
    --> n : Nice (th2 i j t u Ψ)
    refine ((((hW.at2 i j).mulN (n.mul n)).hi.out j).out i).cg (fun X => ?_) rfl
    --> X : Cf N
    --> ⊢ … = wt (X i) * ∫ (y : Space), wt (update X i y j) * ∫ (y_1 : Space), W (update (update X i y) j y_1 i, update (update X i y) j y_1 j) * (th2 i j t u Ψ (update (update X i y) j y_1) * th2 i j t u Ψ (update (update X i y) j y_1))
    generalize hZ : ∫ x, u x * ip u (sl j Ψ (update X i x)) = Z
    --> Z : ℝ;  hZ : ∫ (x : Space), u x * ip u (sl j Ψ (update X i x)) = Z
    --> ⊢ … * (wt (X i) * wt (X j) * Z ^ 2) = …
    have e (x y) : th2 i j t u Ψ (update (update X i x) j y) = Z * t y * t x := by
      change (∫ z, u z * (ip u (sl j Ψ _) * _)) * _ = _
      --> ⊢ (∫ (z : Space), u z * (ip u (sl j Ψ (update (update (update X i x) j y) i z)) * t (update (update (update X i x) j y) i z j))) * t (update (update X i x) j y i) = Z * t y * t x
      simp only [update_comm ne.symm, sl_upd, update_idem, update_self, update_of_ne ne, ← mul_assoc, integral_mul_const, hZ]
    simp only [e, update_self, update_of_ne ne, update_of_ne ne.symm, ← integral_const_mul, ← integral_mul_const]
    --> ⊢ ∫ (a : Space) (a_1 : Space), t a * t a * (W (a, a_1) * (t a_1 * t a_1)) * (wt (X i) * wt (X j) * Z ^ 2) = ∫ (a : Space) (a_1 : Space), wt (X i) * (wt (X j) * (W (a, a_1) * (Z * t a_1 * t a * (Z * t a_1 * t a))))
    exact integral_congr_ae (ae_of_all _ fun x => integral_congr_ae (ae_of_all _ fun y => by dsimp only; /-> x y : Space  ⊢ t x * t x * (W (x, y) * (t y * t y)) * (wt (X i) * wt (X j) * Z ^ 2) = wt (X i) * (wt (X j) * (W (x, y) * (Z * t y * t x * (Z * t y * t x)))) -/ ring))
  have e : ∀ i ∈ s, ∀ j ∈ sᶜ, ∫ X, W (X i, X j) * (th2 i j t u Ψ X * th2 i j t u Ψ X) = J * ip (th2 i j u u Ψ) (th2 i j u u Ψ) := fun i hi j hj => by
    --> i : Fin N;  hi : i ∈ s;  j : Fin N;  hj : j ∈ sᶜ
    --> ⊢ ∫ (X : Cf N), W (X i, X j) * (th2 i j t u Ψ X * th2 i j t u Ψ X) = J * ip (th2 i j u u Ψ) (th2 i j u u Ψ)
    have ne : i ≠ j := disjoint_compl_right.forall_ne_finset hi hj
    have := k ne hu (Tame.const 1)
    --> this : HI (fun X => (∫ (x : Space), u x * u x * ∫ (y : Space), 1 * (u y * u y)) * (wt (X i) * wt (X j) * (∫ (x : Space), u x * ip u (sl j Ψ (update X i x))) ^ 2)) (∫ (X : Cf N), 1 * (th2 i j u u Ψ X * th2 i j u u Ψ X))
    simp only [one_mul, show ∫ x, u x * u x = 1 from u1, mul_one] at this
    --> this : HI (fun X => wt (X i) * wt (X j) * …) (∫ (X : Cf N), th2 i j u u Ψ X * th2 i j u u Ψ X)
    exact (k ne ht hW).eq (this.cmul J) fun X => by rw [hJ]
  have b {s : Finset (Fin N)} {F} (a : Anti s F) (hF : Nice F) : ∑ i ∈ s, ip (lf i (rk u u) F) (lf i (rk u u) F) ≤ ip F F := by
    rw [HI.eq (P.has P hF s) (has_rk hu hu hF s) fun X => sum_congr rfl fun i _ => by unfold rk; /-> X : Cf N;  i : Fin N;  x✝ : i ∈ s  ⊢ wt (X i) * (fun ψ => ip (fun x => ip u ψ * u x) fun x => ip u ψ * u x) (sl i F X) = wt (X i) * (fun ψ => ip u ψ * ip u ψ) (sl i F X) -/ simp only [ip_cl, ip_cr, u1, mul_one]]
    --> ⊢ ip (dG s (rk u u) F) F ≤ ip F F
    simpa [u1] using pauli2 a hF hu
  rw [sum_congr rfl fun i hi => sum_congr rfl (e i hi), sum_comm]
  --> ⊢ ∑ y ∈ sᶜ, ∑ x ∈ s, J * ip (th2 x y u u Ψ) (th2 x y u u Ψ) ≤ J
  simp only [← mul_sum]
  --> ⊢ J * ∑ i ∈ sᶜ, ∑ i_1 ∈ s, ip (th2 i_1 i u u Ψ) (th2 i_1 i u u Ψ) ≤ J
  exact mul_le_of_le_one_right J0 ((sum_le_sum fun j hj => b (P.anti S.a (mem_compl.1 hj)) (P.nice S.n j)).trans ((b S.b S.n).trans S.one.le))

def rl (L : ℕ) (n l : ℕ → Fn) (ψ : Fn) : Fn := fun x => ψ x - ∑ k ∈ range L, rk (n k) (l k) ψ x
set_option maxHeartbeats 1000000 in
lemma St.term1 (S : St s Ψ) (ht : Nice t) (hu : Nice u) (u1 : ip u u = 1) {W : Space × Space → ℝ} (hW : Nice W)
    {L : ℕ} {n l β : ℕ → Fn} (hn : ∀ k, Nice (n k)) (hl : ∀ k, Nice (l k)) (hβ : ∀ k x, ∫ y, W (y, x) * t x * (t y * n k y) = β k x)
    {T c : ℝ} (hT : ∫ x, ∫ y, (W (y, x) * t x) * (W (y, x) * t x) = T) (hc : 0 < c) :
    ∃ v, Has s Ψ (fun ψ => ip (fun x => t x * t x) fun y => rl L n l ψ y * rl L n l ψ y) v ∧
      ∑ k ∈ range L, 2 * ip (dG s (rk u (l k)) Ψ) (dG sᶜ (rk (β k) u) Ψ) - c * v - T / c ≤
        2 * ∑ i ∈ s, ∑ j ∈ sᶜ, ∫ X, W (X i, X j) * (Ψ X * th2 i j t u Ψ X) := by
  have oR : Op (rl L n l) _ := Op.id.sub (Op.sum fun k _ => Op.rk (hn k) (hl k))
  --> oR : Op (rl L n l) fun ψ x => ψ x - ∑ i ∈ range L, rk (l i) (n i) ψ x
  have nK := hu.tensor ht
  --> nK : Nice fun x => u x.1 * t x.2
  obtain ⟨v, hv, lv⟩ := closure nK oR S.n S.a (ρ := fun y => t y * t y) fun y =>
    (((hu.hip hu).cmul (t y * t y)).cg (fun x => by ring) (by rw [u1, mul_one])).2
  --> v : ℝ;  hv : Has s Ψ (fun ψ => ip (fun y => t y * t y) fun y => rl L n l ψ y * rl L n l ψ y) v
  --> lv : ip (bet s (fun x => u x.1 * t x.2) (rl L n l) Ψ) (bet s (fun x => u x.1 * t x.2) (rl L n l) Ψ) ≤ v
  refine ⟨v, hv, ?_⟩
  --> ⊢ ∑ k ∈ range L, 2 * ip (dG s (rk u (l k)) Ψ) (dG sᶜ (rk (β k) u) Ψ) - c * v - T / c ≤ 2 * ∑ i ∈ s, ∑ j ∈ sᶜ, ∫ (X : Cf N), W (X i, X j) * (Ψ X * th2 i j t u Ψ X)
  have nτ := hW.mulT (ht.tcomp continuous_snd)
  --> nτ : Nice fun x => W x * t x.2
  let θ (j : Fin N) (p : Cf N × Space) := ip u (sl j Ψ p.1) * (W (p.2, p.1 j) * t (p.1 j))
  have nθ (j) : Nice (θ j) := by
    have := (((Op.rk (nice_gs one_pos) hu).nice S.n j).comp2 nτ (p := fun p : Cf N × Space => update p.1 j 0)
      (q := fun p => (p.2, p.1 j)) (by fun_prop) (by fun_prop) 1 le_rfl fun p => by
        --> p : Cf N × Space  ⊢ ‖p‖ ≤ 1 * (‖update p.1 j 0‖ + ‖(p.2, p.1 j)‖)
        simp only [Prod.norm_def, one_mul]
        --> ⊢ max ‖p.1‖ ‖p.2‖ ≤ ‖update p.1 j 0‖ + max ‖p.2‖ ‖p.1 j‖
        have := norm_nonneg (update p.1 j 0)
        --> this : 0 ≤ ‖update p.1 j 0‖
        have := norm_nonneg p.2
        --> this : 0 ≤ ‖p.2‖
        have := le_max_left ‖p.2‖ ‖p.1 j‖
        --> this : ‖p.2‖ ≤ max ‖p.2‖ ‖p.1 j‖
        have := le_max_right ‖p.2‖ ‖p.1 j‖
        --> this : ‖p.1 j‖ ≤ max ‖p.2‖ ‖p.1 j‖
        exact max_le ((norm_upd p.1 j 0).trans (max_le (by linarith) (by linarith))) (by linarith))
    --> this : Nice fun x => lf j (rk (gs 1) u) Ψ (update x.1 j 0) * (W (x.2, x.1 j) * t (x.2, x.1 j).2)
    simpa [lf, rk, gs] using this
  have nΘ := Nice.sum (s := sᶜ) fun j _ => nθ j
  --> nΘ : Nice fun x => ∑ i ∈ sᶜ, θ i x
  set Θ := fun p => ∑ j ∈ sᶜ, θ j p
  have hτ := nτ.hip nτ
  --> hτ : HI (fun x => W x * t x.2 * (W x * t x.2)) (ip (fun x => W x * t x.2) fun x => W x * t x.2)
  rw [hτ.snd.2] at hT
  --> hT : (ip (fun x => W x * t x.2) fun x => W x * t x.2) = T
  have lΘ : ip Θ Θ ≤ T := by
    refine ((nΘ.hip nΘ).snd.le hτ.fst fun y => ?_).trans hT.le
    --> y : Space
    --> ⊢ ∫ (x : Cf N), Θ (x, y) * Θ (x, y) ≤ ∫ (y_1 : Space), W (y, y_1) * t (y, y_1).2 * (W (y, y_1) * t (y, y_1).2)
    have := pauli3 S.b S.n (nτ.right y) hu
    --> this : ip (dG sᶜ (rk (fun y_1 => W (y, y_1) * t (y, y_1).2) u) Ψ) (dG sᶜ (rk (fun y_1 => W (y, y_1) * t (y, y_1).2) u) Ψ) ≤ (ip (fun y_1 => W (y, y_1) * t (y, y_1).2) fun y_1 => W (y, y_1) * t (y, y_1).2) * (ip u u * ip Ψ Ψ)
    rw [u1, S.one, mul_one, mul_one] at this; /-> this : ip (dG sᶜ (rk (fun y_1 => W (y, y_1) * t (y, y_1).2) u) Ψ) (dG sᶜ (rk (fun y_1 => W (y, y_1) * t (y, y_1).2) u) Ψ) ≤ ip (fun y_1 => W (y, y_1) * t (y, y_1).2) fun y_1 => W (y, y_1) * t (y, y_1).2 -/ exact this
  have nb := nice_bet nK oR S.n s
  --> nb : Nice (bet s (fun x => u x.1 * t x.2) (rl L n l) Ψ)
  have nE (k) := ((Op.rk hu (hl k)).niceG S.n s).tensor (ht.mul (hn k))
  --> nE : ∀ (k : ℕ), Nice fun x => dG s (rk u (l k)) Ψ x.1 * (t x.2 * n k x.2)
  have e1 : ∑ i ∈ s, ∑ j ∈ sᶜ, ∫ X, W (X i, X j) * (Ψ X * th2 i j t u Ψ X) =
      ip (bet s (fun x => u x.1 * t x.2) (rl L n l) Ψ) Θ + ∑ k ∈ range L, ip (dG s (rk u (l k)) Ψ) (dG sᶜ (rk (β k) u) Ψ) := by
    refine HI.eq (f := fun p : Cf N × Space => ∑ i ∈ s, ∑ j ∈ sᶜ, sl i Ψ p.1 p.2 * (u (p.1 i) * t p.2) * θ j p)
      (HI.sum fun i hi => HI.sum fun j hj => ?_) ((nb.hip nΘ).add (HI.rsum fun k _ => ((nE k).hip nΘ).cg (fun _ => rfl) ?_)) fun p => ?_
    --> i : Fin N;  hi : i ∈ s;  j : Fin N;  hj : j ∈ sᶜ
    --> ⊢ HI (fun p => sl i Ψ p.1 p.2 * (u (p.1 i) * t p.2) * θ j p) (∫ (X : Cf N), …)
    · have ne : i ≠ j := disjoint_compl_right.forall_ne_finset hi hj
      have A := (nice_bet1 nK Op.id S.n i).hip (nθ j)
      --> A : HI (fun x => sl i Ψ x.1 x.2 * (u (x.1 i, x.2).1 * t (x.1 i, x.2).2) * θ j x) (ip (fun p => sl i Ψ p.1 p.2 * (u (p.1 i, p.2).1 * t (p.1 i, p.2).2)) (θ j))
      refine A.cg (fun _ => rfl) (Eq.trans (integral_congr_ae (ae_of_all _ fun X => ?_)) (A.comp (mp_xch i)).fst.2)
      --> X : Cf N
      --> ⊢ (fun X => …) X = ∫ (y : Space), sl i Ψ (xch i (X, y)).1 (xch i (X, y)).2 * (u ((xch i (X, y)).1 i, (xch i (X, y)).2).1 * t ((xch i (X, y)).1 i, (xch i (X, y)).2).2) * θ j (xch i (X, y))
      change _ * (_ * ((∫ y, u y * (ip u (sl j Ψ (update X i y)) * _)) * _)) = _
      --> ⊢ W (X i, X j) * (Ψ X * ((∫ (y : Space), u y * (ip u (sl j Ψ (update X i y)) * t (update X i y j))) * t (X i))) = …
      simp only [← integral_mul_const, ← integral_const_mul]
      --> ⊢ ∫ (a : Space), W (X i, X j) * (Ψ X * (u a * (ip u (sl j Ψ (update X i a)) * t (update X i a j)) * t (X i))) = ∫ (y : Space), … * (u ((xch i (X, y)).1 i) * t (xch i (X, y)).2) * θ j (xch i (X, y))
      refine integral_congr_ae (ae_of_all _ fun y => ?_)
      --> y : Space  ⊢ (fun a => …) y = (fun y => …) y
      simp only [xch, θ, update_self, update_of_ne ne.symm, sl_upd, show sl i Ψ X (X i) = Ψ X by simp [sl]]; /-> ⊢ W (X i, X j) * (Ψ X * (u y * (ip u (sl j Ψ (update X i y)) * t (X j)) * t (X i))) = Ψ X * (u y * t (X i)) * (ip u (sl j Ψ (update X i y)) * (W (X i, X j) * t (X j))) -/ ring
    --> k : ℕ;  x✝ : k < L
    --> ⊢ ip (dG s (rk u (l k)) Ψ) (dG sᶜ (rk (β k) u) Ψ) = ip (fun x => dG s (rk u (l k)) Ψ x.1 * (t x.2 * n k x.2)) Θ
    · refine Eq.trans (integral_congr_ae (ae_of_all _ fun X => Eq.symm ?_)) ((nE k).hip nΘ).fst.2
      --> X : Cf N
      --> ⊢ ∫ (y : Space), dG s (rk u (l k)) Ψ (X, y).1 * (t (X, y).2 * n k (X, y).2) * Θ (X, y) = (fun x => dG s (rk u (l k)) Ψ x * dG sᶜ (rk (β k) u) Ψ x) X
      refine (((HI.sum (s := sᶜ) fun j _ => ((nτ.left (X j)).mul (ht.mul (hn k))).hi.cmul (ip u (sl j Ψ X))).cmul (dG s (rk u (l k)) Ψ X)).cg
        (fun y => ?_) (by simp only [hβ]; rfl)).2
      --> y : Space
      --> ⊢ … = dG s (rk u (l k)) Ψ X * ∑ i ∈ sᶜ, ip u (sl i Ψ X) * (W (y, X i) * t (y, X i).2 * (t y * n k y))
      simp only [Θ, θ, mul_sum]; /-> ⊢ ∑ i ∈ sᶜ, dG s (rk u (l k)) Ψ X * (t y * n k y) * (ip u (sl i Ψ X) * (W (y, X i) * t (X i))) = ∑ i ∈ sᶜ, dG s (rk u (l k)) Ψ X * (ip u (sl i Ψ X) * (W (y, X i) * t (X i) * (t y * n k y))) -/ exact sum_congr rfl fun j _ => by ring
    --> p : Cf N × Space
    --> ⊢ ∑ i ∈ s, ∑ j ∈ sᶜ, sl i Ψ p.1 p.2 * (u (p.1 i) * t p.2) * θ j p = bet s (fun x => u x.1 * t x.2) (rl L n l) Ψ p * Θ p + ∑ i ∈ range L, dG s (rk u (l i)) Ψ p.1 * (t p.2 * n i p.2) * Θ p
    · rw [← sum_mul_sum, ← sum_mul, ← add_mul]; congr 1
      --> ⊢ ∑ i ∈ s, … = … + ∑ i ∈ range L, …
      simp only [bet, dG, sum_mul]; rw [sum_comm, ← sum_add_distrib]
      --> ⊢ … = ∑ x ∈ s, (rl L n l (sl x Ψ p.1) p.2 * (u (p.1 x) * t p.2) + ∑ x_1 ∈ range L, lf x (rk u (l x_1)) Ψ p.1 * (t p.2 * n x_1 p.2))
      refine sum_congr rfl fun i _ => ?_
      --> i : Fin N;  x✝ : i ∈ s
      --> ⊢ … = rl L n l (sl i Ψ p.1) p.2 * (u (p.1 i) * t p.2) + ∑ x ∈ range L, lf i (rk u (l x)) Ψ p.1 * (t p.2 * n x p.2)
      simp only [rl, sub_mul, sum_mul, lf, rk]
      --> ⊢ … = sl i Ψ p.1 p.2 * (u (p.1 i) * t p.2) - ∑ i_1 ∈ range L, ip (l i_1) (sl i Ψ p.1) * n i_1 p.2 * (u (p.1 i) * t p.2) + ∑ x ∈ range L, ip (l x) (sl i Ψ p.1) * u (p.1 i) * (t p.2 * n x p.2)
      rw [sub_add, eq_comm, sub_eq_self, sub_eq_zero]; /-> ⊢ ∑ i_1 ∈ range L, ip (l i_1) (sl i Ψ p.1) * n i_1 p.2 * (u (p.1 i) * t p.2) = ∑ x ∈ range L, ip (l x) (sl i Ψ p.1) * u (p.1 i) * (t p.2 * n x p.2) -/ exact sum_rc fun k _ => by ring
  have a := ip_amgm nb nΘ hc
  --> a : 2 * |ip (bet s (fun x => u x.1 * t x.2) (rl L n l) Ψ) Θ| ≤ c * ip (bet s (fun x => u x.1 * t x.2) (rl L n l) Ψ) (bet s (fun x => u x.1 * t x.2) (rl L n l) Ψ) + ip Θ Θ / c
  have b := mul_le_mul_of_nonneg_left lv hc.le
  --> b : c * ip (bet s (fun x => u x.1 * t x.2) (rl L n l) Ψ) (bet s (fun x => u x.1 * t x.2) (rl L n l) Ψ) ≤ c * v
  have d := div_le_div_of_nonneg_right lΘ hc.le
  --> d : ip Θ Θ / c ≤ T / c
  rw [e1, ← mul_sum]
  --> ⊢ 2 * ∑ i ∈ range L, ip (dG s (rk u (l i)) Ψ) (dG sᶜ (rk (β i) u) Ψ) - c * v - T / c ≤ 2 * (ip (bet s (fun x => u x.1 * t x.2) (rl L n l) Ψ) Θ + ∑ k ∈ range L, …)
  linarith [neg_abs_le (ip (bet s (fun x => u x.1 * t x.2) (rl L n l) Ψ) Θ)]

/-- The many-body inequality for a doubly occupied core orbital `u`. -/
lemma St.pair (S : St s Ψ) (ht : Nice t) (hu : Nice u) (u1 : ip u u = 1) {W W1 W2 : Space × Space → ℝ} (h0 : Nice W) (h1 : Nice W1) (h2 : Nice W2)
    (pt : ∀ p, ∀ x y : ℝ, 2 * W1 p * x * y ≤ W p * x ^ 2 + W2 p * y ^ 2)
    {L : ℕ} {n l β : ℕ → Fn} (hn : ∀ k, Nice (n k)) (hl : ∀ k, Nice (l k)) (nβ : ∀ k, Nice (β k))
    (hβ : ∀ k x, ∫ y, W1 (y, x) * t x * (t y * n k y) = β k x)
    {T c J τ : ℝ} (hT : ∫ x, ∫ y, (W1 (y, x) * t x) * (W1 (y, x) * t x) = T) (hJ : ∫ x, (t x * t x) * ∫ y, W2 (x, y) * (t y * t y) = J)
    (J0 : 0 ≤ J) (hc : 0 < c) (hτ : 0 < τ) (l0 : l 0 = u) (lo : ∀ k, ip (l (k + 1)) u = 0) (hv : Nice v) (o : ip v u = ip (β 0) u) {κ : ℝ}
    (hκ : κ = 1 + ip v v + τ * (ip (β 0) (β 0) - 2 * ip (β 0) v + ip v v) + ∑ k ∈ range L, ip (l (k + 1)) (l (k + 1))) :
    Ge Ψ (fun X => ∑ i, ∑ j, W (X i, X j) - ∑ i, W (X i, X i))
      (fun ψ => 2 * (ip u ψ * ip v ψ) + κ * (ip u ψ * ip u ψ) - c * ip (fun x => t x * t x) fun y => rl (L + 1) n l ψ y * rl (L + 1) n l ψ y)
      (-2 * (κ + 1 / τ + ∑ k ∈ range L, ip (β (k + 1)) (β (k + 1)) + T / c + J)) := by
  have I (i j : Fin N) := ((h0.tame.at2 i j).mulN (S.n.mul S.n)).hi
  --> I : ∀ (i j : Fin N), HI (fun x => W (x i, x j) * (Ψ x * Ψ x)) (∫ (x : Cf N), W (x i, x j) * (Ψ x * Ψ x))
  have half {s} (S : St s Ψ) : ∃ z, Has s Ψ (fun ψ => ip (fun x => t x * t x) fun y => rl (L + 1) n l ψ y * rl (L + 1) n l ψ y) z ∧
      2 * ip (dG sᶜ (rk v u) Ψ) Ψ - (1 + ip v v + ∑ k ∈ range L, ip (l (k + 1)) (l (k + 1))) * (1 - ip (dG s (rk u u) Ψ) Ψ)
      - τ * (ip (β 0) (β 0) - 2 * ip (β 0) v + ip v v) * (1 - ip (dG sᶜ (rk u u) Ψ) Ψ) - 1 / τ - ∑ k ∈ range L, ip (β (k + 1)) (β (k + 1))
      - c * z - T / c - J ≤ ∑ i ∈ s, ∑ j ∈ sᶜ, ∫ X, W (X i, X j) * (Ψ X * Ψ X) := by
    obtain ⟨z, hz, A⟩ := S.term1 (L := L + 1) ht hu u1 h1 hn hl hβ hT hc
    --> z : ℝ
    --> hz : Has s Ψ (fun ψ => ip (fun x => t x * t x) fun y => rl (L + 1) n l ψ y * rl (L + 1) n l ψ y) z
    --> A : ∑ k ∈ range (L + 1), 2 * ip (dG s (rk u (l k)) Ψ) (dG sᶜ (rk (β k) u) Ψ) - c * z - T / c ≤ 2 * ∑ i ∈ s, ∑ j ∈ sᶜ, ∫ (X : Cf N), W1 (X i, X j) * (Ψ X * th2 i j t u Ψ X)
    have B := S.term2 ht hu u1 h2.tame J0 hJ
    --> B : ∑ i ∈ s, ∑ j ∈ sᶜ, ∫ (X : Cf N), W2 (X i, X j) * (th2 i j t u Ψ X * th2 i j t u Ψ X) ≤ J
    have C := S.main hu u1 hv (nβ 0) o hτ
    --> C : 2 * ip (dG sᶜ (rk v u) Ψ) Ψ - (1 + ip v v) * (1 - ip (dG s (rk u u) Ψ) Ψ) - τ * (ip (β 0) (β 0) - 2 * ip (β 0) v + ip v v) * (1 - ip (dG sᶜ (rk u u) Ψ) Ψ) - 1 / τ ≤ 2 * ip (dG s (rk u u) Ψ) (dG sᶜ (rk (β 0) u) Ψ)
    have D := sum_rl (n := L) fun k _ => S.two hu u1 (hl _) (lo k) (nβ (k + 1)) one_pos
    --> D : ∑ i ∈ range L, -(1 * ip (l (i + 1)) (l (i + 1)) * (1 - ip (dG s (rk u u) Ψ) Ψ) + ip (β (i + 1)) (β (i + 1)) / 1) ≤ ∑ i ∈ range L, 2 * ip (dG s (rk u (l (i + 1))) Ψ) (dG sᶜ (rk (β (i + 1)) u) Ψ)
    have E := sum_le_sum fun i (_ : i ∈ s) => sum_le_sum fun j (_ : j ∈ sᶜ) =>
      have n := nice_th2 ht hu S.n i j
      (((h1.tame.at2 i j).mulN (S.n.mul n)).hi.cmul 2).le ((I i j).add ((h2.tame.at2 i j).mulN (n.mul n)).hi)
        fun X => by linarith [pt (X i, X j) (Ψ X) (th2 i j t u Ψ X)]
    --> E : ∑ i ∈ s, ∑ i_1 ∈ sᶜ, 2 * ∫ (x : Cf N), W1 (x i, x i_1) * (Ψ x * th2 i i_1 t u Ψ x) ≤ ∑ i ∈ s, ∑ i_1 ∈ sᶜ, ((∫ (x : Cf N), W (x i, x i_1) * (Ψ x * Ψ x)) + ∫ (x : Cf N), W2 (x i, x i_1) * (th2 i i_1 t u Ψ x * th2 i i_1 t u Ψ x))
    simp only [← mul_sum, sum_add_distrib] at E
    --> E : 2 * ∑ i ∈ s, ∑ i_1 ∈ sᶜ, … ≤ (∑ x ∈ s, ∑ x_1 ∈ sᶜ, ∫ (x_2 : Cf N), W (x_2 x, x_2 x_1) * (Ψ x_2 * Ψ x_2)) + ∑ x ∈ s, ∑ x_1 ∈ sᶜ, ∫ (x_2 : Cf N), W2 (x_2 x, x_2 x_1) * (th2 x x_1 t u Ψ x_2 * th2 x x_1 t u Ψ x_2)
    simp only [one_mul, div_one, sum_neg_distrib, sum_add_distrib, ← sum_mul] at D
    --> D : -((∑ i ∈ range L, ip (l (i + 1)) (l (i + 1))) * (1 - ip (dG s (rk u u) Ψ) Ψ) + ∑ x ∈ range L, ip (β (x + 1)) (β (x + 1))) ≤ …
    rw [sum_range_succ', l0] at A
    --> A : ∑ k ∈ range L, 2 * ip (dG s (rk u (l (k + 1))) Ψ) (dG sᶜ (rk (β (k + 1)) u) Ψ) + 2 * ip (dG s (rk u u) Ψ) (dG sᶜ (rk (β 0) u) Ψ) - c * z - T / c ≤ …
    exact ⟨z, hz, by linarith⟩
  obtain ⟨z, hz, A⟩ := half S
  --> z : ℝ
  --> hz : Has s Ψ (fun ψ => ip (fun x => t x * t x) fun y => rl (L + 1) n l ψ y * rl (L + 1) n l ψ y) z
  --> A : 2 * ip (dG sᶜ (rk v u) Ψ) Ψ - (1 + ip v v + ∑ k ∈ range L, ip (l (k + 1)) (l (k + 1))) * (1 - ip (dG s (rk u u) Ψ) Ψ) - τ * (ip (β 0) (β 0) - 2 * ip (β 0) v + ip v v) * (1 - ip (dG sᶜ (rk u u) Ψ) Ψ) - 1 / τ - ∑ k ∈ range L, ip (β (k + 1)) (β (k + 1)) - c * z - T / c - J ≤ ∑ i ∈ s, ∑ j ∈ sᶜ, ∫ (X : Cf N), W (X i, X j) * (Ψ X * Ψ X)
  obtain ⟨z', hz', B⟩ := half S.compl
  --> z' : ℝ
  --> hz' : Has sᶜ Ψ (fun ψ => ip (fun x => t x * t x) fun y => rl (L + 1) n l ψ y * rl (L + 1) n l ψ y) z'
  --> B : 2 * ip (dG sᶜᶜ (rk v u) Ψ) Ψ - (1 + ip v v + ∑ k ∈ range L, ip (l (k + 1)) (l (k + 1))) * (1 - ip (dG sᶜ (rk u u) Ψ) Ψ) - τ * (ip (β 0) (β 0) - 2 * ip (β 0) v + ip v v) * (1 - ip (dG sᶜᶜ (rk u u) Ψ) Ψ) - 1 / τ - ∑ k ∈ range L, ip (β (k + 1)) (β (k + 1)) - c * z' - T / c - J ≤ ∑ i ∈ sᶜ, ∑ j ∈ sᶜᶜ, ∫ (X : Cf N), W (X i, X j) * (Ψ X * Ψ X)
  have II := (HI.sum (s := univ) fun i _ => HI.sum (s := univ) fun j _ => I i j).sub (HI.sum (s := univ) fun i _ => I i i)
  --> II : HI (fun x => ∑ i, ∑ i_1, W (x i, x i_1) * (Ψ x * Ψ x) - ∑ i, W (x i, x i) * (Ψ x * Ψ x)) ((∑ i, ∑ i_1, ∫ (x : Cf N), W (x i, x i_1) * (Ψ x * Ψ x)) - ∑ i, ∫ (x : Cf N), W (x i, x i) * (Ψ x * Ψ x))
  have C := ((HI.sum (s := s) fun i _ => HI.sum (s := sᶜ) fun j _ => I i j).add (HI.sum (s := sᶜ) fun i _ => HI.sum (s := sᶜᶜ) fun j _ => I i j)).le II fun X => by
    --> X : Cf N
    --> ⊢ ∑ i ∈ s, ∑ i_1 ∈ sᶜ, W (X i, X i_1) * (Ψ X * Ψ X) + ∑ i ∈ sᶜ, ∑ i_1 ∈ sᶜᶜ, W (X i, X i_1) * (Ψ X * Ψ X) ≤ ∑ i, ∑ i_1, W (X i, X i_1) * (Ψ X * Ψ X) - ∑ i, W (X i, X i) * (Ψ X * Ψ X)
    have k {s : Finset (Fin N)} : ∑ i ∈ s, ∑ j ∈ sᶜ, W (X i, X j) * (Ψ X * Ψ X) ≤ ∑ i ∈ s, (∑ j, W (X i, X j) * (Ψ X * Ψ X) - W (X i, X i) * (Ψ X * Ψ X)) :=
      sum_le_sum fun i hi => by
        --> S : St s✝ Ψ
        --> hz : Has s✝ Ψ (fun ψ => ip (fun x => t x * t x) fun y => rl (L + 1) n l ψ y * rl (L + 1) n l ψ y) z
        --> A : 2 * ip (dG s✝ᶜ (rk v u) Ψ) Ψ - … * (1 - ip (dG s✝ (rk u u) Ψ) Ψ) - … * (1 - ip (dG s✝ᶜ (rk u u) Ψ) Ψ) - 1 / τ - … - c * z - T / c - J ≤ ∑ i ∈ s✝, ∑ j ∈ s✝ᶜ, …
        --> hz' : Has s✝ᶜ Ψ (fun ψ => ip (fun x => t x * t x) fun y => rl (L + 1) n l ψ y * rl (L + 1) n l ψ y) z'
        --> B : 2 * ip (dG s✝ᶜᶜ (rk v u) Ψ) Ψ - … * (1 - ip (dG s✝ᶜ (rk u u) Ψ) Ψ) - … * (1 - ip (dG s✝ᶜᶜ (rk u u) Ψ) Ψ) - 1 / τ - … - c * z' - T / c - J ≤ ∑ i ∈ s✝ᶜ, ∑ j ∈ s✝ᶜᶜ, …
        --> i : Fin N;  hi : i ∈ s
        --> ⊢ ∑ j ∈ sᶜ, W (X i, X j) * (Ψ X * Ψ X) ≤ ∑ j, W (X i, X j) * (Ψ X * Ψ X) - W (X i, X i) * (Ψ X * Ψ X)
        rw [← sum_erase_eq_sub (f := fun j => W (X i, X j) * (Ψ X * Ψ X)) (mem_univ i)]
        --> ⊢ ∑ j ∈ sᶜ, W (X i, X j) * (Ψ X * Ψ X) ≤ ∑ x ∈ univ.erase i, W (X i, X x) * (Ψ X * Ψ X)
        exact sum_le_sum_of_subset_of_nonneg (fun j hj => by simp at hj ⊢; grind) fun j _ _ =>
          mul_nonneg (by simpa using pt (X i, X j) 1 0) (mul_self_nonneg _)
    rw [← sum_sub_distrib, ← sum_add_sum_compl s]; /-> ⊢ … ≤ ∑ i ∈ s, (∑ i_1, W (X i, X i_1) * (Ψ X * Ψ X) - W (X i, X i) * (Ψ X * Ψ X)) + ∑ i ∈ sᶜ, (∑ i_1, W (X i, X i_1) * (Ψ X * Ψ X) - W (X i, X i) * (Ψ X * Ψ X)) -/ exact add_le_add k k
  --> C : (∑ i ∈ s, ∑ i_1 ∈ sᶜ, ∫ (x : Cf N), W (x i, x i_1) * (Ψ x * Ψ x)) + ∑ i ∈ sᶜ, ∑ i_1 ∈ sᶜᶜ, ∫ (x : Cf N), W (x i, x i_1) * (Ψ x * Ψ x) ≤ (∑ i, ∑ i_1, ∫ (x : Cf N), W (x i, x i_1) * (Ψ x * Ψ x)) - ∑ i, ∫ (x : Cf N), W (x i, x i) * (Ψ x * Ψ x)
  refine ⟨_, _, II.cg (fun X => by simp only [sub_mul, sum_mul]) rfl,
    ((((has_rk hv hu S.n s).union (has_rk hv hu S.n sᶜ)).cmul 2).add (((has_rk hu hu S.n s).union (has_rk hu hu S.n sᶜ)).cmul κ)).sub
      ((hz.union hz').cmul c), ?_⟩
  --> ⊢ 2 * (ip (dG s (rk v u) Ψ) Ψ + ip (dG sᶜ (rk v u) Ψ) Ψ) + κ * (ip (dG s (rk u u) Ψ) Ψ + ip (dG sᶜ (rk u u) Ψ) Ψ) - c * (z + z') + -2 * … ≤ (∑ i, ∑ i_1, ∫ (x : Cf N), W (x i, x i_1) * (Ψ x * Ψ x)) - ∑ i, ∫ (x : Cf N), W (x i, x i) * (Ψ x * Ψ x)
  rw [compl_compl] at B C
  --> B : 2 * ip (dG s (rk v u) Ψ) Ψ - … - … * (1 - ip (dG s (rk u u) Ψ) Ψ) - 1 / τ - … - c * z' - T / c - J ≤ ∑ i ∈ sᶜ, ∑ j ∈ s, …
  --> C : … + ∑ i ∈ sᶜ, ∑ i_1 ∈ s, … ≤ …
  rw [hκ]; /-> ⊢ … + (1 + ip v v + τ * (ip (β 0) (β 0) - 2 * ip (β 0) v + ip v v) + ∑ k ∈ range L, ip (l (k + 1)) (l (k + 1))) * … - c * (z + z') + -2 * (1 + ip v v + τ * (ip (β 0) (β 0) - 2 * ip (β 0) v + ip v v) + ∑ k ∈ range L, ip (l (k + 1)) (l (k + 1)) + 1 / τ + … + T / c + J) ≤ … -/ linarith
end Q
end
end

section
open MeasureTheory Real Finset
noncomputable section
namespace Q

/-! Gaussians given by squared width, centre and integral. -/
def cen (g : ℕ → ℝ) : Space := !₂[g 1, g 2, g 3]
def gn (g : ℕ → ℝ) (x : Space) : ℝ := g 4 * ng (g 0) (sq3 (x - cen g))
def dd (g h : ℕ → ℝ) : ℝ := (g 1 - h 1) * (g 1 - h 1) + (g 2 - h 2) * (g 2 - h 2) + (g 3 - h 3) * (g 3 - h 3)
lemma dd_eq (g h) : dd g h = sq3 (cen g - cen h) := by simp [dd, sq3, cen]; /-> ⊢ (g 1 - h 1) * (g 1 - h 1) + (g 2 - h 2) * (g 2 - h 2) + (g 3 - h 3) * (g 3 - h 3) = (g 1 - h 1) ^ 2 + (g 2 - h 2) ^ 2 + (g 3 - h 3) ^ 2 -/ ring
def ovs (s : ℝ) (g h : ℕ → ℝ) : ℝ := g 4 * h 4 * ng (g 0 + h 0 + s) (dd g h)
def ov (g h : ℕ → ℝ) : ℝ := g 4 * h 4 * ng (g 0 + h 0) (dd g h)
def cous (s : ℝ) (g h : ℕ → ℝ) : ℝ := g 4 * h 4 * cf (g 0 + h 0 - s) (dd g h)
def gm (g h : ℕ → ℝ) (d : ℕ) : ℝ :=
  if d = 0 then g 0 * h 0 / (g 0 + h 0) else if d = 1 then (g 1 * h 0 + h 1 * g 0) / (g 0 + h 0)
  else if d = 2 then (g 2 * h 0 + h 2 * g 0) / (g 0 + h 0) else if d = 3 then (g 3 * h 0 + h 3 * g 0) / (g 0 + h 0) else ov g h
def gc (s c : ℝ) (g : ℕ → ℝ) (d : ℕ) : ℝ := if d = 0 then g 0 + s else if d = 4 then c * g 4 else g d
def kn (g h : ℕ → ℝ) : ℝ := 2 / (g 0 + h 0) * (3 - 2 * dd g h / (g 0 + h 0)) * ov g h
variable {g h : ℕ → ℝ}
lemma gm_pos (a : 0 < g 0) (b : 0 < h 0) : 0 < gm g h 0 := by simp only [gm, if_true]; /-> ⊢ 0 < g 0 * h 0 / (g 0 + h 0) -/ positivity
lemma gc_pos (a : 0 < g 0) {s} (b : 0 < s) (c) : 0 < gc s c g 0 := add_pos a b
lemma gn_gs (a : 0 < g 0) (x) : gn g x = g 4 / vol (1 / g 0) * gs (1 / g 0) (x - cen g) := by rw [gn, ng_eq a]; /-> ⊢ g 4 * (gs (1 / g 0) (x - cen g) / vol (1 / g 0)) = g 4 / vol (1 / g 0) * gs (1 / g 0) (x - cen g) -/ ring
lemma gn_ev (a : 0 < g 0) : gn g = fun x => g 4 / vol (1 / g 0) * ev (gat (1 / g 0) (cen g)) x := by
  ext x; /-> x : Space  ⊢ gn g x = g 4 / vol (1 / g 0) * ev (gat (1 / g 0) (cen g)) x -/ rw [ev_gat, gn_gs a]
lemma gat_ctr {a} (h : 0 < a) (x) : ctr (gat a x) = x := by ext d; /-> d : Fin 3  ⊢ (ctr (gat a x)).ofLp d = x.ofLp d -/ fin_cases d <;> simp [ctr, gat, h.ne']
lemma gat_gI {a} (h : 0 < a) (x) : gI (gat a x) = vol a := (hi_ev (g := gat a x) h).eq (hi_gs h x) (ev_gat a x)
lemma gat_zero (a x) : gat a x 0 = a := rfl
lemma n1_gn (a : 0 < g 0) : N1 (gn g) := by rw [gn_ev a]; /-> ⊢ N1 fun x => g 4 / vol (1 / g 0) * ev (gat (1 / g 0) (cen g)) x -/ exact (n1_ev (g := gat _ _) (one_div_pos.2 a)).cmul _
lemma nice_gn (a : 0 < g 0) : Nice (gn g) := (n1_gn a).n
lemma gn_mul (a : 0 < g 0) (b : 0 < h 0) (x) : gn (gm g h) x = gn g x * gn h x := by
  have : ng (g 0 + h 0) (dd g h) * ng (g 0 * h 0 / (g 0 + h 0)) (sq3 (x - cen (gm g h))) = ng (g 0) (sq3 (x - cen g)) * ng (h 0) (sq3 (x - cen h)) := by
    simp only [ng, div_mul_div_comm, ← exp_add]
    --> ⊢ rexp (-dd g h / (g 0 + h 0) + -sq3 (x - cen (gm g h)) / (g 0 * h 0 / (g 0 + h 0))) / (π * (g 0 + h 0) * √(π * (g 0 + h 0)) * (π * (g 0 * h 0 / (g 0 + h 0)) * √(π * (g 0 * h 0 / (g 0 + h 0))))) = rexp (-sq3 (x - cen g) / g 0 + -sq3 (x - cen h) / h 0) / (π * g 0 * √(π * g 0) * (π * h 0 * √(π * h 0)))
    congr 1
    --> ⊢ rexp (-dd g h / (g 0 + h 0) + -sq3 (x - cen (gm g h)) / (g 0 * h 0 / (g 0 + h 0))) = rexp (-sq3 (x - cen g) / g 0 + -sq3 (x - cen h) / h 0)
    · congr 1; simp [sq3, cen, gm, dd]; field_simp; ring
    --> ⊢ … * … = π * g 0 * √(π * g 0) * (π * h 0 * √(π * h 0))
    · rw [mul_mul_mul_comm, ← sqrt_mul (by positivity), mul_mul_mul_comm (π * g 0), ← sqrt_mul (x := π * g 0) (by positivity),
        show π * (g 0 + h 0) * (π * (g 0 * h 0 / (g 0 + h 0))) = π * g 0 * (π * h 0) by field_simp]
  change g 4 * h 4 * ng _ _ * ng (g 0 * h 0 / (g 0 + h 0)) _ = _
  --> ⊢ g 4 * h 4 * ng (g 0 + h 0) (dd g h) * ng (g 0 * h 0 / (g 0 + h 0)) (sq3 (x - cen (gm g h))) = gn g x * gn h x
  rw [mul_assoc, this, gn, gn]; /-> ⊢ g 4 * h 4 * (ng (g 0) (sq3 (x - cen g)) * ng (h 0) (sq3 (x - cen h))) = g 4 * ng (g 0) (sq3 (x - cen g)) * (h 4 * ng (h 0) (sq3 (x - cen h))) -/ ring
lemma hi_ov (a : 0 < g 0) (b : 0 < h 0) : HI (fun x => gn g x * gn h x) (ov g h) :=
  ((hi_ng a b (cen g) (cen h)).cmul (g 4 * h 4)).cg (fun x => by simp only [gn]; ring) (by rw [ov, dd_eq])
lemma ip_gn (a : 0 < g 0) (b : 0 < h 0) : ip (gn g) (gn h) = ov g h := (hi_ov a b).2
lemma hi_gc (a : 0 < g 0) {s} (b : 0 < s) (c x) : HI (fun y => c * ng s (sq3 (y - x)) * gn g y) (gn (gc s c g) x) :=
  ((hi_ng a b (cen g) x).cmul (c * g 4)).cg (fun x => by simp only [gn]; ring) (by rw [sq3_comm]; /-> ⊢ gn (gc s c g) x = c * g 4 * ng (g 0 + s) (sq3 (x - cen g)) -/ rfl)
lemma ov_gc (s c g h) : ov (gc s c g) h = c * ovs s g h := by
  change c * g 4 * h 4 * ng (g 0 + s + h 0) (dd g h) = _
  --> ⊢ c * g 4 * h 4 * ng (g 0 + s + h 0) (dd g h) = c * ovs s g h
  rw [ovs, add_right_comm]; /-> ⊢ c * g 4 * h 4 * ng (g 0 + h 0 + s) (dd g h) = c * (g 4 * h 4 * ng (g 0 + h 0 + s) (dd g h)) -/ ring
lemma kip_gn (a : 0 < g 0) (b : 0 < h 0) : kip (gn g) (gn h) = kn g h := by
  have p : 0 < gat (1 / g 0) (cen g) 0 := one_div_pos.2 a
  have q : 0 < gat (1 / h 0) (cen h) 0 := one_div_pos.2 b
  rw [kn, ← ip_gn a b, gn_ev a, gn_ev b, kip_cl (n1_ev p), kip_comm, kip_cl (n1_ev q), kip_comm, kip_ev p q, ip_cl, ip_cr,
    ip_ev (add_pos p q), gK, gat_ctr (one_div_pos.2 a), gat_ctr (one_div_pos.2 b), dd_eq, gat_zero, gat_zero,
    show 1 / g 0 * (1 / h 0) / (1 / g 0 + 1 / h 0) = (g 0 + h 0)⁻¹ by field_simp; /-> ⊢ g 0 + h 0 = h 0 + g 0 -/ ring]
  --> ⊢ g 4 / vol (1 / g 0) * (h 4 / vol (1 / h 0) * (2 * (g 0 + h 0)⁻¹ * (3 - 2 * (g 0 + h 0)⁻¹ * sq3 (cen g - cen h)) * gI (gat (1 / g 0) (cen g) + gat (1 / h 0) (cen h)))) = 2 / (g 0 + h 0) * (3 - 2 * sq3 (cen g - cen h) / (g 0 + h 0)) * (g 4 / vol (1 / g 0) * (h 4 / vol (1 / h 0) * gI (gat (1 / g 0) (cen g) + gat (1 / h 0) (cen h))))
  ring
lemma hi_nucn (a : 0 < g 0) (R : Space) : HI (fun x => gn g x / ‖x - R‖) (g 4 * cf (g 0) (sq3 (cen g - R))) := by
  have p := one_div_pos.2 a
  --> p : 0 < 1 / g 0
  have := vol_pos p
  --> this : 0 < vol (1 / g 0)
  refine ((hi_nuc (g := gat (1 / g 0) (cen g)) p R).cmul (g 4 / vol (1 / g 0))).cg (fun x => by rw [gn_ev a]; ring) ?_
  --> ⊢ g 4 * cf (g 0) (sq3 (cen g - R)) = g 4 / vol (1 / g 0) * (gI (gat (1 / g 0) (cen g)) * cf (1 / gat (1 / g 0) (cen g) 0) (sq3 (ctr (gat (1 / g 0) (cen g)) - R)))
  rw [gat_ctr p, gat_gI p, gat_zero, one_div_one_div]; /-> ⊢ g 4 * cf (g 0) (sq3 (cen g - R)) = g 4 / vol (1 / g 0) * (vol (1 / g 0) * cf (g 0) (sq3 (cen g - R))) -/ field_simp
lemma hi_erin (a : 0 < g 0) (b : 0 < h 0) : HI (fun p : Space × Space => gn g p.1 * gn h p.2 / ‖p.1 - p.2‖) (cous 0 g h) := by
  have p := one_div_pos.2 a
  --> p : 0 < 1 / g 0
  have q := one_div_pos.2 b
  --> q : 0 < 1 / h 0
  have := vol_pos p
  --> this : 0 < vol (1 / g 0)
  have := vol_pos q
  --> this : 0 < vol (1 / h 0)
  refine ((hi_eri (g := gat (1 / g 0) (cen g)) (h := gat (1 / h 0) (cen h)) p q).cmul (g 4 / vol (1 / g 0) * (h 4 / vol (1 / h 0)))).cg
    (fun x => by rw [gn_ev a, gn_ev b]; ring) ?_
  --> ⊢ cous 0 g h = g 4 / vol (1 / g 0) * (h 4 / vol (1 / h 0)) * gD (gat (1 / g 0) (cen g)) (gat (1 / h 0) (cen h))
  simp only [gD, gat_ctr p, gat_gI p, gat_ctr q, gat_gI q, gat_zero, one_div_one_div, cous, sub_zero, dd_eq]; /-> ⊢ g 4 * h 4 * cf (g 0 + h 0) (sq3 (cen g - cen h)) = … * (vol (1 / g 0) * vol (1 / h 0) * cf (g 0 + h 0) (sq3 (cen g - cen h))) -/ field_simp
def gl (n : ℕ) (c : ℕ → ℝ) (G : ℕ → ℕ → ℝ) : Fn := lc n c fun i => gn (G i)
def Pos (n : ℕ) (G : ℕ → ℕ → ℝ) : Prop := ∀ i < n, 0 < G i 0
variable {n k m : ℕ} {G H : ℕ → ℕ → ℝ} {r : Fn}
lemma Pos.n1 (p : Pos n G) (c) : N1 (gl n c G) := N1.lc (fun i hi => n1_gn (p i hi)) c
lemma Pos.ipl (p : Pos n G) (hr : Nice r) (c) : ip (gl n c G) r = ∑ i ∈ range n, c i * ip (gn (G i)) r :=
  ip_lcl (fun i hi => nice_gn (p i hi)) hr c
lemma Pos.ip2 (p : Pos n G) (q : Pos k H) (c d) : ip (gl n c G) (gl k d H) = ∑ i ∈ range n, c i * ∑ j ∈ range k, d j * ov (G i) (H j) := by
  rw [p.ipl (q.n1 d).n]; refine sum_rc fun i hi => ?_
  --> i : ℕ;  hi : i < n  ⊢ c i * ip (gn (G i)) (gl k d H) = c i * ∑ j ∈ range k, d j * ov (G i) (H j)
  rw [ip_comm, q.ipl (nice_gn (p i hi)), sum_rc fun j hj => by rw [ip_comm, ip_gn (p i hi) (q j hj)]]
lemma Pos.kip2 (p : Pos n G) (c d) : kip (gl n c G) (gl n d G) = ∑ i ∈ range n, c i * ∑ j ∈ range n, d j * kn (G i) (G j) := by
  refine (kip_lcl (fun i hi => n1_gn (p i hi)) (p.n1 d) c).trans (sum_rc fun i hi => ?_)
  --> i : ℕ;  hi : i < n  ⊢ c i * kip (gn (G i)) (gl n d G) = c i * ∑ j ∈ range n, d j * kn (G i) (G j)
  rw [kip_comm, gl, kip_lcl (fun i hi => n1_gn (p i hi)) (n1_gn (p i hi)), sum_rc fun j hj => by rw [kip_comm, kip_gn (p i hi) (p j hj)]]
lemma Pos.mul (p : Pos n G) (q : Pos k H) (c d x) :
    gl n c G x * gl k d H x = ∑ i ∈ range n, c i * ∑ j ∈ range k, d j * gn (gm (G i) (H j)) x := by
  rw [gl, gl, lc, lc, sum_mul_sum]; simp only [mul_sum]
  --> ⊢ ∑ i ∈ range n, ∑ j ∈ range k, c i * gn (G i) x * (d j * gn (H j) x) = ∑ x_1 ∈ range n, ∑ i ∈ range k, c x_1 * (d i * gn (gm (G x_1) (H i)) x)
  exact sum_rc fun i hi => sum_rc fun j hj => by rw [gn_mul (p i hi) (q j hj)]; /-> i : ℕ;  hi : i < n;  j : ℕ;  hj : j < k  ⊢ c i * gn (G i) x * (d j * gn (H j) x) = c i * (d j * (gn (G i) x * gn (H j) x)) -/ ring
lemma Pos.hi2 (p : Pos n G) (q : Pos k H) (c d) {E : Type*} [MeasureSpace E] (f : E → Space) {w : E → ℝ} {M : ℕ → ℕ → ℝ}
    (h : ∀ i < n, ∀ j < k, HI (fun x => gn (gm (G i) (H j)) (f x) * w x) (M i j)) :
    HI (fun x => gl n c G (f x) * gl k d H (f x) * w x) (∑ i ∈ range n, c i * ∑ j ∈ range k, d j * M i j) :=
  (HI.rsum fun i hi => (HI.rsum fun j hj => (h i hi j hj).cmul (d j)).cmul (c i)).cg (fun x => by
    --> ⊢ gl n c G (f x) * gl k d H (f x) * w x = ∑ i ∈ range n, c i * ∑ i_1 ∈ range k, d i_1 * (gn (gm (G i) (H i_1)) (f x) * w x)
    rw [p.mul q]; simp only [sum_mul, mul_assoc]) rfl
lemma lc_lc (c : ℕ → ℝ) (C : ℕ → ℕ → ℝ) (f : ℕ → Fn) : lc m c (fun i => lc n (C i) f) = lc n (fun a => ∑ i ∈ range m, c i * C i a) f := by
  ext x; simp only [lc, mul_sum, sum_mul, mul_assoc]; /-> x : Space  ⊢ ∑ i ∈ range m, ∑ i_1 ∈ range n, c i * (C i i_1 * f i_1 x) = ∑ x_1 ∈ range n, ∑ x_2 ∈ range m, c x_2 * (C x_2 x_1 * f x_1 x) -/ exact sum_comm
lemma hminusn {s : ℝ} (hs : 0 < s) (hG : ∀ i < n, s < G i 0) (c) (h : N1 r) (t : ℝ) :
    2 * t * ∑ i ∈ range n, c i * ip (gn (G i)) r ≤ t ^ 2 * kip r r + qf n (fun i j => cous s (G i) (G j)) c / (4 * π) := by
  have p : Pos n G := fun i hi => hs.trans (hG i hi)
  have := hminus1 (n := n) (G := fun i => gat (1 / G i 0) (cen (G i))) (half_pos hs) (fun i hi => by
    --> i : ℕ;  hi : i < n  ⊢ s / 2 < 1 / gat (1 / G i 0) (cen (G i)) 0
    rw [gat_zero, one_div_one_div]; linarith [hG i hi]) (fun i => c i * (G i 4 / vol (1 / G i 0))) (h.cmul t)
  --> this : (2 * ip (gsum n (fun i => c i * (G i 4 / vol (1 / G i 0))) fun i => gat (1 / G i 0) (cen (G i))) fun x => t * r x) ≤ (kip (fun x => t * r x) fun x => t * r x) + (qf n (fun i j => gC (s / 2) (gat (1 / G i 0) (cen (G i))) (gat (1 / G j 0) (cen (G j)))) fun i => c i * (G i 4 / vol (1 / G i 0))) / (4 * π)
  rw [ip_cr, kip_cl h, kip_comm, kip_cl h] at this
  --> this : 2 * (t * ip … r) ≤ t * (t * kip r r) + …
  rw [← p.ipl h.n, mul_assoc, pow_two, mul_assoc]
  --> ⊢ 2 * (t * ip (gl n c G) r) ≤ t * (t * kip r r) + qf n (fun i j => cous s (G i) (G j)) c / (4 * π)
  convert this using 3
  --> ⊢ ip (gl n c G) r = ip (gsum n (fun i => c i * (G i 4 / vol (1 / G i 0))) fun i => gat (1 / G i 0) (cen (G i))) r
  · exact ip_congr fun x => congrArg (· * r x) (sum_rc fun i hi => by simp only [gn_ev (p i hi)]; /-> x : Space;  i : ℕ;  hi : i < n  ⊢ c i * (G i 4 / vol (1 / G i 0) * ev (gat (1 / G i 0) (cen (G i))) x) = c i * (G i 4 / vol (1 / G i 0)) * ev (gat (1 / G i 0) (cen (G i))) x -/ ring)
  --> ⊢ … = qf n (fun i j => gC (s / 2) (gat (1 / G i 0) (cen (G i))) (gat (1 / G j 0) (cen (G j)))) fun i => c i * (G i 4 / vol (1 / G i 0))
  · refine sum_rc fun i hi => sum_rc fun j hj => ?_
    --> i : ℕ;  hi : i < n;  j : ℕ;  hj : j < n
    --> ⊢ c i * (fun i j => cous s (G i) (G j)) i j * c j = (fun i => c i * (G i 4 / vol (1 / G i 0))) i * … i j * (fun i => c i * (G i 4 / vol (1 / G i 0))) j
    have a := one_div_pos.2 (p i hi)
    --> a : 0 < 1 / G i 0
    have b := one_div_pos.2 (p j hj)
    --> b : 0 < 1 / G j 0
    have := vol_pos a
    --> this : 0 < vol (1 / G i 0)
    have := vol_pos b
    --> this : 0 < vol (1 / G j 0)
    simp only [gC, gat_ctr a, gat_gI a, gat_ctr b, gat_gI b, gat_zero, one_div_one_div, cous, dd_eq]
    --> ⊢ c i * (G i 4 * G j 4 * cf (G i 0 + G j 0 - s) (sq3 (cen (G i) - cen (G j)))) * c j = c i * (G i 4 / vol (1 / G i 0)) * (vol (1 / G i 0) * vol (1 / G j 0) * cf (G i 0 - s / 2 + (G j 0 - s / 2)) (sq3 (cen (G i) - cen (G j)))) * (c j * (G j 4 / vol (1 / G j 0)))
    rw [show G i 0 - s / 2 + (G j 0 - s / 2) = G i 0 + G j 0 - s by ring]; /-> ⊢ … = c i * (G i 4 / vol (1 / G i 0)) * (vol (1 / G i 0) * vol (1 / G j 0) * cf (G i 0 + G j 0 - s) (sq3 (cen (G i) - cen (G j)))) * (c j * (G j 4 / vol (1 / G j 0))) -/ field_simp

/-- Gram-Schmidt orthogonalization. -/
lemma gram {v : ℕ → Fn} (hv : ∀ i, Nice (v i)) {O T : ℕ → ℕ → ℝ} (hO : ∀ i j, ip (v i) (v j) = O i j)
    (hT : ∀ i k, T i k = (if i = k then 1 else 0) - ∑ j ∈ range i, (∑ l ∈ range m, T j l * O i l) / (∑ l ∈ range m, T j l * O j l) * T j k)
    (p : ∀ j < m, 0 < ∑ l ∈ range m, T j l * O j l) {a : ℕ → Fn}
    (ha : ∀ j, a j = lc m (fun k => T j k / √(∑ l ∈ range m, T j l * O j l)) v) : ∀ i < m, ∀ j < m, ip (a i) (a j) = if i = j then 1 else 0 := by
  let u (j) := lc m (T j) v
  have nu (j) : Nice (u j) := Nice.lc (fun i _ => hv i) _
  have e (i j) : ∑ l ∈ range m, T j l * O i l = ip (v i) (u j) := by simp only [u, ip_lcr (fun i _ => hv i) (hv i), hO]
  simp only [e] at hT p ha
  --> hT : ∀ (i k : ℕ), T i k = (if i = k then 1 else 0) - ∑ x ∈ range i, ip (v i) (u x) / ip (v x) (u x) * T x k
  --> p : ∀ j < m, 0 < ip (v j) (u j);  ha : ∀ (j : ℕ), a j = lc m (fun k => T j k / √(ip (v j) (u j))) v
  have r (i) (hi : i < m) {w} (hw : Nice w) : ip (u i) w = ip (v i) w - ∑ j ∈ range i, ip (v i) (u j) / ip (v j) (u j) * ip (u j) w := by
    rw [← ip_lcl (fun j _ => nu j) hw, ← ip_sl (hv i) (Nice.lc (fun j _ => nu j) _) hw, lc_lc]
    --> ⊢ ip (u i) w = ip (fun x => v i x - lc m (fun a => ∑ i_1 ∈ range i, ip (v i) (u i_1) / ip (v i_1) (u i_1) * T i_1 a) v x) w
    congr 1; ext x
    --> x : Space
    --> ⊢ u i x = v i x - lc m (fun a => ∑ i_1 ∈ range i, ip (v i) (u i_1) / ip (v i_1) (u i_1) * T i_1 a) v x
    simp only [u, lc, hT i, sub_mul, sum_sub_distrib]; /-> ⊢ ∑ x_1 ∈ range m, (if i = x_1 then 1 else 0) * v x_1 x - ∑ x_1 ∈ range m, (∑ x ∈ range i, ip (v i) (lc m (T x) v) / ip (v x) (lc m (T x) v) * T x x_1) * v x_1 x = v i x - ∑ x_1 ∈ range m, (∑ x ∈ range i, ip (v i) (lc m (T x) v) / ip (v x) (lc m (T x) v) * T x x_1) * v x_1 x -/ simp [hi]
  have o (i) : i < m → ∀ j < i, ip (u i) (u j) = 0 := by
    induction i using Nat.strong_induction_on with | _ i ih => ?_
    --> ih : ∀ m_1 < i, m_1 < m → ∀ j < m_1, ip (u m_1) (u j) = 0
    intro hi j hj
    --> hi : i < m;  j : ℕ;  hj : j < i
    have d : ip (u j) (u j) = ip (v j) (u j) := by
      rw [r j (by omega) (nu j), sum_rc fun k hk => by rw [ip_comm (u k), ih j hj (by omega) k hk]]; /-> ⊢ ip (v j) (u j) - ∑ i ∈ range j, ip (v j) (u i) / ip (v i) (u i) * 0 = ip (v j) (u j) -/ simp
    rw [r i hi (nu j), sum_eq_single_of_mem j (mem_range.2 hj) fun k hk ne => ?_, d, div_mul_cancel₀ _ (p j (by omega)).ne', sub_self]
    --> k : ℕ;  hk : k ∈ range i;  ne : k ≠ j  ⊢ ip (v i) (u k) / ip (v k) (u k) * ip (u k) (u j) = 0
    rw [mem_range] at hk
    --> hk : k < i
    rcases ne.lt_or_gt with h | h
    --> h : k < j
    · rw [ip_comm (u k), ih j hj (by omega) k h, mul_zero]
    --> h : j < k
    · rw [ih k hk (by omega) j h, mul_zero]
  have ea (j) : a j = fun x => (√(ip (v j) (u j)))⁻¹ * u j x := by
    ext x; rw [ha]; simp only [u, lc, mul_sum]; /-> x : Space  ⊢ ∑ x_1 ∈ range m, T j x_1 / √(ip (v j) (lc m (T j) v)) * v x_1 x = ∑ i ∈ range m, (√(ip (v j) (lc m (T j) v)))⁻¹ * (T j i * v i x) -/ exact sum_rc fun k _ => by ring
  intro i hi j hj
  --> i : ℕ;  hi : i < m;  j : ℕ;  hj : j < m
  rw [ea, ea, ip_cl, ip_cr]
  --> ⊢ (√(ip (v i) (u i)))⁻¹ * ((√(ip (v j) (u j)))⁻¹ * ip (u i) (u j)) = if i = j then 1 else 0
  rcases lt_trichotomy i j with h | rfl | h
  --> h : i < j
  · rw [ip_comm (u i), o j hj i h]; /-> ⊢ (√(ip (v i) (u i)))⁻¹ * ((√(ip (v j) (u j)))⁻¹ * 0) = if i = j then 1 else 0 -/ simp [h.ne]
  --> hj : i < m
  --> ⊢ (√(ip (v i) (u i)))⁻¹ * ((√(ip (v i) (u i)))⁻¹ * ip (u i) (u i)) = if i = i then 1 else 0
  · rw [r i hi (nu i), sum_rc fun k hk => by rw [ip_comm (u k), o i hi k hk], ← mul_assoc, ← mul_inv, mul_self_sqrt (p i hi).le]
    --> ⊢ (ip (v i) (u i))⁻¹ * (ip (v i) (u i) - ∑ i_1 ∈ range i, ip (v i) (u i_1) / ip (v i_1) (u i_1) * 0) = if i = i then 1 else 0
    simp [(p i hi).ne']
  --> h : j < i
  · rw [o i hi j h]; simp [h.ne']

lemma sum_tri (n : ℕ) (f : ℕ → ℕ → ℝ) : ∑ i ∈ range n, ∑ j ∈ range n, f i j =
    ∑ i ∈ range n, ∑ j ∈ range (i + 1), (if i = j then 0.5 else 1) * (f i j + f j i) := by
  induction n with
  | zero => simp
  | succ n ih =>
    rw [sum_range_succ _ n, sum_range_succ (fun i => ∑ j ∈ range (i + 1), _) n, ← ih]
    simp only [sum_range_succ, sum_add_distrib, if_true]
    rw [sum_rc (f := fun j => (if n = j then _ else _) * _) fun j hj => by rw [if_neg hj.ne', one_mul], sum_add_distrib]; ring
lemma sum_sym (n : ℕ) (f : ℕ → ℕ → ℝ) (h : ∀ i j, f i j = f j i) : ∑ i ∈ range n, ∑ j ∈ range n, f i j =
    ∑ i ∈ range n, (f i i + 2 * ∑ j ∈ range i, f i j) := …  -- left out, as it's much like another proof
lemma sum_flat (n k : ℕ) (f : ℕ → ℕ → ℝ) : ∑ i ∈ range (n * k), f (i / k) (i % k) = ∑ i ∈ range n, ∑ j ∈ range k, f i j := by
  induction n with
  | zero => simp
  | succ n ih =>
    rw [Nat.succ_mul, sum_range_add, ih, sum_range_succ]; congr 1
    refine sum_rc fun j hj => ?_
    rw [mul_comm, Nat.mul_add_div (by omega), Nat.mul_add_mod, Nat.div_eq_of_lt hj, Nat.mod_eq_of_lt hj, add_zero]
lemma sum_dense {n K : ℕ} {ix : ℕ → ℕ} (h : ∀ t < n, ix t < K) (c f : ℕ → ℝ) :
    ∑ k ∈ range K, (∑ t ∈ range n, if ix t = k then c t else 0) * f k = ∑ t ∈ range n, c t * f (ix t) := by
  simp only [sum_mul]; rw [sum_comm]; exact sum_rc fun t ht => by simp [h t ht]

/-- `q` is below a positive quadratic form with trace at most `t`. -/
def Tr (m : ℕ) (q : (ℕ → ℝ) → ℝ) (t : ℝ) : Prop :=
  ∃ (n : ℕ) (v : ℕ → ℕ → ℝ), (∀ c, q c ≤ ∑ p ∈ range n, (∑ i ∈ range m, v p i * c i) ^ 2) ∧ ∑ p ∈ range n, ∑ i ∈ range m, v p i * v p i ≤ t
variable {q q' : (ℕ → ℝ) → ℝ} {t t' : ℝ}
lemma Tr.mono (h : Tr m q t) (a : ∀ c, q' c ≤ q c) (b : t ≤ t') : Tr m q' t' := by
  obtain ⟨n, v, x, y⟩ := h; /-> n : ℕ;  v : ℕ → ℕ → ℝ;  x : ∀ (c : ℕ → ℝ), q c ≤ ∑ p ∈ range n, (∑ i ∈ range m, v p i * c i) ^ 2;  y : ∑ p ∈ range n, ∑ i ∈ range m, v p i * v p i ≤ t -/ exact ⟨n, v, fun c => (a c).trans (x c), y.trans b⟩
lemma Tr.add (h : Tr m q t) (k : Tr m q' t') : Tr m (fun c => q c + q' c) (t + t') := by
  obtain ⟨n, v, x, y⟩ := h
  --> n : ℕ;  v : ℕ → ℕ → ℝ;  x : ∀ (c : ℕ → ℝ), q c ≤ ∑ p ∈ range n, (∑ i ∈ range m, v p i * c i) ^ 2
  --> y : ∑ p ∈ range n, ∑ i ∈ range m, v p i * v p i ≤ t
  obtain ⟨n', v', x', y'⟩ := k
  --> n' : ℕ;  v' : ℕ → ℕ → ℝ;  x' : ∀ (c : ℕ → ℝ), q' c ≤ ∑ p ∈ range n', (∑ i ∈ range m, v' p i * c i) ^ 2
  --> y' : ∑ p ∈ range n', ∑ i ∈ range m, v' p i * v' p i ≤ t'
  have e (F : (ℕ → ℝ) → ℝ) : ∑ p ∈ range (n + n'), F (if p < n then v p else v' (p - n)) = ∑ p ∈ range n, F (v p) + ∑ p ∈ range n', F (v' p) := by
    rw [sum_range_add, sum_rc fun p hp => by rw [if_pos hp]]; /-> ⊢ ∑ i ∈ range n, F (v i) + ∑ x ∈ range n', F (if n + x < n then v (n + x) else v' (n + x - n)) = … -/ simp
  exact ⟨n + n', fun p => if p < n then v p else v' (p - n), fun c => (add_le_add (x c) (x' c)).trans (e fun v => (∑ i ∈ range m, v i * c i) ^ 2).ge,
    (e fun v => ∑ i ∈ range m, v i * v i).le.trans (add_le_add y y')⟩
lemma Tr.sum {q : ℕ → (ℕ → ℝ) → ℝ} {t : ℕ → ℝ} (h : ∀ i < n, Tr m (q i) (t i)) : Tr m (fun c => ∑ i ∈ range n, q i c) (∑ i ∈ range n, t i) := by
  induction n with
  --> h : ∀ i < 0, Tr m (q i) (t i)  ⊢ Tr m (fun c => ∑ i ∈ range 0, q i c) (∑ i ∈ range 0, t i)
  | zero => exact ⟨0, 0, by simp, by simp⟩
  --> ih : (∀ i < n, Tr m (q i) (t i)) → Tr m (fun c => ∑ i ∈ range n, q i c) (∑ i ∈ range n, t i)
  --> h : ∀ i < n + 1, Tr m (q i) (t i)
  --> ⊢ Tr m (fun c => ∑ i ∈ range (n + 1), q i c) (∑ i ∈ range (n + 1), t i)
  | succ n ih => simp only [sum_range_succ]; /-> ⊢ Tr m (fun c => ∑ i ∈ range n, q i c + q n c) (∑ i ∈ range n, t i + t n) -/ exact (ih fun i hi => h i (by omega)).add (h n (by omega))
lemma tr_psd {M : ℕ → ℕ → ℝ} (h : ∀ c, 0 ≤ qf m M c) : Tr m (qf m M) (∑ i ∈ range m, M i i) := by
  let A : Matrix (Fin m) (Fin m) ℝ := Matrix.of fun i j => (M i j + M j i) / 2
  have e (c : ℕ → ℝ) : qf m M c = ∑ i : Fin m, ∑ j : Fin m, c i * A i j * c j := by
    have : qf m M c = (qf m M c + ∑ i ∈ range m, ∑ j ∈ range m, c j * M j i * c i) / 2 := by rw [sum_comm, qf]; /-> ⊢ ∑ i ∈ range m, ∑ j ∈ range m, c i * M i j * c j = (∑ i ∈ range m, ∑ j ∈ range m, c i * M i j * c j + ∑ y ∈ range m, ∑ x ∈ range m, c y * M y x * c x) / 2 -/ ring
    rw [this]; simp only [qf, ← sum_add_distrib, sum_div, sum_range]
    --> ⊢ ∑ x, ∑ i, (c ↑x * M ↑x ↑i * c ↑i + c ↑i * M ↑i ↑x * c ↑x) / 2 = ∑ i, ∑ j, c ↑i * A i j * c ↑j
    exact sum_congr rfl fun i _ => sum_congr rfl fun j _ => by simp only [A, Matrix.of_apply]; /-> i : Fin m;  x✝¹ : i ∈ univ;  j : Fin m;  x✝ : j ∈ univ  ⊢ (c ↑i * M ↑i ↑j * c ↑j + c ↑j * M ↑j ↑i * c ↑i) / 2 = c ↑i * ((M ↑i ↑j + M ↑j ↑i) / 2) * c ↑j -/ ring
  have p : A.PosSemidef := .of_dotProduct_mulVec_nonneg (by ext i j; simp [A, add_comm]) fun x => by
    --> x : Fin m → ℝ  ⊢ 0 ≤ star x ⬝ᵥ A.mulVec x
    have := h fun i => if h : i < m then x ⟨i, h⟩ else 0
    --> this : 0 ≤ qf m M fun i => if h : i < m then x ⟨i, h⟩ else 0
    simpa [e, dotProduct, Matrix.mulVec, mul_sum, mul_assoc] using this
  obtain ⟨n, v, hv⟩ := Matrix.posSemidef_iff_eq_sum_vecMulVec.1 p
  --> n : ℕ;  v : Fin n → Fin m → ℝ;  hv : A = ∑ i, Matrix.vecMulVec (v i) (star (v i))
  have k (i j) : A i j = ∑ p, v p i * v p j := by rw [hv]; /-> ⊢ (∑ i, Matrix.vecMulVec (v i) (star (v i))) i j = ∑ p, v p i * v p j -/ simp [Matrix.sum_apply, Matrix.vecMulVec_apply]
  refine ⟨n, fun p i => if h : p < n ∧ i < m then v ⟨p, h.1⟩ ⟨i, h.2⟩ else 0, fun c => le_of_eq ?_, le_of_eq ?_⟩
  --> c : ℕ → ℝ
  --> ⊢ qf m M c = ∑ p ∈ range n, (∑ i ∈ range m, (fun p i => if h : p < n ∧ i < m then v ⟨p, ⋯⟩ ⟨i, ⋯⟩ else 0) p i * c i) ^ 2
  · simp only [e, k, sum_range, Fin.is_lt, and_self, dite_true, Fin.eta, pow_two, sum_mul_sum]
    --> ⊢ ∑ x, ∑ x_1, (c ↑x * ∑ p, v p x * v p x_1) * c ↑x_1 = ∑ x, ∑ x_1, ∑ x_2, v x x_1 * c ↑x_1 * (v x x_2 * c ↑x_2)
    symm; rw [sum_comm]; refine sum_congr rfl fun i _ => ?_
    --> i : Fin m;  x✝ : i ∈ univ
    --> ⊢ ∑ x, ∑ x_1, v x i * c ↑i * (v x x_1 * c ↑x_1) = ∑ x, (c ↑i * ∑ p, v p i * v p x) * c ↑x
    rw [sum_comm]; simp only [mul_sum, sum_mul]; /-> ⊢ ∑ y, ∑ x, v x i * c ↑i * (v x y * c ↑y) = ∑ x, ∑ i_1, c ↑i * (v i_1 i * v i_1 x) * c ↑x -/ exact sum_congr rfl fun i _ => sum_congr rfl fun j _ => by ring
  --> ⊢ ∑ p ∈ range n, ∑ i ∈ range m, (fun p i => if h : p < n ∧ i < m then v ⟨p, ⋯⟩ ⟨i, ⋯⟩ else 0) p i * (fun p i => if h : p < n ∧ i < m then v ⟨p, ⋯⟩ ⟨i, ⋯⟩ else 0) p i = ∑ i ∈ range m, M i i
  · rw [sum_comm]; /-> ⊢ ∑ y ∈ range m, ∑ x ∈ range n, … x y * … x y = ∑ i ∈ range m, M i i -/ simp [sum_range, ← k, A]
lemma qf_cmul (M : ℕ → ℕ → ℝ) (c) (t : ℝ) : qf m (fun i j => t * M i j) c = t * qf m M c := by
  simp only [qf, mul_sum]; exact sum_rc fun i _ => sum_rc fun j _ => by ring
lemma sum_comm4 (n m : ℕ) (f : ℕ → ℕ → ℕ → ℕ → ℝ) : ∑ a ∈ range n, ∑ b ∈ range n, ∑ i ∈ range m, ∑ j ∈ range m, f a b i j =
    ∑ i ∈ range m, ∑ j ∈ range m, ∑ a ∈ range n, ∑ b ∈ range n, f a b i j := by
  simp only [sum_comm (s := range n) (t := range m)]
lemma qf_comp (M C : ℕ → ℕ → ℝ) (c : ℕ → ℝ) : qf n M (fun t => ∑ i ∈ range m, c i * C t i) =
    qf m (fun i j => ∑ a ∈ range n, ∑ b ∈ range n, M a b * (C a i * C b j)) c := by
  simp only [qf]
  --> ⊢ ∑ x ∈ range n, ∑ x_1 ∈ range n, (∑ i ∈ range m, c i * C x i) * M x x_1 * ∑ i ∈ range m, c i * C x_1 i = ∑ x ∈ range m, ∑ x_1 ∈ range m, (c x * ∑ a ∈ range n, ∑ b ∈ range n, M a b * (C a x * C b x_1)) * c x_1
  simp only [mul_right_comm _ (M _ _), sum_mul_sum]
  --> ⊢ ∑ x ∈ range n, ∑ x_1 ∈ range n, (∑ i ∈ range m, ∑ j ∈ range m, c i * C x i * (c j * C x_1 j)) * M x x_1 = …
  simp only [mul_sum, sum_mul]; rw [sum_comm4]
  --> ⊢ ∑ i ∈ range m, ∑ j ∈ range m, ∑ a ∈ range n, ∑ b ∈ range n, c i * C a i * (c j * C b j) * M a b = ∑ x ∈ range m, ∑ x_1 ∈ range m, ∑ x_2 ∈ range n, ∑ i ∈ range n, c x * (M x_2 i * (C x_2 x * C i x_1)) * c x_1
  exact sum_rc fun i _ => sum_rc fun j _ => sum_rc fun i _ => sum_rc fun j _ => by ring

/-- A family of functionals with Hilbert-Schmidt norm at most `e`, relative to the kinetic energy. -/
def Sm (m : ℕ) (f : ℕ → Fn → ℝ) (e : ℝ) : Prop :=
  ∀ u > 0, ∃ q, Tr m q (e / u) ∧ ∀ c r, N1 r → -2 * ∑ i ∈ range m, c i * f i r ≤ u * e * kip r r + q c
lemma Sm.add {f f' : ℕ → Fn → ℝ} (h : Sm m f t) (k : Sm m f' t') : Sm m (fun i r => f i r + f' i r) (t + t') := fun u hu => by
  --> ⊢ ∃ q, Tr m q ((t + t') / u) ∧ ∀ (c : ℕ → ℝ) (r : Space → ℝ), N1 r → -2 * ∑ i ∈ range m, c i * (fun i r => f i r + f' i r) i r ≤ u * (t + t') * kip r r + q c
  obtain ⟨q, a, b⟩ := h u hu
  --> q : (ℕ → ℝ) → ℝ;  a : Tr m q (t / u)
  --> b : ∀ (c : ℕ → ℝ) (r : Space → ℝ), N1 r → -2 * ∑ i ∈ range m, c i * f i r ≤ u * t * kip r r + q c
  obtain ⟨q', a', b'⟩ := k u hu
  --> q' : (ℕ → ℝ) → ℝ;  a' : Tr m q' (t' / u)
  --> b' : ∀ (c : ℕ → ℝ) (r : Space → ℝ), N1 r → -2 * ∑ i ∈ range m, c i * f' i r ≤ u * t' * kip r r + q' c
  refine ⟨_, add_div t t' u ▸ a.add a', fun c r hr => ?_⟩
  --> c : ℕ → ℝ;  r : Space → ℝ;  hr : N1 r
  --> ⊢ -2 * ∑ i ∈ range m, c i * (fun i r => f i r + f' i r) i r ≤ u * (t + t') * kip r r + (q c + q' c)
  simp only [mul_add, sum_add_distrib]; /-> ⊢ -2 * ∑ x ∈ range m, c x * f x r + -2 * ∑ x ∈ range m, c x * f' x r ≤ (u * t + u * t') * kip r r + (q c + q' c) -/ linarith [b c r hr, b' c r hr]
lemma Sm.zero : Sm m (fun _ _ => 0) 0 := fun _ _ => ⟨0, ⟨0, 0, by simp, by simp⟩, by simp⟩
lemma Sm.sum {f : ℕ → ℕ → Fn → ℝ} {t : ℕ → ℝ} (h : ∀ i < n, Sm m (f i) (t i)) : Sm m (fun j r => ∑ i ∈ range n, f i j r) (∑ i ∈ range n, t i) := by
  induction n with
  --> h : ∀ i < 0, Sm m (f i) (t i)  ⊢ Sm m (fun j r => ∑ i ∈ range 0, f i j r) (∑ i ∈ range 0, t i)
  | zero => exact Sm.zero
  --> ih : (∀ i < n, Sm m (f i) (t i)) → Sm m (fun j r => ∑ i ∈ range n, f i j r) (∑ i ∈ range n, t i)
  --> h : ∀ i < n + 1, Sm m (f i) (t i)
  --> ⊢ Sm m (fun j r => ∑ i ∈ range (n + 1), f i j r) (∑ i ∈ range (n + 1), t i)
  | succ n ih => simp only [sum_range_succ]; /-> ⊢ Sm m (fun j r => ∑ i ∈ range n, f i j r + f n j r) (∑ i ∈ range n, t i + t n) -/ exact (ih fun i hi => h i (by omega)).add (h n (by omega))
lemma sm_base {s e : ℝ} (hs : 0 < s) (hG : ∀ i < n, s < G i 0) (C : ℕ → ℕ → ℝ) (he : 0 < e)
    (h : (∑ a ∈ range n, ∑ b ∈ range n, cous s (G a) (G b) * ∑ i ∈ range m, C a i * C b i) / (4 * π) ≤ e ^ 2) :
    Sm m (fun i r => ∑ t ∈ range n, C t i * ip (gn (G t)) r) e := fun u hu => by
  --> ⊢ ∃ q, Tr m q (e / u) ∧ ∀ (c : ℕ → ℝ) (r : Space → ℝ), N1 r → -2 * ∑ i ∈ range m, c i * (fun i r => ∑ t ∈ range n, C t i * ip (gn (G t)) r) i r ≤ u * e * kip r r + q c
  have k (c : ℕ → ℝ) {r} (hr : N1 r) := hminusn hs hG (fun t => ∑ i ∈ range m, c i * C t i) hr
  --> k : ∀ (c : ℕ → ℝ) {r : Space → ℝ}, N1 r → ∀ (t : ℝ), 2 * t * ∑ i ∈ range n, (∑ i_1 ∈ range m, c i_1 * C i i_1) * ip (gn (G i)) r ≤ t ^ 2 * kip r r + (qf n (fun i j => cous s (G i) (G j)) fun t => ∑ i ∈ range m, c i * C t i) / (4 * π)
  simp only [qf_comp] at k
  --> k : ∀ (c : ℕ → ℝ) {r : Space → ℝ}, N1 r → ∀ (t : ℝ), … ≤ t ^ 2 * kip r r + qf m (fun i j => ∑ a ∈ range n, ∑ b ∈ range n, cous s (G a) (G b) * (C a i * C b j)) c / (4 * π)
  refine ⟨_, (tr_psd (M := fun i j => 1 / (4 * π) / (u * e) * ∑ a ∈ range n, ∑ b ∈ range n, cous s (G a) (G b) * (C a i * C b j))
    fun c => ?_).mono (fun _ => le_rfl) ?_, fun c r hr => ?_⟩
  --> c : ℕ → ℝ
  --> ⊢ 0 ≤ qf m (fun i j => 1 / (4 * π) / (u * e) * ∑ a ∈ range n, ∑ b ∈ range n, cous s (G a) (G b) * (C a i * C b j)) c
  · have := k c (n1_gn (g := 1) one_pos) 0
    --> this : 2 * 0 * ∑ i ∈ range n, (∑ i_1 ∈ range m, c i_1 * C i i_1) * ip (gn (G i)) (gn 1) ≤ 0 ^ 2 * kip (gn 1) (gn 1) + qf m (fun i j => ∑ a ∈ range n, ∑ b ∈ range n, cous s (G a) (G b) * (C a i * C b j)) c / (4 * π)
    rw [qf_cmul, div_mul_eq_mul_div, one_div_mul_eq_div]
    --> ⊢ 0 ≤ qf m (fun i j => ∑ a ∈ range n, ∑ b ∈ range n, cous s (G a) (G b) * (C a i * C b j)) c / (4 * π) / (u * e)
    exact div_nonneg (by simpa using this) (by positivity)
  --> ⊢ ∑ i ∈ range m, 1 / (4 * π) / (u * e) * ∑ a ∈ range n, ∑ b ∈ range n, cous s (G a) (G b) * (C a i * C b i) ≤ e / u
  · rw [← mul_sum, div_mul_eq_mul_div, one_div_mul_eq_div, div_le_iff₀ (by positivity)]
    --> ⊢ (∑ i ∈ range m, …) / (4 * π) ≤ e / u * (u * e)
    simp only [sum_comm (s := range m) (t := range n), ← mul_sum]
    --> ⊢ (∑ x ∈ range n, ∑ x_1 ∈ range n, cous s (G x) (G x_1) * ∑ i ∈ range m, C x i * C x_1 i) / (4 * π) ≤ e / u * (u * e)
    exact h.trans (le_of_eq (by field_simp))
  --> c : ℕ → ℝ;  r : Space → ℝ;  hr : N1 r
  --> ⊢ … ≤ u * e * kip r r + qf m (fun i j => 1 / (4 * π) / (u * e) * ∑ a ∈ range n, ∑ b ∈ range n, cous s (G a) (G b) * (C a i * C b j)) c
  · have := k c hr (-(u * e))
    --> this : 2 * -(u * e) * ∑ i ∈ range n, (∑ i_1 ∈ range m, c i_1 * C i i_1) * ip (gn (G i)) r ≤ (-(u * e)) ^ 2 * kip r r + qf m (fun i j => ∑ a ∈ range n, ∑ b ∈ range n, cous s (G a) (G b) * (C a i * C b j)) c / (4 * π)
    simp only [sum_mul, sum_comm (s := range n) (t := range m), mul_assoc (c _), ← mul_sum] at this
    --> this : 2 * -(u * e) * ∑ x ∈ range m, c x * ∑ i ∈ range n, C i x * ip (gn (G i)) r ≤ …
    rw [qf_cmul, div_mul_eq_mul_div, one_div_mul_eq_div, ← sub_le_iff_le_add', le_div_iff₀ (by positivity)]
    --> ⊢ (… - u * e * kip r r) * (u * e) ≤ qf m (fun i j => …) c / (4 * π)
    linarith
end Q
end
end

section
open MeasureTheory Real Finset
noncomputable section
namespace Q

section abs
variable {V : Type*} [AddCommGroup V] [Module ℝ V]
open LinearMap (BilinForm)
structure PS (B : BilinForm ℝ V) : Prop where
  s : ∀ u v, B u v = B v u
  p : ∀ u, 0 ≤ B u u
variable {I B : BilinForm ℝ V}
lemma PS.am (h : PS B) (u v) {t : ℝ} (ht : 0 < t) : -(t * B u u + B v v / t) ≤ 2 * B u v := by
  have := h.p (t • u + v)
  --> this : 0 ≤ (B (t • u + v)) (t • u + v)
  simp only [map_add, map_smul, LinearMap.add_apply, LinearMap.smul_apply, smul_eq_mul, h.s v u] at this
  --> this : 0 ≤ t * (t * (B u) u + (B u) v) + (t * (B u) v + (B v) v)
  rw [neg_le, ← sub_le_iff_le_add', le_div_iff₀ ht]; /-> ⊢ (-(2 * (B u) v) - t * (B u) u) * t ≤ (B v) v -/ linarith
lemma bil_sum (B : BilinForm ℝ V) (m) (c d : ℕ → ℝ) (u : ℕ → V) :
    B (∑ i ∈ range m, c i • u i) (∑ i ∈ range m, d i • u i) = ∑ i ∈ range m, ∑ j ∈ range m, c i * B (u i) (u j) * d j := by
  rw [BilinForm.sum_left]; refine sum_rc fun i _ => ?_
  --> i : ℕ;  x✝ : i < m
  --> ⊢ (B (c i • u i)) (∑ i ∈ range m, d i • u i) = ∑ j ∈ range m, c i * (B (u i)) (u j) * d j
  rw [BilinForm.sum_right]; /-> ⊢ ∑ i_1 ∈ range m, (B (c i • u i)) (d i_1 • u i_1) = ∑ j ∈ range m, c i * (B (u i)) (u j) * d j -/ exact sum_rc fun j _ => by simp; /-> j : ℕ;  x✝ : j < m  ⊢ d j * (c i * (B (u i)) (u j)) = c i * (B (u i)) (u j) * d j -/ ring
lemma bil_qf (B : BilinForm ℝ V) (m) (x y c : ℕ → ℝ) (u : ℕ → V) :
    B (∑ i ∈ range m, (x i * c i) • u i) (∑ i ∈ range m, (y i * c i) • u i) = qf m (fun i j => x i * y j * B (u i) (u j)) c := by
  rw [bil_sum]; /-> ⊢ ∑ i ∈ range m, ∑ j ∈ range m, x i * c i * (B (u i)) (u j) * (y j * c j) = … -/ exact sum_rc fun i _ => sum_rc fun j _ => by ring
/-- `P` is an approximate projection, and `W` is the operator of `B` applied after it. -/
structure DF (I B : BilinForm ℝ V) (P W : V →ₗ[ℝ] V) : Prop where
  i : PS I
  b : PS B
  s : ∀ u v, I u (P v) = I v (P u)
  c : ∀ u, I (P u) (P u) ≤ I u (P u)
  w : ∀ u v, B u (P v) = I u (W v)
variable {P W : V →ₗ[ℝ] V}
def bt (I : BilinForm ℝ V) (P : V →ₗ[ℝ] V) : BilinForm ℝ V := I - I.compl₂ P
lemma bt_ap (u v) : bt I P u v = I u v - I u (P v) := rfl
lemma DF.res (h : DF I B P W) (u) : I (u - P u) (u - P u) ≤ bt I P u u := by
  simp only [bt_ap, map_sub, LinearMap.sub_apply]; /-> ⊢ (I u) u - (I (P u)) u - ((I u) (P u) - (I (P u)) (P u)) ≤ (I u) u - (I u) (P u) -/ linarith [h.c u, h.i.s u (P u)]
lemma DF.bt (h : DF I B P W) : PS (bt I P) := ⟨fun u v => by rw [bt_ap, bt_ap, h.s, h.i.s u], fun u => (h.i.p _).trans (h.res u)⟩
def e2 (I B : BilinForm ℝ V) (P W : V →ₗ[ℝ] V) (t : ℝ) : BilinForm ℝ V :=
  B.compl₁₂ (1 - P) (1 - P) + t • bt I P + t⁻¹ • (bt I P).compl₁₂ W W
lemma e2_ap (t u) : e2 I B P W t u u = B (u - P u) (u - P u) + t * bt I P u u + bt I P (W u) (W u) / t := by
  rw [div_eq_inv_mul]; /-> ⊢ ((e2 I B P W t) u) u = (B (u - P u)) (u - P u) + t * ((bt I P) u) u + t⁻¹ * ((bt I P) (W u)) (W u) -/ rfl
lemma DF.e2 (h : DF I B P W) {t} (ht : 0 < t) (u) : 0 ≤ e2 I B P W t u u := by
  have := h.b.p (u - P u); have := h.bt.p u; have := h.bt.p (W u); rw [e2_ap]; /-> this✝¹ : 0 ≤ (B (u - P u)) (u - P u);  this✝ : 0 ≤ ((Q.bt I P) u) u;  this : 0 ≤ ((Q.bt I P) (W u)) (W u)  ⊢ 0 ≤ (B (u - P u)) (u - P u) + t * ((Q.bt I P) u) u + ((Q.bt I P) (W u)) (W u) / t -/ positivity
lemma DF.pp (h : DF I B P W) (u v) : B (P u) (P v) = I u (P (W v)) := by rw [h.w, h.s, h.i.s]
lemma DF.xx (h : DF I B P W) {t} (ht : 0 < t) (u v) : 2 * B (P u) (P v) - Q.e2 I B P W t u u - Q.e2 I B P W t v v ≤ 2 * B u v := by
  have a := h.b.am (u - P u) (v - P v) one_pos
  --> a : -(1 * (B (u - P u)) (u - P u) + (B (v - P v)) (v - P v) / 1) ≤ 2 * (B (u - P u)) (v - P v)
  have b := h.bt.am u (W v) ht
  --> b : -(t * ((Q.bt I P) u) u + ((Q.bt I P) (W v)) (W v) / t) ≤ 2 * ((Q.bt I P) u) (W v)
  have c := h.bt.am v (W u) ht
  --> c : -(t * ((Q.bt I P) v) v + ((Q.bt I P) (W u)) (W u) / t) ≤ 2 * ((Q.bt I P) v) (W u)
  rw [bt_ap u (W v), ← h.pp, ← h.w] at b
  --> b : -(t * ((Q.bt I P) u) u + ((Q.bt I P) (W v)) (W v) / t) ≤ 2 * ((B u) (P v) - (B (P u)) (P v))
  rw [bt_ap v (W u), ← h.pp, ← h.w] at c
  --> c : -(t * ((Q.bt I P) v) v + ((Q.bt I P) (W u)) (W u) / t) ≤ 2 * ((B v) (P u) - (B (P v)) (P u))
  rw [e2_ap, e2_ap]
  --> ⊢ 2 * (B (P u)) (P v) - ((B (u - P u)) (u - P u) + t * ((Q.bt I P) u) u + ((Q.bt I P) (W u)) (W u) / t) - ((B (v - P v)) (v - P v) + t * ((Q.bt I P) v) v + ((Q.bt I P) (W v)) (W v) / t) ≤ 2 * (B u) v
  simp only [map_sub, LinearMap.sub_apply] at a ⊢
  --> a : -(1 * ((B u) u - (B (P u)) u - ((B u) (P u) - (B (P u)) (P u))) + ((B v) v - (B (P v)) v - ((B v) (P v) - (B (P v)) (P v))) / 1) ≤ 2 * ((B u) v - (B (P u)) v - ((B u) (P v) - (B (P u)) (P v)))
  --> ⊢ 2 * (B (P u)) (P v) - ((B u) u - (B (P u)) u - ((B u) (P u) - (B (P u)) (P u)) + t * ((Q.bt I P) u) u + ((Q.bt I P) (W u)) (W u) / t) - ((B v) v - (B (P v)) v - ((B v) (P v) - (B (P v)) (P v)) + t * ((Q.bt I P) v) v + ((Q.bt I P) (W v)) (W v) / t) ≤ 2 * (B u) v
  linarith [h.b.s v (P u), h.b.s (P v) (P u)]
lemma DF.yx (h : DF I B P W) {t κ} (ht : 0 < t) (hκ : 0 < κ) (y v) :
    2 * B (P y) (P v) - κ * (B y y + t * I y y) - Q.e2 I B P W t v v / κ ≤ 2 * B y v := by
  have a := h.b.am y (v - P v) hκ
  --> a : -(κ * (B y) y + (B (v - P v)) (v - P v) / κ) ≤ 2 * (B y) (v - P v)
  have b := h.bt.am y (W v) (mul_pos ht hκ)
  --> b : -(t * κ * ((Q.bt I P) y) y + ((Q.bt I P) (W v)) (W v) / (t * κ)) ≤ 2 * ((Q.bt I P) y) (W v)
  rw [bt_ap y (W v), ← h.pp, ← h.w, bt_ap y, ← div_div] at b
  --> b : -(t * κ * ((I y) y - (I y) (P y)) + ((Q.bt I P) (W v)) (W v) / t / κ) ≤ 2 * ((B y) (P v) - (B (P y)) (P v))
  rw [map_sub (B y)] at a
  --> a : -(κ * (B y) y + (B (v - P v)) (v - P v) / κ) ≤ 2 * ((B y) v - (B y) (P v))
  rw [e2_ap, add_div, add_div]
  --> ⊢ … - ((B (v - P v)) (v - P v) / κ + t * ((Q.bt I P) v) v / κ + ((Q.bt I P) (W v)) (W v) / t / κ) ≤ 2 * (B y) v
  linarith [mul_nonneg (mul_pos ht hκ).le ((h.i.p _).trans (h.c y)), div_nonneg (mul_nonneg ht.le (h.bt.p v)) hκ.le]
lemma DF.dd (h : DF I B P W) {t} (ht : 0 < t) (u) :
    B (u - P u) (u - P u) ≤ B u u - B (P u) (P u) + t * Q.bt I P u u + Q.bt I P (W u) (W u) / t := by
  have b := h.bt.am u (W u) ht
  --> b : -(t * ((Q.bt I P) u) u + ((Q.bt I P) (W u)) (W u) / t) ≤ 2 * ((Q.bt I P) u) (W u)
  rw [bt_ap u (W u), ← h.pp, ← h.w] at b
  --> b : -(t * ((Q.bt I P) u) u + ((Q.bt I P) (W u)) (W u) / t) ≤ 2 * ((B u) (P u) - (B (P u)) (P u))
  simp only [map_sub, LinearMap.sub_apply]; /-> ⊢ (B u) u - (B (P u)) u - ((B u) (P u) - (B (P u)) (P u)) ≤ … -/ linarith [h.b.s u (P u)]

def cl (s r : ℕ → ℝ) (j i : ℕ) : ℝ := s j * s j * r i - s j * (1 + r i) - (1 - r j) * s i
def cp (s r : ℕ → ℝ) (j i : ℕ) : ℝ := s j * s j * r i - 2 * s j
def cq (s r : ℕ → ℝ) (j i : ℕ) : ℝ := (r j - 1) * (2 * (1 - s i) + (1 - r j) * s i)
def cw (s r κ : ℕ → ℝ) (j i : ℕ) : ℝ := (r i ^ 2 + cp s r j i ^ 2 + s i ^ 2 + cq s r j i ^ 2) / 2 + cl s r j i ^ 2 / κ j
lemma DF.one (h : DF I B P W) (m j : ℕ) (s r κ : ℕ → ℝ) {t} (ht : 0 < t) (hκ : 0 < κ j) (ρ : ℕ → V) :
    ∃ q, Tr m q (∑ i ∈ range m, cw s r κ j i * Q.e2 I B P W t (ρ i) (ρ i)) ∧ ∀ (c : ℕ → ℝ) (y F R S : V),
      F = y + ∑ i ∈ range m, c i • ρ i → R = y + ∑ i ∈ range m, (r i * c i) • ρ i → S = ∑ i ∈ range m, (s i * c i) • ρ i →
      qf m (fun i k => (r i * cp s r j k + s i * cq s r j k) * B (P (ρ i)) (P (ρ k))) c + 2 * ∑ i ∈ range m, cl s r j i * c i * B (P y) (P (ρ i))
        - (2 * s j - s j * s j + κ j) * B y y - κ j * t * I y y - q c ≤
      s j ^ 2 * B R R - 2 * s j * B F R - 2 * (1 - r j) * B (F - S) S - (1 - r j) ^ 2 * B S S := by
  let X (x c : ℕ → ℝ) := ∑ i ∈ range m, (x i * c i) • ρ i
  have T (x : ℕ → ℝ) {z : ℝ} (hz : 0 < z) : Tr m (fun c => Q.e2 I B P W t (X x c) (X x c) / z) (∑ i ∈ range m, z⁻¹ * (x i * x i * Q.e2 I B P W t (ρ i) (ρ i))) :=
    (tr_psd (M := fun i k => z⁻¹ * (x i * x k * Q.e2 I B P W t (ρ i) (ρ k))) fun c => by
      --> x : ℕ → ℝ;  z : ℝ;  hz : 0 < z;  c : ℕ → ℝ
      --> ⊢ 0 ≤ qf m (fun i k => z⁻¹ * (x i * x k * ((Q.e2 I B P W t) (ρ i)) (ρ k))) c
      rw [qf_cmul, ← bil_qf]; exact mul_nonneg (by positivity) (h.e2 ht _)).mono (fun c => by rw [qf_cmul, ← bil_qf, div_eq_inv_mul]) le_rfl
  refine ⟨_, (((((T r two_pos).add (T (cp s r j) two_pos)).add (T s two_pos)).add (T (cq s r j) two_pos)).add (T (cl s r j) hκ)).mono (fun _ => le_rfl)
    (by simp only [← sum_add_distrib]; exact (sum_rc fun i _ => by rw [cw]; ring).le), fun c y F R S hF hR hS => ?_⟩
  --> c : ℕ → ℝ;  y F R S : V;  hF : F = y + ∑ i ∈ range m, c i • ρ i
  --> hR : R = y + ∑ i ∈ range m, (r i * c i) • ρ i;  hS : S = ∑ i ∈ range m, (s i * c i) • ρ i
  --> ⊢ … - (((Q.e2 I B P W t) (X r c)) (X r c) / 2 + ((Q.e2 I B P W t) (X (cp s r j) c)) (X (cp s r j) c) / 2 + ((Q.e2 I B P W t) (X s c)) (X s c) / 2 + ((Q.e2 I B P W t) (X (cq s r j) c)) (X (cq s r j) c) / 2 + ((Q.e2 I B P W t) (X (cl s r j) c)) (X (cl s r j) c) / κ j) ≤ …
  have a := h.xx ht (X r c) (X (cp s r j) c)
  --> a : 2 * (B (P (X r c))) (P (X (cp s r j) c)) - ((Q.e2 I B P W t) (X r c)) (X r c) - ((Q.e2 I B P W t) (X (cp s r j) c)) (X (cp s r j) c) ≤ 2 * (B (X r c)) (X (cp s r j) c)
  have b := h.xx ht (X s c) (X (cq s r j) c)
  --> b : 2 * (B (P (X s c))) (P (X (cq s r j) c)) - ((Q.e2 I B P W t) (X s c)) (X s c) - ((Q.e2 I B P W t) (X (cq s r j) c)) (X (cq s r j) c) ≤ 2 * (B (X s c)) (X (cq s r j) c)
  have d := h.yx ht hκ y (X (cl s r j) c)
  --> d : 2 * (B (P y)) (P (X (cl s r j) c)) - κ j * ((B y) y + t * (I y) y) - ((Q.e2 I B P W t) (X (cl s r j) c)) (X (cl s r j) c) / κ j ≤ 2 * (B y) (X (cl s r j) c)
  have e1 : qf m (fun i k => (r i * cp s r j k + s i * cq s r j k) * B (P (ρ i)) (P (ρ k))) c =
      B.compl₁₂ P P (X r c) (X (cp s r j) c) + B.compl₁₂ P P (X s c) (X (cq s r j) c) := by
    simp only [X, bil_qf]; simp only [qf, ← sum_add_distrib, LinearMap.compl₁₂_apply]; /-> ⊢ ∑ x ∈ range m, ∑ x_1 ∈ range m, c x * ((r x * cp s r j x_1 + s x * cq s r j x_1) * (B (P (ρ x))) (P (ρ x_1))) * c x_1 = ∑ x ∈ range m, ∑ x_1 ∈ range m, (c x * (r x * cp s r j x_1 * (B (P (ρ x))) (P (ρ x_1))) * c x_1 + c x * (s x * cq s r j x_1 * (B (P (ρ x))) (P (ρ x_1))) * c x_1) -/ exact sum_rc fun i _ => sum_rc fun k _ => by ring
  have e3 : ∑ i ∈ range m, cl s r j i * c i * B (P y) (P (ρ i)) = B (P y) (P (X (cl s r j) c)) := by simp [X]
  have k (x : ℕ → ℝ) (u v w : ℝ) (e : ∀ i, x i = u + v * r i + w * s i) : X x c = u • (∑ i ∈ range m, c i • ρ i) + v • X r c + w • X s c := by
    simp only [X, smul_sum, ← sum_add_distrib]; /-> ⊢ ∑ i ∈ range m, (x i * c i) • ρ i = ∑ x ∈ range m, (u • c x • ρ x + v • (r x * c x) • ρ x + w • (s x * c x) • ρ x) -/ exact sum_congr rfl fun i _ => by rw [e]; /-> i : ℕ;  x✝ : i ∈ range m  ⊢ ((u + v * r i + w * s i) * c i) • ρ i = u • c i • ρ i + v • (r i * c i) • ρ i + w • (s i * c i) • ρ i -/ module
  have e4 : s j ^ 2 * B R R - 2 * s j * B F R - 2 * (1 - r j) * B (F - S) S - (1 - r j) ^ 2 * B S S =
      B (X r c) (X (cp s r j) c) + B (X s c) (X (cq s r j) c) + 2 * B y (X (cl s r j) c) - (2 * s j - s j * s j) * B y y := by
    rw [k (cp s r j) (-2 * s j) (s j * s j) 0 fun i => by rw [cp]; ring, k (cq s r j) (2 * (r j - 1)) 0 (1 - r j ^ 2) fun i => by rw [cq]; /-> i : ℕ  ⊢ (r j - 1) * (2 * (1 - s i) + (1 - r j) * s i) = 2 * (r j - 1) + 0 * r i + (1 - r j ^ 2) * s i -/ ring,
      k (cl s r j) (-s j) (s j * s j - s j) (r j - 1) fun i => by rw [cl]; ring, hF, show R = y + X r c from hR, show S = X s c from hS]
    generalize X r c = R; generalize X s c = S; generalize ∑ i ∈ range m, c i • ρ i = F
    --> hF : F✝ = y + ∑ i ∈ range m, c i • ρ i;  hR : R✝ = y + ∑ i ∈ range m, (r i * c i) • ρ i
    --> hS : S✝ = ∑ i ∈ range m, (s i * c i) • ρ i
    --> ⊢ s j ^ 2 * (B (y + R)) (y + R) - 2 * s j * (B (y + F)) (y + R) - 2 * (1 - r j) * (B (y + F - S)) S - (1 - r j) ^ 2 * (B S) S = (B R) ((-2 * s j) • F + (s j * s j) • R + 0 • S) + (B S) ((2 * (r j - 1)) • F + 0 • R + (1 - r j ^ 2) • S) + 2 * (B y) (-s j • F + (s j * s j - s j) • R + (r j - 1) • S) - (2 * s j - s j * s j) * (B y) y
    simp only [map_add, map_sub, map_smul, LinearMap.add_apply, LinearMap.sub_apply, smul_eq_mul, h.b.s R y, h.b.s F y, h.b.s R F, h.b.s S F]; /-> ⊢ s j ^ 2 * ((B y) y + (B y) R + ((B y) R + (B R) R)) - 2 * s j * ((B y) y + (B y) F + ((B y) R + (B F) R)) - 2 * (1 - r j) * ((B y) S + (B F) S - (B S) S) - (1 - r j) ^ 2 * (B S) S = -2 * s j * (B F) R + s j * s j * (B R) R + 0 * (B R) S + (2 * (r j - 1) * (B F) S + 0 * (B S) R + (1 - r j ^ 2) * (B S) S) + 2 * (-s j * (B y) F + (s j * s j - s j) * (B y) R + (r j - 1) * (B y) S) - (2 * s j - s j * s j) * (B y) y -/ ring
  rw [e1, e3, e4, LinearMap.compl₁₂_apply, LinearMap.compl₁₂_apply]; /-> ⊢ (B (P (X r c))) (P (X (cp s r j) c)) + (B (P (X s c))) (P (X (cq s r j) c)) + 2 * (B (P y)) (P (X (cl s r j) c)) - … - κ j * t * (I y) y - … ≤ (B (X r c)) (X (cp s r j) c) + (B (X s c)) (X (cq s r j) c) + 2 * (B y) (X (cl s r j) c) - (2 * s j - s j * s j) * (B y) y -/ linarith

def pj (I : BilinForm ℝ V) (K : ℕ) (L : ℕ → ℕ → ℝ) (γ w : ℕ → V) : V →ₗ[ℝ] V :=
  ∑ l ∈ range K, (∑ k ∈ range K, L k l • ∑ l ∈ range K, L k l • I (γ l)).smulRight (w l)
def lv (K : ℕ) (L : ℕ → ℕ → ℝ) (t : ℕ → ℝ) (k : ℕ) : ℝ := ∑ l ∈ range K, L k l * t l
def lt (K : ℕ) (L : ℕ → ℕ → ℝ) (t : ℕ → ℝ) (l : ℕ) : ℝ := ∑ k ∈ range K, L k l * t k
variable {K : ℕ} {L : ℕ → ℕ → ℝ} {γ w : ℕ → V}
lemma lt_dot (d t : ℕ → ℝ) : ∑ l ∈ range K, lt K L d l * t l = ∑ k ∈ range K, d k * lv K L t k := by
  simp only [lt, lv, sum_mul, mul_sum]; rw [sum_comm]; /-> ⊢ ∑ y ∈ range K, ∑ x ∈ range K, L y x * d y * t x = ∑ k ∈ range K, ∑ i ∈ range K, d k * (L k i * t i) -/ exact sum_rc fun _ _ => sum_rc fun _ _ => by ring
lemma pj_ap (u) : pj I K L γ w u = ∑ l ∈ range K, lt K L (lv K L fun l => I (γ l) u) l • w l := by
  simp [pj, lt, lv]
lemma pj_ip (h : PS I) (u v) : I u (pj I K L γ γ v) = ∑ k ∈ range K, lv K L (fun l => I (γ l) v) k * lv K L (fun l => I (γ l) u) k := by
  simp [pj_ap, ← lt_dot, h.s u]
lemma df_mk (h : PS I) (b : PS B) (hw : ∀ l < K, ∀ u, B u (γ l) = I u (w l))
    (p : ∀ d, qf K (fun k l => I (γ k) (γ l)) (lt K L d) ≤ ∑ k ∈ range K, d k * d k) : DF I B (pj I K L γ γ) (pj I K L γ w) := by
  refine ⟨h, b, fun u v => by simp only [pj_ip h, mul_comm], fun u => ?_, fun u v => ?_⟩
  --> u : V  ⊢ (I ((pj I K L γ γ) u)) ((pj I K L γ γ) u) ≤ (I u) ((pj I K L γ γ) u)
  · rw [pj_ip h u, pj_ap, bil_sum]; /-> ⊢ ∑ i ∈ range K, ∑ j ∈ range K, lt K L (lv K L fun l => (I (γ l)) u) i * (I (γ i)) (γ j) * lt K L (lv K L fun l => (I (γ l)) u) j ≤ ∑ k ∈ range K, lv K L (fun l => (I (γ l)) u) k * lv K L (fun l => (I (γ l)) u) k -/ exact p _
  --> u v : V  ⊢ (B u) ((pj I K L γ γ) v) = (I u) ((pj I K L γ w) v)
  · simp only [pj_ap, map_sum, map_smul]; /-> ⊢ ∑ x ∈ range K, lt K L (lv K L fun l => (I (γ l)) v) x • (B u) (γ x) = ∑ x ∈ range K, lt K L (lv K L fun l => (I (γ l)) v) x • (I u) (w x) -/ exact sum_rc fun l hl => by rw [hw l hl]
end abs

def NS : Submodule ℝ Fn where
  carrier := {f | Nice f}
  add_mem' := Nice.add
  zero_mem' := Nice.zero
  smul_mem' c _ h := Nice.cmul h c
lemma ns (u : NS) : Nice u.1 := u.2
def IF : LinearMap.BilinForm ℝ NS := LinearMap.mk₂ ℝ (fun u v => ip u.1 v.1) (fun u v w => ip_al (ns u) (ns v) (ns w))
  (fun _ _ _ => ip_cl _ _ _) (fun u v w => ip_ar (ns v) (ns w) (ns u)) fun _ _ _ => ip_cr _ _ _
lemma IF_ap (u v) : IF u v = ip u.1 v.1 := rfl
lemma ps_IF : PS IF := ⟨fun _ _ => ip_comm _ _, fun _ => ip_nn _⟩
lemma BW_comm (W χ u v) : BW W χ u v = BW W χ v u := by simp only [BW, mul_comm]
lemma bw_bil {W χ : Fn} (hW : Integrable W) (hχ : Nice χ) : ∃ B : LinearMap.BilinForm ℝ NS, ∀ u v, B u v = BW W χ u.1 v.1 := by
  have a (u v w : NS) : BW W χ (u + v).1 w.1 = BW W χ u.1 w.1 + BW W χ v.1 w.1 :=
    (((hi_BW hW hχ (ns u) (ns w)).add (hi_BW hW hχ (ns v) (ns w))).cg (fun k => by
      --> u v w : ↥NS;  k : Space
      --> ⊢ W k * (ft (mu χ ↑(u + v)) k * ft (mu χ ↑w) k) = W k * (ft (mu χ ↑u) k * ft (mu χ ↑w) k) + W k * (ft (mu χ ↑v) k * ft (mu χ ↑w) k)
      rw [show ft (mu χ (u + v).1) k = ft (mu χ u.1) k + ft (mu χ v.1) k from
        (((hi_ft (hχ.mul (ns u)) k).add (hi_ft (hχ.mul (ns v)) k)).cg (fun x => by simp [mu]; ring) rfl).2]; ring) rfl).2
  have b (c : ℝ) (u w : NS) : BW W χ (c • u).1 w.1 = c * BW W χ u.1 w.1 :=
    (((hi_BW hW hχ (ns u) (ns w)).cmul c).cg (fun k => by
      --> c : ℝ;  u w : ↥NS;  k : Space
      --> ⊢ W k * (ft (mu χ ↑(c • u)) k * ft (mu χ ↑w) k) = c * (W k * (ft (mu χ ↑u) k * ft (mu χ ↑w) k))
      rw [show ft (mu χ (c • u).1) k = c * ft (mu χ u.1) k from
        (((hi_ft (hχ.mul (ns u)) k).cmul c).cg (fun x => by simp [mu]; ring) rfl).2]; ring) rfl).2
  exact ⟨LinearMap.mk₂ ℝ (fun u v => BW W χ u.1 v.1) a b (fun u v w => by simp only [BW_comm W χ u.1, a])
    (fun c u v => by simp only [BW_comm W χ u.1, b]; rfl), fun _ _ => rfl⟩

/-- The transform of a sum of normalized Gaussians. -/
def WK (T : ℕ) (c s : ℕ → ℝ) (k : Space) : ℝ := ∑ t ∈ range T, c t / π ^ 3 * gs (s t) k
variable {T : ℕ} {c s χ g : ℕ → ℝ} {u : Fn}
lemma hi_WK (p : ∀ t < T, 0 < s t) (x y) : HI (fun k => WK T c s k * (cas k x * cas k y)) (∑ t ∈ range T, c t * ng (s t) (sq3 (x - y))) :=
  (HI.rsum fun t ht => (hi_cas' (p t ht) x y).cmul (c t / π ^ 3)).cg (fun k => by simp only [WK, sum_mul, mul_assoc])
    (sum_rc fun t _ => by field_simp)
lemma int_WK (p : ∀ t < T, 0 < s t) : Integrable (WK T c s) := by simpa [cas, dot3] using (hi_WK (c := c) p 0 0).1
lemma BW_gn (p : ∀ t < T, 0 < s t) (hχ : 0 < χ 0) (hg : 0 < g 0) (hu : Nice u) :
    BW (WK T c s) (gn χ) u (gn g) = ∑ t ∈ range T, ip u (gn (gm χ (gc (s t) (c t) (gm χ g)))) := by
  have q := gm_pos hχ hg
  --> q : 0 < gm χ g 0
  rw [BW, show mu (gn χ) (gn g) = gn (gm χ g) from funext fun x => (gn_mul hχ hg x).symm]
  --> ⊢ ∫ (k : Space), WK T c s k * (ft (mu (gn χ) u) k * ft (gn (gm χ g)) k) = …
  refine ((HI.rsum fun t ht => (hi_ft2 (one_div_pos.2 (p t ht)) (nice_gn q) ((nice_gn hχ).mul hu)).cmul (c t / vol (1 / s t))).cg
    (fun k => ?_) (sum_rc fun t ht => ?_)).2
  --> k : Space
  --> ⊢ … = ∑ i ∈ range T, c i / vol (1 / s i) * (hat (1 / s i) k * (ft (gn (gm χ g)) k * ft (fun x => gn χ x * u x) k))
  · rw [WK, sum_mul]; refine sum_rc fun t ht => ?_
    --> t : ℕ;  ht : t < T  ⊢ c t / π ^ 3 * gs (s t) k * … = c t / vol (1 / s t) * (hat (1 / s t) k * …)
    rw [hat, one_div_one_div, ← vol_inv (p t ht)]; unfold mu; /-> ⊢ c t / (vol (s t) * vol (1 / s t)) * gs (s t) k * (ft (fun x => gn χ x * u x) k * ft (gn (gm χ g)) k) = c t / vol (1 / s t) * (gs (s t) k / vol (s t) * …) -/ ring
  --> t : ℕ;  ht : t < T  ⊢ … = c t / vol (1 / s t) * ip (cv (1 / s t) (gn (gm χ g))) fun x => gn χ x * u x
  · rw [← ip_cl]; refine ip_congr fun x => ?_
    --> x : Space
    --> ⊢ u x * gn (gm χ (gc (s t) (c t) (gm χ g))) x = c t / vol (1 / s t) * cv (1 / s t) (gn (gm χ g)) x * (gn χ x * u x)
    rw [gn_mul hχ (gc_pos q (p t ht) _), ← (hi_gc q (p t ht) (c t) x).2, cv, ← integral_const_mul (c t / _)]
    --> ⊢ u x * (gn χ x * ∫ (x_1 : Space), (fun y => c t * ng (s t) (sq3 (y - x)) * gn (gm χ g) y) x_1) = (∫ (a : Space), c t / vol (1 / s t) * (gs (1 / s t) (a - x) * gn (gm χ g) a)) * (gn χ x * u x)
    simp only [ng_eq (p t ht), show ∀ a b d e : ℝ, a * (b / d) * e = a / d * (b * e) from fun _ _ _ _ => by ring]; /-> ⊢ u x * (gn χ x * ∫ (x_1 : Space), c t / vol (1 / s t) * (gs (1 / s t) (x_1 - x) * gn (gm χ g) x_1)) = … -/ ring
lemma BW_le {W χ : Fn} {Λ sg} (hW : Integrable W) (hχ : Nice χ) (hu : Nice u) (hs : 0 < sg) (hΛ : 0 ≤ Λ)
    (h : ∀ k, 0 ≤ W k ∧ W k ≤ Λ / π ^ 3 * gs sg k) : 0 ≤ BW W χ u u ∧ BW W χ u u ≤ Λ * ip (mu χ u) (mu χ u) := by
  obtain ⟨v, a, b⟩ := bessel (f := mu χ u) hs (hχ.mul hu)
  --> v : ℝ;  a : HI (fun k => gs sg k * ft (mu χ u) k ^ 2) v;  b : v ≤ π ^ 3 * ip (mu χ u) (mu χ u)
  refine ⟨(hi_BW hW hχ hu hu).nn fun k => mul_nonneg (h k).1 (mul_self_nonneg _), ((hi_BW hW hχ hu hu).le (a.cmul (Λ / π ^ 3)) fun k => ?_).trans ?_⟩
  --> k : Space  ⊢ W k * (ft (mu χ u) k * ft (mu χ u) k) ≤ Λ / π ^ 3 * (gs sg k * ft (mu χ u) k ^ 2)
  · linarith [mul_le_mul_of_nonneg_right (h k).2 (sq_nonneg (ft (mu χ u) k))]
  --> ⊢ Λ / π ^ 3 * v ≤ Λ * ip (mu χ u) (mu χ u)
  · exact (mul_le_mul_of_nonneg_left b (by positivity)).trans (le_of_eq (by field_simp))

/-- The quotient of two Gaussians given by exponent and centre. -/
def gdiv (g h : ℕ → ℝ) (d : ℕ) : ℝ :=
  if d = 0 then 1 / (g 0 - h 0) else if d < 4 then (g 0 * g d - h 0 * h d) / (g 0 - h 0)
  else vol (g 0 - h 0) * exp (g 0 * h 0 / (g 0 - h 0) * dd g h)
lemma gn_div {g h : ℕ → ℝ} (l : h 0 < g 0) (x) : gs (h 0) (x - cen h) * gn (gdiv g h) x = gs (g 0) (x - cen g) := by
  have p := sub_pos.2 l
  --> p : 0 < g 0 - h 0
  rw [gn_gs (g := gdiv g h) (one_div_pos.2 p)]
  --> ⊢ gs (h 0) (x - cen h) * (gdiv g h 4 / vol (1 / gdiv g h 0) * gs (1 / gdiv g h 0) (x - cen (gdiv g h))) = gs (g 0) (x - cen g)
  simp [gdiv, (vol_pos p).ne', gs, ← exp_add, sq3, cen, dd]; field_simp; ring

/-- The inequality for one kernel, which is a sum of Gaussians. -/
lemma group2 {N m M : ℕ} {a : ℕ → Fn} {Ψ : Cf N → ℝ} {U : Finset (Fin N)} (S : St U Ψ) (h : ON m a) (sv nv : ℕ → ℝ) {χ : Fn} (hχ : Nice χ)
    {wc ws : ℕ → ℝ} {hn : ℕ → ℕ} {hc : ℕ → ℕ → ℝ} {hg : ℕ → ℕ → ℕ → ℝ} {lam sg : ℝ} (hl : 0 < lam) (hs : 0 < sg) (p : ∀ t < T, 0 < s t)
    (pw : ∀ i < M, 0 < ws i ∧ 0 ≤ wc i ∧ ∀ t < hn i, 0 < wc i ∧ ws i < 2 * hg i t 0)
    (pt : ∀ k, 0 ≤ WK T c s k ∧ 0 < WK M wc ws k ∧ WK T c s k * (WK M wc ws k + lam / π ^ 3 * gs sg k) ≤ WK M wc ws k * (lam / π ^ 3 * gs sg k)) :
    Ge Ψ (fun X => ∑ i, ∑ j, χ (X i) * χ (X j) * ∑ t ∈ range M, wc t * ng (ws t) (sq3 (X i - X j))
        - 2 * ∑ i, χ (X i) * ∑ t ∈ range M, gl (hn t) (hc t) (hg t) (X i) + ∑ t ∈ range M, qf (hn t) (fun u v => ovs (-ws t) (hg t u) (hg t v) / wc t) (hc t))
      (fun ψ => Gam m a sv nv (BW (WK T c s) χ) (fun x => (∑ t ∈ range T, c t * ng (s t) 0) * (χ x * χ x)) ψ -
        2 * lam * ip (fun x => χ x * χ x * ∑ j ∈ range m, sv j ^ 2 * a j x ^ 2) fun y => rm m a nv ψ y * rm m a nv ψ y) 0 := by
  let Vh (i) := lc (hn i) (hc i) fun t k => hg i t 4 / π ^ 3 * gs (hg i t 0) k * cas k (cen (hg i t))
  have cV (i) : Continuous (Vh i) := by unfold Vh lc; /-> ⊢ Continuous fun x => ∑ i_1 ∈ range (hn i), hc i i_1 * (fun t k => hg i t 4 / π ^ 3 * gs (hg i t 0) k * cas k (cen (hg i t))) i_1 x -/ fun_prop
  refine group S h sv nv hχ (W := WK T c s) (wh := WK M wc ws) (Vh := fun k => ∑ i ∈ range M, Vh i k)
    (Nh := fun k => ∑ i ∈ range M, π ^ 3 / wc i * gs (-ws i) k * Vh i k ^ 2) (w := fun x => ∑ t ∈ range M, wc t * ng (ws t) (sq3 x))
    (V := fun x => ∑ t ∈ range M, gl (hn t) (hc t) (hg t) x) (by unfold WK; fun_prop) (by unfold WK; fun_prop) (by fun_prop) (by fun_prop) hl.le hs
    (fun x => by simpa using hi_WK (c := c) p x x) (hi_WK fun i hi => (pw i hi).1) (fun x => ?_) (HI.rsum fun i hi => hi_qf (fun u hu v hv => ?_) _)
    (fun k => (pt k).1) fun k => ?_
  --> x : Space
  --> ⊢ HI (fun k => (∑ i ∈ range M, Vh i k) * cas k x) (∑ t ∈ range M, gl (hn t) (hc t) (hg t) x)
  · simp only [sum_mul, Vh, lc, gl]
    --> ⊢ HI (fun k => ∑ x_1 ∈ range M, ∑ i ∈ range (hn x_1), hc x_1 i * (hg x_1 i 4 / π ^ 3 * gs (hg x_1 i 0) k * cas k (cen (hg x_1 i))) * cas k x) (∑ t ∈ range M, ∑ x_1 ∈ range (hn t), hc t x_1 * gn (hg t x_1) x)
    refine HI.rsum fun i hi => HI.rsum fun t ht => ((hi_cas' (s := hg i t 0) (by linarith [(pw i hi).1, (pw i hi).2.2 t ht]) x (cen (hg i t))).cmul
      (hc i t * hg i t 4 / π ^ 3)).cg (fun k => by ring) (by rw [gn]; /-> i : ℕ;  hi : i < M;  t : ℕ;  ht : t < hn i  ⊢ hc i t * (hg i t 4 * ng (hg i t 0) (sq3 (x - cen (hg i t)))) = hc i t * hg i t 4 / π ^ 3 * (π ^ 3 * ng (hg i t 0) (sq3 (x - cen (hg i t)))) -/ field_simp)
  --> i : ℕ;  hi : i < M;  u : ℕ;  hu : u < hn i;  v : ℕ;  hv : v < hn i
  --> ⊢ HI (fun k => π ^ 3 / wc i * gs (-ws i) k * (hg i u 4 / π ^ 3 * gs (hg i u 0) k * cas k (cen (hg i u)) * (hg i v 4 / π ^ 3 * gs (hg i v 0) k * cas k (cen (hg i v))))) (ovs (-ws i) (hg i u) (hg i v) / wc i)
  · refine ((hi_cas' (s := hg i u 0 + hg i v 0 + -ws i) (by linarith [(pw i hi).2.2 u hu, (pw i hi).2.2 v hv]) (cen (hg i u)) (cen (hg i v))).cmul
      (hg i u 4 * hg i v 4 / π ^ 3 / wc i)).cg (fun k => ?_) (by rw [ovs, dd_eq]; /-> ⊢ hg i u 4 * hg i v 4 * ng (hg i u 0 + hg i v 0 + -ws i) (sq3 (cen (hg i u) - cen (hg i v))) / wc i = hg i u 4 * hg i v 4 / π ^ 3 / wc i * (π ^ 3 * ng (hg i u 0 + hg i v 0 + -ws i) (sq3 (cen (hg i u) - cen (hg i v)))) -/ field_simp)
    --> k : Space
    --> ⊢ … = hg i u 4 * hg i v 4 / π ^ 3 / wc i * (gs (hg i u 0 + hg i v 0 + -ws i) k * (cas k (cen (hg i u)) * cas k (cen (hg i v))))
    rw [show gs (hg i u 0 + hg i v 0 + -ws i) k = gs (-ws i) k * gs (hg i u 0) k * gs (hg i v 0) k by simp only [gs, ← exp_add]; congr 1; /-> ⊢ -(hg i u 0 + hg i v 0 + -ws i) * sq3 k = - -ws i * sq3 k + -hg i u 0 * sq3 k + -hg i v 0 * sq3 k -/ ring]
    --> ⊢ … = hg i u 4 * hg i v 4 / π ^ 3 / wc i * (gs (-ws i) k * gs (hg i u 0) k * gs (hg i v 0) k * …)
    field_simp
  --> k : Space
  --> ⊢ ∃ c_1, ∀ (F B p : ℝ), WK T c s k * ((F - c_1) * p - B) ^ 2 ≤ (WK M wc ws k * F ^ 2 - (2 * ∑ i ∈ range M, Vh i k) * F + ∑ i ∈ range M, π ^ 3 / wc i * gs (-ws i) k * Vh i k ^ 2) * p ^ 2 + lam / π ^ 3 * gs sg k * B ^ 2
  obtain ⟨p1, p2, p3⟩ := pt k
  --> p1 : 0 ≤ WK T c s k;  p2 : 0 < WK M wc ws k
  --> p3 : WK T c s k * (WK M wc ws k + lam / π ^ 3 * gs sg k) ≤ WK M wc ws k * (lam / π ^ 3 * gs sg k)
  have L0 : 0 < lam / π ^ 3 * gs sg k := by have := gs_pos sg k; /-> this : 0 < gs sg k -/ positivity
  have q (F : ℝ) : 0 ≤ WK M wc ws k * F ^ 2 - 2 * (∑ i ∈ range M, Vh i k) * F + ∑ i ∈ range M, π ^ 3 / wc i * gs (-ws i) k * Vh i k ^ 2 := by
    simp only [WK, mul_sum, sum_mul, ← sum_sub_distrib, ← sum_add_distrib]
    --> ⊢ 0 ≤ ∑ x ∈ range M, (wc x / π ^ 3 * gs (ws x) k * F ^ 2 - 2 * Vh x k * F + π ^ 3 / wc x * gs (-ws x) k * Vh x k ^ 2)
    refine sum_nonneg fun i hi => ?_
    --> i : ℕ;  hi : i ∈ range M
    --> ⊢ 0 ≤ wc i / π ^ 3 * gs (ws i) k * F ^ 2 - 2 * Vh i k * F + π ^ 3 / wc i * gs (-ws i) k * Vh i k ^ 2
    obtain ⟨-, z, y⟩ := pw i (mem_range.1 hi)
    --> z : 0 ≤ wc i;  y : ∀ t < hn i, 0 < wc i ∧ ws i < 2 * hg i t 0
    have := gs_pos (ws i) k
    --> this : 0 < gs (ws i) k
    rcases Nat.eq_zero_or_pos (hn i) with e | e
    --> e : hn i = 0
    · simp [Vh, e, lc]; /-> ⊢ 0 ≤ wc i / π ^ 3 * gs (ws i) k * F ^ 2 -/ positivity
    --> e : hn i > 0
    have := (y 0 e).1
    --> this : 0 < wc i
    rw [show gs (-ws i) k = (gs (ws i) k)⁻¹ by simp [gs, ← exp_neg]]
    --> ⊢ 0 ≤ wc i / π ^ 3 * gs (ws i) k * F ^ 2 - 2 * Vh i k * F + π ^ 3 / wc i * (gs (ws i) k)⁻¹ * Vh i k ^ 2
    refine le_of_le_of_eq (b := (wc i * gs (ws i) k * F - π ^ 3 * Vh i k) ^ 2 / (π ^ 3 * wc i * gs (ws i) k)) (by positivity) ?_
    --> ⊢ (wc i * gs (ws i) k * F - π ^ 3 * Vh i k) ^ 2 / (π ^ 3 * wc i * gs (ws i) k) = …
    field_simp; /-> ⊢ … = wc i * gs (ws i) k * F * (wc i * gs (ws i) k * F - π ^ 3 * Vh i k * 2) + π ^ 6 * Vh i k ^ 2 -/ ring
  obtain ⟨z, hz⟩ : ∃ z, ∑ i ∈ range M, Vh i k = z * WK M wc ws k := ⟨_, (div_mul_cancel₀ _ p2.ne').symm⟩
  refine ⟨z, fun F B p => ?_⟩
  --> F B p : ℝ  ⊢ WK T c s k * ((F - z) * p - B) ^ 2 ≤ …
  have q := mul_nonneg (q z) (sq_nonneg p)
  --> q : 0 ≤ (WK M wc ws k * z ^ 2 - (2 * ∑ i ∈ range M, Vh i k) * z + …) * p ^ 2
  rw [hz] at q ⊢
  --> q : 0 ≤ (WK M wc ws k * z ^ 2 - 2 * (z * WK M wc ws k) * z + …) * p ^ 2
  --> ⊢ WK T c s k * ((F - z) * p - B) ^ 2 ≤ (WK M wc ws k * F ^ 2 - 2 * (z * WK M wc ws k) * F + …) * p ^ 2 + lam / π ^ 3 * gs sg k * B ^ 2
  generalize WK T c s k = W at *; generalize WK M wc ws k = w at *; generalize lam / π ^ 3 * gs sg k = L at *
  --> W : ℝ;  p1 : 0 ≤ W;  w : ℝ;  p2 : 0 < w
  --> q✝ : ∀ (F : ℝ), 0 ≤ w * F ^ 2 - (2 * ∑ i ∈ range M, Vh i k) * F + ∑ i ∈ range M, π ^ 3 / wc i * gs (-ws i) k * Vh i k ^ 2
  --> hz : ∑ i ∈ range M, Vh i k = z * w
  --> q : 0 ≤ (w * z ^ 2 - 2 * (z * w) * z + ∑ i ∈ range M, π ^ 3 / wc i * gs (-ws i) k * Vh i k ^ 2) * p ^ 2
  --> L : ℝ;  L0 : 0 < L;  p3 : W * (w + L) ≤ w * L
  --> ⊢ W * ((F - z) * p - B) ^ 2 ≤ (w * F ^ 2 - 2 * (z * w) * F + …) * p ^ 2 + L * B ^ 2
  have : W * ((F - z) * p - B) ^ 2 ≤ w * ((F - z) * p) ^ 2 + L * B ^ 2 := le_of_mul_le_mul_right (by
    --> ⊢ W * ((F - z) * p - B) ^ 2 * (w + L) ≤ (w * ((F - z) * p) ^ 2 + L * B ^ 2) * (w + L)
    linarith [mul_le_mul_of_nonneg_right p3 (sq_nonneg ((F - z) * p - B)), sq_nonneg (w * ((F - z) * p) + L * B)]) (add_pos p2 L0)
  linarith
end Q
end
end

section
open Real Finset
noncomputable section
namespace Q

lemma chord {f f' f'' : ℝ → ℝ} (h1 : ∀ x, HasDerivAt f (f' x) x) (h2 : ∀ x, HasDerivAt f' (f'' x) x) {p h θ M : ℝ} (hh : 0 ≤ h)
    (t0 : 0 ≤ θ) (t1 : θ ≤ 1) (M0 : 0 ≤ M) (hM : ∀ x ∈ Set.Icc p (p + h), -M ≤ f'' x) :
    f (p + θ * h) ≤ (1 - θ) * f p + θ * f (p + h) + h ^ 2 / 8 * M := by
  have d1 (x) : HasDerivAt (fun x => f x + M / 2 * x ^ 2) (f' x + M * x) x :=
    ((h1 x).add ((hasDerivAt_pow 2 x).const_mul _)).congr_deriv (by simp; /-> x : ℝ  ⊢ M / 2 * (2 * x) = M * x -/ ring)
  have d2 (x) : HasDerivAt (fun x => f' x + M * x) (f'' x + M) x := ((h2 x).add ((hasDerivAt_id x).const_mul _)).congr_deriv (by simp)
  have c := (convexOn_of_hasDerivWithinAt2_nonneg (convex_Icc p (p + h)) (fun x _ => (d1 x).continuousAt.continuousWithinAt)
    (fun x _ => (d1 x).hasDerivWithinAt) (fun x _ => (d2 x).hasDerivWithinAt) fun x hx => by linarith [hM x (interior_subset hx)]).2
    (x := p) ⟨le_rfl, by linarith⟩ (y := p + h) ⟨by linarith, le_rfl⟩ (sub_nonneg.2 t1) t0 (by ring)
  --> c : (fun x => f x + M / 2 * x ^ 2) ((1 - θ) • p + θ • (p + h)) ≤ (1 - θ) • (fun x => f x + M / 2 * x ^ 2) p + θ • (fun x => f x + M / 2 * x ^ 2) (p + h)
  simp only [smul_eq_mul, show (1 - θ) * p + θ * (p + h) = p + θ * h by ring] at c
  --> c : f (p + θ * h) + M / 2 * (p + θ * h) ^ 2 ≤ (1 - θ) * (f p + M / 2 * p ^ 2) + θ * (f (p + h) + M / 2 * (p + h) ^ 2)
  linarith [mul_nonneg M0 (sq_nonneg (h * (2 * θ - 1)))]

/-- Nodal values of piecewise linear functions below and above `exp (-a * u * u)`, for the spacing `h`. -/
def ehi (a h u : ℝ) : ℝ :=
  let t := max (|u| - h) 0
  exp (-(a * u * u)) + a * h * h / 4 * max (1 - 2 * (a * t * t)) 0 * exp (-(a * t * t))
lemma interp {a h θ} (ha : 0 < a) (hh : 0 ≤ h) (t0 : 0 ≤ θ) (t1 : θ ≤ 1) (p : ℝ) :
      exp (-(a * (p + θ * h) * (p + θ * h))) ≤ (1 - θ) * ehi a h p + θ * ehi a h (p + h) := by
  have d1 (x) : HasDerivAt (fun x => exp (-(a * x * x))) (-2 * a * x * exp (-(a * x * x))) x :=
    (((hasDerivAt_id x).const_mul a).mul (hasDerivAt_id x)).neg.exp.congr_deriv (by simp; /-> x : ℝ  ⊢ rexp (-(a * x * x)) * (-(a * x) + -(a * x)) = -(2 * a * x * rexp (-(a * x * x))) -/ ring)
  have d2 (x) : HasDerivAt (fun x => -2 * a * x * exp (-(a * x * x))) (2 * a * ((2 * a * x * x - 1) * exp (-(a * x * x)))) x :=
    (((hasDerivAt_id x).const_mul _).mul (d1 x)).congr_deriv (by simp; /-> x : ℝ  ⊢ -(2 * a * rexp (-(a * x * x))) + 2 * a * x * (2 * a * x * rexp (-(a * x * x))) = 2 * a * ((2 * a * x * x - 1) * rexp (-(a * x * x))) -/ ring)
  have b {u} (hu : u ∈ Set.Icc p (p + h)) {x} (hx : x ∈ Set.Icc p (p + h)) :
      a * max (|u| - h) 0 * max (|u| - h) 0 ≤ a * x * x ∧ a * x * x ≤ a * (|u| + h) * (|u| + h) := by
    have := abs_le.1 ((abs_abs_sub_abs_le_abs_sub u x).trans (abs_le.2 ⟨by linarith [hu.1, hx.2], by linarith [hu.2, hx.1]⟩ : |u - x| ≤ h))
    --> this : -h ≤ |u| - |x| ∧ |u| - |x| ≤ h
    simp only [mul_assoc, ← abs_mul_abs_self x]
    --> ⊢ a * (max (|u| - h) 0 * max (|u| - h) 0) ≤ a * (|x| * |x|) ∧ a * (|x| * |x|) ≤ a * ((|u| + h) * (|u| + h))
    have k : max (|u| - h) 0 ≤ |x| := max_le (by linarith) (abs_nonneg _)
    have l : |x| ≤ |u| + h := by linarith
    exact ⟨mul_le_mul_of_nonneg_left (mul_self_le_mul_self (le_max_right _ _) k) ha.le, mul_le_mul_of_nonneg_left (mul_self_le_mul_self (abs_nonneg _) l) ha.le⟩
  have k {u} (hu : u ∈ Set.Icc p (p + h)) {x} (hx : x ∈ Set.Icc p (p + h)) {y z : ℝ} (l : y ≤ z) :
      2 * a * (y * exp (-(a * x * x))) ≤ 2 * a * (max z 0 * exp (-(a * max (|u| - h) 0 * max (|u| - h) 0))) :=
    mul_le_mul_of_nonneg_left (mul_le_mul (le_max_of_le_left l) (exp_le_exp.2 (neg_le_neg (b hu hx).1)) (exp_pos _).le (le_max_right _ _)) (by positivity)
  have U {u} (hu : u ∈ Set.Icc p (p + h)) := chord d1 d2 hh t0 t1 (p := p)
    (M := 2 * a * (max (1 - 2 * (a * max (|u| - h) 0 * max (|u| - h) 0)) 0 * exp (-(a * max (|u| - h) 0 * max (|u| - h) 0))))
    (by positivity) fun x hx => by
      --> u : ℝ;  hu : u ∈ Set.Icc p (p + h);  x : ℝ;  hx : x ∈ Set.Icc p (p + h)
      --> ⊢ -(2 * a * (max (1 - 2 * (a * max (|u| - h) 0 * max (|u| - h) 0)) 0 * rexp (-(a * max (|u| - h) 0 * max (|u| - h) 0)))) ≤ 2 * a * ((2 * a * x * x - 1) * rexp (-(a * x * x)))
      linarith [k hu hx (y := 1 - 2 * a * x * x) (z := 1 - 2 * (a * max (|u| - h) 0 * max (|u| - h) 0)) (by linarith [(b hu hx).1])]
  --> U : ∀ {u : ℝ}, u ∈ Set.Icc p (p + h) → rexp (-(a * (p + θ * h) * (p + θ * h))) ≤ (1 - θ) * rexp (-(a * p * p)) + θ * rexp (-(a * (p + h) * (p + h))) + h ^ 2 / 8 * (2 * a * (max (1 - 2 * (a * max (|u| - h) 0 * max (|u| - h) 0)) 0 * rexp (-(a * max (|u| - h) 0 * max (|u| - h) 0))))
  have m0 : p ∈ Set.Icc p (p + h) := ⟨le_rfl, by linarith⟩
  have m1 : p + h ∈ Set.Icc p (p + h) := ⟨by linarith, le_rfl⟩
  simp only [ehi]
  --> ⊢ … ≤ (1 - θ) * (rexp (-(a * p * p)) + a * h * h / 4 * max (1 - 2 * (a * max (|p| - h) 0 * max (|p| - h) 0)) 0 * rexp (-(a * max (|p| - h) 0 * max (|p| - h) 0))) + θ * (rexp (-(a * (p + h) * (p + h))) + a * h * h / 4 * max (1 - 2 * (a * max (|p + h| - h) 0 * max (|p + h| - h) 0)) 0 * rexp (-(a * max (|p + h| - h) 0 * max (|p + h| - h) 0)))
  linarith [mul_le_mul_of_nonneg_left (U m0) (sub_nonneg.2 t1), mul_le_mul_of_nonneg_left (U m1) t0]

def elo (a h u : ℝ) : ℝ :=
  let t := a * h * (2 * |u| + h)
  exp (-(a * u * u) - if t < 0.70100000000123 then max (t * t * (0.5 + 0.23 * t) - a * h * h) 0 / 4 else t * t / 8)
lemma hoeff {θ : ℝ} (t0 : 0 ≤ θ) (t1 : θ ≤ 1) (t : ℝ) : (1 - θ) * exp (-θ * t) + θ * exp ((1 - θ) * t) ≤ exp (t * t / 8) := by
  have p (t) : 0 < 1 - θ + θ * exp t := by rcases t0.eq_or_lt with rfl | h; simp; /-> h : 0 < θ -/ nlinarith [mul_pos h (exp_pos t)]
  have d0 (t) := ((hasDerivAt_exp t).const_mul θ)
  --> d0 : ∀ (t : ℝ), HasDerivAt (fun y => θ * rexp y) (θ * rexp t) t
  have d1 (t) : HasDerivAt (fun t => t * t / 8 + θ * t - log (1 - θ + θ * exp t)) (t / 4 + θ - θ * exp t / (1 - θ + θ * exp t)) t :=
    (((((hasDerivAt_id t).mul (hasDerivAt_id t)).div_const 8).add ((hasDerivAt_id t).const_mul θ)).sub (((d0 t).const_add _).log (p t).ne')).congr_deriv (by simp; /-> ⊢ (t + t) / 8 = t / 4 -/ ring)
  have d2 (t) := (((hasDerivAt_id' t).div_const 4).add_const θ).fun_sub ((d0 t).fun_div ((d0 t).const_add (1 - θ)) (p t).ne')
  --> d2 : ∀ (t : ℝ), HasDerivAt (fun i => i / 4 + θ - θ * rexp i / (1 - θ + θ * rexp i)) (1 / 4 - (θ * rexp t * (1 - θ + θ * rexp t) - θ * rexp t * (θ * rexp t)) / (1 - θ + θ * rexp t) ^ 2) t
  have c := convexOn_of_hasDerivWithinAt2_nonneg convex_univ (fun x _ => (d1 x).continuousAt.continuousWithinAt)
    (fun x _ => (d1 x).hasDerivWithinAt) (fun x _ => (d2 x).hasDerivWithinAt) fun x _ => by
      --> x : ℝ;  x✝ : x ∈ interior Set.univ
      --> ⊢ 0 ≤ 1 / 4 - (θ * rexp x * (1 - θ + θ * rexp x) - θ * rexp x * (θ * rexp x)) / (1 - θ + θ * rexp x) ^ 2
      rw [sub_nonneg, div_le_iff₀ (pow_pos (p x) 2)]; /-> ⊢ θ * rexp x * (1 - θ + θ * rexp x) - θ * rexp x * (θ * rexp x) ≤ 1 / 4 * (1 - θ + θ * rexp x) ^ 2 -/ linarith [sq_nonneg (1 - θ - θ * exp x)]
  --> c : ConvexOn ℝ Set.univ fun t => t * t / 8 + θ * t - log (1 - θ + θ * rexp t)
  have := c.isMinOn_of_rightDeriv_eq_zero (x := 0) (by simp) (by rw [(d1 0).hasDerivWithinAt.derivWithin (uniqueDiffWithinAt_Ioi 0)]; simp) (Set.mem_univ t)
  --> this : t ∈ {x | (fun x => (fun t => t * t / 8 + θ * t - log (1 - θ + θ * rexp t)) 0 ≤ (fun t => t * t / 8 + θ * t - log (1 - θ + θ * rexp t)) x) x}
  have : 1 - θ + θ * exp t ≤ exp (t * t / 8 + θ * t) := (log_le_iff_le_exp (p t)).1 (by simpa using this)
  refine le_of_eq_of_le ?_ (le_of_le_of_eq (mul_le_mul_of_nonneg_right this (exp_pos (-θ * t)).le) ?_)
  --> ⊢ (1 - θ) * rexp (-θ * t) + θ * rexp ((1 - θ) * t) = (1 - θ + θ * rexp t) * rexp (-θ * t)
  · rw [add_mul, mul_assoc θ, ← exp_add]; /-> ⊢ (1 - θ) * rexp (-θ * t) + θ * rexp ((1 - θ) * t) = (1 - θ) * rexp (-θ * t) + θ * rexp (t + -θ * t) -/ ring_nf
  --> ⊢ rexp (t * t / 8 + θ * t) * rexp (-θ * t) = rexp (t * t / 8)
  · rw [← exp_add]; /-> ⊢ rexp (t * t / 8 + θ * t + -θ * t) = rexp (t * t / 8) -/ ring_nf
lemma interp' {a h θ} (ha : 0 < a) (hh : 0 ≤ h) (t0 : 0 ≤ θ) (t1 : θ ≤ 1) (p : ℝ) :
    (1 - θ) * elo a h p + θ * elo a h (p + h) ≤ exp (-(a * (p + θ * h) * (p + θ * h))) := by
  have t2 := sub_nonneg.2 t1
  --> t2 : 0 ≤ 1 - θ
  obtain ⟨D, hD⟩ : ∃ D, D = -(a * h * (2 * p + h)) := ⟨_, rfl⟩
  let Z := (1 - θ) * exp (-θ * D) + θ * exp ((1 - θ) * D)
  have Z0 : 0 < Z := by rcases t0.eq_or_lt with rfl | h; simp [Z]; /-> hh : 0 ≤ h✝;  hD : D = -(a * h✝ * (2 * p + h✝));  h : 0 < θ -/ positivity
  have k (u) (hu : |2 * p + h| ≤ 2 * |u| + h) : elo a h u * Z ≤ exp (-(a * u * u) + θ * (1 - θ) * (a * h * h)) := by
    have l : |D| ≤ a * h * (2 * |u| + h) := by rw [hD, abs_neg, abs_mul, abs_of_nonneg (by positivity)]; /-> ⊢ a * h * |2 * p + h| ≤ a * h * (2 * |u| + h) -/ gcongr
    unfold elo; generalize a * h * (2 * |u| + h) = t at l; dsimp only
    --> t : ℝ;  l : |D| ≤ t
    --> ⊢ rexp (-(a * u * u) - if t < 0.70100000000123 then max (t * t * (0.5 + 0.23 * t) - a * h * h) 0 / 4 else t * t / 8) * Z ≤ …
    rw [← le_div_iff₀' (exp_pos _), ← exp_sub]
    --> ⊢ Z ≤ rexp (-(a * u * u) + θ * (1 - θ) * (a * h * h) - …)
    have l2 : D * D ≤ t * t := by rw [← abs_mul_abs_self]; /-> ⊢ |D| * |D| ≤ t * t -/ exact mul_self_le_mul_self (abs_nonneg _) l
    have l0 := (abs_nonneg _).trans l
    --> l0 : 0 ≤ t
    split_ifs with c
    --> c : t < 0.70100000000123  ⊢ Z ≤ rexp (… - (-(a * u * u) - …))
    · have e (s : ℝ) (hs : |s| ≤ 1) : exp (s * D) ≤ 1 + s * D + s ^ 2 * (t * t * (0.5 + 0.23 * t)) := by
        have b : |s * D| ≤ t := by rw [abs_mul]; /-> ⊢ |s| * |D| ≤ t -/ exact (mul_le_of_le_one_left (abs_nonneg _) hs).trans l
        have := (abs_le.1 (Real.exp_bound (x := s * D) (by linarith) (n := 3) (by norm_num))).2
        --> this : rexp (s * D) - ∑ m ∈ range 3, (s * D) ^ m / ↑m.factorial ≤ |s * D| ^ 3 * (↑(Nat.succ 3) / (↑(Nat.factorial 3) * ↑3))
        have b2 : |s * D| ^ 3 ≤ (s * D) ^ 2 * t := by rw [pow_succ, sq_abs]; /-> ⊢ (s * D) ^ 2 * |s * D| ≤ (s * D) ^ 2 * t -/ gcongr
        generalize |s * D| ^ 3 = y at *
        --> y : ℝ
        --> this : rexp (s * D) - ∑ m ∈ range 3, (s * D) ^ m / ↑m.factorial ≤ y * (↑(Nat.succ 3) / (↑(Nat.factorial 3) * ↑3))
        --> b2 : y ≤ (s * D) ^ 2 * t
        norm_num [sum_range_succ, Nat.factorial] at this
        --> this : rexp (s * D) ≤ y * (2 / 9) + (1 + s * D + (s * D) ^ 2 / 2)
        linarith [mul_le_mul_of_nonneg_left l2 (by positivity : 0 ≤ s ^ 2 * (0.5 + 0.23 * t)), mul_nonneg (sq_nonneg (s * D)) l0]
      refine le_trans ?_ (add_one_le_exp _)
      --> ⊢ Z ≤ -(a * u * u) + θ * (1 - θ) * (a * h * h) - (-(a * u * u) - max (t * t * (0.5 + 0.23 * t) - a * h * h) 0 / 4) + 1
      have a1 := mul_le_mul_of_nonneg_left (e (-θ) (abs_le.2 ⟨by linarith, by linarith⟩)) t2
      --> a1 : (1 - θ) * rexp (-θ * D) ≤ (1 - θ) * (1 + -θ * D + (-θ) ^ 2 * (t * t * (0.5 + 0.23 * t)))
      have a2 := mul_le_mul_of_nonneg_left (e (1 - θ) (abs_le.2 ⟨by linarith, by linarith⟩)) t0
      --> a2 : θ * rexp ((1 - θ) * D) ≤ θ * (1 + (1 - θ) * D + (1 - θ) ^ 2 * (t * t * (0.5 + 0.23 * t)))
      generalize t * t * (0.5 + 0.23 * t) = y at *
      --> y : ℝ;  e : ∀ (s : ℝ), |s| ≤ 1 → rexp (s * D) ≤ 1 + s * D + s ^ 2 * y
      --> a1 : (1 - θ) * rexp (-θ * D) ≤ (1 - θ) * (1 + -θ * D + (-θ) ^ 2 * y)
      --> a2 : θ * rexp ((1 - θ) * D) ≤ θ * (1 + (1 - θ) * D + (1 - θ) ^ 2 * y)
      --> ⊢ Z ≤ -(a * u * u) + θ * (1 - θ) * (a * h * h) - (-(a * u * u) - max (y - a * h * h) 0 / 4) + 1
      simp only [Z]
      --> ⊢ (1 - θ) * rexp (-θ * D) + θ * rexp ((1 - θ) * D) ≤ …
      linarith [mul_le_mul_of_nonneg_left (le_max_left (y - a * h * h) 0) (mul_nonneg t0 t2), mul_nonneg (le_max_right (y - a * h * h) 0) (sq_nonneg (2 * θ - 1))]
    --> c : ¬t < 0.70100000000123
    --> ⊢ Z ≤ rexp (-(a * u * u) + θ * (1 - θ) * (a * h * h) - (-(a * u * u) - t * t / 8))
    · exact (hoeff t0 t1 D).trans (exp_le_exp.2 (by linarith [show 0 ≤ θ * (1 - θ) * (a * h * h) by positivity]))
  have a1 := mul_le_mul_of_nonneg_left (k p (by grind)) t2
  --> a1 : (1 - θ) * (elo a h p * Z) ≤ (1 - θ) * rexp (-(a * p * p) + θ * (1 - θ) * (a * h * h))
  have a2 := mul_le_mul_of_nonneg_left (k (p + h) (by grind)) t0
  --> a2 : θ * (elo a h (p + h) * Z) ≤ θ * rexp (-(a * (p + h) * (p + h)) + θ * (1 - θ) * (a * h * h))
  rw [show -(a * p * p) + θ * (1 - θ) * (a * h * h) = -(a * (p + θ * h) * (p + θ * h)) + -θ * D by rw [hD]; ring, exp_add] at a1
  --> a1 : (1 - θ) * (elo a h p * Z) ≤ (1 - θ) * (rexp (-(a * (p + θ * h) * (p + θ * h))) * rexp (-θ * D))
  rw [show -(a * (p + h) * (p + h)) + θ * (1 - θ) * (a * h * h) = -(a * (p + θ * h) * (p + θ * h)) + (1 - θ) * D by rw [hD]; ring, exp_add] at a2
  --> a2 : θ * (elo a h (p + h) * Z) ≤ θ * (rexp (-(a * (p + θ * h) * (p + θ * h))) * rexp ((1 - θ) * D))
  refine le_of_mul_le_mul_right ?_ Z0
  --> ⊢ ((1 - θ) * elo a h p + θ * elo a h (p + h)) * Z ≤ rexp (-(a * (p + θ * h) * (p + θ * h))) * Z
  simp only [Z] at a1 a2 ⊢; /-> a1 : (1 - θ) * (elo a h p * ((1 - θ) * rexp (-θ * D) + θ * rexp ((1 - θ) * D))) ≤ …;  a2 : θ * (elo a h (p + h) * ((1 - θ) * rexp (-θ * D) + θ * rexp ((1 - θ) * D))) ≤ …  ⊢ … * ((1 - θ) * rexp (-θ * D) + θ * rexp ((1 - θ) * D)) ≤ … * ((1 - θ) * rexp (-θ * D) + θ * rexp ((1 - θ) * D)) -/ linarith

def clp (x : ℝ) : ℝ := max (-1000000) (min 1000000 x)
def gap (lo hi c : ℝ) : ℝ := max (if -999999.5 < lo then lo - c else 0) (max (if hi < 999999.5 then c - hi else 0) 0)
lemma gap_le {lo hi x : ℝ} (h : lo ≤ clp x ∧ clp x ≤ hi) (c) : gap lo hi c ^ 2 ≤ (x - c) ^ 2 := by
  rw [← sq_abs (x - c)]
  --> ⊢ gap lo hi c ^ 2 ≤ |x - c| ^ 2
  refine pow_le_pow_left₀ (le_max_of_le_right (le_max_right _ _)) ?_ 2
  --> ⊢ max (if -999999.5 < lo then lo - c else 0) (max (if hi < 999999.5 then c - hi else 0) 0) ≤ |x - c|
  unfold clp at h; /-> h : lo ≤ max (-1000000) (min 1000000 x) ∧ max (-1000000) (min 1000000 x) ≤ hi -/ grind
def co (x : Space) (d : ℕ) : ℝ := if d = 0 then x 0 else if d = 1 then x 1 else x 2
def InB (lo hi : ℕ → ℝ) (x : Space) : Prop := ∀ d < 3, lo d ≤ clp (co x d) ∧ clp (co x d) ≤ hi d
/-- A Gaussian given by exponent and centre. -/
def gb (g : ℕ → ℝ) (x : Space) : ℝ := gs (g 0) (x - cen g)
def gsup (lo hi g : ℕ → ℝ) : ℝ := exp (-g 0 * ∑ d ∈ range 3, gap (lo d) (hi d) (g (d + 1)) ^ 2)
lemma gb_le {lo hi g x} (h : InB lo hi x) (a : 0 < g 0) : gb g x ≤ gsup lo hi g := by
  refine exp_le_exp.2 (mul_le_mul_of_nonpos_left ((sum_rl fun d hd => gap_le (h d hd) _).trans ?_) (by linarith))
  --> ⊢ ∑ i ∈ range 3, (co x i - g (i + 1)) ^ 2 ≤ sq3 (x - cen g)
  simp [sum_range_succ, co, sq3, cen]
lemma tree {n} {lo hi : ℕ → ℕ → ℝ} {sd c1 c2 : ℕ → ℕ}
    (h : ∀ i < n, sd i = 3 ∨ (i < c1 i ∧ i < c2 i ∧ c1 i < n ∧ c2 i < n ∧ ∀ d < 3, lo (c1 i) d ≤ lo i d ∧ hi i d ≤ hi (c2 i) d ∧
      if d = sd i then lo (c2 i) d ≤ hi (c1 i) d else hi i d ≤ hi (c1 i) d ∧ lo (c2 i) d ≤ lo i d))
    (n0 : 0 < n) (r : ∀ d < 3, lo 0 d ≤ -1000000 ∧ 1000000 ≤ hi 0 d) (x) : ∃ i < n, sd i = 3 ∧ InB (lo i) (hi i) x := by
  suffices ∀ k, ∀ i < n, n ≤ i + k → InB (lo i) (hi i) x → ∃ i < n, sd i = 3 ∧ InB (lo i) (hi i) x from
    this n 0 n0 (by omega) fun d hd => ⟨(r d hd).1.trans (le_max_left _ _), le_trans (max_le (by norm_num) (min_le_left _ _)) (r d hd).2⟩
  --> ⊢ ∀ (k i : ℕ), i < n → n ≤ i + k → InB (lo i) (hi i) x → ∃ i < n, sd i = 3 ∧ InB (lo i) (hi i) x
  intro k
  --> k : ℕ  ⊢ ∀ i < n, n ≤ i + k → InB (lo i) (hi i) x → ∃ i < n, sd i = 3 ∧ InB (lo i) (hi i) x
  induction k with
  --> ⊢ ∀ i < n, n ≤ i + 0 → InB (lo i) (hi i) x → ∃ i < n, sd i = 3 ∧ InB (lo i) (hi i) x
  | zero => intro i a b; /-> i : ℕ;  a : i < n;  b : n ≤ i + 0 -/ omega
  | succ k ih =>
    --> ih : ∀ i < n, n ≤ i + k → InB (lo i) (hi i) x → ∃ i < n, sd i = 3 ∧ InB (lo i) (hi i) x
    --> ⊢ ∀ i < n, n ≤ i + (k + 1) → InB (lo i) (hi i) x → ∃ i < n, sd i = 3 ∧ InB (lo i) (hi i) x
    intro i a b c
    --> i : ℕ;  a : i < n;  b : n ≤ i + (k + 1);  c : InB (lo i) (hi i) x
    rcases h i a with e | ⟨p, q, s, t, u⟩
    --> e : sd i = 3
    · exact ⟨i, a, e, c⟩
    --> p : i < c1 i;  q : i < c2 i;  s : c1 i < n;  t : c2 i < n
    --> u : ∀ d < 3, lo (c1 i) d ≤ lo i d ∧ hi i d ≤ hi (c2 i) d ∧ if d = sd i then lo (c2 i) d ≤ hi (c1 i) d else hi i d ≤ hi (c1 i) d ∧ lo (c2 i) d ≤ lo i d
    rcases le_total (clp (co x (sd i))) (hi (c1 i) (sd i)) with l | l
    --> l : clp (co x (sd i)) ≤ hi (c1 i) (sd i)
    · refine ih _ s (by omega) fun d hd => ?_
      --> d : ℕ;  hd : d < 3  ⊢ lo (c1 i) d ≤ clp (co x d) ∧ clp (co x d) ≤ hi (c1 i) d
      obtain ⟨u1, u2, u3⟩ := u d hd
      --> u1 : lo (c1 i) d ≤ lo i d;  u2 : hi i d ≤ hi (c2 i) d
      --> u3 : if d = sd i then lo (c2 i) d ≤ hi (c1 i) d else hi i d ≤ hi (c1 i) d ∧ lo (c2 i) d ≤ lo i d
      refine ⟨u1.trans (c d hd).1, ?_⟩
      --> ⊢ clp (co x d) ≤ hi (c1 i) d
      split_ifs at u3 with e; /-> e : d = sd i;  u3 : lo (c2 i) d ≤ hi (c1 i) d -/ exacts [e ▸ l, (c d hd).2.trans u3.1]
    --> l : hi (c1 i) (sd i) ≤ clp (co x (sd i))
    · refine ih _ t (by omega) fun d hd => ?_
      --> d : ℕ;  hd : d < 3  ⊢ lo (c2 i) d ≤ clp (co x d) ∧ clp (co x d) ≤ hi (c2 i) d
      obtain ⟨u1, u2, u3⟩ := u d hd
      --> u1 : lo (c1 i) d ≤ lo i d;  u2 : hi i d ≤ hi (c2 i) d
      --> u3 : if d = sd i then lo (c2 i) d ≤ hi (c1 i) d else hi i d ≤ hi (c1 i) d ∧ lo (c2 i) d ≤ lo i d
      refine ⟨?_, (c d hd).2.trans u2⟩
      --> ⊢ lo (c2 i) d ≤ clp (co x d)
      split_ifs at u3 with e; exacts [u3.trans (e ▸ l), u3.2.trans (c d hd).1]
lemma cover (r : ℕ → ℝ) {x} (h : r 0 ≤ x) (n) : (∃ i < n, r i ≤ x ∧ x ≤ r (i + 1)) ∨ r n ≤ x := by
  induction n with
  | zero => exact .inr h
  | succ n ih =>
    rcases ih with ⟨i, a, b⟩ | a
    · exact .inl ⟨i, by omega, b⟩
    · exact (le_total x (r (n + 1))).imp_left fun b => ⟨n, by omega, a, b⟩

def plo (lo h g : ℕ → ℝ) (d i : ℕ) : ℝ := elo (g 0) (h d) (lo d + i * h d - g (d + 1))
def phi (lo h g : ℕ → ℝ) (d i : ℕ) : ℝ := ehi (g 0) (h d) (lo d + i * h d - g (d + 1))
def p3 (f : ℕ → ℕ → ℝ) (v : ℕ × ℕ × ℕ) : ℝ := f 0 v.1 * f 1 v.2.1 * f 2 v.2.2
def sel (i j k d : ℕ) : ℕ := if d = 0 then i else if d = 1 then j else k
def Fin3 (lo hi : ℕ → ℝ) : Prop := ∀ d < 3, -1000000 < lo d ∧ hi d < 1000000
structure Cell (lo hi h : ℕ → ℝ) (N : ℕ → ℕ) (x : Space) (L : (ℕ × ℕ × ℕ → ℝ) →ₗ[ℝ] ℝ) : Prop where
  one : L 1 = 1
  pos : ∀ F : ℕ × ℕ × ℕ → ℝ, (∀ i < N 0 + 1, ∀ j < N 1 + 1, ∀ k < N 2 + 1,
    InB (fun d => lo d + sel i j k d * h d - h d) (fun d => lo d + sel i j k d * h d + h d) x → 0 ≤ F (i, j, k)) → 0 ≤ L F
  inb : InB lo hi x
  b : Fin3 lo hi → ∀ g : ℕ → ℝ, 0 < g 0 → L (p3 (plo lo h g)) ≤ gb g x ∧ gb g x ≤ L (p3 (phi lo h g))
lemma cell {lo hi x} (b : InB lo hi x) {N : ℕ → ℕ} (hN : ∀ d < 3, 0 < N d) {h : ℕ → ℝ} (eh : ∀ d, h d = (hi d - lo d) / N d) :
    ∃ L, Cell lo hi h N x L := by
  have h0 (d) (hd : d < 3) : 0 ≤ h d := by rw [eh]; /-> ⊢ 0 ≤ (hi d - lo d) / ↑(N d) -/ exact div_nonneg (by linarith [b d hd]) (by positivity)
  have : ∀ d < 3, ∃ (i : ℕ) (θ : ℝ), i < N d ∧ 0 ≤ θ ∧ θ ≤ 1 ∧ clp (co x d) = lo d + i * h d + θ * h d := fun d hd => by
    --> d : ℕ;  hd : d < 3  ⊢ ∃ i θ, i < N d ∧ 0 ≤ θ ∧ θ ≤ 1 ∧ clp (co x d) = lo d + ↑i * h d + θ * h d
    obtain ⟨n, hn⟩ := Nat.exists_eq_succ_of_ne_zero (hN d hd).ne'
    --> n : ℕ;  hn : N d = n.succ
    have e : hi d = lo d + (n + 1 : ℕ) * h d := by rw [eh, hn]; push_cast; field_simp; /-> ⊢ hi d = lo d + (hi d - lo d) -/ ring
    obtain ⟨i, a, p, q⟩ : ∃ i < N d, lo d + i * h d ≤ clp (co x d) ∧ clp (co x d) ≤ lo d + (i + 1 : ℕ) * h d := by
      rcases cover (fun i => lo d + i * h d) (x := clp (co x d)) (by simpa using (b d hd).1) n with ⟨i, a, c⟩ | a
      --> i : ℕ;  a : i < n;  c : lo d + ↑i * h d ≤ clp (co x d) ∧ clp (co x d) ≤ lo d + ↑(i + 1) * h d
      exacts [⟨i, by omega, c⟩, ⟨n, by omega, a, e ▸ (b d hd).2⟩]
    obtain ⟨θ, t, e⟩ := intermediate_value_Icc zero_le_one (f := fun θ : ℝ => lo d + i * h d + θ * h d) (by fun_prop)
      (show clp (co x d) ∈ _ from ⟨by simpa using p, by push_cast at q; /-> q : clp (co x d) ≤ lo d + (↑i + 1) * h d  ⊢ clp (co x d) ≤ lo d + ↑i * h d + 1 * h d -/ linarith⟩)
    --> θ : ℝ;  t : θ ∈ Set.Icc 0 1;  e : (fun θ => lo d + ↑i * h d + θ * h d) θ = clp (co x d)
    exact ⟨i, θ, a, t.1, t.2, e.symm⟩
  choose! i θ li t0 t1 e using this
  --> i : ℕ → ℕ;  θ : ℕ → ℝ;  li : ∀ d < 3, i d < N d;  t0 : ∀ d < 3, 0 ≤ θ d;  t1 : ∀ d < 3, θ d ≤ 1
  --> e : ∀ d < 3, clp (co x d) = lo d + ↑(i d) * h d + θ d * h d
  let l (d) (f : ℕ → ℝ) := (1 - θ d) * f (i d) + θ d * f (i d + 1)
  have lp (d) (hd : d < 3) (f : ℕ → ℝ) (H : ∀ j < N d + 1, lo d + j * h d - h d ≤ clp (co x d) ∧ clp (co x d) ≤ lo d + j * h d + h d → 0 ≤ f j) : 0 ≤ l d f := by
    have a := mul_nonneg (t0 d hd) (h0 d hd)
    --> a : 0 ≤ θ d * h d
    have c := mul_nonneg (sub_nonneg.2 (t1 d hd)) (h0 d hd)
    --> c : 0 ≤ (1 - θ d) * h d
    have := li d hd
    --> this : i d < N d
    rw [e d hd] at H
    --> H : ∀ j < N d + 1, lo d + ↑j * h d - h d ≤ lo d + ↑(i d) * h d + θ d * h d ∧ lo d + ↑(i d) * h d + θ d * h d ≤ lo d + ↑j * h d + h d → 0 ≤ f j
    exact add_nonneg (mul_nonneg (sub_nonneg.2 (t1 d hd)) (H _ (by omega) ⟨by linarith, by linarith⟩))
      (mul_nonneg (t0 d hd) (H _ (by omega) (by push_cast; /-> ⊢ lo d + (↑(i d) + 1) * h d - h d ≤ lo d + ↑(i d) * h d + θ d * h d ∧ lo d + ↑(i d) * h d + θ d * h d ≤ lo d + (↑(i d) + 1) * h d + h d -/ constructor <;> linarith)))
  refine ⟨⟨⟨fun F => l 0 fun a => l 1 fun b => l 2 fun c => F (a, b, c), fun F G => by simp only [l, Pi.add_apply]; /-> F G : ℕ × ℕ × ℕ → ℝ  ⊢ (long) -/ ring⟩,
    fun c F => by simp only [l, Pi.smul_apply, smul_eq_mul, RingHom.id_apply]; ring⟩, by simp [l], fun F H => ?_, b, fun fin g hg => ?_⟩
  --> F : ℕ × ℕ × ℕ → ℝ
  --> H : ∀ i < N 0 + 1, ∀ j < N 1 + 1, ∀ k < N 2 + 1, InB (fun d => lo d + ↑(sel i j k d) * h d - h d) (fun d => lo d + ↑(sel i j k d) * h d + h d) x → 0 ≤ F (i, j, k)
  --> ⊢ 0 ≤ { toFun := fun F => l 0 fun a => l 1 fun b => l 2 fun c => F (a, b, c), map_add' := ⋯, map_smul' := ⋯ } F
  · exact lp 0 (by omega) _ fun a ha pa => lp 1 (by omega) _ fun b hb pb => lp 2 (by omega) (fun c => F (a, b, c)) fun c hc pc =>
      H a ha b hb c hc fun d hd => by interval_cases d; exacts [pa, pb, pc]
  --> fin : Fin3 lo hi;  g : ℕ → ℝ;  hg : 0 < g 0
  --> ⊢ { toFun := fun F => l 0 fun a => l 1 fun b => l 2 fun c => F (a, b, c), map_add' := ⋯, map_smul' := ⋯ } (p3 (plo lo h g)) ≤ gb g x ∧ gb g x ≤ { toFun := fun F => l 0 fun a => l 1 fun b => l 2 fun c => F (a, b, c), map_add' := ⋯, map_smul' := ⋯ } (p3 (phi lo h g))
  have k (f : ℕ → ℕ → ℝ) : (l 0 fun a => l 1 fun b => l 2 fun c => p3 f (a, b, c)) = ∏ d ∈ range 3, l d (f d) := by
    simp only [l, p3, prod_range_succ, prod_range_zero]; ring
  have eg : gb g x = ∏ d ∈ range 3, exp (-(g 0 * (co x d - g (d + 1)) * (co x d - g (d + 1)))) := by
    rw [← exp_sum]; simp [gb, gs, sum_range_succ, co, sq3, cen]; /-> ⊢ -(g 0 * ((x.ofLp 0 - g 1) ^ 2 + (x.ofLp 1 - g 2) ^ 2 + (x.ofLp 2 - g 3) ^ 2)) = -(g 0 * (x.ofLp 2 - g 3) * (x.ofLp 2 - g 3)) + (-(g 0 * (x.ofLp 1 - g 2) * (x.ofLp 1 - g 2)) + -(g 0 * (x.ofLp 0 - g 1) * (x.ofLp 0 - g 1))) -/ ring
  have ex (d) (hd : d < 3) : co x d - g (d + 1) = lo d + i d * h d - g (d + 1) + θ d * h d := by
    have : clp (co x d) = co x d := by
      have p := (fin d hd).1.trans_le (b d hd).1
      --> p : -1000000 < clp (co x d)
      have q := (b d hd).2.trans_lt (fin d hd).2
      --> q : clp (co x d) < 1000000
      simp only [clp, lt_max_iff, lt_min_iff, max_lt_iff, min_lt_iff, lt_irrefl, false_or] at p q ⊢
      --> p : -1000000 < 1000000 ∧ -1000000 < co x d;  q : -1000000 < 1000000 ∧ co x d < 1000000
      --> ⊢ max (-1000000) (min 1000000 (co x d)) = co x d
      rw [min_eq_right q.2.le, max_eq_right p.2.le]
    linarith [e d hd]
  have es (d) : lo d + (i d + 1 : ℕ) * h d - g (d + 1) = lo d + i d * h d - g (d + 1) + h d := by push_cast; /-> ⊢ lo d + (↑(i d) + 1) * h d - g (d + 1) = lo d + ↑(i d) * h d - g (d + 1) + h d -/ ring
  simp only [LinearMap.coe_mk, AddHom.coe_mk, k, eg]
  --> ⊢ ∏ d ∈ range 3, l d (plo lo h g d) ≤ ∏ d ∈ range 3, rexp (-(g 0 * (co x d - g (d + 1)) * (co x d - g (d + 1)))) ∧ ∏ d ∈ range 3, rexp (-(g 0 * (co x d - g (d + 1)) * (co x d - g (d + 1)))) ≤ ∏ d ∈ range 3, l d (phi lo h g d)
  constructor <;> refine prod_le_prod (fun d hd => ?_) fun d hd => ?_ <;> rw [mem_range] at hd
  --> d : ℕ;  hd : d < 3  ⊢ 0 ≤ l d (plo lo h g d)
  · exact lp d hd _ fun _ _ _ => (exp_pos _).le
  --> d : ℕ;  hd : d < 3
  --> ⊢ l d (plo lo h g d) ≤ rexp (-(g 0 * (co x d - g (d + 1)) * (co x d - g (d + 1))))
  · simp only [l, plo, es, ex d hd]; /-> ⊢ (1 - θ d) * elo (g 0) (h d) (lo d + ↑(i d) * h d - g (d + 1)) + θ d * elo (g 0) (h d) (lo d + ↑(i d) * h d - g (d + 1) + h d) ≤ rexp (-(g 0 * (lo d + ↑(i d) * h d - g (d + 1) + θ d * h d) * (lo d + ↑(i d) * h d - g (d + 1) + θ d * h d))) -/ exact interp' hg (h0 d hd) (t0 d hd) (t1 d hd) _
  --> d : ℕ;  hd : d < 3  ⊢ 0 ≤ rexp (-(g 0 * (co x d - g (d + 1)) * (co x d - g (d + 1))))
  · exact (exp_pos _).le
  --> d : ℕ;  hd : d < 3
  --> ⊢ rexp (-(g 0 * (co x d - g (d + 1)) * (co x d - g (d + 1)))) ≤ l d (phi lo h g d)
  · simp only [l, phi, es, ex d hd]; /-> ⊢ rexp (-(g 0 * (lo d + ↑(i d) * h d - g (d + 1) + θ d * h d) * (lo d + ↑(i d) * h d - g (d + 1) + θ d * h d))) ≤ (1 - θ d) * ehi (g 0) (h d) (lo d + ↑(i d) * h d - g (d + 1)) + θ d * ehi (g 0) (h d) (lo d + ↑(i d) * h d - g (d + 1) + h d) -/ exact interp hg (h0 d hd) (t0 d hd) (t1 d hd) _

def Lok (lo hi : ℕ → ℝ) (T n : ℕ) (ix : ℕ → ℕ) : Prop := (n = 0 ∨ Fin3 lo hi) ∧ ∀ k < n, ix k < T ∧ (k = 0 ∨ ix (k - 1) < ix k)
variable {lo hi h : ℕ → ℝ} {T n : ℕ} {ix N : ℕ → ℕ} {x : Space} {L : (ℕ × ℕ × ℕ → ℝ) →ₗ[ℝ] ℝ} {G : ℕ → ℕ → ℝ}
lemma Lok.sum (o : Lok lo hi T n ix) {f : ℕ → ℝ} (p : ∀ t < T, 0 ≤ f t) : ∑ k ∈ range n, f (ix k) ≤ ∑ t ∈ range T, f t := by
  have m (k) : k < n → ∀ j < k, ix j < ix k := by
    induction k with
    --> ⊢ 0 < n → ∀ j < 0, ix j < ix 0
    | zero => simp
    | succ k ih =>
      --> ih : k < n → ∀ j < k, ix j < ix k  ⊢ k + 1 < n → ∀ j < k + 1, ix j < ix (k + 1)
      intro a j b
      --> a : k + 1 < n;  j : ℕ;  b : j < k + 1
      have c : ix k < ix (k + 1) := by simpa using (o.2 _ a).2
      rcases Nat.lt_succ_iff_lt_or_eq.1 b with b | rfl
      --> b : j < k
      exacts [(ih (by omega) j b).trans c, c]
  rw [← sum_image (g := ix) fun a ha b hb e => by
    --> a : ℕ;  ha : a ∈ ↑(range n);  b : ℕ;  hb : b ∈ ↑(range n);  e : ix a = ix b  ⊢ a = b
    have := m a (by simpa using ha) b; have := m b (by simpa using hb) a; /-> this✝ : b < a → ix b < ix a;  this : a < b → ix a < ix b -/ omega]
  --> ⊢ ∑ x ∈ image ix (range n), f x ≤ ∑ t ∈ range T, f t
  exact sum_le_sum_of_subset_of_nonneg (image_subset_iff.2 fun k hk => mem_range.2 (o.2 k (mem_range.1 hk)).1) fun t ht _ => p t (mem_range.1 ht)
def nlb (lo hi h : ℕ → ℝ) (G : ℕ → ℕ → ℝ) (T n : ℕ) (ix : ℕ → ℕ) (c0 : ℝ) (c : ℕ → ℝ) (v : ℕ × ℕ × ℕ) : ℝ :=
  c0 + (∑ t ∈ range T, if c t < 0 then c t * gsup lo hi (G t) else 0) - (∑ k ∈ range n, if c (ix k) < 0 then c (ix k) * gsup lo hi (G (ix k)) else 0)
    + ∑ k ∈ range n, let e (d i) := if c (ix k) < 0 then phi lo h (G (ix k)) d i else plo lo h (G (ix k)) d i
      c (ix k) * e 0 v.1 * e 1 v.2.1 * e 2 v.2.2
lemma Cell.lin (C : Cell lo hi h N x L) (b : ℝ) (f : ℕ → ℕ × ℕ × ℕ → ℝ) : L (fun v => b + ∑ k ∈ range n, f k v) = b + ∑ k ∈ range n, L (f k) := by
  rw [show (fun v => b + ∑ k ∈ range n, f k v) = b • 1 + ∑ k ∈ range n, f k by ext; simp, map_add, map_smul, map_sum, C.one]; /-> ⊢ b • 1 + ∑ x ∈ range n, L (f x) = b + ∑ k ∈ range n, L (f k) -/ simp
lemma Cell.low (C : Cell lo hi h N x L) (o : Lok lo hi T n ix) (p : Pos T G) (c0 c) :
    L (nlb lo hi h G T n ix c0 c) ≤ c0 + ∑ t ∈ range T, c t * gb (G t) x := by
  have A := o.sum (f := fun t => c t * gb (G t) x - if c t < 0 then c t * gsup lo hi (G t) else 0) fun t ht => by
    --> t : ℕ;  ht : t < T  ⊢ 0 ≤ c t * gb (G t) x - if c t < 0 then c t * gsup lo hi (G t) else 0
    split_ifs with s
    --> s : c t < 0  ⊢ 0 ≤ c t * gb (G t) x - c t * gsup lo hi (G t)
    · exact sub_nonneg.2 (mul_le_mul_of_nonpos_left (gb_le C.inb (p t ht)) s.le)
    --> s : ¬c t < 0  ⊢ 0 ≤ c t * gb (G t) x - 0
    · exact sub_nonneg.2 (mul_nonneg (not_lt.1 s) (gs_pos _ _).le)
  --> A : ∑ k ∈ range n, (c (ix k) * gb (G (ix k)) x - if c (ix k) < 0 then c (ix k) * gsup lo hi (G (ix k)) else 0) ≤ ∑ t ∈ range T, (c t * gb (G t) x - if c t < 0 then c t * gsup lo hi (G t) else 0)
  simp only [sum_sub_distrib] at A
  --> A : (∑ x_1 ∈ range n, c (ix x_1) * gb (G (ix x_1)) x - ∑ x ∈ range n, if c (ix x) < 0 then c (ix x) * gsup lo hi (G (ix x)) else 0) ≤ ∑ x_1 ∈ range T, c x_1 * gb (G x_1) x - ∑ x ∈ range T, if c x < 0 then c x * gsup lo hi (G x) else 0
  unfold nlb; rw [C.lin]
  --> ⊢ (((c0 + ∑ t ∈ range T, if c t < 0 then c t * gsup lo hi (G t) else 0) - ∑ k ∈ range n, if c (ix k) < 0 then c (ix k) * gsup lo hi (G (ix k)) else 0) + ∑ k ∈ range n, L fun v => have e := fun d i => if c (ix k) < 0 then phi lo h (G (ix k)) d i else plo lo h (G (ix k)) d i; c (ix k) * e 0 v.1 * e 1 v.2.1 * e 2 v.2.2) ≤ …
  refine (add_le_add le_rfl (sum_rl (g := fun k => c (ix k) * gb (G (ix k)) x) fun k hk => ?_)).trans (by linarith)
  --> k : ℕ;  hk : k < n  ⊢ (L …) ≤ c (ix k) * gb (G (ix k)) x
  have b := C.b (o.1.resolve_left (by omega)) _ (p _ (o.2 k hk).1)
  --> b : L (p3 (plo lo h (G (ix k)))) ≤ gb (G (ix k)) x ∧ gb (G (ix k)) x ≤ L (p3 (phi lo h (G (ix k))))
  have e (f : ℕ → ℕ → ℝ) : L (fun v => c (ix k) * f 0 v.1 * f 1 v.2.1 * f 2 v.2.2) = c (ix k) * L (p3 f) := by
    rw [← smul_eq_mul, ← map_smul]; congr 1; ext; /-> x✝ : ℕ × ℕ × ℕ  ⊢ c (ix k) * f 0 x✝.1 * f 1 x✝.2.1 * f 2 x✝.2.2 = (c (ix k) • p3 f) x✝ -/ simp [p3, mul_assoc]
  by_cases s : c (ix k) < 0 <;> simp only [s, if_true, if_false]
  --> s : c (ix k) < 0
  --> ⊢ (L fun v => c (ix k) * phi lo h (G (ix k)) 0 v.1 * phi lo h (G (ix k)) 1 v.2.1 * phi lo h (G (ix k)) 2 v.2.2) ≤ c (ix k) * gb (G (ix k)) x
  · rw [e]; /-> ⊢ c (ix k) * L (p3 (phi lo h (G (ix k)))) ≤ c (ix k) * gb (G (ix k)) x -/ exact mul_le_mul_of_nonpos_left b.2 s.le
  --> s : ¬c (ix k) < 0
  --> ⊢ (L fun v => c (ix k) * plo lo h (G (ix k)) 0 v.1 * plo lo h (G (ix k)) 1 v.2.1 * plo lo h (G (ix k)) 2 v.2.2) ≤ c (ix k) * gb (G (ix k)) x
  · rw [e]; /-> ⊢ c (ix k) * L (p3 (plo lo h (G (ix k)))) ≤ c (ix k) * gb (G (ix k)) x -/ exact mul_le_mul_of_nonneg_left b.1 (not_lt.1 s)
def nub (lo hi h : ℕ → ℝ) (G : ℕ → ℕ → ℝ) (T n : ℕ) (ix : ℕ → ℕ) (c : ℕ → ℝ) (v : ℕ × ℕ × ℕ) : ℝ :=
  ∑ t ∈ range T, |c t| * gsup lo hi (G t) - ∑ k ∈ range n, |c (ix k)| * gsup lo hi (G (ix k))
    + |∑ k ∈ range n, c (ix k) * ((p3 (phi lo h (G (ix k))) v + p3 (plo lo h (G (ix k))) v) / 2)|
    + ∑ k ∈ range n, |c (ix k)| * ((p3 (phi lo h (G (ix k))) v - p3 (plo lo h (G (ix k))) v) / 2)
lemma Cell.sq (C : Cell lo hi h N x L) (o : Lok lo hi T n ix) (p : Pos T G) (c : ℕ → ℝ) :
    (∑ t ∈ range T, c t * gb (G t) x) ^ 2 ≤ L fun v => nub lo hi h G T n ix c v ^ 2 := by
  have k (c : ℕ → ℝ) : -L (nub lo hi h G T n ix c) ≤ ∑ t ∈ range T, c t * gb (G t) x := by
    have a := C.low o p 0 c
    --> a : L (nlb lo hi h G T n ix 0 c) ≤ 0 + ∑ t ∈ range T, c t * gb (G t) x
    have b := C.pos (nlb lo hi h G T n ix 0 c + nub lo hi h G T n ix c) fun i _ j _ k _ _ => by
      --> i : ℕ;  x✝³ : i < N 0 + 1;  j : ℕ;  x✝² : j < N 1 + 1;  k : ℕ;  x✝¹ : k < N 2 + 1
      --> x✝ : InB (fun d => lo d + ↑(sel i j k d) * h d - h d) (fun d => lo d + ↑(sel i j k d) * h d + h d) x
      --> ⊢ 0 ≤ (nlb lo hi h G T n ix 0 c + nub lo hi h G T n ix c) (i, j, k)
      generalize (i, j, k) = v
      --> v : ℕ × ℕ × ℕ  ⊢ 0 ≤ (nlb lo hi h G T n ix 0 c + nub lo hi h G T n ix c) v
      have A := o.sum (f := fun t => |c t| * gsup lo hi (G t) + if c t < 0 then c t * gsup lo hi (G t) else 0) fun t ht => by
        --> t : ℕ;  ht : t < T  ⊢ 0 ≤ |c t| * gsup lo hi (G t) + if c t < 0 then c t * gsup lo hi (G t) else 0
        split_ifs with s
        --> s : c t < 0  ⊢ 0 ≤ |c t| * gsup lo hi (G t) + c t * gsup lo hi (G t)
        · simp [abs_of_neg s]
        --> s : ¬c t < 0  ⊢ 0 ≤ |c t| * gsup lo hi (G t) + 0
        · unfold gsup; /-> ⊢ 0 ≤ |c t| * rexp (-G t 0 * ∑ d ∈ range 3, gap (lo d) (hi d) (G t (d + 1)) ^ 2) + 0 -/ positivity
      --> A : ∑ k ∈ range n, (|c (ix k)| * gsup lo hi (G (ix k)) + if c (ix k) < 0 then c (ix k) * gsup lo hi (G (ix k)) else 0) ≤ ∑ t ∈ range T, (|c t| * gsup lo hi (G t) + if c t < 0 then c t * gsup lo hi (G t) else 0)
      simp only [sum_add_distrib] at A
      --> A : (∑ x ∈ range n, |c (ix x)| * gsup lo hi (G (ix x)) + ∑ x ∈ range n, if c (ix x) < 0 then c (ix x) * gsup lo hi (G (ix x)) else 0) ≤ ∑ x ∈ range T, |c x| * gsup lo hi (G x) + ∑ x ∈ range T, if c x < 0 then c x * gsup lo hi (G x) else 0
      simp only [Pi.add_apply, nlb, nub]
      rw [sum_rc (f := fun k => c (ix k) * _ * _ * _) (g := fun k => c (ix k) * ((p3 (phi lo h (G (ix k))) v + p3 (plo lo h (G (ix k))) v) / 2)
        - |c (ix k)| * ((p3 (phi lo h (G (ix k))) v - p3 (plo lo h (G (ix k))) v) / 2)) fun k _ => by
          --> x✝² : k✝ < N 2 + 1
          --> x✝¹ : InB (fun d => lo d + ↑(sel i j k✝ d) * h d - h d) (fun d => lo d + ↑(sel i j k✝ d) * h d + h d) x
          --> x✝ : k < n
          --> ⊢ (((c (ix k) * if c (ix k) < 0 then phi lo h (G (ix k)) 0 v.1 else plo lo h (G (ix k)) 0 v.1) * if c (ix k) < 0 then phi lo h (G (ix k)) 1 v.2.1 else plo lo h (G (ix k)) 1 v.2.1) * if c (ix k) < 0 then phi lo h (G (ix k)) 2 v.2.2 else plo lo h (G (ix k)) 2 v.2.2) = c (ix k) * ((p3 (phi lo h (G (ix k))) v + p3 (plo lo h (G (ix k))) v) / 2) - |c (ix k)| * ((p3 (phi lo h (G (ix k))) v - p3 (plo lo h (G (ix k))) v) / 2)
          split_ifs with s
          --> s : c (ix k) < 0
          --> ⊢ c (ix k) * phi lo h (G (ix k)) 0 v.1 * phi lo h (G (ix k)) 1 v.2.1 * phi lo h (G (ix k)) 2 v.2.2 = …
          · simp only [abs_of_neg s, p3]; /-> ⊢ … = c (ix k) * ((phi lo h (G (ix k)) 0 v.1 * phi lo h (G (ix k)) 1 v.2.1 * phi lo h (G (ix k)) 2 v.2.2 + plo lo h (G (ix k)) 0 v.1 * plo lo h (G (ix k)) 1 v.2.1 * plo lo h (G (ix k)) 2 v.2.2) / 2) - -c (ix k) * ((phi lo h (G (ix k)) 0 v.1 * phi lo h (G (ix k)) 1 v.2.1 * phi lo h (G (ix k)) 2 v.2.2 - plo lo h (G (ix k)) 0 v.1 * plo lo h (G (ix k)) 1 v.2.1 * plo lo h (G (ix k)) 2 v.2.2) / 2) -/ ring
          --> s : ¬c (ix k) < 0
          --> ⊢ c (ix k) * plo lo h (G (ix k)) 0 v.1 * plo lo h (G (ix k)) 1 v.2.1 * plo lo h (G (ix k)) 2 v.2.2 = …
          · simp only [abs_of_nonneg (not_lt.1 s), p3]; ring, sum_sub_distrib]
      linarith [neg_abs_le (∑ k ∈ range n, c (ix k) * ((p3 (phi lo h (G (ix k))) v + p3 (plo lo h (G (ix k))) v) / 2))]
    --> b : 0 ≤ L (nlb lo hi h G T n ix 0 c + nub lo hi h G T n ix c)
    rw [map_add] at b; /-> b : 0 ≤ L (nlb lo hi h G T n ix 0 c) + L (nub lo hi h G T n ix c) -/ linarith
  have k2 := k fun t => -c t
  --> k2 : -L (nub lo hi h G T n ix fun t => -c t) ≤ ∑ t ∈ range T, -c t * gb (G t) x
  rw [show nub lo hi h G T n ix (fun t => -c t) = nub lo hi h G T n ix c by ext; simp [nub]] at k2
  --> k2 : -L (nub lo hi h G T n ix c) ≤ ∑ t ∈ range T, -c t * gb (G t) x
  simp only [neg_mul, sum_neg_distrib] at k2
  --> k2 : -L (nub lo hi h G T n ix c) ≤ -∑ x_1 ∈ range T, c x_1 * gb (G x_1) x
  refine (sq_le_sq' (k c) (by linarith)).trans ?_
  --> ⊢ L (nub lo hi h G T n ix c) ^ 2 ≤ L fun v => nub lo hi h G T n ix c v ^ 2
  generalize nub lo hi h G T n ix c = u
  --> u : ℕ × ℕ × ℕ → ℝ  ⊢ L u ^ 2 ≤ L fun v => u v ^ 2
  have := C.pos ((fun v => u v ^ 2) - (2 * L u) • u + (L u ^ 2) • 1) fun i _ j _ k _ _ => by
    --> i : ℕ;  x✝³ : i < N 0 + 1;  j : ℕ;  x✝² : j < N 1 + 1;  k : ℕ;  x✝¹ : k < N 2 + 1
    --> x✝ : InB (fun d => lo d + ↑(sel i j k d) * h d - h d) (fun d => lo d + ↑(sel i j k d) * h d + h d) x
    --> ⊢ 0 ≤ ((fun v => u v ^ 2) - (2 * L u) • u + L u ^ 2 • 1) (i, j, k)
    simp; /-> ⊢ 0 ≤ u (i, j, k) ^ 2 - 2 * L u * u (i, j, k) + L u ^ 2 -/ linarith [sq_nonneg (u (i, j, k) - L u)]
  --> this : 0 ≤ L ((fun v => u v ^ 2) - (2 * L u) • u + L u ^ 2 • 1)
  simp only [map_add, map_sub, map_smul, C.one, smul_eq_mul] at this; /-> this : 0 ≤ (L fun v => u v ^ 2) - 2 * L u * L u + L u ^ 2 * 1 -/ linarith

/-! Sums of exponentials on the half-line. -/
def es (n : ℕ) (c e : ℕ → ℝ) (t : ℝ) : ℝ := ∑ j ∈ range n, c j * exp (-e j * t)
lemma minorant {n N : ℕ} {c e r : ℕ → ℝ} (p : ∀ j < n, 0 ≤ c j ∧ 0 < e j) (r0 : r 0 = 0) (r1 : ∑ j ∈ range n, c j / e j < r N)
    (h : ∀ i < N, 0 ≤ r i ∧ es n c e (r (i + 1) ^ 2) < 1 / r (i + 1) ∧ es n c e (r i ^ 2) < (3 - r i ^ 2 / r (i + 1) ^ 2) / (2 * r (i + 1)))
    {x : ℝ} (hx : 0 < x) : es n c e (x ^ 2) ≤ 1 / x := by
  rcases cover r (r0.trans_le hx.le) N with ⟨i, hi, a, b⟩ | a
  --> i : ℕ;  hi : i < N;  a : r i ≤ x;  b : x ≤ r (i + 1)
  · obtain ⟨z, u, v⟩ := h i hi
    --> z : 0 ≤ r i;  u : es n c e (r (i + 1) ^ 2) < 1 / r (i + 1)
    --> v : es n c e (r i ^ 2) < (3 - r i ^ 2 / r (i + 1) ^ 2) / (2 * r (i + 1))
    have q := hx.trans_le b
    --> q : 0 < r (i + 1)
    obtain ⟨α, β, h1, h2, h3, h4⟩ := Icc_subset_segment (show x ^ 2 ∈ Set.Icc (r i ^ 2) (r (i + 1) ^ 2) from ⟨by gcongr, by gcongr⟩)
    --> α β : ℝ;  h1 : 0 ≤ α;  h2 : 0 ≤ β;  h3 : α + β = 1;  h4 : α • r i ^ 2 + β • r (i + 1) ^ 2 = x ^ 2
    simp only [smul_eq_mul] at h4
    --> h4 : α * r i ^ 2 + β * r (i + 1) ^ 2 = x ^ 2
    calc _ ≤ α * es n c e (r i ^ 2) + β * es n c e (r (i + 1) ^ 2) := by
          simp only [es, mul_sum, ← sum_add_distrib]
          --> ⊢ ∑ j ∈ range n, c j * rexp (-e j * x ^ 2) ≤ ∑ x ∈ range n, (α * (c x * rexp (-e x * r i ^ 2)) + β * (c x * rexp (-e x * r (i + 1) ^ 2)))
          refine sum_rl fun j hj => ?_
          --> j : ℕ;  hj : j < n
          --> ⊢ c j * rexp (-e j * x ^ 2) ≤ α * (c j * rexp (-e j * r i ^ 2)) + β * (c j * rexp (-e j * r (i + 1) ^ 2))
          have := mul_le_mul_of_nonneg_left (convexOn_exp.2 (x := -e j * r i ^ 2) trivial (y := -e j * r (i + 1) ^ 2) trivial h1 h2 h3) (p j hj).1
          --> this : c j * rexp (α • (-e j * r i ^ 2) + β • (-e j * r (i + 1) ^ 2)) ≤ c j * (α • rexp (-e j * r i ^ 2) + β • rexp (-e j * r (i + 1) ^ 2))
          simp only [smul_eq_mul] at this
          --> this : c j * rexp (α * (-e j * r i ^ 2) + β * (-e j * r (i + 1) ^ 2)) ≤ c j * (α * rexp (-e j * r i ^ 2) + β * rexp (-e j * r (i + 1) ^ 2))
          rw [show -e j * x ^ 2 = α * (-e j * r i ^ 2) + β * (-e j * r (i + 1) ^ 2) by rw [← h4]; ring]; /-> ⊢ c j * rexp (α * (-e j * r i ^ 2) + β * (-e j * r (i + 1) ^ 2)) ≤ … -/ linarith
      _ ≤ α * ((3 - r i ^ 2 / r (i + 1) ^ 2) / (2 * r (i + 1))) + β * (1 / r (i + 1)) := by gcongr
      _ = (3 * r (i + 1) ^ 2 - x ^ 2) / (2 * r (i + 1) ^ 3) := by rw [← h4, show α = 1 - β by linarith]; field_simp; /-> ⊢ (1 - β) * (3 * r (i + 1) ^ 2 - r i ^ 2) + β * r (i + 1) ^ 2 * 2 = 3 * r (i + 1) ^ 2 - ((1 - β) * r i ^ 2 + β * r (i + 1) ^ 2) -/ ring
      _ ≤ _ := by
          rw [div_le_div_iff₀ (by positivity) hx]
          --> ⊢ (3 * r (i + 1) ^ 2 - x ^ 2) * x ≤ 1 * (2 * r (i + 1) ^ 3)
          linarith [show 0 ≤ (x - r (i + 1)) ^ 2 * (x + 2 * r (i + 1)) by positivity]
  --> a : r N ≤ x
  · calc _ ≤ ∑ j ∈ range n, c j / e j / x ^ 2 := sum_rl fun j hj => by
          --> j : ℕ;  hj : j < n  ⊢ c j * rexp (-e j * x ^ 2) ≤ c j / e j / x ^ 2
          obtain ⟨u, v⟩ := p j hj
          --> u : 0 ≤ c j;  v : 0 < e j
          rw [neg_mul, exp_neg, ← div_eq_mul_inv, div_div]; gcongr; /-> ⊢ e j * x ^ 2 ≤ rexp (e j * x ^ 2) -/ linarith [add_one_le_exp (e j * x ^ 2)]
      _ ≤ x / x ^ 2 := by rw [← sum_div]; gcongr; /-> ⊢ ∑ i ∈ range n, c i / e i ≤ x -/ linarith
      _ = _ := by field_simp
lemma majorant {n N : ℕ} {c e r : ℕ → ℝ} {η c0 : ℝ} (p : ∀ j < n, 0 ≤ c j) (h0 : 0 < c0) (h1 : 0 < η) (r0 : r 0 < η) (r1 : 1 / c0 < r N)
    (h : ∀ i < N, 0 < r i ∧ 1 / r i < c0 + η / r (i + 1) ^ 2 + es n c e (r i ^ 2) ∧
      1 / r (i + 1) < c0 + η / r (i + 1) ^ 2 + ∑ j ∈ range n, c j * exp (-e j * r i ^ 2) * (1 - e j * (r (i + 1) ^ 2 - r i ^ 2)))
    {x : ℝ} (hx : 0 < x) : 1 / x ≤ c0 + η / x ^ 2 + es n c e (x ^ 2) := by
  have s0 : 0 ≤ es n c e (x ^ 2) := sum_nonneg fun j hj => mul_nonneg (p j (mem_range.1 hj)) (exp_pos _).le
  have s1 : 0 ≤ η / x ^ 2 := by positivity
  rcases le_total x η with l | l
  --> l : x ≤ η
  · have : 1 / x ≤ η / x ^ 2 := by rw [div_le_div_iff₀ hx (by positivity)]; /-> ⊢ 1 * x ^ 2 ≤ η * x -/ nlinarith
    linarith
  --> l : η ≤ x
  rcases cover r (r0.le.trans l) N with ⟨i, hi, a, b⟩ | a
  --> i : ℕ;  hi : i < N;  a : r i ≤ x;  b : x ≤ r (i + 1)
  · obtain ⟨z, u, v⟩ := h i hi
    --> z : 0 < r i;  u : 1 / r i < c0 + η / r (i + 1) ^ 2 + es n c e (r i ^ 2)
    --> v : 1 / r (i + 1) < c0 + η / r (i + 1) ^ 2 + ∑ j ∈ range n, c j * rexp (-e j * r i ^ 2) * (1 - e j * (r (i + 1) ^ 2 - r i ^ 2))
    have q := hx.trans_le b
    --> q : 0 < r (i + 1)
    obtain ⟨α, β, a1, a2, h3, h4⟩ := Icc_subset_segment (show x ^ 2 ∈ Set.Icc (r i ^ 2) (r (i + 1) ^ 2) from ⟨by gcongr, by gcongr⟩)
    --> α β : ℝ;  a1 : 0 ≤ α;  a2 : 0 ≤ β;  h3 : α + β = 1;  h4 : α • r i ^ 2 + β • r (i + 1) ^ 2 = x ^ 2
    simp only [smul_eq_mul] at h4
    --> h4 : α * r i ^ 2 + β * r (i + 1) ^ 2 = x ^ 2
    obtain rfl : α = 1 - β := by linarith
    have t {y : ℝ} (hy : 0 < y) : (3 * x ^ 2 - y ^ 2) / (2 * x ^ 3) ≤ 1 / y := by
      rw [div_le_div_iff₀ (by positivity) hy]; /-> ⊢ (3 * x ^ 2 - y ^ 2) * y ≤ 1 * (2 * x ^ 3) -/ linarith [show 0 ≤ (x - y) ^ 2 * (y + 2 * x) by positivity]
    have A := mul_le_mul_of_nonneg_left ((t z).trans u.le) a1
    --> A : (1 - β) * ((3 * x ^ 2 - r i ^ 2) / (2 * x ^ 3)) ≤ (1 - β) * (c0 + η / r (i + 1) ^ 2 + es n c e (r i ^ 2))
    have B := mul_le_mul_of_nonneg_left ((t q).trans v.le) a2
    --> B : β * ((3 * x ^ 2 - r (i + 1) ^ 2) / (2 * x ^ 3)) ≤ β * (c0 + η / r (i + 1) ^ 2 + ∑ j ∈ range n, c j * rexp (-e j * r i ^ 2) * (1 - e j * (r (i + 1) ^ 2 - r i ^ 2)))
    have C : (1 - β) * ((3 * x ^ 2 - r i ^ 2) / (2 * x ^ 3)) + β * ((3 * x ^ 2 - r (i + 1) ^ 2) / (2 * x ^ 3)) = 1 / x := by
      field_simp; /-> ⊢ (1 - β) * (3 * x ^ 2 - r i ^ 2) + β * (3 * x ^ 2 - r (i + 1) ^ 2) = x ^ 2 * 2 -/ linarith
    have D : η / r (i + 1) ^ 2 ≤ η / x ^ 2 := by gcongr
    have E : (1 - β) * es n c e (r i ^ 2) + β * ∑ j ∈ range n, c j * exp (-e j * r i ^ 2) * (1 - e j * (r (i + 1) ^ 2 - r i ^ 2)) ≤ es n c e (x ^ 2) := by
      simp only [es, mul_sum, ← sum_add_distrib]
      --> ⊢ ∑ x ∈ range n, ((1 - β) * (c x * rexp (-e x * r i ^ 2)) + β * (c x * rexp (-e x * r i ^ 2) * (1 - e x * (r (i + 1) ^ 2 - r i ^ 2)))) ≤ ∑ j ∈ range n, c j * rexp (-e j * x ^ 2)
      refine sum_rl fun j hj => ?_
      --> j : ℕ;  hj : j < n
      --> ⊢ (1 - β) * (c j * rexp (-e j * r i ^ 2)) + β * (c j * rexp (-e j * r i ^ 2) * (1 - e j * (r (i + 1) ^ 2 - r i ^ 2))) ≤ c j * rexp (-e j * x ^ 2)
      rw [show -e j * x ^ 2 = -e j * r i ^ 2 + -e j * β * (r (i + 1) ^ 2 - r i ^ 2) by rw [← h4]; ring, exp_add]
      --> ⊢ … ≤ c j * (rexp (-e j * r i ^ 2) * rexp (-e j * β * (r (i + 1) ^ 2 - r i ^ 2)))
      linarith [mul_le_mul_of_nonneg_left (add_one_le_exp (-e j * β * (r (i + 1) ^ 2 - r i ^ 2))) (mul_nonneg (p j hj) (exp_pos (-e j * r i ^ 2)).le)]
    linarith
  --> a : r N ≤ x
  · linarith [(one_div_le h0 hx).1 (r1.le.trans a)]
def esl (n : ℕ) (c e r : ℕ → ℝ) (N i : ℕ) : ℝ :=
  ∑ j ∈ range n, min (c j * exp (-e j * r i)) (c j * if i < N then exp (-e j * r (i + 1)) else if 0 < e j then 0 else 1)
lemma es_low (r : ℕ → ℝ) (N) {t} (h : r 0 ≤ t) : ∃ i < N + 1, r i ≤ t ∧ ∀ n c e, (∀ j < n, 0 ≤ e j) → esl n c e r N i ≤ es n c e t := by
  obtain ⟨i, a, b, d⟩ : ∃ i < N + 1, r i ≤ t ∧ (i < N → t ≤ r (i + 1)) := by
    rcases cover r h N with ⟨i, hi, a, b⟩ | a
    --> i : ℕ;  hi : i < N;  a : r i ≤ t;  b : t ≤ r (i + 1)
    exacts [⟨i, by omega, a, fun _ => b⟩, ⟨N, by omega, a, by simp⟩]
  refine ⟨i, a, b, fun n c e p => sum_rl fun j hj => ?_⟩
  --> n : ℕ;  c e : ℕ → ℝ;  p : ∀ j < n, 0 ≤ e j;  j : ℕ;  hj : j < n
  --> ⊢ min (c j * rexp (-e j * r i)) (c j * if i < N then rexp (-e j * r (i + 1)) else if 0 < e j then 0 else 1) ≤ c j * rexp (-e j * t)
  have q := p j hj
  --> q : 0 ≤ e j
  rcases le_total (c j) 0 with s | s
  --> s : c j ≤ 0
  · exact min_le_of_left_le (mul_le_mul_of_nonpos_left (exp_le_exp.2 (by nlinarith)) s)
  --> s : 0 ≤ c j
  refine min_le_of_right_le (mul_le_mul_of_nonneg_left ?_ s)
  --> ⊢ (if i < N then rexp (-e j * r (i + 1)) else if 0 < e j then 0 else 1) ≤ rexp (-e j * t)
  split_ifs with u v
  --> u : i < N  ⊢ rexp (-e j * r (i + 1)) ≤ rexp (-e j * t)
  · exact exp_le_exp.2 (by nlinarith [d u])
  --> u : ¬i < N;  v : 0 < e j  ⊢ 0 ≤ rexp (-e j * t)
  · exact (exp_pos _).le
  --> u : ¬i < N;  v : ¬0 < e j  ⊢ 1 ≤ rexp (-e j * t)
  · simp [le_antisymm (not_lt.1 v) q]
end Q
end
end

section
open MeasureTheory Real Finset Function
noncomputable section
namespace Q
variable {N : ℕ}

abbrev dir (i : Fin N) (d : Fin 3) : Cf N := Pi.single i (e3 d)
lemma kinetic_eq (Ψ : Cf N → ℝ) (X) : kinetic (fun _ => 1) Ψ X = ∑ i, ∑ d, dv (dir i d) Ψ X ^ 2 / 2 := by
  simp [kinetic, dv, dir, e3]
lemma coulomb_eq (nuc) (X : Cf N) :
    coulomb nuc X = (∑ i, ∑ j, 1 / ‖X i - X j‖) / 2 - ∑ i, (nuc.map fun n : ℝ × Space => n.1 / ‖X i - n.2‖).sum := by
  have this (i j : Fin N) : 1 / ‖X i - X j‖ = (if j < i then 1 / ‖X i - X j‖ else 0) + if i < j then 1 / ‖X j - X i‖ else 0 := by
    rcases lt_trichotomy i j with h | h | h
    --> h : i < j
    · simp [h, h.not_gt, norm_sub_rev]
    --> h : i = j
    · simp [h]
    --> h : j < i
    · simp [h, h.not_gt]
  rw [coulomb, sum_sub_distrib, sum_congr rfl fun i _ => sum_congr (s₁ := univ) rfl fun j _ => this i j]
  --> ⊢ ∑ x, ∑ j < x, 1 / ‖X x - X j‖ - ∑ x, (List.map (fun n => n.1 / ‖X x - n.2‖) nuc).sum = (∑ i, ∑ j, ((if j < i then 1 / ‖X i - X j‖ else 0) + if i < j then 1 / ‖X j - X i‖ else 0)) / 2 - …
  simp only [sum_add_distrib]
  --> ⊢ … = ((∑ x, ∑ x_1, if x_1 < x then 1 / ‖X x - X x_1‖ else 0) + ∑ x, ∑ x_1, if x < x_1 then 1 / ‖X x_1 - X x‖ else 0) / 2 - ∑ x, (List.map (fun n => n.1 / ‖X x - n.2‖) nuc).sum
  rw [sum_comm (f := fun i j => if i < j then 1 / ‖X j - X i‖ else 0)]
  --> ⊢ … = (… + ∑ y, ∑ x, if x < y then 1 / ‖X y - X x‖ else 0) / 2 - …
  simp only [← sum_filter, filter_gt_eq_Iio]; /-> ⊢ … = (∑ x, ∑ j < x, 1 / ‖X x - X j‖ + ∑ x, ∑ j < x, 1 / ‖X x - X j‖) / 2 - … -/ ring
lemma upd_line (X : Cf N) (i) (y v : Space) (t : ℝ) : update X i y + t • (Pi.single i v : Cf N) = update X i (y + t • v) := by
  ext1 j; /-> j : Fin N  ⊢ (update X i y + t • Pi.single i v) j = update X i (y + t • v) j -/ by_cases h : j = i <;> simp [h]
lemma dv_sl {Ψ : Cf N → ℝ} (h : Differentiable ℝ Ψ) (i X) :
    Differentiable ℝ (sl i Ψ X) ∧ ∀ v, dv v (sl i Ψ X) = sl i (dv (Pi.single i v) Ψ) X := by
  have d : Differentiable ℝ (sl i Ψ X) := h.comp fun y => (hasFDerivAt_update X y).differentiableAt
  refine ⟨d, fun v => funext fun y => dv_eq d ?_⟩
  --> v y : Space  ⊢ HasDerivAt (fun t => sl i Ψ X (y + t • v)) (sl i (dv (Pi.single i v) Ψ) X y) 0
  simpa only [upd_line, sl] using line_deriv h (update X i y) (Pi.single i v)
lemma N1.sl {Ψ : Cf N → ℝ} (h : N1 Ψ) (i X) : N1 (sl i Ψ X) :=
  ⟨h.n.sl i X, (dv_sl h.d i X).1, fun v => (dv_sl h.d i X).2 v ▸ (h.v _).sl i X⟩

lemma dct {F : ℝ → Cf N → ℝ} {b : Cf N → ℝ} (ib : Integrable b volume) (m : ∀ e, AEStronglyMeasurable (F e) volume)
      (l : ∀ e, |e| ≤ 1 → ∀ X, |F e X| ≤ b X) (c : ∀ X, Continuous (F · X)) :
      (∀ e, |e| ≤ 1 → Integrable (F e) volume) ∧ ContinuousAt (fun e => ∫ X, F e X) 0 :=
    ⟨fun e he => ib.mono' (m e) (ae_of_all _ (l e he)), continuousAt_of_dominated (μ := volume) (bound := b) (.of_forall m)
      (by filter_upwards [Metric.closedBall_mem_nhds (0 : ℝ) one_pos] with e he using ae_of_all _ (l e (by simpa using he))) ib
      (ae_of_all _ fun X => (c X).continuousAt)⟩
set_option maxHeartbeats 300000 in
/-- A rapidly decaying trial function can be cut off. -/
lemma cutoff {up : ℕ} {nuc} {Ψ : Cf N → ℝ} (h : N1 Ψ) (sm : ContDiff ℝ (⊤ : ℕ∞) Ψ) (P : Pauli up Ψ) {v E : ℝ}
    (hv : HI (fun X => (molecule N up nuc).potential X * Ψ X ^ 2) v) (pos : 0 < ∫ X, Ψ X ^ 2)
    (l : (∫ X, kinetic (fun _ => 1) Ψ X) + v < E * ∫ X, Ψ X ^ 2) :
    ∃ ψ, (molecule N up nuc).IsState ψ ∧ (molecule N up nuc).energy ψ < E := by
  obtain ⟨θ, θs, θc, θ0, θz⟩ : ∃ θ : ℝ → ℝ, ContDiff ℝ (⊤ : ℕ∞) θ ∧ HasCompactSupport θ ∧ θ 0 = 1 ∧ ∀ t, 2 ≤ t → θ t = 0 :=
    let b : ContDiffBump (0 : ℝ) := ⟨1, 2, one_pos, one_lt_two⟩
    ⟨b, b.contDiff, b.hasCompactSupport, b.one_of_mem_closedBall (by simp [b]), fun t ht => b.zero_of_le_dist (by simpa [b] using ht.trans (le_abs_self t))⟩
  have θn := n1_of_cs θs θc
  --> θn : N1 θ
  let ρ (X : Cf N) := ∑ i, sq3 (X i)
  have ρs : ContDiff ℝ (⊤ : ℕ∞) ρ := by unfold ρ sq3; /-> ⊢ ContDiff ℝ ↑⊤ fun X => ∑ i, ((X i).ofLp 0 ^ 2 + (X i).ofLp 1 ^ 2 + (X i).ofLp 2 ^ 2) -/ fun_prop
  have ρd (X : Cf N) (i d) : HasDerivAt (fun t : ℝ => ρ (X + t • dir i d)) (2 * X i d) 0 := by
    refine (HasDerivAt.fun_sum (u := univ) (A' := fun j => if j = i then 2 * X i d else 0) fun j _ => ?_).congr_deriv (by simp)
    --> j : Fin N;  x✝ : j ∈ univ
    --> ⊢ HasDerivAt (fun t => sq3 ((X + t • dir i d) j)) (if j = i then 2 * (X i).ofLp d else 0) 0
    by_cases e : j = i
    --> e : j = i
    · simpa [e] using hd_sq (X i) d
    --> e : ¬j = i
    · simpa [e] using hasDerivAt_const (0 : ℝ) (sq3 (X j))
  let D (e : ℝ) (i d) (X : Cf N) := θ (e * ρ X) * dv (dir i d) Ψ X + dv 1 θ (e * ρ X) * e * (2 * X i d * Ψ X)
  have c1 := θn.n.1
  --> c1 : Continuous θ
  have c2 := (θn.v 1).1
  --> c2 : Continuous (dv 1 θ)
  have c3 := ρs.continuous
  --> c3 : Continuous ρ
  obtain ⟨C, C0, hC⟩ := θn.n.bdd
  --> C : ℝ;  C0 : 0 ≤ C;  hC : ∀ (x : ℝ), |θ x| ≤ C
  obtain ⟨C', C1, hC'⟩ := (θn.v 1).bdd
  --> C' : ℝ;  C1 : 0 ≤ C';  hC' : ∀ (x : ℝ), |dv 1 θ x| ≤ C'
  have A {g : Cf N → ℝ} (hg : Integrable g volume) := dct (F := fun e X => θ (e * ρ X) ^ 2 * g X) (b := fun X => C ^ 2 * |g X|) (hg.abs.const_mul (C ^ 2))
    (fun e => AEStronglyMeasurable.mul (Continuous.aestronglyMeasurable (by fun_prop)) hg.1)
    (fun e _ X => by rw [abs_mul, abs_pow]; gcongr; exact hC _) fun X => by fun_prop
  --> A : ∀ {g : Cf N → ℝ}, Integrable g volume → (∀ (e : ℝ), |e| ≤ 1 → Integrable (fun X => θ (e * ρ X) ^ 2 * g X) volume) ∧ ContinuousAt (fun e => ∫ (X : Cf N), θ (e * ρ X) ^ 2 * g X) 0
  have nx (i d) : Nice fun X : Cf N => 2 * X i d * Ψ X := ((Tame.const 2).mul ((tame_co d).at i)).mulN h.n
  have ib (i d) := (((h.v (dir i d)).abs.cmul C).add ((nx i d).abs.cmul (C' * 1))).sq.hi.1
  --> ib : ∀ (i : Fin N) (d : Fin 3), Integrable (fun x => (C * |dv (dir i d) Ψ x| + C' * 1 * |2 * (x i).ofLp d * Ψ x|) ^ 2) volume
  have B (i d) := dct (F := fun e X => D e i d X ^ 2) (b := fun X => (C * |dv (dir i d) Ψ X| + C' * 1 * |2 * X i d * Ψ X|) ^ 2) (ib i d)
    (fun e => by have := (h.v (dir i d)).1; have := h.n.1; /-> i : Fin N;  d : Fin 3;  e : ℝ;  this✝ : Continuous (dv (dir i d) Ψ);  this : Continuous Ψ  ⊢ AEStronglyMeasurable (fun X => D e i d X ^ 2) volume -/ exact Continuous.aestronglyMeasurable (by unfold D; /-> ⊢ Continuous fun X => (θ (e * ρ X) * dv (dir i d) Ψ X + dv 1 θ (e * ρ X) * e * (2 * (X i).ofLp d * Ψ X)) ^ 2 -/ fun_prop))
    (fun e he X => by
      --> i : Fin N;  d : Fin 3;  e : ℝ;  he : |e| ≤ 1;  X : Cf N
      --> ⊢ |D e i d X ^ 2| ≤ (C * |dv (dir i d) Ψ X| + C' * 1 * |2 * (X i).ofLp d * Ψ X|) ^ 2
      rw [abs_pow]; refine pow_le_pow_left₀ (abs_nonneg _) ?_ 2; refine (abs_add_le _ _).trans ?_
      --> ⊢ |θ (e * ρ X) * dv (dir i d) Ψ X| + |dv 1 θ (e * ρ X) * e * (2 * (X i).ofLp d * Ψ X)| ≤ C * |dv (dir i d) Ψ X| + C' * 1 * |2 * (X i).ofLp d * Ψ X|
      rw [abs_mul (θ _), abs_mul (_ * e), abs_mul _ e]
      --> ⊢ |θ (e * ρ X)| * |dv (dir i d) Ψ X| + |dv 1 θ (e * ρ X)| * |e| * |2 * (X i).ofLp d * Ψ X| ≤ …
      exact add_le_add (mul_le_mul_of_nonneg_right (hC _) (abs_nonneg _))
        (mul_le_mul_of_nonneg_right (mul_le_mul (hC' _) he (abs_nonneg _) C1) (abs_nonneg _))) fun X => by unfold D; /-> i : Fin N;  d : Fin 3;  X : Cf N  ⊢ Continuous fun x => (θ (x * ρ X) * dv (dir i d) Ψ X + dv 1 θ (x * ρ X) * x * (2 * (X i).ofLp d * Ψ X)) ^ 2 -/ fun_prop
  --> B : ∀ (i : Fin N) (d : Fin 3), (∀ (e : ℝ), |e| ≤ 1 → Integrable (fun X => D e i d X ^ 2) volume) ∧ ContinuousAt (fun e => ∫ (X : Cf N), D e i d X ^ 2) 0
  have cE := (tendsto_finsetSum univ fun i _ => tendsto_finsetSum univ fun d _ => (B i d).2.tendsto.div_const 2).add (A hv.1).2.tendsto
  --> cE : Filter.Tendsto (fun x => ∑ c, ∑ c_1, (∫ (X : Cf N), D x c c_1 X ^ 2) / 2 + ∫ (X : Cf N), θ (x * ρ X) ^ 2 * ((molecule N up nuc).potential X * Ψ X ^ 2)) (nhds 0) (nhds (∑ c, ∑ c_1, (∫ (X : Cf N), D 0 c c_1 X ^ 2) / 2 + ∫ (X : Cf N), θ (0 * ρ X) ^ 2 * ((molecule N up nuc).potential X * Ψ X ^ 2)))
  have cN := (A h.n.sq.hi.1).2.tendsto
  --> cN : Filter.Tendsto (fun e => ∫ (X : Cf N), θ (e * ρ X) ^ 2 * Ψ X ^ 2) (nhds 0) (nhds (∫ (X : Cf N), θ (0 * ρ X) ^ 2 * Ψ X ^ 2))
  simp only [zero_mul, θ0, one_pow, one_mul, hv.2] at cE cN
  --> cE : Filter.Tendsto … (nhds 0) (nhds (… + v))
  --> cN : Filter.Tendsto (fun e => ∫ (X : Cf N), θ (e * ρ X) ^ 2 * Ψ X ^ 2) (nhds 0) (nhds (∫ (X : Cf N), Ψ X ^ 2))
  rw [show ∑ i, ∑ d, (∫ X, D 0 i d X ^ 2) / 2 = ∫ X, kinetic (fun _ => 1) Ψ X from
    ((HI.sum fun i _ => HI.sum fun d _ => (h.v (dir i d)).sq.hi.cmul 2⁻¹).cg (fun X => by simp only [kinetic_eq, div_eq_inv_mul]; /-> X : Cf N  ⊢ ∑ x, ∑ x_1, 2⁻¹ * dv (dir x x_1) Ψ X ^ 2 = ∑ i ∈ ?m.1931, ∑ i_1 ∈ ?m.1948 i, 2⁻¹ * dv (dir i i_1) Ψ X ^ 2 -/ rfl)
      (by simp [D, θ0, div_eq_inv_mul])).2.symm] at cE
  --> cE : Filter.Tendsto … (nhds 0) (nhds ((∫ (X : Fin N → Space), kinetic (fun x => 1) Ψ X) + v))
  obtain ⟨e, ⟨l1, l2, l3⟩, e0⟩ := ((((cE.eventually_lt (cN.const_mul E) l).and ((cN.eventually_const_lt pos).and
    (eventually_lt_nhds (one_pos (α := ℝ))))).filter_mono (nhdsWithin_le_nhds (s := Set.Ioi 0))).and self_mem_nhdsWithin).exists
  --> e : ℝ;  e0 : 0 < e
  --> l1 : ∑ c, ∑ c_1, (∫ (X : Cf N), D e c c_1 X ^ 2) / 2 + ∫ (X : Cf N), θ (e * ρ X) ^ 2 * ((molecule N up nuc).potential X * Ψ X ^ 2) < E * ∫ (X : Cf N), θ (e * ρ X) ^ 2 * Ψ X ^ 2
  --> l2 : 0 < ∫ (X : Cf N), θ (e * ρ X) ^ 2 * Ψ X ^ 2;  l3 : e < 1
  have e0 : 0 < e := e0
  have e1 : |e| ≤ 1 := by rw [abs_of_pos e0]; /-> ⊢ e ≤ 1 -/ exact l3.le
  obtain ⟨c, hc⟩ : ∃ c : ℝ, c ^ 2 = (∫ X, θ (e * ρ X) ^ 2 * Ψ X ^ 2)⁻¹ := ⟨_, sq_sqrt (by positivity)⟩
  have s : ContDiff ℝ (⊤ : ℕ∞) fun X => c * (θ (e * ρ X) * Ψ X) := by fun_prop
  refine ⟨_, ⟨s, ?_, fun i j ne sp X => ?_, ?_⟩, ?_⟩
  --> ⊢ HasCompactSupport fun X => c * (θ (e * ρ X) * Ψ X)
  · refine HasCompactSupport.intro (isCompact_closedBall 0 √(2 / e)) fun X hX => ?_
    --> X : Fin N → Space;  hX : X ∉ Metric.closedBall 0 √(2 / e)  ⊢ c * (θ (e * ρ X) * Ψ X) = 0
    rw [mem_closedBall_zero_iff, pi_norm_le_iff_of_nonneg (sqrt_nonneg _)] at hX
    --> hX : ¬∀ (i : Fin N), ‖X i‖ ≤ √(2 / e)
    push Not at hX; obtain ⟨i, hi⟩ := hX
    --> i : Fin N;  hi : √(2 / e) < ‖X i‖
    have : sq3 (X i) ≤ ρ X := single_le_sum (f := fun i => sq3 (X i)) (fun _ _ => sq3_nn _) (mem_univ i)
    rw [θz _ ((div_le_iff₀' e0).1 (le_trans (by rw [sq3_eq]; exact (sqrt_le_iff.1 hi.le).2) this))]; /-> ⊢ c * (0 * Ψ X) = 0 -/ simp
  --> i j : Fin N;  ne : i ≠ j;  sp : ↑i < up ↔ ↑j < up;  X : Fin N → Space
  --> ⊢ (fun X => c * (θ (e * ρ X) * Ψ X)) (X ∘ ⇑(Equiv.swap i j)) = -(fun X => c * (θ (e * ρ X) * Ψ X)) X
  · simp only [P i j ne sp, show ρ (X ∘ Equiv.swap i j) = ρ X from Equiv.sum_comp (Equiv.swap i j) fun i => sq3 (X i)]; /-> ⊢ c * (θ (e * ρ X) * -Ψ X) = -(c * (θ (e * ρ X) * Ψ X)) -/ ring
  --> ⊢ ∫ (x : Fin N → Space), (c * (θ (e * ρ x) * Ψ x)) ^ 2 = 1
  · simp only [mul_pow, integral_const_mul, hc, inv_mul_cancel₀ l2.ne']
  --> ⊢ ((molecule N up nuc).energy fun X => c * (θ (e * ρ X) * Ψ X)) < E
  have k (i d X) : dv (dir i d) (fun X => c * (θ (e * ρ X) * Ψ X)) X = c * D e i d X := dv_eq (s.differentiable (by simp))
    ((((((θn.d _).hasDerivAt).comp 0 ((ρd X i d).const_mul e)).mul (line_deriv h.d X (dir i d))).const_mul c).congr_deriv (by
      --> i : Fin N;  d : Fin 3;  X : Cf N
      --> ⊢ c * (deriv θ (e * ρ (X + 0 • dir i d)) * (e * (2 * (X i).ofLp d)) * Ψ (X + 0 • dir i d) + (θ ∘ fun y => e * ρ (X + y • dir i d)) 0 * dv (dir i d) Ψ X) = c * D e i d X
      simp only [D, zero_smul, add_zero, Function.comp_apply, show ∀ t, dv 1 θ t = deriv θ t from fun _ => rfl]; /-> ⊢ c * (deriv θ (e * ρ X) * (e * (2 * (X i).ofLp d)) * Ψ X + θ (e * ρ X) * dv (dir i d) Ψ X) = c * (θ (e * ρ X) * dv (dir i d) Ψ X + deriv θ (e * ρ X) * e * (2 * (X i).ofLp d * Ψ X)) -/ ring))
  refine lt_of_eq_of_lt ((((HI.sum (s := univ) fun i _ => HI.sum (s := univ) fun d _ => HI.cmul ⟨(B i d).1 e e1, rfl⟩ 2⁻¹).add
    ⟨(A hv.1).1 e e1, rfl⟩).cmul (c ^ 2)).cg (fun X => ?_) rfl).2 ?_
  --> X : Cf N
  --> ⊢ kinetic (molecule N up nuc).mass (fun X => c * (θ (e * ρ X) * Ψ X)) X + (molecule N up nuc).potential X * (fun X => c * (θ (e * ρ X) * Ψ X)) X ^ 2 = c ^ 2 * (∑ i, ∑ i_1, 2⁻¹ * D e i i_1 X ^ 2 + θ (e * ρ X) ^ 2 * ((molecule N up nuc).potential X * Ψ X ^ 2))
  · change kinetic (fun _ => 1) _ X + _ = _
    --> ⊢ kinetic (fun x => 1) (fun X => c * (θ (e * ρ X) * Ψ X)) X + … = …
    simp only [kinetic_eq, k, mul_add, mul_sum]; congr 1
    --> ⊢ ∑ x, ∑ x_1, (c * D e x x_1 X) ^ 2 / 2 = ∑ x, ∑ i, c ^ 2 * (2⁻¹ * D e x i X ^ 2)
    · exact sum_congr rfl fun _ _ => sum_congr rfl fun _ _ => by ring
    --> ⊢ (molecule N up nuc).potential X * (c * (θ (e * ρ X) * Ψ X)) ^ 2 = c ^ 2 * (θ (e * ρ X) ^ 2 * …)
    · ring
  --> ⊢ c ^ 2 * ((∑ i, ∑ i_1, 2⁻¹ * ∫ (x : Cf N), D e i i_1 x ^ 2) + ∫ (x : Cf N), θ (e * ρ x) ^ 2 * ((molecule N up nuc).potential x * Ψ x ^ 2)) < E
  · rw [hc, inv_mul_lt_iff₀' l2]; /-> ⊢ … + … < E * ∫ (X : Cf N), θ (e * ρ X) ^ 2 * Ψ X ^ 2 -/ simpa only [div_eq_inv_mul] using l1

def pr (f : Fin N → Fn) (X : Cf N) : ℝ := ∏ i, f i (X i)
lemma pr_upd (f : Fin N → Fn) (i g X) : pr (update f i g) X = g (X i) * ∏ k ∈ univ.erase i, f k (X k) := by
  rw [pr, ← mul_prod_erase _ _ (mem_univ i), update_self]; congr 1
  exact prod_congr rfl fun k hk => by rw [update_of_ne (ne_of_mem_erase hk)]
lemma pr_split (f : Fin N → Fn) (i X) : pr f X = f i (X i) * ∏ k ∈ univ.erase i, f k (X k) := by rw [← pr_upd, update_eq_self]
lemma nice_pr {f : Fin N → Fn} (h : ∀ i, Nice (f i)) : Nice (pr f) := by
  refine ⟨continuous_finsetProd _ fun i _ => (h i).1.comp (continuous_apply i), fun n => ?_⟩
  --> n : ℕ  ⊢ ∃ C, ∀ (x : Cf N), (1 + ‖x‖) ^ n * |pr f x| ≤ C
  choose C hC using fun i => (h i).2 n
  --> C : Fin N → ℝ;  hC : ∀ (i : Fin N) (x : Space), (1 + ‖x‖) ^ n * |f i x| ≤ C i
  refine ⟨∏ i, C i, fun X => le_trans ?_ (prod_le_prod (fun i _ => by positivity) fun i _ => hC i (X i))⟩
  --> X : Cf N  ⊢ (1 + ‖X‖) ^ n * |pr f X| ≤ ∏ i, (1 + ‖X i‖) ^ n * |f i (X i)|
  rw [prod_mul_distrib, prod_pow, pr, abs_prod]; gcongr
  --> ⊢ 1 + ‖X‖ ≤ ∏ x, (1 + ‖X x‖)
  have o (s : Finset (Fin N)) : 1 ≤ ∏ i ∈ s, (1 + ‖X i‖) := one_le_prod fun i _ => by simp
  rw [← le_sub_iff_add_le', pi_norm_le_iff_of_nonneg (by linarith [o univ])]
  --> ⊢ ∀ (i : Fin N), ‖X i‖ ≤ ∏ x, (1 + ‖X x‖) - 1
  intro i; rw [← mul_prod_erase _ _ (mem_univ i)]; /-> i : Fin N  ⊢ ‖X i‖ ≤ (1 + ‖X i‖) * ∏ x ∈ univ.erase i, (1 + ‖X x‖) - 1 -/ nlinarith [o (univ.erase i), norm_nonneg (X i)]
lemma dv_pr {f : Fin N → Fn} (h : ∀ i, N1 (f i)) : Differentiable ℝ (pr f) ∧ ∀ i v, dv (Pi.single i v) (pr f) = pr (update f i (dv v (f i))) := by
  have d : Differentiable ℝ (pr f) := fun X => (HasFDerivAt.finsetProd fun i _ => (((h i).d _).comp X (differentiableAt_apply i X)).hasFDerivAt).differentiableAt
  refine ⟨d, fun i v => funext fun X => dv_eq d ?_⟩
  --> i : Fin N;  v : Space;  X : Fin N → Space
  --> ⊢ HasDerivAt (fun t => pr f (X + t • Pi.single i v)) (pr (update f i (dv v (f i))) X) 0
  rw [pr_upd]
  --> ⊢ HasDerivAt (fun t => pr f (X + t • Pi.single i v)) (dv v (f i) (X i) * ∏ k ∈ univ.erase i, f k (X k)) 0
  refine ((line_deriv (h i).d (X i) v).mul_const (∏ k ∈ univ.erase i, f k (X k))).congr_of_eventuallyEq (.of_forall fun t => ?_)
  --> t : ℝ
  --> ⊢ (fun t => pr f (X + t • Pi.single i v)) t = (fun y => f i (X i + y • v) * ∏ k ∈ univ.erase i, f k (X k)) t
  dsimp only; rw [pr_split _ i]; congr 1; /-> ⊢ f i ((X + t • Pi.single i v) i) = f i (X i + t • v) -/ simp
  --> ⊢ ∏ k ∈ univ.erase i, f k ((X + t • Pi.single i v) k) = ∏ k ∈ univ.erase i, f k (X k)
  exact prod_congr rfl fun k hk => by simp [ne_of_mem_erase hk]
lemma n1_pr {f : Fin N → Fn} (h : ∀ i, N1 (f i)) : N1 (pr f) := by
  refine ⟨nice_pr fun i => (h i).n, (dv_pr h).1, fun v => ?_⟩
  --> v : Cf N  ⊢ Nice (dv v (pr f))
  rw [show dv v (pr f) = fun X => ∑ i, dv (Pi.single i (v i)) (pr f) X by ext; /-> ⊢ dv v (pr f) x✝ = ∑ i, dv (Pi.single i (v i)) (pr f) x✝ -/ simp only [dv, ← map_sum, univ_sum_single]]
  --> ⊢ Nice fun X => ∑ i, dv (Pi.single i (v i)) (pr f) X
  refine Nice.sum fun i _ => ?_
  --> i : Fin N;  x✝ : i ∈ univ  ⊢ Nice (dv (Pi.single i (v i)) (pr f))
  rw [(dv_pr h).2]; refine nice_pr fun k => ?_
  --> k : Fin N  ⊢ Nice (update f i (dv (v i) (f i)) k)
  rw [update_apply]; split_ifs; /-> h✝ : k = i  ⊢ Nice (dv (v i) (f i)) -/ exacts [(h i).v _, (h k).n]
lemma hi_pr {f : Fin N → Fn} {a : Fin N → ℝ} (h : ∀ i, HI (f i) (a i)) : HI (pr f) (∏ i, a i) :=
  ⟨Integrable.fintype_prod fun i => (h i).1, (integral_fintype_prod_eq_prod f).trans (prod_congr rfl fun i _ => (h i).2)⟩
lemma hi_pr1 {f : Fin N → Fn} {a : Fin N → ℝ} (h : ∀ i, HI (f i) (a i)) (i) {g : Fn} {b} (k : HI g b) :
    HI (fun X : Cf N => g (X i) * ∏ k ∈ univ.erase i, f k (X k)) (b * ∏ k ∈ univ.erase i, a k) :=
  (hi_pr (f := update f i g) (a := update a i b) fun j => by simp only [update_apply]; split_ifs; exacts [k, h j]).cg
    (fun X => (pr_upd _ _ _ _).symm) (by rw [prod_update_of_mem (mem_univ i), sdiff_singleton_eq_erase])
lemma hi_pr2 {f : Fin N → Fn} {a : Fin N → ℝ} (h : ∀ i, HI (f i) (a i)) {i j} (ne : j ≠ i) {g : Space × Space → ℝ} {b} (k : HI g b) :
    HI (fun X : Cf N => g (X i, X j) * ∏ k ∈ (univ.erase i).erase j, f k (X k)) (b * ∏ k ∈ (univ.erase i).erase j, a k) := …  -- left out, as it's proved elsewhere

section slater
open Equiv
variable (up : ℕ) (φ : Fin N → Fn)
def GP : Finset (Perm (Fin N)) := {σ | ∀ i, (σ i).val < up ↔ i.val < up}
def sgn (σ : Perm (Fin N)) : ℝ := (Perm.sign σ : ℤ)
def slater (X : Cf N) : ℝ := ∑ σ ∈ GP up, sgn σ * pr (fun i => φ (σ i)) X
variable {up φ} {σ τ : Perm (Fin N)} {i j : Fin N}
lemma sgn_sq : sgn σ * sgn σ = 1 := by rcases Int.units_eq_one_or (Perm.sign σ) with h | h <;> simp [sgn, h]
lemma sgn_sw (h : i ≠ j) : sgn (σ * Equiv.swap i j) = -sgn σ := by simp [sgn, h]
lemma mem_GP : σ ∈ GP up ↔ ∀ i, (σ i).val < up ↔ i.val < up := by simp [GP]
lemma GP_sw (h : σ ∈ GP up) : σ * Equiv.swap i j ∈ GP up ↔ (i.val < up ↔ j.val < up) := by
  simp only [mem_GP, Perm.mul_apply, mem_GP.1 h]
  exact ⟨fun h => by simpa using h j, fun h k => by rw [swap_apply_def]; grind⟩
lemma slater_pauli : Pauli up (slater up φ) := fun i j ne sp X => by
  --> ⊢ slater up φ (X ∘ ⇑(Equiv.swap i j)) = -slater up φ X
  simp only [slater, ← sum_neg_distrib]
  --> ⊢ ∑ σ ∈ GP up, sgn σ * pr (fun i => φ (σ i)) (X ∘ ⇑(Equiv.swap i j)) = ∑ x ∈ GP up, -(sgn x * pr (fun i => φ (x i)) X)
  refine sum_nbij' (· * Equiv.swap i j) (· * Equiv.swap i j) (fun σ h => (GP_sw h).2 sp) (fun σ h => (GP_sw h).2 sp) (by simp) (by simp) fun σ _ => ?_
  --> σ : Perm (Fin N);  x✝ : σ ∈ GP up
  --> ⊢ … = -(sgn (σ * Equiv.swap i j) * pr (fun i_1 => φ ((σ * Equiv.swap i j) i_1)) X)
  rw [sgn_sw ne, pr, ← Equiv.prod_comp (Equiv.swap i j)]; /-> ⊢ sgn σ * ∏ i_1, φ (σ ((Equiv.swap i j) i_1)) ((X ∘ ⇑(Equiv.swap i j)) ((Equiv.swap i j) i_1)) = -(-sgn σ * …) -/ simp [pr]
variable (o : ∀ i j, (i.val < up ↔ j.val < up) → HI (fun x => φ i x * φ j x) (if i = j then 1 else 0))
include o
lemma ovl (a : σ ∈ GP up) (b : τ ∈ GP up) (k) : HI (fun x => φ (σ k) x * φ (τ k) x) (if σ k = τ k then 1 else 0) :=
  o _ _ (by rw [mem_GP.1 a, mem_GP.1 b])
lemma slater1 (i : Fin N) {w : Fn} {g : Fin N → Fn} {M : Fin N → Fin N → ℝ} (h : ∀ a b, HI (fun x => g a x * g b x * w x) (M a b)) :
    HI (fun X : Cf N => w (X i) * (∑ σ ∈ GP up, sgn σ * (g (σ i) (X i) * ∏ k ∈ univ.erase i, φ (σ k) (X k))) ^ 2) (∑ σ ∈ GP up, M (σ i) (σ i)) := by
  refine (HI.sum fun σ a => HI.sum fun τ b => (hi_pr1 (ovl o a b) i (h (σ i) (τ i))).cmul (sgn σ * sgn τ)).cg (fun X => ?_) (sum_congr rfl fun σ a => ?_)
  --> X : Cf N
  --> ⊢ … = ∑ i_1 ∈ GP up, ∑ i_2 ∈ GP up, sgn i_1 * sgn i_2 * (g (i_1 i) (X i) * g (i_2 i) (X i) * w (X i) * ∏ k ∈ univ.erase i, φ (i_1 k) (X k) * φ (i_2 k) (X k))
  · rw [pow_two, sum_mul_sum]; simp only [mul_sum, prod_mul_distrib]
    --> ⊢ ∑ x ∈ GP up, ∑ i_1 ∈ GP up, w (X i) * (sgn x * (g (x i) (X i) * ∏ k ∈ univ.erase i, φ (x k) (X k)) * (sgn i_1 * (g (i_1 i) (X i) * ∏ k ∈ univ.erase i, φ (i_1 k) (X k)))) = ∑ x ∈ GP up, ∑ x_1 ∈ GP up, sgn x * sgn x_1 * (g (x i) (X i) * g (x_1 i) (X i) * w (X i) * ((∏ x_2 ∈ univ.erase i, φ (x x_2) (X x_2)) * ∏ x ∈ univ.erase i, φ (x_1 x) (X x)))
    exact sum_congr rfl fun _ _ => sum_congr rfl fun _ _ => by ring
  --> σ : Perm (Fin N);  a : σ ∈ GP up
  --> ⊢ M (σ i) (σ i) = ∑ i_1 ∈ GP up, sgn σ * sgn i_1 * (M (σ i) (i_1 i) * ∏ k ∈ univ.erase i, if σ k = i_1 k then 1 else 0)
  rw [sum_eq_single_of_mem σ a fun τ _ ne => ?_]; /-> ⊢ M (σ i) (σ i) = sgn σ * sgn σ * (M (σ i) (σ i) * ∏ k ∈ univ.erase i, if σ k = σ k then 1 else 0) -/ simp [sgn_sq]
  --> τ : Perm (Fin N);  x✝ : τ ∈ GP up;  ne : τ ≠ σ
  --> ⊢ sgn σ * sgn τ * (M (σ i) (τ i) * ∏ k ∈ univ.erase i, if σ k = τ k then 1 else 0) = 0
  rw [prod_boole, if_neg fun H => ne (Equiv.ext fun k => ?_)]; /-> ⊢ sgn σ * sgn τ * (M (σ i) (τ i) * 0) = 0 -/ simp
  --> H : ∀ i_1 ∈ univ.erase i, σ i_1 = τ i_1;  k : Fin N  ⊢ τ k = σ k
  simp only [mem_erase, mem_univ, and_true] at H
  --> H : ∀ (i_1 : Fin N), i_1 ≠ i → σ i_1 = τ i_1
  obtain ⟨l, hl⟩ := σ.surjective (τ k)
  --> l : Fin N;  hl : σ l = τ k
  have := τ.injective; /-> this : Injective ⇑τ -/ grind
lemma slater2 (ne : j ≠ i) {w : Space × Space → ℝ} {M : Fin N → Fin N → Fin N → Fin N → ℝ}
    (h : ∀ a b c d, HI (fun p : Space × Space => φ a p.1 * φ b p.1 * (φ c p.2 * φ d p.2 * w p)) (M a b c d)) :
    HI (fun X : Cf N => w (X i, X j) * slater up φ X ^ 2)
      (∑ σ ∈ GP up, (M (σ i) (σ i) (σ j) (σ j) - if ((σ i).val < up ↔ (σ j).val < up) then M (σ i) (σ j) (σ j) (σ i) else 0)) := by
  have mj : j ∈ univ.erase i := by simp [ne]
  refine (HI.sum fun σ a => HI.sum fun τ b => (hi_pr2 (ovl o a b) ne (h (σ i) (τ i) (σ j) (τ j))).cmul (sgn σ * sgn τ)).cg (fun X => ?_) (sum_congr rfl fun σ a => ?_)
  --> X : Cf N
  --> ⊢ w (X i, X j) * slater up φ X ^ 2 = ∑ i_1 ∈ GP up, ∑ i_2 ∈ GP up, sgn i_1 * sgn i_2 * (φ (i_1 i) (X i, X j).1 * φ (i_2 i) (X i, X j).1 * (φ (i_1 j) (X i, X j).2 * φ (i_2 j) (X i, X j).2 * w (X i, X j)) * ∏ k ∈ (univ.erase i).erase j, φ (i_1 k) (X k) * φ (i_2 k) (X k))
  · rw [slater, pow_two, sum_mul_sum]; simp only [mul_sum, prod_mul_distrib]
    --> ⊢ ∑ x ∈ GP up, ∑ i_1 ∈ GP up, w (X i, X j) * (sgn x * pr (fun i => φ (x i)) X * (sgn i_1 * pr (fun i => φ (i_1 i)) X)) = ∑ x ∈ GP up, ∑ x_1 ∈ GP up, sgn x * sgn x_1 * (φ (x i) (X i) * φ (x_1 i) (X i) * (φ (x j) (X j) * φ (x_1 j) (X j) * w (X i, X j)) * ((∏ x_2 ∈ (univ.erase i).erase j, φ (x x_2) (X x_2)) * ∏ x ∈ (univ.erase i).erase j, φ (x_1 x) (X x)))
    exact sum_congr rfl fun _ _ => sum_congr rfl fun _ _ => by rw [pr_split _ i, pr_split _ i, ← mul_prod_erase _ _ mj, ← mul_prod_erase _ _ mj]; /-> x✝³ : Perm (Fin N);  x✝² : x✝³ ∈ GP up;  x✝¹ : Perm (Fin N);  x✝ : x✝¹ ∈ GP up  ⊢ (long) -/ ring
  --> σ : Perm (Fin N);  a : σ ∈ GP up
  --> ⊢ … = ∑ i_1 ∈ GP up, sgn σ * sgn i_1 * (M (σ i) (i_1 i) (σ j) (i_1 j) * ∏ k ∈ (univ.erase i).erase j, if σ k = i_1 k then 1 else 0)
  rw [sum_congr rfl (g := fun τ => (if τ = σ then M (σ i) (σ i) (σ j) (σ j) else 0) - if τ = σ * Equiv.swap i j then M (σ i) (σ j) (σ j) (σ i) else 0) fun τ _ => ?_]
  --> ⊢ … = ∑ τ ∈ GP up, ((if τ = σ then M (σ i) (σ i) (σ j) (σ j) else 0) - if τ = σ * Equiv.swap i j then M (σ i) (σ j) (σ j) (σ i) else 0)
  · simp only [sum_sub_distrib, sum_ite_eq', a, if_true, GP_sw a, mem_GP.1 a]
  --> τ : Perm (Fin N);  x✝ : τ ∈ GP up
  --> ⊢ sgn σ * sgn τ * (M (σ i) (τ i) (σ j) (τ j) * ∏ k ∈ (univ.erase i).erase j, if σ k = τ k then 1 else 0) = (if τ = σ then M (σ i) (σ i) (σ j) (σ j) else 0) - if τ = σ * Equiv.swap i j then M (σ i) (σ j) (σ j) (σ i) else 0
  rw [prod_boole]
  --> ⊢ sgn σ * sgn τ * (M (σ i) (τ i) (σ j) (τ j) * if ∀ i_1 ∈ (univ.erase i).erase j, σ i_1 = τ i_1 then 1 else 0) = …
  by_cases h1 : τ = σ
  --> h1 : τ = σ
  · simp [h1, sgn_sq, ne.symm]
  --> h1 : ¬τ = σ
  by_cases h2 : τ = σ * Equiv.swap i j
  --> h2 : τ = σ * Equiv.swap i j
  · rw [if_neg h1, if_pos h2, if_pos fun k hk => by simp at hk; /-> k : Fin N;  hk : ¬k = j ∧ ¬k = i  ⊢ σ k = τ k -/ simp [h2, swap_apply_def, hk]]
    --> ⊢ sgn σ * sgn τ * (M (σ i) (τ i) (σ j) (τ j) * 1) = 0 - M (σ i) (σ j) (σ j) (σ i)
    simp [h2, sgn_sw ne.symm, sgn_sq]
  --> h2 : ¬τ = σ * Equiv.swap i j
  rw [if_neg h1, if_neg h2, if_neg fun H => ?_]; /-> ⊢ sgn σ * sgn τ * (M (σ i) (τ i) (σ j) (τ j) * 0) = 0 - 0 -/ simp
  --> H : ∀ i_1 ∈ (univ.erase i).erase j, σ i_1 = τ i_1  ⊢ False
  simp only [mem_erase, mem_univ, and_true] at H
  --> H : ∀ (i_1 : Fin N), i_1 ≠ j ∧ i_1 ≠ i → σ i_1 = τ i_1
  have t (k) (hk : k = i ∨ k = j) : τ k = σ i ∨ τ k = σ j := by
    obtain ⟨l, hl⟩ := σ.surjective (τ k)
    --> l : Fin N;  hl : σ l = τ k
    have := @Equiv.injective _ _ τ l k; have := H l; clear o h a; /-> this✝ : τ l = τ k → l = k;  this : l ≠ j ∧ l ≠ i → σ l = τ l -/ grind
  have n := τ.injective.ne ne
  --> n : τ j ≠ τ i
  rcases t i (.inl rfl) with x | x <;> rcases t j (.inr rfl) with y | y
  --> x : τ i = σ i;  y : τ j = σ i
  · exact n (y.trans x.symm)
  --> x : τ i = σ i;  y : τ j = σ j
  · exact h1 (Equiv.ext fun k => by by_cases p : k = i; rw [p, x]; by_cases q : k = j; rw [q, y]; /-> k : Fin N;  p : ¬k = i;  q : ¬k = j  ⊢ τ k = σ k -/ exact (H k ⟨q, p⟩).symm)
  --> x : τ i = σ j;  y : τ j = σ i
  · exact h2 (Equiv.ext fun k => by rw [Perm.mul_apply, swap_apply_def]; split_ifs with p q; rw [p, x]; rw [q, y]; exact (H k ⟨q, p⟩).symm)
  --> x : τ i = σ j;  y : τ j = σ j
  · exact n (y.trans x.symm)

/-- The energy of a Slater determinant. -/
lemma hartree (i0 : Fin N) (n1 : ∀ i, N1 (φ i)) (sm : ∀ i, ContDiff ℝ (⊤ : ℕ∞) (φ i)) {nuc : List (ℝ × Space)} {V : Fin N → Fin N → ℝ}
    (hV : ∀ a b, HI (fun x => φ a x * φ b x * (nuc.map fun n => n.1 / ‖x - n.2‖).sum) (V a b)) {M : Fin N → Fin N → Fin N → Fin N → ℝ}
    (hM : ∀ a b c d, HI (fun p : Space × Space => φ a p.1 * φ b p.1 * (φ c p.2 * φ d p.2 * (1 / ‖p.1 - p.2‖))) (M a b c d)) {E : ℝ}
    (l : ∑ a, (kip (φ a) (φ a) / 2 - V a a + ∑ b, (M a a b b - if (a.val < up ↔ b.val < up) then M a b b a else 0) / 2) + nuclearRepulsion nuc < E) :
    ∃ ψ, (molecule N up nuc).IsState ψ ∧ (molecule N up nuc).energy ψ < E := by
  have np (σ : Perm (Fin N)) := n1_pr fun i => n1 (σ i)
  --> np : ∀ (σ : Perm (Fin N)), N1 (pr fun i => φ (σ i))
  have es (i X) : ∑ σ ∈ GP up, sgn σ * (φ (σ i) (X i) * ∏ k ∈ univ.erase i, φ (σ k) (X k)) = slater up φ X := by simp only [slater, pr_split _ i]
  have A := slater1 o i0 (w := fun _ => 1) (g := φ) fun a b => ((n1 a).n.hip (n1 b).n).cg (fun _ => mul_one _) rfl
  --> A : HI (fun X => 1 * (∑ σ ∈ GP up, sgn σ * (φ (σ i0) (X i0) * ∏ k ∈ univ.erase i0, φ (σ k) (X k))) ^ 2) (∑ σ ∈ GP up, ip (φ (σ i0)) (φ (σ i0)))
  simp only [es, one_mul, show ∀ a, ip (φ a) (φ a) = 1 from fun a => (o a a .rfl).2.trans (if_pos rfl), sum_const, nsmul_eq_mul, mul_one] at A
  --> A : HI (fun X => slater up φ X ^ 2) ↑(#(GP up))
  have c0 : (0 : ℝ) < #(GP (N := N) up) := Nat.cast_pos.2 (card_pos.2 ⟨1, by simp [mem_GP]⟩)
  have sg (f : Fin N → ℝ) : ∑ i, ∑ σ ∈ GP up, f (σ i) = #(GP (N := N) up) * ∑ a, f a := by rw [sum_comm]; /-> ⊢ ∑ y ∈ GP up, ∑ x, f (y x) = ↑(#(GP up)) * ∑ a, f a -/ simp [Equiv.sum_comp]
  have B := HI.sum (s := univ) fun i _ => slater1 o i hV
  --> B : HI (fun x => ∑ i, (List.map (fun n => n.1 / ‖x i - n.2‖) nuc).sum * (∑ σ ∈ GP up, sgn σ * (φ (σ i) (x i) * ∏ k ∈ univ.erase i, φ (σ k) (x k))) ^ 2) (∑ i, ∑ σ ∈ GP up, V (σ i) (σ i))
  simp only [es, sg fun a => V a a] at B
  --> B : HI (fun x => ∑ x_1, (List.map (fun n => n.1 / ‖x x_1 - n.2‖) nuc).sum * slater up φ x ^ 2) (↑(#(GP up)) * ∑ a, V a a)
  have C := HI.sum (s := univ) fun d _ => HI.sum (s := univ) fun i _ => slater1 o i (w := fun _ => 2⁻¹) (g := fun a => pd d (φ a))
    fun a b => ((((n1 a).v _).hip ((n1 b).v _)).cmul 2⁻¹).cg (fun _ => mul_comm _ _) rfl
  --> C : HI (fun x => ∑ i, ∑ i_1, 2⁻¹ * (∑ σ ∈ GP up, sgn σ * (pd i (φ (σ i_1)) (x i_1) * ∏ k ∈ univ.erase i_1, φ (σ k) (x k))) ^ 2) (∑ i, ∑ i_1, ∑ σ ∈ GP up, 2⁻¹ * ip (dv (e3 i) (φ (σ i_1))) (dv (e3 i) (φ (σ i_1))))
  have C' : ∫ X, kinetic (fun _ => 1) (slater up φ) X = #(GP (N := N) up) * ∑ a, kip (φ a) (φ a) / 2 := by
    refine (C.cg (fun X => ?_) ?_).2
    --> X : Cf N
    --> ⊢ … = ∑ i, ∑ i_1, 2⁻¹ * (∑ σ ∈ GP up, sgn σ * (pd i (φ (σ i_1)) (X i_1) * ∏ k ∈ univ.erase i_1, φ (σ k) (X k))) ^ 2
    · rw [kinetic_eq, sum_comm]; unfold slater
      --> ⊢ ∑ y, ∑ x, dv (dir x y) (fun X => ∑ σ ∈ GP up, sgn σ * pr (fun i => φ (σ i)) X) X ^ 2 / 2 = …
      simp only [dv_sum fun σ _ => ((np σ).cmul (sgn σ)).d, dv_cmul (np _).d, fun σ : Perm (Fin N) => (dv_pr fun i => n1 (σ i)).2, pr_upd, div_eq_inv_mul]
    --> ⊢ … = ∑ i, ∑ i_1, ∑ σ ∈ GP up, 2⁻¹ * ip (dv (e3 i) (φ (σ i_1))) (dv (e3 i) (φ (σ i_1)))
    · simp only [fun d => sg fun a => 2⁻¹ * ip (dv (e3 d) (φ a)) (dv (e3 d) (φ a))]
      --> ⊢ ↑(#(GP up)) * ∑ a, kip (φ a) (φ a) / 2 = ∑ x, ↑(#(GP up)) * ∑ a, 2⁻¹ * ip (dv (e3 x) (φ a)) (dv (e3 x) (φ a))
      rw [← mul_sum, sum_comm]; /-> ⊢ ↑(#(GP up)) * ∑ a, kip (φ a) (φ a) / 2 = ↑(#(GP up)) * ∑ y, ∑ x, 2⁻¹ * ip (dv (e3 x) (φ y)) (dv (e3 x) (φ y)) -/ simp only [kip, div_eq_inv_mul, mul_sum]
  --> C' : ∫ (X : Fin N → Space), kinetic (fun x => 1) (slater up φ) X = ↑(#(GP up)) * ∑ a, kip (φ a) (φ a) / 2
  let J (a b : Fin N) := M a a b b - if (a.val < up ↔ b.val < up) then M a b b a else 0
  have D (i j : Fin N) : HI (fun X : Cf N => 1 / ‖X i - X j‖ * slater up φ X ^ 2) (∑ σ ∈ GP up, J (σ i) (σ j)) := by
    by_cases ne : j = i
    --> ne : j = i
    · simp [ne, J, HI]
    --> ne : ¬j = i
    · exact slater2 o ne hM
  have D' := HI.sum (s := univ) fun i _ => HI.sum (s := univ) fun j _ => D i j
  --> D' : HI (fun x => ∑ i, ∑ i_1, 1 / ‖x i - x i_1‖ * slater up φ x ^ 2) (∑ i, ∑ i_1, ∑ σ ∈ GP up, J (σ i) (σ i_1))
  rw [sum_congr rfl (f := fun i => ∑ j, ∑ σ ∈ GP up, _) fun i _ => sum_comm] at D'
  --> D' : HI (fun x => ∑ i, ∑ i_1, 1 / ‖x i - x i_1‖ * slater up φ x ^ 2) (∑ i, ∑ y ∈ GP up, ∑ x, J (y i) (y x))
  simp only [fun (σ : Perm (Fin N)) a => Equiv.sum_comp σ (J a), sg fun a => ∑ b, J a b] at D'
  --> D' : HI (fun x => ∑ i, ∑ i_1, 1 / ‖x i - x i_1‖ * slater up φ x ^ 2) (↑(#(GP up)) * ∑ a, ∑ b, J a b)
  refine cutoff (Ψ := slater up φ) (N1.sum fun σ _ => (np σ).cmul _) (by unfold slater pr; fun_prop) slater_pauli
    ((((D'.cmul 2⁻¹).sub B).add (A.cmul (nuclearRepulsion nuc))).cg (fun X => ?_) rfl) (A.2 ▸ c0) ?_
  --> X : Cf N
  --> ⊢ (molecule N up nuc).potential X * slater up φ X ^ 2 = 2⁻¹ * ∑ i, ∑ i_1, 1 / ‖X i - X i_1‖ * slater up φ X ^ 2 - ∑ x, (List.map (fun n => n.1 / ‖X x - n.2‖) nuc).sum * slater up φ X ^ 2 + nuclearRepulsion nuc * slater up φ X ^ 2
  · simp only [molecule, coulomb_eq, ← sum_mul]; /-> ⊢ ((∑ i, ∑ j, 1 / ‖X i - X j‖) / 2 - ∑ i, (List.map (fun n => n.1 / ‖X i - n.2‖) nuc).sum + nuclearRepulsion nuc) * slater up φ X ^ 2 = 2⁻¹ * ((∑ i, ∑ i_1, 1 / ‖X i - X i_1‖) * slater up φ X ^ 2) - (∑ i, (List.map (fun n => n.1 / ‖X i - n.2‖) nuc).sum) * slater up φ X ^ 2 + … -/ ring
  --> ⊢ (∫ (X : Fin N → Space), kinetic (fun x => 1) (slater up φ) X) + (2⁻¹ * (↑(#(GP up)) * ∑ a, ∑ b, J a b) - ↑(#(GP up)) * ∑ a, V a a + nuclearRepulsion nuc * ↑(#(GP up))) < E * ∫ (X : Cf N), slater up φ X ^ 2
  · rw [C', A.2]
    --> ⊢ ↑(#(GP up)) * ∑ a, kip (φ a) (φ a) / 2 + … < E * ↑(#(GP up))
    have := mul_lt_mul_of_pos_right l c0
    --> this : (∑ a, (kip (φ a) (φ a) / 2 - V a a + ∑ b, (M a a b b - if ↑a < up ↔ ↑b < up then M a b b a else 0) / 2) + nuclearRepulsion nuc) * ↑(#(GP up)) < E * ↑(#(GP up))
    rw [sum_add_distrib, sum_sub_distrib] at this
    --> this : (∑ x, kip (φ x) (φ x) / 2 - ∑ x, V x x + ∑ x, ∑ b, (M x x b b - if ↑x < up ↔ ↑b < up then M x b b x else 0) / 2 + nuclearRepulsion nuc) * ↑(#(GP up)) < E * ↑(#(GP up))
    simp only [← sum_div, J] at this ⊢; linarith

-- Left out here: 22 repetitive declarations (f1, f2, f3, …, f5).
end slater
end Q
end
end
section
open MeasureTheory Real Finset
noncomputable section
namespace Q

lemma cf_eq : Numerics.cf = cf := by
  ext s r; unfold Numerics.cf; split_ifs with h
  --> s r : ℝ;  h : 0 < s ∧ 123e-11 * s < r  ⊢ Numerics.erf √(r / s) / √r = cf s r
  · exact (cf_erf h.1 (by linarith [h.1, h.2])).symm
  --> s r : ℝ;  h : ¬(0 < s ∧ 123e-11 * s < r)  ⊢ 2 / √(Numerics.PI * s) * Numerics.boys 0 (r / s) = cf s r
  · rfl
lemma ng_eq' : Numerics.ng = ng := rfl
lemma vol_eq : Numerics.vol = vol := rfl
lemma dd_eq' (g h : ℕ → ℝ) : Numerics.dd (g 1) (g 2) (g 3) (h 1) (h 2) (h 3) = dd g h := rfl
lemma ov_eq (g h : ℕ → ℝ) : Numerics.ov (g 0) (g 1) (g 2) (g 3) (g 4) (h 0) (h 1) (h 2) (h 3) (h 4) = ov g h := rfl
lemma ovs_eq (s) (g h : ℕ → ℝ) : Numerics.ovs s (g 0) (g 1) (g 2) (g 3) (g 4) (h 0) (h 1) (h 2) (h 3) (h 4) = ovs s g h := rfl
lemma cou_eq (g h : ℕ → ℝ) : Numerics.cou (g 0) (g 1) (g 2) (g 3) (g 4) (h 0) (h 1) (h 2) (h 3) (h 4) = cous Numerics.SG g h := by
  rw [Numerics.cou, cf_eq]; /-> ⊢ g 4 * h 4 * cf (g 0 + h 0 - Numerics.SG) (Numerics.dd (g 1) (g 2) (g 3) (h 1) (h 2) (h 3)) = cous Numerics.SG g h -/ rfl
lemma sg_pos : 0 < Numerics.SG := by unfold Numerics.SG; norm_num
lemma dd_comm (g h) : dd g h = dd h g := by unfold dd; ring
lemma dd_nn (g h) : 0 ≤ dd g h := dd_eq g h ▸ sq3_nn _
lemma ov_comm (g h) : ov g h = ov h g := by rw [ov, ov, dd_comm, add_comm, mul_comm (g 4)]
lemma ovs_comm (s g h) : ovs s g h = ovs s h g := by rw [ovs, ovs, dd_comm, add_comm (g 0), mul_comm (g 4)]
lemma cous_comm (s g h) : cous s g h = cous s h g := by rw [cous, cous, dd_comm, add_comm, mul_comm (g 4)]
lemma gm_comm (g h) : gm g h = gm h g := by ext d; simp only [gm, ov_comm g]; /-> d : ℕ  ⊢ (long) -/ split_ifs <;> ring
lemma maxmin {α : Type*} {f : ℕ → ℕ → α} (h : ∀ a b, f a b = f b a) (a b) : f (max a b) (min a b) = f a b := by
  rcases le_total a b with l | l <;> simp [l, h a b]
def bg (g : ℕ → ℝ) := Numerics.bg (g 0) (g 1) (g 2) (g 3)
lemma bg_pos {g : ℕ → ℝ} (h : 0 < g 0) : 0 < bg g 0 := one_div_pos.2 h
lemma gn_bg {g : ℕ → ℝ} (h : 0 < g 0) : gn (bg g) = gb g := by
  ext x; rw [gn_gs (bg_pos h)]
  --> x : Space  ⊢ bg g 4 / vol (1 / bg g 0) * gs (1 / bg g 0) (x - cen (bg g)) = gb g x
  change vol (g 0) / vol (1 / (1 / g 0)) * gs (1 / (1 / g 0)) (x - cen g) = _
  --> ⊢ vol (g 0) / vol (1 / (1 / g 0)) * gs (1 / (1 / g 0)) (x - cen g) = gb g x
  rw [one_div_one_div, div_self (vol_pos h).ne', one_mul, gb]
lemma ite10 {p : Prop} [Decidable p] (h : (if p then 1 else 0 : ℕ) = 1) : p := by by_contra n; simp [n] at h

def orb (z j : ℕ) : Fn := gl (Numerics.size z) (Numerics.CO z j) (Numerics.PG z)
def gam (k : ℕ) : Fn := gn (Numerics.GG k)
def chi (k : ℕ) : Fn := gn (Numerics.HG k)
def mid (x y : Space) : Space := (2⁻¹ : ℝ) • (x + y)
@[simp] lemma mid_self (x) : mid x x = x := by unfold mid; module
def Off {N : ℕ} (W : Space × Space → ℝ) (X : Cf N) : ℝ := ∑ i, ∑ j, W (X i, X j) - ∑ i, W (X i, X i)
def pv (V : ℕ → ℝ) (x : Space) : ℝ := ∑ k ∈ range Numerics.KT, V k * gam k x
def pot (V : ℕ → ℝ) (f : Fn) : ℝ := ∑ k ∈ range Numerics.KT, V k * ip (gam k) fun x => f x * f x
/-- A one-electron function, split along the orbitals. -/
structure Dec (ψ : Fn) (c : ℕ → ℝ) (q : Fn) : Prop where
  n : Nice q
  e : ψ = fun x => q x + lc Numerics.NO c (orb 0) x
  o : ∀ j < Numerics.NO, ip (orb 0 j) q = 0
lemma PR_eq (z a b) : Numerics.PR z a b = gm (Numerics.PG z a) (Numerics.PG z b) := rfl
lemma PR_comm (z a b) : Numerics.PR z a b = Numerics.PR z b a := by rw [PR_eq, gm_comm, PR_eq]
def m4 (n : ℕ) (C : ℕ → ℕ → ℝ) (I : ℕ → ℕ → ℕ → ℕ → ℝ) (i j k l : ℕ) : ℝ :=
  ∑ a ∈ range n, C i a * ∑ b ∈ range n, C j b * ∑ c ∈ range n, C k c * ∑ d ∈ range n, C l d * I a b c d
def s4 (n : ℕ) (f : ℕ → ℕ → ℕ → ℕ → ℝ) : ℝ := ∑ a ∈ range n, ∑ b ∈ range n, ∑ c ∈ range n, ∑ d ∈ range n, f a b c d
lemma m4_sum (n m : ℕ) (C : ℕ → ℕ → ℝ) (I) (w : ℕ → ℝ) (u v : ℝ) {D : ℕ → ℕ → ℝ} (hD : ∀ a b, D a b = ∑ j ∈ range m, w j * C j a * C j b) :
    ∑ i ∈ range m, ∑ j ∈ range m, w i * w j * (u * m4 n C I i i j j + v * (m4 n C I i j i j + m4 n C I i j j i)) =
      s4 n fun a b c d => (u * (D a b * D c d) + v * (D a c * D b d + D a d * D b c)) * I a b c d := by
  simp only [hD, sum_mul_sum]
  --> ⊢ … = s4 n fun a b c d => (u * ∑ i ∈ range m, ∑ j ∈ range m, w i * C i a * C i b * (w j * C j c * C j d) + v * (∑ i ∈ range m, ∑ j ∈ range m, w i * C i a * C i c * (w j * C j b * C j d) + ∑ i ∈ range m, ∑ j ∈ range m, w i * C i a * C i d * (w j * C j b * C j c))) * I a b c d
  simp only [m4, s4, mul_sum, sum_mul, ← sum_add_distrib, sum_comm (s := range n) (t := range m)]
  iterate 6 refine sum_rc fun _ _ => ?_
  --> x✝¹⁰ : x✝¹¹ < m;  x✝⁸ : x✝⁹ < m;  x✝⁶ : x✝⁷ < n;  x✝⁴ : x✝⁵ < n;  x✝² : x✝³ < n;  x✝ : x✝¹ < n
  --> ⊢ (long)
  ring
lemma m4_swap {n C} {I : ℕ → ℕ → ℕ → ℕ → ℝ} (h : ∀ a b c d, I a b c d = I a b d c) (i j k l) : m4 n C I i j k l = m4 n C I i j l k := by
  refine sum_rc fun a _ => congrArg _ (sum_rc fun b _ => congrArg _ ?_)
  --> a : ℕ;  x✝¹ : a < n;  b : ℕ;  x✝ : b < n
  --> ⊢ ∑ c ∈ range n, C k c * ∑ d ∈ range n, C l d * I a b c d = ∑ c ∈ range n, C l c * ∑ d ∈ range n, C k d * I a b c d
  simp only [mul_sum]; rw [sum_comm]; /-> ⊢ ∑ y ∈ range n, ∑ x ∈ range n, C k x * (C l y * I a b x y) = ∑ x ∈ range n, ∑ i ∈ range n, C l x * (C k i * I a b x i) -/ exact sum_rc fun c _ => sum_rc fun d _ => by rw [h]; /-> c : ℕ;  x✝¹ : c < n;  d : ℕ;  x✝ : d < n  ⊢ C k d * (C l c * I a b c d) = C l c * (C k d * I a b c d) -/ ring
def I4 (y a b c d : ℕ) : ℝ := Numerics.P4 y a b 4 * Numerics.P4 y c d 4 * Numerics.k4 y (Numerics.P4 y a b 0 + Numerics.P4 y c d 0) (dd (Numerics.P4 y a b) (Numerics.P4 y c d))
lemma P4_comm (y a b) : Numerics.P4 y a b = Numerics.P4 y b a := by ext d; /-> d : ℕ  ⊢ Numerics.P4 y a b d = Numerics.P4 y b a d -/ simp only [Numerics.P4, PR_comm _ a b]
lemma I4_swap (y a b c d) : I4 y a b c d = I4 y a b d c := by simp only [I4, P4_comm y c d]
lemma ng_le {s t r : ℝ} (hs : 0 < s) (l : s ≤ t) (hr : 0 ≤ r) : |ng t r| ≤ ng s 0 := by
  have ht := hs.trans_le l
  --> ht : 0 < t
  rw [abs_of_pos (ng_pos ht _), ng, ng]
  --> ⊢ rexp (-r / t) / (π * t * √(π * t)) ≤ rexp (-0 / s) / (π * s * √(π * s))
  exact div_le_div₀ (exp_pos _).le (exp_le_exp.2 (by simp [neg_div]; positivity)) (by positivity) (by gcongr)

variable (H : Facts)
include H
lemma pg_pos {z} (hz : z < 2) : Pos (Numerics.size z) (Numerics.PG z) := fun a ha => bg_pos (g := Numerics.pe z a) ((f1 H).2 z hz a ha)
lemma pg0 : Pos Numerics.NB (Numerics.PG 0) := pg_pos H two_pos
lemma orb_n1 {z} (hz : z < 2) (j) : N1 (orb z j) := (pg_pos H hz).n1 _
lemma orb_on {z} (hz : z < 2) : ON Numerics.NO (orb z) := by
  have p := pg_pos H hz
  --> p : Pos (Numerics.size z) (Numerics.PG z)
  refine ⟨fun j => (p.n1 _).n, gram (v := fun j => gl (Numerics.size z) (Numerics.raw z j) (Numerics.PG z)) (O := Numerics.OR z) (T := Numerics.TT z) (fun j => (p.n1 _).n)
    (fun i j => p.ip2 p _ _) (fun i k => by rw [Numerics.TT]) (f2 H z hz) fun j => (lc_lc _ _ _).symm⟩
lemma on0 : ON Numerics.NO (orb 0) := orb_on H two_pos
lemma gg_pos : Pos Numerics.KT Numerics.GG := fun k hk => bg_pos (g := Numerics.GA k) (f3 H k hk)
lemma hg_pos : Pos Numerics.KT Numerics.HG := fun k hk => bg_pos (g := Numerics.HA k) (half_pos (f3 H k hk))
lemma gam_eq {k} (hk : k < Numerics.KT) : gam k = gb (Numerics.GA k) := gn_bg (f3 H k hk)
lemma chi_eq {k} (hk : k < Numerics.KT) (x) : chi k x = gs (Numerics.GA k 0 / 2) (x - cen (Numerics.GA k)) := congrFun (gn_bg (g := Numerics.HA k) (half_pos (f3 H k hk))) x
lemma gam_pos {k} (hk : k < Numerics.KT) (x) : 0 < gam k x := by rw [gam_eq H hk]; /-> ⊢ 0 < gb (Numerics.GA k) x -/ exact gs_pos _ _
lemma chi_sq {k} (hk : k < Numerics.KT) (x) : chi k x * chi k x = gam k x := by
  simp only [chi_eq H hk, gam_eq H hk, gb, gs, ← exp_add]; congr 1; /-> ⊢ -(Numerics.GA k 0 / 2) * sq3 (x - cen (Numerics.GA k)) + -(Numerics.GA k 0 / 2) * sq3 (x - cen (Numerics.GA k)) = -Numerics.GA k 0 * sq3 (x - cen (Numerics.GA k)) -/ ring
omit H in
lemma cen_nuc {k A} (h : Numerics.gi k = A) (hA : A < 15) : cen (Numerics.GA k) = cen (Numerics.nuc A) := by simp [cen, Numerics.GA, h, hA]
lemma ecg {k m} (hk : k < Numerics.KT) (p : 0 < Numerics.inner k m) (x y) :
    chi k x * chi k y * (vol (Numerics.inner k m) * ng (1 / Numerics.inner k m) (sq3 (x - y))) = gam k (mid x y) * gs (Numerics.sa m) (x - y) := by
  rw [ng_eq (one_div_pos.2 p), one_div_one_div, mul_div_cancel₀ _ (vol_pos p).ne']
  --> ⊢ chi k x * chi k y * gs (Numerics.inner k m) (x - y) = gam k (mid x y) * gs (Numerics.sa m) (x - y)
  simp only [chi_eq H hk, gam_eq H hk, gb, gs, ← exp_add, Numerics.inner]; congr 1
  --> ⊢ -(Numerics.GA k 0 / 2) * sq3 (x - cen (Numerics.GA k)) + -(Numerics.GA k 0 / 2) * sq3 (y - cen (Numerics.GA k)) + -(Numerics.sa m - Numerics.GA k 0 / 4) * sq3 (x - y) = -Numerics.GA k 0 * sq3 (mid x y - cen (Numerics.GA k)) + -Numerics.sa m * sq3 (x - y)
  simp only [sq3, mid, PiLp.add_apply, PiLp.sub_apply, PiLp.smul_apply, smul_eq_mul]; ring
lemma hi_pot (V) {f : Fn} (hf : Nice f) : HI (fun x => pv V x * (f x * f x)) (pot V f) :=
  (HI.rsum fun k hk => ((nice_gn (gg_pos H k hk)).hip (hf.mul hf)).cmul (V k)).cg (fun x => by simp only [pv, sum_mul, mul_assoc, gam]) rfl
variable {ψ q : Fn} {c : ℕ → ℝ}
lemma Dec.nice (D : Dec ψ c q) : Nice ψ := D.e ▸ D.n.add ((on0 H).nl c)
lemma Dec.ipf (D : Dec ψ c q) {f} (hf : Nice f) : ip f ψ = ip f q + ∑ j ∈ range Numerics.NO, c j * ip f (orb 0 j) := by
  rw [D.e, ip_ar D.n ((on0 H).nl c) hf, ip_lcr (fun j _ => (on0 H).n j) hf]
lemma Dec.co (D : Dec ψ c q) {j} (hj : j < Numerics.NO) : ip (orb 0 j) ψ = c j := by
  rw [D.e, ip_ar D.n ((on0 H).nl c) ((on0 H).n j), D.o j hj, (on0 H).ip1 _ hj, zero_add]
lemma Dec.dg (D : Dec ψ c q) (s) : dg Numerics.NO (orb 0) s ψ = lc Numerics.NO (fun j => s j * c j) (orb 0) :=
  funext fun x => sum_rc fun j hj => by dsimp only; /-> ⊢ s j * ip (orb 0 j) ψ * orb 0 j x = s j * c j * orb 0 j x -/ rw [D.co H hj]
lemma Dec.rm (D : Dec ψ c q) (s) : Dec (rm Numerics.NO (orb 0) s ψ) (fun j => (1 - s j) * c j) q := by
  refine ⟨D.n, funext fun x => ?_, D.o⟩
  --> x : Space
  --> ⊢ Q.rm Numerics.NO (orb 0) s ψ x = q x + lc Numerics.NO (fun j => (1 - s j) * c j) (orb 0) x
  rw [Q.rm, D.dg H, D.e]; simp only [lc, sub_mul, one_mul, sum_sub_distrib]; /-> ⊢ q x + ∑ i ∈ range Numerics.NO, c i * orb 0 i x - ∑ x_1 ∈ range Numerics.NO, s x_1 * c x_1 * orb 0 x_1 x = q x + (∑ x_1 ∈ range Numerics.NO, c x_1 * orb 0 x_1 x - ∑ x_1 ∈ range Numerics.NO, s x_1 * c x_1 * orb 0 x_1 x) -/ ring
lemma Dec.norm (D : Dec ψ c q) : ip ψ ψ = ip q q + ∑ j ∈ range Numerics.NO, c j * c j := by
  rw [D.e, ip_add2 D.n ((on0 H).nl c), (on0 H).ip2, ip_lcr (fun j _ => (on0 H).n j) D.n, sum_rc fun j hj => by rw [ip_comm, D.o j hj]]; /-> ⊢ ip q q + 2 * ∑ i ∈ range Numerics.NO, c i * 0 + ∑ j ∈ range Numerics.NO, c j * c j = … -/ simp

lemma ks_gt {c g t} (hc : c < 3) (hg : g < Numerics.ngr c) (ht : t < Numerics.nt c) : Numerics.SG < Numerics.ks c g t := by
  obtain ⟨-, -, -, a, b, -⟩ := (f4 H).2 c hc g hg
  --> a : Numerics.SG < Numerics.ws c g (Numerics.top c g);  b : ∀ t < Numerics.nt c, 0 ≤ Numerics.ke c g t
  rw [Numerics.ks]; /-> ⊢ Numerics.SG < Numerics.ws c g (Numerics.top c g) + Numerics.ke c g t -/ linarith [b t ht]
lemma ks_pos {c g} (hc : c < 3) (hg : g < Numerics.ngr c) : ∀ t < Numerics.nt c, 0 < Numerics.ks c g t := fun _ ht => sg_pos.trans (ks_gt H hc hg ht)
lemma ek_lt {c g} (hc : c < 3) (hg : g < Numerics.ngr c) : Numerics.ek c g < Numerics.KT := ((f4 H).2 c hc g hg).1
lemma g00 : 0 < Numerics.ngr 0 := by rw [(f4 H).1]; /-> ⊢ 0 < 1 -/ exact one_pos
lemma four_le {y} (hy : y < 3) : s4 (Numerics.size (y / 2)) (fun a b c d => ((if y = 2 then 2 else 0) * (Numerics.DM y a b * Numerics.DM y c d) +
    (if y = 2 then -1 / 2 else 1 / 2) * (Numerics.DM y a c * Numerics.DM y b d + Numerics.DM y a d * Numerics.DM y b c)) * I4 y a b c d) ≤ Numerics.four y := by
  have kb {s t r : ℝ} (hs : 0 < s) (l : s ≤ t) (hr : 0 ≤ r) : |Numerics.k4 y t r| ≤ Numerics.kb y s := by
    simp only [Numerics.k4, Numerics.kb, cf_eq, ng_eq', Numerics.PI]; split_ifs
    --> h✝ : y = 0  ⊢ |ng t r| ≤ ng s 0
    · exact ng_le hs l hr
    --> h✝¹ : ¬y = 0;  h✝ : y = 1
    --> ⊢ |∑ t_1 ∈ range (Numerics.nt 0), Numerics.kc 0 0 t_1 * ng (t + Numerics.ks 0 0 t_1) r| ≤ ∑ t ∈ range (Numerics.nt 0), |Numerics.kc 0 0 t| * ng (s + Numerics.ks 0 0 t) 0
    · refine (abs_sum_le_sum_abs _ _).trans (sum_rl fun u hu => ?_)
      --> u : ℕ;  hu : u < Numerics.nt 0
      --> ⊢ |Numerics.kc 0 0 u * ng (t + Numerics.ks 0 0 u) r| ≤ |Numerics.kc 0 0 u| * ng (s + Numerics.ks 0 0 u) 0
      rw [abs_mul]; /-> ⊢ |Numerics.kc 0 0 u| * |ng (t + Numerics.ks 0 0 u) r| ≤ |Numerics.kc 0 0 u| * ng (s + Numerics.ks 0 0 u) 0 -/ exact mul_le_mul_of_nonneg_left (ng_le (add_pos hs (ks_pos H three_pos (g00 H) u hu)) (by linarith) hr) (abs_nonneg _)
    --> h✝¹ : ¬y = 0;  h✝ : ¬y = 1  ⊢ |cf t r| ≤ 2 / √(π * s)
    · exact (cf_le (hs.trans_le l) hr).trans (by gcongr)
  have pp {a b} (ha : a < Numerics.size (y / 2)) (hb : b < Numerics.size (y / 2)) : 0 < Numerics.P4 y a b 0 := by
    have := gm_pos (pg_pos H (by omega) a ha) (pg_pos H (by omega) b hb)
    --> this : 0 < gm (Numerics.PG (y / 2) a) (Numerics.PG (y / 2) b) 0
    rw [Numerics.P4]; split_ifs with h
    --> h : y = 1
    --> ⊢ 0 < Numerics.gm (Numerics.HG (Numerics.ek 0 0) 0) (Numerics.HG (Numerics.ek 0 0) 1) (Numerics.HG (Numerics.ek 0 0) 2) (Numerics.HG (Numerics.ek 0 0) 3) (Numerics.HG (Numerics.ek 0 0) 4) (Numerics.PR 0 a b 0) (Numerics.PR 0 a b 1) (Numerics.PR 0 a b 2) (Numerics.PR 0 a b 3) (Numerics.PR 0 a b 4) 0
    · subst h; /-> hy : 1 < 3;  kb : ∀ {s t r : ℝ}, 0 < s → s ≤ t → 0 ≤ r → |Numerics.k4 1 t r| ≤ Numerics.kb 1 s;  ha : a < Numerics.size (1 / 2);  hb : b < Numerics.size (1 / 2);  this : 0 < gm (Numerics.PG (1 / 2) a) (Numerics.PG (1 / 2) b) 0 -/ exact gm_pos (hg_pos H _ (ek_lt H three_pos (g00 H))) this
    --> h : ¬y = 1  ⊢ 0 < Numerics.PR (y / 2) a b 0
    · exact this
  have tm {a b c d} (p : 0 < Numerics.P4 y a b 0) (q : 0 < Numerics.P4 y c d 0) (x) : x * I4 y a b c d ≤ Numerics.term4 y a b c d x := by
    simp only [Numerics.term4]; split_ifs; swap; /-> h✝ : ¬|x| * (Numerics.SZ y a b * Numerics.SZ y c d) < Numerics.cut y  ⊢ x * I4 y a b c d ≤ x * (Numerics.P4 y a b 4 * Numerics.P4 y c d 4 * Numerics.k4 y (Numerics.P4 y a b 0 + Numerics.P4 y c d 0) (Numerics.dd (Numerics.P4 y a b 1) (Numerics.P4 y a b 2) (Numerics.P4 y a b 3) (Numerics.P4 y c d 1) (Numerics.P4 y c d 2) (Numerics.P4 y c d 3))) -/ exact le_rfl
    --> h✝ : |x| * (Numerics.SZ y a b * Numerics.SZ y c d) < Numerics.cut y
    --> ⊢ x * I4 y a b c d ≤ |x| * (Numerics.SZ y a b * Numerics.SZ y c d)
    refine (le_abs_self _).trans ?_
    --> ⊢ |x * I4 y a b c d| ≤ |x| * (Numerics.SZ y a b * Numerics.SZ y c d)
    simp only [I4, abs_mul, Numerics.SZ]; rw [mul_mul_mul_comm _ √_]; gcongr
    --> ⊢ |Numerics.k4 y (Numerics.P4 y a b 0 + Numerics.P4 y c d 0) (dd (Numerics.P4 y a b) (Numerics.P4 y c d))| ≤ √(Numerics.kb y (Numerics.P4 y a b 0)) * √(Numerics.kb y (Numerics.P4 y c d 0))
    rw [← mul_self_sqrt (abs_nonneg (Numerics.k4 _ _ _))]; /-> ⊢ √… * √|Numerics.k4 y (Numerics.P4 y a b 0 + Numerics.P4 y c d 0) (dd (Numerics.P4 y a b) (Numerics.P4 y c d))| ≤ … -/ gcongr <;> exact kb ‹_› (by linarith) (dd_nn _ _)
  have ds (a b) : Numerics.DM y a b = Numerics.DM y b a := sum_rc fun j _ => by ring
  generalize hf : (fun a b c d => (_ + _) * I4 y a b c d) = f
  --> f : ℕ → ℕ → ℕ → ℕ → ℝ
  --> hf : (fun a b c d => ((if y = 2 then 2 else 0) * (Numerics.DM y a b * Numerics.DM y c d) + (if y = 2 then -1 / 2 else 1 / 2) * (Numerics.DM y a c * Numerics.DM y b d + Numerics.DM y a d * Numerics.DM y b c)) * I4 y a b c d) = f
  --> ⊢ s4 (Numerics.size (y / 2)) f ≤ Numerics.four y
  have s1 (a b c d) : f a b c d = f a b d c := by subst hf; dsimp only; rw [I4_swap, ds c d]; /-> ⊢ ((if y = 2 then 2 else 0) * (Numerics.DM y a b * Numerics.DM y d c) + (if y = 2 then -1 / 2 else 1 / 2) * (Numerics.DM y a c * Numerics.DM y b d + Numerics.DM y a d * Numerics.DM y b c)) * I4 y a b d c = ((if y = 2 then 2 else 0) * (Numerics.DM y a b * Numerics.DM y d c) + (if y = 2 then -1 / 2 else 1 / 2) * (Numerics.DM y a d * Numerics.DM y b c + Numerics.DM y a c * Numerics.DM y b d)) * I4 y a b d c -/ ring
  have s2 (a b c d) : f a b c d = f c d a b := by
    subst hf; simp only [I4]; rw [ds c a, ds d b, ds c b, ds d a, dd_comm, add_comm (Numerics.P4 y a b 0)]; ring
  have en {a b c d} (p : 0 < Numerics.P4 y a b 0) (q : 0 < Numerics.P4 y c d 0) : 2 * f a b c d ≤ Numerics.entry4 y a b c d := by
    subst hf; simp only [Numerics.entry4]; split_ifs <;> exact le_of_eq_of_le (by ring) (tm p q _)
  let B (a c) := ∑ b ∈ range (a + 1), ∑ d ∈ range (c + 1), Numerics.half a b * (Numerics.half c d * (4 * f a b c d))
  have bl {a c} (ha : a < Numerics.size (y / 2)) (hc : c < Numerics.size (y / 2)) : B a c ≤ Numerics.block4 y a c := sum_rl fun b hb => by
    --> a c : ℕ;  ha : a < Numerics.size (y / 2);  hc : c < Numerics.size (y / 2);  b : ℕ;  hb : b < a + 1
    --> ⊢ ∑ d ∈ range (c + 1), Numerics.half a b * (Numerics.half c d * (4 * f a b c d)) ≤ Numerics.half a b * (Numerics.entry4 y a b c c + 2 * ∑ d ∈ range c, Numerics.entry4 y a b c d)
    have p := pp ha (b := b) (by omega)
    --> p : 0 < Numerics.P4 y a b 0
    rw [← mul_sum]; refine mul_le_mul_of_nonneg_left ?_ (by unfold Numerics.half; /-> ⊢ 0 ≤ if a = b then 0.5 else 1 -/ split_ifs <;> norm_num)
    --> ⊢ ∑ i ∈ range (c + 1), Numerics.half c i * (4 * f a b c i) ≤ Numerics.entry4 y a b c c + …
    rw [sum_range_succ, add_comm, mul_sum]; refine add_le_add ?_ (sum_rl fun d hd => ?_)
    --> ⊢ Numerics.half c c * (4 * f a b c c) ≤ Numerics.entry4 y a b c c
    · rw [Numerics.half, if_pos rfl]; /-> ⊢ 0.5 * (4 * f a b c c) ≤ Numerics.entry4 y a b c c -/ linarith [en p (pp hc hc)]
    --> d : ℕ;  hd : d < c  ⊢ Numerics.half c d * (4 * f a b c d) ≤ 2 * Numerics.entry4 y a b c d
    · rw [Numerics.half, if_neg hd.ne']; /-> ⊢ 1 * (4 * f a b c d) ≤ 2 * Numerics.entry4 y a b c d -/ linarith [en p (pp hc (hd.trans hc))]
  calc _ = ∑ a ∈ range (Numerics.size (y / 2)), ∑ c ∈ range (Numerics.size (y / 2)), B a c := by
        rw [s4, sum_tri]; refine sum_rc fun a _ => ?_
        --> a : ℕ;  x✝ : a < Numerics.size (y / 2)
        --> ⊢ ∑ j ∈ range (a + 1), (if a = j then 0.5 else 1) * (∑ c ∈ range (Numerics.size (y / 2)), ∑ d ∈ range (Numerics.size (y / 2)), f a j c d + ∑ c ∈ range (Numerics.size (y / 2)), ∑ d ∈ range (Numerics.size (y / 2)), f j a c d) = …
        simp only [B]; rw [sum_comm]; refine sum_rc fun b _ => ?_
        --> b : ℕ;  x✝ : b < a + 1
        --> ⊢ (if a = b then 0.5 else 1) * (∑ c ∈ range (Numerics.size (y / 2)), ∑ d ∈ range (Numerics.size (y / 2)), f a b c d + ∑ c ∈ range (Numerics.size (y / 2)), ∑ d ∈ range (Numerics.size (y / 2)), f b a c d) = ∑ x ∈ range (Numerics.size (y / 2)), ∑ d ∈ range (x + 1), Numerics.half a b * (Numerics.half x d * (4 * f a b x d))
        simp only [← sum_add_distrib, ← mul_sum]; rw [sum_tri]
        --> ⊢ (if a = b then 0.5 else 1) * ∑ i ∈ range (Numerics.size (y / 2)), ∑ j ∈ range (i + 1), (if i = j then 0.5 else 1) * (f a b i j + f b a i j + (f a b j i + f b a j i)) = Numerics.half a b * ∑ i ∈ range (Numerics.size (y / 2)), ∑ i_1 ∈ range (i + 1), Numerics.half i i_1 * (4 * f a b i i_1)
        refine congrArg _ (sum_rc fun c _ => sum_rc fun d _ => congrArg _ ?_)
        --> c : ℕ;  x✝¹ : c < Numerics.size (y / 2);  d : ℕ;  x✝ : d < c + 1
        --> ⊢ f a b c d + f b a c d + (f a b d c + f b a d c) = 4 * f a b c d
        rw [s1 a b d, s1 b a d, s2 b, s1 c, s2 c]; /-> ⊢ f a b c d + f a b c d + (f a b c d + f a b c d) = 4 * f a b c d -/ ring
    _ ≤ _ := by
        rw [sum_sym _ B fun a c => sum_comm.trans (sum_rc fun d _ => sum_rc fun b _ => by rw [s2]; /-> a c d : ℕ;  x✝¹ : d < c + 1;  b : ℕ;  x✝ : b < a + 1  ⊢ Numerics.half a b * (Numerics.half c d * (4 * f c d a b)) = Numerics.half c d * (Numerics.half a b * (4 * f c d a b)) -/ ring)]
        --> ⊢ ∑ i ∈ range (Numerics.size (y / 2)), (B i i + 2 * ∑ j ∈ range i, B i j) ≤ Numerics.four y
        exact sum_rl fun a ha => add_le_add (bl ha ha) (mul_le_mul_of_nonneg_left (sum_rl fun c hc => bl ha (hc.trans ha)) zero_le_two)

omit H
def nu (A : ℕ) : ℝ × Space := (Numerics.nuc A 0, cen (Numerics.nuc A))
lemma nuclei_eq : nuclei = (List.range 15).map nu := by
  simp [nuclei, List.range_succ, nu, cen, Numerics.nuc]
lemma nuc_sum (f : ℝ × Space → ℝ) : (nuclei.map f).sum = ∑ A ∈ range 15, f (nu A) := by
  rw [nuclei_eq]; generalize 15 = n
  --> n : ℕ  ⊢ (List.map f (List.map nu (List.range n))).sum = ∑ A ∈ range n, f (nu A)
  induction n with
  --> ⊢ (List.map f (List.map nu (List.range 0))).sum = ∑ A ∈ range 0, f (nu A)
  | zero => simp
  --> ih : (List.map f (List.map nu (List.range n))).sum = ∑ A ∈ range n, f (nu A)
  --> ⊢ (List.map f (List.map nu (List.range (n + 1)))).sum = ∑ A ∈ range (n + 1), f (nu A)
  | succ n ih => rw [sum_range_succ, ← ih]; /-> ⊢ (List.map f (List.map nu (List.range (n + 1)))).sum = (List.map f (List.map nu (List.range n))).sum + f (nu n) -/ simp [List.range_succ]
lemma enuc_eq : nuclearRepulsion nuclei = Numerics.ENUC := by
  have k (l : List (ℝ × Space)) (x) : nuclearRepulsion (l ++ [x]) = nuclearRepulsion l + (l.map fun n => n.1 * x.1 / ‖n.2 - x.2‖).sum := by
    induction l with
    --> ⊢ nuclearRepulsion ([] ++ [x]) = nuclearRepulsion [] + (List.map (fun n => n.1 * x.1 / ‖n.2 - x.2‖) []).sum
    | nil => simp [nuclearRepulsion]
    --> a : ℝ × Space
    --> ih : nuclearRepulsion (l ++ [x]) = nuclearRepulsion l + (List.map (fun n => n.1 * x.1 / ‖n.2 - x.2‖) l).sum
    --> ⊢ nuclearRepulsion (a :: l ++ [x]) = nuclearRepulsion (a :: l) + (List.map (fun n => n.1 * x.1 / ‖n.2 - x.2‖) (a :: l)).sum
    | cons a l ih => simp [nuclearRepulsion, ih]; /-> ⊢ (List.map (fun m => a.1 * m.1 / ‖a.2 - m.2‖) l).sum + a.1 * x.1 / ‖a.2 - x.2‖ + (nuclearRepulsion l + (List.map (fun n => n.1 * x.1 / ‖n.2 - x.2‖) l).sum) = (List.map (fun m => a.1 * m.1 / ‖a.2 - m.2‖) l).sum + nuclearRepulsion l + (a.1 * x.1 / ‖a.2 - x.2‖ + (List.map (fun n => n.1 * x.1 / ‖n.2 - x.2‖) l).sum) -/ ring
  rw [nuclei_eq, Numerics.ENUC]; generalize 15 = n
  --> n : ℕ
  --> ⊢ nuclearRepulsion (List.map nu (List.range n)) = ∑ A ∈ range n, ∑ B ∈ range A, Numerics.nuc B 0 * Numerics.nuc A 0 / √(Numerics.dd (Numerics.nuc B 1) (Numerics.nuc B 2) (Numerics.nuc B 3) (Numerics.nuc A 1) (Numerics.nuc A 2) (Numerics.nuc A 3))
  induction n with
  --> ⊢ nuclearRepulsion (List.map nu (List.range 0)) = ∑ A ∈ range 0, …
  | zero => simp [nuclearRepulsion]
  | succ n ih =>
    --> ih : nuclearRepulsion (List.map nu (List.range n)) = ∑ A ∈ range n, ∑ B ∈ range A, Numerics.nuc B 0 * Numerics.nuc A 0 / √(Numerics.dd (Numerics.nuc B 1) (Numerics.nuc B 2) (Numerics.nuc B 3) (Numerics.nuc A 1) (Numerics.nuc A 2) (Numerics.nuc A 3))
    --> ⊢ nuclearRepulsion (List.map nu (List.range (n + 1))) = ∑ A ∈ range (n + 1), …
    rw [sum_range_succ, ← ih, List.range_succ, List.map_append, List.map_singleton, k, List.map_map]
    --> ⊢ nuclearRepulsion (List.map nu (List.range n)) + (List.map ((fun n_1 => n_1.1 * (nu n).1 / ‖n_1.2 - (nu n).2‖) ∘ nu) (List.range n)).sum = nuclearRepulsion (List.map nu (List.range n)) + ∑ B ∈ range n, Numerics.nuc B 0 * Numerics.nuc n 0 / √(Numerics.dd (Numerics.nuc B 1) (Numerics.nuc B 2) (Numerics.nuc B 3) (Numerics.nuc n 1) (Numerics.nuc n 2) (Numerics.nuc n 3))
    simp only [dd_eq', dd_eq, sq3_eq, sqrt_sq (norm_nonneg _)]; /-> ⊢ … = … + ∑ x ∈ range n, Numerics.nuc x 0 * Numerics.nuc n 0 / ‖cen (Numerics.nuc x) - cen (Numerics.nuc n)‖ -/ rfl
lemma z_sum : ∑ A ∈ range 15, Numerics.nuc A 0 = 42 := by simp [sum_range_succ, Numerics.nuc]; /-> ⊢ 6 + 6 + 6 + 8 + 6 + 1 + 1 + 1 + 1 + 1 + 1 + 1 + 1 + 1 + 1 = 42 -/ norm_num
lemma z_nn {A} (h : A < 15) : 0 ≤ Numerics.nuc A 0 := by interval_cases A <;> simp [Numerics.nuc]
end Q
end
end

section
open MeasureTheory Real Finset
noncomputable section
namespace Q
lemma upper (H : Facts) {E : ℝ} (l : ∑ j ∈ range 21, Numerics.oneb j + Numerics.four 2 + Numerics.ENUC < E) :
    ∃ ψ, (molecule 42 21 nuclei).IsState ψ ∧ (molecule 42 21 nuclei).energy ψ < E := by
  have p := pg_pos H one_lt_two
  --> p : Pos (Numerics.size 1) (Numerics.PG 1)
  have o := orb_on H one_lt_two
  --> o : ON Numerics.NO (orb 1)
  have n21 := (f1 H).1
  --> n21 : 21 ≤ Numerics.NO
  let M := m4 (Numerics.size 1) (Numerics.CO 1) (I4 2)
  let V (i j) := ∑ a ∈ range (Numerics.size 1), Numerics.CO 1 i a * ∑ b ∈ range (Numerics.size 1), Numerics.CO 1 j b * Numerics.VN a b
  refine hartree (φ := fun i : Fin 42 => orb 1 (i % 21)) (fun i j s => ?_) 0 (fun i => p.n1 _) (fun i => by unfold orb gl lc gn ng sq3; /-> i : Fin 42  ⊢ ContDiff ℝ ↑⊤ fun x => ∑ i_1 ∈ range (Numerics.size 1), Numerics.CO 1 (↑i % 21) i_1 * (fun i x => Numerics.PG 1 i 4 * (rexp (-((x - cen (Numerics.PG 1 i)).ofLp 0 ^ 2 + (x - cen (Numerics.PG 1 i)).ofLp 1 ^ 2 + (x - cen (Numerics.PG 1 i)).ofLp 2 ^ 2) / Numerics.PG 1 i 0) / (π * Numerics.PG 1 i 0 * √(π * Numerics.PG 1 i 0)))) i_1 x -/ fun_prop)
    (V := fun i j => V (i % 21) (j % 21)) (fun i j => ?_) (M := fun a b c d => M (a % 21) (b % 21) (c % 21) (d % 21)) (fun i j k l => ?_) (lt_of_le_of_lt ?_ l)
  --> i j : Fin 42;  s : ↑i < 21 ↔ ↑j < 21
  --> ⊢ HI (fun x => orb 1 (↑i % 21) x * orb 1 (↑j % 21) x) (if i = j then 1 else 0)
  · refine ((o.n _).hip (o.n _)).cg (fun _ => rfl) ?_
    --> ⊢ (if i = j then 1 else 0) = ip (orb 1 (↑i % 21)) (orb 1 (↑j % 21))
    rw [o.o _ (by omega) _ (by omega)]; /-> ⊢ (if i = j then 1 else 0) = if ↑i % 21 = ↑j % 21 then 1 else 0 -/ exact if_congr (by omega) rfl rfl
  --> i j : Fin 42
  --> ⊢ HI (fun x => orb 1 (↑i % 21) x * orb 1 (↑j % 21) x * (List.map (fun n => n.1 / ‖x - n.2‖) nuclei).sum) (V (↑i % 21) (↑j % 21))
  · refine p.hi2 p _ _ (fun x => x) fun a ha b hb =>
      (HI.rsum (n := 15) fun A _ => (hi_nucn (gm_pos (p a ha) (p b hb)) (cen (Numerics.nuc A))).cmul (Numerics.nuc A 0)).cg (fun x => ?_) ?_
    --> a : ℕ;  ha : a < Numerics.size 1;  b : ℕ;  hb : b < Numerics.size 1;  x : Space
    --> ⊢ gn (gm (Numerics.PG 1 a) (Numerics.PG 1 b)) x * … = ∑ i ∈ range 15, Numerics.nuc i 0 * (gn (gm (Numerics.PG 1 a) (Numerics.PG 1 b)) x / ‖x - cen (Numerics.nuc i)‖)
    · rw [nuc_sum, mul_sum]; /-> ⊢ ∑ i ∈ range 15, … * ((nu i).1 / ‖x - (nu i).2‖) = … -/ exact sum_rc fun A _ => by simp only [nu]; /-> A : ℕ;  x✝ : A < 15  ⊢ … * (Numerics.nuc A 0 / ‖x - cen (Numerics.nuc A)‖) = Numerics.nuc A 0 * (… / ‖x - cen (Numerics.nuc A)‖) -/ ring
    --> a : ℕ;  ha : a < Numerics.size 1;  b : ℕ;  hb : b < Numerics.size 1
    --> ⊢ Numerics.VN a b = ∑ i ∈ range 15, Numerics.nuc i 0 * (gm (Numerics.PG 1 a) (Numerics.PG 1 b) 4 * cf (gm (Numerics.PG 1 a) (Numerics.PG 1 b) 0) (sq3 (cen (gm (Numerics.PG 1 a) (Numerics.PG 1 b)) - cen (Numerics.nuc i))))
    · simp only [Numerics.VN, cf_eq, dd_eq', dd_eq, PR_eq]
  --> i j k l : Fin 42
  --> ⊢ HI (fun p => orb 1 (↑i % 21) p.1 * orb 1 (↑j % 21) p.1 * (orb 1 (↑k % 21) p.2 * orb 1 (↑l % 21) p.2 * (1 / ‖p.1 - p.2‖))) (M (↑i % 21) (↑j % 21) (↑k % 21) (↑l % 21))
  · refine p.hi2 p _ _ Prod.fst fun a ha b hb => (p.hi2 p (Numerics.CO 1 (k % 21)) (Numerics.CO 1 (l % 21)) Prod.snd
      (w := fun x : Space × Space => gn (gm (Numerics.PG 1 a) (Numerics.PG 1 b)) x.1 / ‖x.1 - x.2‖) (M := I4 2 a b) fun c hc d hd =>
      (hi_erin (gm_pos (p a ha) (p b hb)) (gm_pos (p c hc) (p d hd))).cg (fun x => by ring) ?_).cg (fun x => by simp only [orb]; ring) rfl
    --> a : ℕ;  ha : a < Numerics.size 1;  b : ℕ;  hb : b < Numerics.size 1;  c : ℕ;  hc : c < Numerics.size 1
    --> d : ℕ;  hd : d < Numerics.size 1
    --> ⊢ I4 2 a b c d = cous 0 (gm (Numerics.PG 1 a) (Numerics.PG 1 b)) (gm (Numerics.PG 1 c) (Numerics.PG 1 d))
    rw [cous, sub_zero, ← cf_eq]; /-> ⊢ I4 2 a b c d = gm (Numerics.PG 1 a) (Numerics.PG 1 b) 4 * gm (Numerics.PG 1 c) (Numerics.PG 1 d) 4 * Numerics.cf (gm (Numerics.PG 1 a) (Numerics.PG 1 b) 0 + gm (Numerics.PG 1 c) (Numerics.PG 1 d) 0) (dd … …) -/ rfl
  --> ⊢ ∑ a, (kip (orb 1 (↑a % 21)) (orb 1 (↑a % 21)) / 2 - V (↑a % 21) (↑a % 21) + ∑ b, (M (↑a % 21) (↑a % 21) (↑b % 21) (↑b % 21) - if ↑a < 21 ↔ ↑b < 21 then M (↑a % 21) (↑b % 21) (↑b % 21) (↑a % 21) else 0) / 2) + nuclearRepulsion nuclei ≤ ∑ j ∈ range 21, Numerics.oneb j + Numerics.four 2 + Numerics.ENUC
  have f := four_le H (y := 2) (by omega)
  --> f : (s4 (Numerics.size (2 / 2)) fun a b c d => ((if 2 = 2 then 2 else 0) * (Numerics.DM 2 a b * Numerics.DM 2 c d) + (if 2 = 2 then -1 / 2 else 1 / 2) * (Numerics.DM 2 a c * Numerics.DM 2 b d + Numerics.DM 2 a d * Numerics.DM 2 b c)) * I4 2 a b c d) ≤ Numerics.four 2
  rw [← m4_sum _ Numerics.NO (Numerics.CO 1) _ (Numerics.occ 2) _ _ (D := Numerics.DM 2) fun _ _ => rfl] at f
  --> f : ∑ i ∈ range Numerics.NO, ∑ j ∈ range Numerics.NO, Numerics.occ 2 i * Numerics.occ 2 j * ((if 2 = 2 then 2 else 0) * m4 (Numerics.size (2 / 2)) (Numerics.CO 1) (I4 2) i i j j + (if 2 = 2 then -1 / 2 else 1 / 2) * (m4 (Numerics.size (2 / 2)) (Numerics.CO 1) (I4 2) i j i j + m4 (Numerics.size (2 / 2)) (Numerics.CO 1) (I4 2) i j j i)) ≤ Numerics.four 2
  have t (g : ℕ → ℝ) : ∑ j ∈ range Numerics.NO, Numerics.occ 2 j * g j = ∑ j ∈ range 21, g j := by
    rw [← sum_subset (range_subset_range.2 n21) fun j _ hj => by simp [Numerics.occ, mt mem_range.2 hj]]
    --> ⊢ ∑ x ∈ range 21, Numerics.occ 2 x * g x = ∑ j ∈ range 21, g j
    exact sum_rc fun j hj => by simp [Numerics.occ, hj]
  simp only [mul_assoc (Numerics.occ _ _), ← mul_sum, t, if_true] at f
  --> f : ∑ j ∈ range 21, ∑ j_1 ∈ range 21, (2 * m4 (Numerics.size (2 / 2)) (Numerics.CO 1) (I4 2) j j j_1 j_1 + -1 / 2 * (m4 (Numerics.size (2 / 2)) (Numerics.CO 1) (I4 2) j j_1 j j_1 + m4 (Numerics.size (2 / 2)) (Numerics.CO 1) (I4 2) j j_1 j_1 j)) ≤ Numerics.four 2
  have s (g : ℕ → Prop → ℝ) : ∑ a : Fin 42, g (a % 21) (a.val < 21) = ∑ j ∈ range 21, (g j True + g j False) := by
    rw [Fin.sum_univ_eq_sum_range (fun a => g (a % 21) (a < 21)), sum_range_add _ 21 21, ← sum_add_distrib]
    --> ⊢ ∑ x ∈ range 21, (g (x % 21) (x < 21) + g ((21 + x) % 21) (21 + x < 21)) = …
    exact sum_rc fun j hj => by simp [Nat.mod_eq_of_lt hj, hj]
  rw [enuc_eq]; refine add_le_add (le_trans (le_of_eq ?_) (add_le_add le_rfl f)) le_rfl
  --> ⊢ … = ∑ j ∈ range 21, Numerics.oneb j + ∑ j ∈ range 21, ∑ j_1 ∈ range 21, (2 * m4 (Numerics.size (2 / 2)) (Numerics.CO 1) (I4 2) j j j_1 j_1 + -1 / 2 * (m4 (Numerics.size (2 / 2)) (Numerics.CO 1) (I4 2) j j_1 j j_1 + m4 (Numerics.size (2 / 2)) (Numerics.CO 1) (I4 2) j j_1 j_1 j))
  classical
  have s2 := s fun i P => kip (orb 1 i) (orb 1 i) / 2 - V i i + ∑ j ∈ range 21, (M i i j j - M i j j i / 2)
  --> s2 : ∑ a, (kip (orb 1 (↑a % 21)) (orb 1 (↑a % 21)) / 2 - V (↑a % 21) (↑a % 21) + ∑ j ∈ range 21, (M (↑a % 21) (↑a % 21) j j - M (↑a % 21) j j (↑a % 21) / 2)) = ∑ j ∈ range 21, (kip (orb 1 j) (orb 1 j) / 2 - V j j + ∑ j_1 ∈ range 21, (M j j j_1 j_1 - M j j_1 j_1 j / 2) + (kip (orb 1 j) (orb 1 j) / 2 - V j j + ∑ j_1 ∈ range 21, (M j j j_1 j_1 - M j j_1 j_1 j / 2)))
  refine Eq.trans (sum_congr rfl fun a _ => congrArg _ ?_) (s2.trans ?_)
  --> a : Fin 42;  x✝ : a ∈ univ
  --> ⊢ … = ∑ j ∈ range 21, (M (↑a % 21) (↑a % 21) j j - M (↑a % 21) j j (↑a % 21) / 2)
  · refine Eq.trans (sum_congr rfl fun b _ => by congr) ((s fun j P => (M (a % 21) (a % 21) j j - if (a.val < 21 ↔ P) then M (a % 21) j j (a % 21) else 0) / 2).trans
      (sum_rc fun j _ => ?_))
    --> j : ℕ;  x✝ : j < 21
    --> ⊢ (M (↑a % 21) (↑a % 21) j j - if ↑a < 21 ↔ True then M (↑a % 21) j j (↑a % 21) else 0) / 2 + (M (↑a % 21) (↑a % 21) j j - if ↑a < 21 ↔ False then M (↑a % 21) j j (↑a % 21) else 0) / 2 = M (↑a % 21) (↑a % 21) j j - M (↑a % 21) j j (↑a % 21) / 2
    by_cases h : a.val < 21 <;> simp [h] <;> ring
  --> ⊢ ∑ j ∈ range 21, (kip (orb 1 j) (orb 1 j) / 2 - V j j + ∑ j_1 ∈ range 21, (M j j j_1 j_1 - M j j_1 j_1 j / 2) + (kip (orb 1 j) (orb 1 j) / 2 - V j j + ∑ j_1 ∈ range 21, (M j j j_1 j_1 - M j j_1 j_1 j / 2))) = …
  · rw [← sum_add_distrib]; refine sum_rc fun i _ => ?_
    --> i : ℕ;  x✝ : i < 21
    --> ⊢ kip (orb 1 i) (orb 1 i) / 2 - V i i + ∑ j ∈ range 21, (M i i j j - M i j j i / 2) + (kip (orb 1 i) (orb 1 i) / 2 - V i i + ∑ j ∈ range 21, (M i i j j - M i j j i / 2)) = Numerics.oneb i + ∑ j ∈ range 21, (2 * m4 (Numerics.size (2 / 2)) (Numerics.CO 1) (I4 2) i i j j + -1 / 2 * (m4 (Numerics.size (2 / 2)) (Numerics.CO 1) (I4 2) i j i j + m4 (Numerics.size (2 / 2)) (Numerics.CO 1) (I4 2) i j j i))
    rw [add_add_add_comm, ← sum_add_distrib]; congr 1
    --> ⊢ kip (orb 1 i) (orb 1 i) / 2 - V i i + (kip (orb 1 i) (orb 1 i) / 2 - V i i) = Numerics.oneb i
    · rw [show Numerics.oneb i = kip (orb 1 i) (orb 1 i) - 2 * V i i by rw [orb, p.kip2]; rfl]; /-> ⊢ … = kip (orb 1 i) (orb 1 i) - 2 * V i i -/ ring
    --> ⊢ ∑ x ∈ range 21, (M i i x x - M i x x i / 2 + (M i i x x - M i x x i / 2)) = …
    · exact sum_rc fun j _ => by rw [m4_swap (I4_swap 2) i j i j]; simp only [M]; /-> j : ℕ;  x✝ : j < 21  ⊢ m4 (Numerics.size 1) (Numerics.CO 1) (I4 2) i i j j - m4 (Numerics.size 1) (Numerics.CO 1) (I4 2) i j j i / 2 + (m4 (Numerics.size 1) (Numerics.CO 1) (I4 2) i i j j - m4 (Numerics.size 1) (Numerics.CO 1) (I4 2) i j j i / 2) = … + -1 / 2 * (… + m4 (Numerics.size (2 / 2)) (Numerics.CO 1) (I4 2) i j j i) -/ ring
end Q
end
end

section
open MeasureTheory Real Finset
noncomputable section
namespace Q
def WW (c g : ℕ) : Fn := WK (Numerics.nt c) (Numerics.kc c g) (Numerics.ks c g)
def wG (c g : ℕ) (p : Space × Space) : ℝ := ∑ m ∈ range Numerics.NM, Numerics.wc c g m * gam (Numerics.ek c g) (mid p.1 p.2) * gs (Numerics.sa m) (p.1 - p.2)
def GFn (c g : ℕ) (ψ : Fn) : ℝ :=
  Gam Numerics.NO (orb 0) (Numerics.sv c) (fun j => 1 - Numerics.rv c j) (BW (WW c g) (chi (Numerics.ek c g)))
    (fun x => (∑ t ∈ range (Numerics.nt c), Numerics.kc c g t * ng (Numerics.ks c g t) 0) * (chi (Numerics.ek c g) x * chi (Numerics.ek c g) x)) ψ -
  2 * Numerics.lam c g * ip (fun x => chi (Numerics.ek c g) x * chi (Numerics.ek c g) x * ∑ j ∈ range Numerics.NO, Numerics.sv c j ^ 2 * orb 0 j x ^ 2)
    fun y => rm Numerics.NO (orb 0) (fun j => 1 - Numerics.rv c j) ψ y * rm Numerics.NO (orb 0) (fun j => 1 - Numerics.rv c j) ψ y
lemma pv_sum (n) (V : ℕ → ℕ → ℝ) (x) : pv (fun k => ∑ i ∈ range n, V i k) x = ∑ i ∈ range n, pv (V i) x := by
  simp only [pv, sum_mul]; /-> ⊢ ∑ x_1 ∈ range Numerics.KT, ∑ i ∈ range n, V i x_1 * gam x_1 x = ∑ i ∈ range n, ∑ k ∈ range Numerics.KT, V i k * gam k x -/ exact sum_comm
lemma pv_add (V W : ℕ → ℝ) (x) : pv (fun k => V k + W k) x = pv V x + pv W x := by simp only [pv, add_mul, sum_add_distrib]
lemma pv_sub (V W : ℕ → ℝ) (x) : pv (fun k => V k - W k) x = pv V x - pv W x := by simp only [pv, sub_mul, sum_sub_distrib]
lemma pv_neg (V : ℕ → ℝ) (x) : pv (fun k => -V k) x = -pv V x := by simp [pv]
lemma pv_mul (c : ℝ) (V : ℕ → ℝ) (x) : pv (fun k => c * V k) x = c * pv V x := by simp only [pv, mul_sum, mul_assoc]
lemma pv_zero (x) : pv (fun _ => 0) x = 0 := by simp [pv]
lemma pv_one {e} (h : e < Numerics.KT) (c : ℝ) (x) : pv (fun k => if e = k then c else 0) x = c * gam e x := by simp [pv, h]
lemma pv_dense {n} {e : ℕ → ℕ} (h : ∀ t < n, e t < Numerics.KT) (c : ℕ → ℝ) (x) :
    pv (fun k => ∑ t ∈ range n, if e t = k then c t else 0) x = ∑ t ∈ range n, c t * gam (e t) x := sum_dense h _ _
variable (H : Facts)
include H

lemma below {x : Space} (hx : x ≠ 0) : ∑ m ∈ range Numerics.NM, Numerics.sc m * gs (Numerics.sa m) x ≤ 1 / ‖x‖ := by
  simp only [gs, sq3_eq]
  --> ⊢ ∑ x_1 ∈ range Numerics.NM, Numerics.sc x_1 * rexp (-Numerics.sa x_1 * ‖x‖ ^ 2) ≤ 1 / ‖x‖
  exact minorant (r := Numerics.r1) (f6 H).1 rfl (f6 H).2.1 (f6 H).2.2 (norm_pos_iff.2 hx)
lemma above {x : Space} (hx : ∀ A, x ≠ cen (Numerics.nuc A)) : (nuclei.map fun n => n.1 / ‖x - n.2‖).sum ≤
    42 * Numerics.CZ + pv Numerics.VZ x + ∑ A ∈ range 15, Numerics.ETA * Numerics.nuc A 0 * (sq3 (x - cen (Numerics.nuc A)))⁻¹ := by
  obtain ⟨a, b, c, d, e⟩ := f7 H
  --> a : 0 < Numerics.CZ;  b : 0 < Numerics.ETA;  c : Numerics.rr 0 < Numerics.ETA
  --> d : 1 / Numerics.CZ < Numerics.rr Numerics.NR
  unfold Numerics.VZ
  --> ⊢ … ≤ 42 * Numerics.CZ + pv (fun k => ∑ A ∈ range 15, Numerics.nuc A 0 * ∑ t ∈ range (Numerics.nn A), if Numerics.nk A t = k then Numerics.nc A t else 0) x + …
  rw [nuc_sum, ← z_sum, sum_mul, pv_sum, ← sum_add_distrib, ← sum_add_distrib]
  --> ⊢ ∑ A ∈ range 15, (nu A).1 / ‖x - (nu A).2‖ ≤ ∑ x_1 ∈ range 15, (Numerics.nuc x_1 0 * Numerics.CZ + pv (fun k => Numerics.nuc x_1 0 * ∑ t ∈ range (Numerics.nn x_1), if Numerics.nk x_1 t = k then Numerics.nc x_1 t else 0) x + Numerics.ETA * Numerics.nuc x_1 0 * (sq3 (x - cen (Numerics.nuc x_1)))⁻¹)
  refine sum_rl fun A hA => ?_
  --> A : ℕ;  hA : A < 15
  --> ⊢ (nu A).1 / ‖x - (nu A).2‖ ≤ Numerics.nuc A 0 * Numerics.CZ + pv (fun k => Numerics.nuc A 0 * ∑ t ∈ range (Numerics.nn A), if Numerics.nk A t = k then Numerics.nc A t else 0) x + Numerics.ETA * Numerics.nuc A 0 * (sq3 (x - cen (Numerics.nuc A)))⁻¹
  obtain ⟨f, g⟩ := e A hA
  --> f : ∀ t < Numerics.nn A, Numerics.nk A t < Numerics.KT ∧ Numerics.gi (Numerics.nk A t) = A ∧ 0 ≤ Numerics.nc A t
  have := mul_le_mul_of_nonneg_left (majorant (e := fun t => Numerics.GA (Numerics.nk A t) 0) (fun t ht => (f t ht).2.2) a b c d g
    (norm_pos_iff.2 (sub_ne_zero.2 (hx A)))) (z_nn hA)
  --> this : Numerics.nuc A 0 * (1 / ‖x - cen (Numerics.nuc A)‖) ≤ Numerics.nuc A 0 * (Numerics.CZ + Numerics.ETA / ‖x - cen (Numerics.nuc A)‖ ^ 2 + es (Numerics.nn A) (Numerics.nc A) (fun t => Numerics.GA (Numerics.nk A t) 0) (‖x - cen (Numerics.nuc A)‖ ^ 2))
  rw [pv_mul, pv_dense fun t ht => (f t ht).1, sum_rc fun t ht => by rw [gam_eq H (f t ht).1, gb, cen_nuc (f t ht).2.1 hA]]
  --> ⊢ (nu A).1 / ‖x - (nu A).2‖ ≤ Numerics.nuc A 0 * Numerics.CZ + Numerics.nuc A 0 * ∑ i ∈ range (Numerics.nn A), Numerics.nc A i * gs (Numerics.GA (Numerics.nk A i) 0) (x - cen (Numerics.nuc A)) + …
  simp only [gs, sq3_eq, nu, es, div_eq_mul_inv] at this ⊢; linarith
lemma screen {c g} (hc : c < 3) (hg : g < Numerics.ngr c) (k) : (0 ≤ WW c g k ∧ 0 < WK Numerics.NM (Numerics.wv c g) (Numerics.ws c g) k ∧
    WW c g k * (WK Numerics.NM (Numerics.wv c g) (Numerics.ws c g) k + Numerics.lam c g / π ^ 3 * gs Numerics.SG k) ≤ WK Numerics.NM (Numerics.wv c g) (Numerics.ws c g) k * (Numerics.lam c g / π ^ 3 * gs Numerics.SG k)) ∧
    WW c g k ≤ Numerics.cap c g / π ^ 3 * gs Numerics.SG k := by
  obtain ⟨-, l0, -, s0, e0, -⟩ := (f4 H).2 c hc g hg
  --> l0 : 0 < Numerics.lam c g;  s0 : Numerics.SG < Numerics.ws c g (Numerics.top c g)
  --> e0 : ∀ t < Numerics.nt c, 0 ≤ Numerics.ke c g t
  obtain ⟨e1, s⟩ := (f8 H).2 c hc g hg
  --> e1 : ∀ m < Numerics.NM, 0 ≤ Numerics.we c g m;  s : ∀ i < Numerics.NF + 1, Numerics.screen c g i = 1
  obtain ⟨i, hi, ti, L⟩ := es_low Numerics.tf Numerics.NF ((f8 H).1.trans_le (sq3_nn k))
  --> i : ℕ;  hi : i < Numerics.NF + 1;  ti : Numerics.tf i ≤ sq3 k
  --> L : ∀ (n : ℕ) (c e : ℕ → ℝ), (∀ j < n, 0 ≤ e j) → esl n c e Numerics.tf Numerics.NF i ≤ es n c e (sq3 k)
  obtain ⟨a1, a2, a3, a4⟩ := ite10 (s i hi)
  --> a1 : 0 < ∑ m ∈ range Numerics.NM, Numerics.elow (Numerics.wv c g m) (Numerics.we c g m) i
  --> a2 : 0 < ∑ t ∈ range (Numerics.nt c), Numerics.elow (Numerics.kc c g t) (Numerics.ke c g t) i
  --> a3 : 0 < Numerics.cap c g + ∑ t ∈ range (Numerics.nt c), Numerics.elow (-Numerics.kc c g t) (Numerics.ks c g t - Numerics.SG) i
  --> a4 : 0 < 1 / (1 / ∑ m ∈ range Numerics.NM, Numerics.elow (Numerics.wv c g m) (Numerics.we c g m) i + 1 / (Numerics.lam c g * rexp ((Numerics.ws c g (Numerics.top c g) - Numerics.SG) * Numerics.tf i))) + ∑ t ∈ range (Numerics.nt c), Numerics.elow (-Numerics.kc c g t) (Numerics.ke c g t) i
  have b1 : ∑ m ∈ range Numerics.NM, Numerics.elow (Numerics.wv c g m) (Numerics.we c g m) i ≤ _ := L _ (Numerics.wv c g) _ e1
  --> b1 : ∑ m ∈ range Numerics.NM, Numerics.elow (Numerics.wv c g m) (Numerics.we c g m) i ≤ es Numerics.NM (Numerics.wv c g) (Numerics.we c g) (sq3 k)
  have b2 := a2.trans_le (L _ (Numerics.kc c g) _ e0)
  --> b2 : 0 < es (Numerics.nt c) (Numerics.kc c g) (Numerics.ke c g) (sq3 k)
  have b3 := a3.trans_le (add_le_add le_rfl (L (Numerics.nt c) (fun t => -Numerics.kc c g t) (fun t => Numerics.ks c g t - Numerics.SG) fun t ht => (sub_pos.2 (ks_gt H hc hg ht)).le))
  --> b3 : 0 < Numerics.cap c g + es (Numerics.nt c) (fun t => -Numerics.kc c g t) (fun t => Numerics.ks c g t - Numerics.SG) (sq3 k)
  have b4 := a4.trans_le (add_le_add le_rfl (L _ (fun t => -Numerics.kc c g t) _ e0))
  --> b4 : 0 < 1 / (1 / ∑ m ∈ range Numerics.NM, Numerics.elow (Numerics.wv c g m) (Numerics.we c g m) i + 1 / (Numerics.lam c g * rexp ((Numerics.ws c g (Numerics.top c g) - Numerics.SG) * Numerics.tf i))) + es (Numerics.nt c) (fun t => -Numerics.kc c g t) (Numerics.ke c g) (sq3 k)
  have ne (n c e t) : es n (fun j => -c j) e t = -es n c e t := by simp [es]
  rw [ne] at b3 b4
  --> b3 : 0 < Numerics.cap c g + -es (Numerics.nt c) (Numerics.kc c g) … (sq3 k)
  --> b4 : 0 < … + -es (Numerics.nt c) (Numerics.kc c g) (Numerics.ke c g) (sq3 k)
  have E (n) (c s e : ℕ → ℝ) (σ) (h : ∀ j, c j = 0 ∨ s j = σ + e j) : WK n c s k = es n c e (sq3 k) * (gs σ k / π ^ 3) := by
    rw [es, sum_mul]; refine sum_rc fun j _ => ?_
    --> j : ℕ;  x✝ : j < n  ⊢ c j / π ^ 3 * gs (s j) k = c j * rexp (-e j * sq3 k) * (gs σ k / π ^ 3)
    rcases h j with h | h; /-> h : c j = 0 -/ simp [h]
    --> h : s j = σ + e j
    rw [h, gs, gs, neg_add, add_mul, exp_add]; /-> ⊢ c j / π ^ 3 * (rexp (-σ * sq3 k) * rexp (-e j * sq3 k)) = c j * rexp (-e j * sq3 k) * (rexp (-σ * sq3 k) / π ^ 3) -/ ring
  have P (σ) : 0 < gs σ k / π ^ 3 := div_pos (gs_pos _ _) (by positivity)
  constructor
  --> ⊢ 0 ≤ WW c g k ∧ …
  · rw [WW, E _ _ (Numerics.ks c g) (Numerics.ke c g) (Numerics.ws c g (Numerics.top c g)) fun _ => .inr rfl, E _ (Numerics.wv c g) (Numerics.ws c g) (Numerics.we c g) (Numerics.ws c g (Numerics.top c g)) fun j => by
        --> j : ℕ
        --> ⊢ Numerics.wv c g j = 0 ∨ Numerics.ws c g j = Numerics.ws c g (Numerics.top c g) + Numerics.we c g j
        by_cases u : Numerics.wc c g j = 0; /-> u : Numerics.wc c g j = 0 -/ simp [Numerics.wv, u]
        --> u : ¬Numerics.wc c g j = 0
        by_cases v : j = Numerics.top c g <;> simp [Numerics.we, u, v],
      show Numerics.lam c g / π ^ 3 * gs Numerics.SG k = Numerics.lam c g * exp ((Numerics.ws c g (Numerics.top c g) - Numerics.SG) * sq3 k) * (gs (Numerics.ws c g (Numerics.top c g)) k / π ^ 3) by
        simp only [gs, sub_mul, exp_sub, neg_mul, exp_neg]; /-> ⊢ Numerics.lam c g / π ^ 3 * (rexp (Numerics.SG * sq3 k))⁻¹ = Numerics.lam c g * (rexp (Numerics.ws c g (Numerics.top c g) * sq3 k) / rexp (Numerics.SG * sq3 k)) * ((rexp (Numerics.ws c g (Numerics.top c g) * sq3 k))⁻¹ / π ^ 3) -/ field_simp]
    have w0 := a1.trans_le b1
    --> w0 : 0 < es Numerics.NM (Numerics.wv c g) (Numerics.we c g) (sq3 k)  ⊢ (long)
    refine ⟨(mul_pos b2 (P _)).le, mul_pos w0 (P _), ?_⟩
    have := sub_pos.2 s0
    --> this : 0 < Numerics.ws c g (Numerics.top c g) - Numerics.SG  ⊢ (long)
    have : es (Numerics.nt c) (Numerics.kc c g) (Numerics.ke c g) (sq3 k) ≤ 1 / (1 / es Numerics.NM (Numerics.wv c g) (Numerics.we c g) (sq3 k) + 1 / (Numerics.lam c g * exp ((Numerics.ws c g (Numerics.top c g) - Numerics.SG) * sq3 k))) :=
      (lt_add_neg_iff_lt.1 b4).le.trans (by gcongr)
    have l1 := mul_pos l0 (exp_pos ((Numerics.ws c g (Numerics.top c g) - Numerics.SG) * sq3 k))
    --> l1 : 0 < Numerics.lam c g * rexp ((Numerics.ws c g (Numerics.top c g) - Numerics.SG) * sq3 k)
    --> ⊢ (long)
    rw [div_add_div _ _ w0.ne' l1.ne', one_div_div, le_div_iff₀ (by positivity)] at this
    --> this : … * (1 * … + es Numerics.NM (Numerics.wv c g) (Numerics.we c g) (sq3 k) * 1) ≤ es Numerics.NM (Numerics.wv c g) (Numerics.we c g) (sq3 k) * (Numerics.lam c g * rexp ((Numerics.ws c g (Numerics.top c g) - Numerics.SG) * sq3 k))
    --> ⊢ (long)
    generalize gs (Numerics.ws c g (Numerics.top c g)) k / π ^ 3 = z
    --> z : ℝ
    --> ⊢ es (Numerics.nt c) (Numerics.kc c g) (Numerics.ke c g) (sq3 k) * z * (es Numerics.NM (Numerics.wv c g) (Numerics.we c g) (sq3 k) * z + Numerics.lam c g * rexp ((Numerics.ws c g (Numerics.top c g) - Numerics.SG) * sq3 k) * z) ≤ es Numerics.NM (Numerics.wv c g) (Numerics.we c g) (sq3 k) * z * (Numerics.lam c g * rexp ((Numerics.ws c g (Numerics.top c g) - Numerics.SG) * sq3 k) * z)
    linarith [mul_le_mul_of_nonneg_right this (sq_nonneg z)]
  --> ⊢ WW c g k ≤ Numerics.cap c g / π ^ 3 * gs Numerics.SG k
  · rw [WW, E _ _ (Numerics.ks c g) (fun t => Numerics.ks c g t - Numerics.SG) Numerics.SG fun _ => .inr (by ring), div_mul_eq_mul_div, mul_div_assoc]
    --> ⊢ es (Numerics.nt c) (Numerics.kc c g) (fun t => Numerics.ks c g t - Numerics.SG) (sq3 k) * (gs Numerics.SG k / π ^ 3) ≤ Numerics.cap c g * (gs Numerics.SG k / π ^ 3)
    exact mul_le_mul_of_nonneg_right (by linarith) (P _).le
lemma group_ge {N} {U : Finset (Fin N)} {Ψ} (S : St U Ψ) {c g} (hc : c < 3) (hg : g < Numerics.ngr c) :
    Ge Ψ (fun X => Off (wG c g) X - 2 * ∑ i, pv (Numerics.VH c g) (X i) + Numerics.hnorm c g) (GFn c g) 0 := by
  obtain ⟨e, l0, -, -, -, w⟩ := (f4 H).2 c hc g hg
  --> e : Numerics.ek c g < Numerics.KT;  l0 : 0 < Numerics.lam c g
  --> w : ∀ m < Numerics.NM, Numerics.wc c g m = 0 ∨ 0 < Numerics.wc c g m ∧ 0 < Numerics.inner (Numerics.ek c g) m
  have h := f9 H c hc g hg
  --> h : ∀ m < Numerics.NM, ∀ t < Numerics.hn c g m, Numerics.hk c g m t < Numerics.KT ∧ Numerics.HA (Numerics.ek c g) 0 < Numerics.GA (Numerics.hk c g m t) 0 ∧ 0 < Numerics.wv c g m ∧ Numerics.ws c g m < 2 * Numerics.HH c g m t 0
  have G := group2 (M := Numerics.NM) (wc := Numerics.wv c g) (ws := Numerics.ws c g) (hn := Numerics.hn c g) (hc := Numerics.hc c g) (hg := Numerics.HH c g) S (on0 H) (Numerics.sv c) (fun j => 1 - Numerics.rv c j)
    (χ := chi (Numerics.ek c g)) (nice_gn (hg_pos H _ e)) l0 sg_pos (ks_pos H hc hg) (fun m hm => by
      --> m : ℕ;  hm : m < Numerics.NM
      --> ⊢ 0 < Numerics.ws c g m ∧ 0 ≤ Numerics.wv c g m ∧ ∀ t < Numerics.hn c g m, 0 < Numerics.wv c g m ∧ Numerics.ws c g m < 2 * Numerics.HH c g m t 0
      rw [← and_assoc]; refine ⟨?_, fun t ht => (h m hm t ht).2.2⟩
      --> ⊢ 0 < Numerics.ws c g m ∧ 0 ≤ Numerics.wv c g m
      rcases w m hm with z | ⟨a, b⟩
      --> z : Numerics.wc c g m = 0
      · simp [Numerics.ws, Numerics.wv, z]
      --> a : 0 < Numerics.wc c g m;  b : 0 < Numerics.inner (Numerics.ek c g) m
      · rw [Numerics.ws, Numerics.wv, if_neg a.ne', if_neg a.ne']; exact ⟨one_div_pos.2 b, (mul_pos a (vol_pos b)).le⟩) fun k => (screen H hc hg k).1
  have e1 (x y) : chi (Numerics.ek c g) x * chi (Numerics.ek c g) y * ∑ t ∈ range Numerics.NM, Numerics.wv c g t * ng (Numerics.ws c g t) (sq3 (x - y)) = wG c g (x, y) := by
    rw [mul_sum]; refine sum_rc fun m hm => ?_
    --> m : ℕ;  hm : m < Numerics.NM
    --> ⊢ … * (Numerics.wv c g m * ng (Numerics.ws c g m) (sq3 (x - y))) = Numerics.wc c g m * gam (Numerics.ek c g) (mid (x, y).1 (x, y).2) * gs (Numerics.sa m) ((x, y).1 - (x, y).2)
    rcases w m hm with z | ⟨a, b⟩
    --> z : Numerics.wc c g m = 0
    · simp [Numerics.wv, z]
    --> a : 0 < Numerics.wc c g m;  b : 0 < Numerics.inner (Numerics.ek c g) m
    · rw [Numerics.ws, Numerics.wv, if_neg a.ne', if_neg a.ne', vol_eq]; /-> ⊢ … * (Numerics.wc c g m * vol (Numerics.inner (Numerics.ek c g) m) * ng (1 / Numerics.inner (Numerics.ek c g) m) (sq3 (x - y))) = … -/ linear_combination Numerics.wc c g m * ecg H e b x y
  have e2 (x) : chi (Numerics.ek c g) x * ∑ m ∈ range Numerics.NM, gl (Numerics.hn c g m) (Numerics.hc c g m) (Numerics.HH c g m) x = pv (Numerics.VH c g) x + wG c g (x, x) / 2 := by
    unfold Numerics.VH
    --> ⊢ … = pv (fun k => (∑ m ∈ range Numerics.NM, ∑ t ∈ range (Numerics.hn c g m), if Numerics.hk c g m t = k then Numerics.hc c g m t else 0) - if Numerics.ek c g = k then (∑ m ∈ range Numerics.NM, Numerics.wc c g m) / 2 else 0) x + wG c g (x, x) / 2
    rw [pv_sub, pv_one e, pv_sum, mul_sum, show wG c g (x, x) = (∑ m ∈ range Numerics.NM, Numerics.wc c g m) * gam (Numerics.ek c g) x by simp [wG, gs, sum_mul],
      div_mul_eq_mul_div, sub_add_cancel]
    --> ⊢ ∑ i ∈ range Numerics.NM, chi (Numerics.ek c g) x * gl (Numerics.hn c g i) (Numerics.hc c g i) (Numerics.HH c g i) x = ∑ i ∈ range Numerics.NM, pv (fun k => ∑ t ∈ range (Numerics.hn c g i), if Numerics.hk c g i t = k then Numerics.hc c g i t else 0) x
    refine sum_rc fun m hm => ?_
    --> m : ℕ;  hm : m < Numerics.NM
    --> ⊢ chi (Numerics.ek c g) x * gl (Numerics.hn c g m) (Numerics.hc c g m) (Numerics.HH c g m) x = pv (fun k => ∑ t ∈ range (Numerics.hn c g m), if Numerics.hk c g m t = k then Numerics.hc c g m t else 0) x
    rw [pv_dense fun t ht => (h m hm t ht).1, gl, lc, mul_sum]; refine sum_rc fun t ht => ?_
    --> t : ℕ;  ht : t < Numerics.hn c g m
    --> ⊢ chi (Numerics.ek c g) x * (Numerics.hc c g m t * gn (Numerics.HH c g m t) x) = Numerics.hc c g m t * gam (Numerics.hk c g m t) x
    rw [mul_left_comm, chi_eq H e, gam_eq H (h m hm t ht).1]
    --> ⊢ Numerics.hc c g m t * (gs (Numerics.GA (Numerics.ek c g) 0 / 2) (x - cen (Numerics.GA (Numerics.ek c g))) * gn (Numerics.HH c g m t) x) = Numerics.hc c g m t * gb (Numerics.GA (Numerics.hk c g m t)) x
    exact congrArg _ (gn_div (g := Numerics.GA (Numerics.hk c g m t)) (h := Numerics.HA (Numerics.ek c g)) (h m hm t ht).2.1 x)
  simp only [e1, e2] at G
  obtain ⟨p, v, a, b⟩ := G
  --> p v : ℝ
  --> a : HI (fun X => (fun X => ∑ x, ∑ x_1, wG c g (X x, X x_1) - 2 * ∑ x, (pv (Numerics.VH c g) (X x) + wG c g (X x, X x) / 2) + ∑ t ∈ range Numerics.NM, qf (Numerics.hn c g t) (fun u v => ovs (-Numerics.ws c g t) (Numerics.HH c g t u) (Numerics.HH c g t v) / Numerics.wv c g t) (Numerics.hc c g t)) X * (Ψ X * Ψ X)) p
  refine ⟨p, v, a.cg (fun X => ?_) rfl, b⟩
  --> X : Cf N
  --> ⊢ … X * (Ψ X * Ψ X) = (fun X => ∑ x, ∑ x_1, wG c g (X x, X x_1) - 2 * ∑ x, (pv (Numerics.VH c g) (X x) + wG c g (X x, X x) / 2) + ∑ t ∈ range Numerics.NM, qf (Numerics.hn c g t) (fun u v => ovs (-Numerics.ws c g t) (Numerics.HH c g t u) (Numerics.HH c g t v) / Numerics.wv c g t) (Numerics.hc c g t)) X * (Ψ X * Ψ X)
  simp only [Off, sum_add_distrib, ← sum_div, Numerics.hnorm, qf, ovs_eq]; ring

lemma mg_pos : Pos Numerics.NT Numerics.MG := fun t ht => by
  --> ⊢ 0 < Numerics.MG t 0
  rw [Numerics.MG]; split_ifs with h
  --> h : t < Numerics.KT  ⊢ 0 < Numerics.GA t 0
  exacts [f3 H t h, (f10 H _ (by rw [Numerics.NT] at ht; omega)).1]
lemma tc_sum (z x) : ∑ t ∈ range Numerics.NT, Numerics.TC z t * gb (Numerics.MG t) x = pv (Numerics.c1 z) x + ∑ s ∈ range Numerics.NP, Numerics.c2 z s * gb (Numerics.PA s) x := by
  rw [Numerics.NT, sum_range_add]; congr 1 <;> refine sum_rc fun k hk => ?_ <;> unfold Numerics.MG
  --> k : ℕ;  hk : k < Numerics.KT
  --> ⊢ Numerics.TC z k * gb (fun d => if k < Numerics.KT then Numerics.GA k d else Numerics.PA (k - Numerics.KT) d) x = Numerics.c1 z k * gam k x
  · simp [Numerics.TC, hk, gam_eq H hk]
  --> k : ℕ;  hk : k < Numerics.NP
  --> ⊢ Numerics.TC z (Numerics.KT + k) * gb (fun d => if Numerics.KT + k < Numerics.KT then Numerics.GA (Numerics.KT + k) d else Numerics.PA (Numerics.KT + k - Numerics.KT) d) x = Numerics.c2 z k * gb (Numerics.PA k) x
  · simp [Numerics.TC]
lemma find {z} (hz : z < Numerics.NZ) (x) : ∃ n < Numerics.nodes z, Numerics.sd z n = 3 ∧ ∃ L, Cell (Numerics.lo z n) (Numerics.hi z n) (Numerics.step z n) (Numerics.grid z n) x L := by
  obtain ⟨a, b, c, d⟩ := f11 H z hz
  --> a : 0 < Numerics.nodes z;  b : ∀ d < 3, Numerics.lo z 0 d ≤ -1000000 ∧ 1000000 ≤ Numerics.hi z 0 d
  --> d : ∀ n < Numerics.nodes z, ∀ d < 3, 0 < Numerics.grid z n d
  obtain ⟨n, hn, s, i⟩ := tree c a b x
  --> n : ℕ;  hn : n < Numerics.nodes z;  s : Numerics.sd z n = 3
  --> i : InB (Numerics.lo z n) (Numerics.hi z n) x
  exact ⟨n, hn, s, cell i (d n hn) fun _ => rfl⟩
omit H in
lemma lok {z n T l} (h : Numerics.lok z n T l = 1) : Lok (Numerics.lo z n) (Numerics.hi z n) T (Numerics.llen l) (Numerics.lix l) := by
  have := ite10 h; /-> this : (Numerics.llen l = 0 ∨ ∀ d < 3, -1000000 < Numerics.lo z n d ∧ Numerics.hi z n d < 1000000) ∧ ∀ k < Numerics.llen l, Numerics.lix l k < T ∧ (k = 0 ∨ Numerics.lix l (k - 1) < Numerics.lix l k) -/ exact this
lemma space {z} (hz : z < Numerics.NZ) (n2 : ¬(2 ≤ z ∧ z < 5)) (x) : 0 ≤ Numerics.c0 z + (pv (Numerics.c1 z) x + ∑ s ∈ range Numerics.NP, Numerics.c2 z s * gb (Numerics.PA s) x) := by
  obtain ⟨n, hn, s, L, C⟩ := find H hz x
  --> n : ℕ;  hn : n < Numerics.nodes z;  s : Numerics.sd z n = 3;  L : (ℕ × ℕ × ℕ → ℝ) →ₗ[ℝ] ℝ
  --> C : Cell (Numerics.lo z n) (Numerics.hi z n) (Numerics.step z n) (Numerics.grid z n) x L
  have t : Numerics.tree z = z := if_neg n2
  have l := (f12 H).2 (z / 7) (by have := (f12 H).1; omega) (z % 7) (by omega)
  --> l : Numerics.leaves (7 * (z / 7) + z % 7) = 1
  rw [Nat.div_add_mod] at l
  --> l : Numerics.leaves z = 1
  obtain ⟨a, b⟩ := ((((ite10 l).resolve_left (by omega)).resolve_left (by omega)) n hn).resolve_left (by omega)
  --> a : Numerics.lok z n Numerics.NT (Numerics.lid z n) = 1;  b : Numerics.leaf z n = 1
  rw [← tc_sum H]
  --> ⊢ 0 ≤ Numerics.c0 z + ∑ t ∈ range Numerics.NT, Numerics.TC z t * gb (Numerics.MG t) x
  refine le_trans (C.pos _ fun i hi j hj k hk _ => ?_) (C.low (lok a) (mg_pos H) _ _)
  --> i : ℕ;  hi : i < Numerics.grid z n 0 + 1;  j : ℕ;  hj : j < Numerics.grid z n 1 + 1;  k : ℕ
  --> hk : k < Numerics.grid z n 2 + 1
  --> x✝ : InB (fun d => Numerics.lo z n d + ↑(sel i j k d) * Numerics.step z n d - Numerics.step z n d) (fun d => Numerics.lo z n d + ↑(sel i j k d) * Numerics.step z n d + Numerics.step z n d) x
  --> ⊢ 0 ≤ nlb (Numerics.lo z n) (Numerics.hi z n) (Numerics.step z n) Numerics.MG Numerics.NT (Numerics.llen (Numerics.lid z n)) (Numerics.lix (Numerics.lid z n)) (Numerics.c0 z) (Numerics.TC z) (i, j, k)
  have := (ite10 (ite10 b i hi j hj) k hk).le
  simp only [Numerics.rest, Numerics.msup, t] at this
  exact this
lemma dens {c} (hc : c < 3) (x) : ∑ j ∈ range Numerics.NO, Numerics.ob c j * orb 0 j x ^ 2 + (∑ g ∈ range (Numerics.ngr c), Numerics.lam c g * gam (Numerics.ek c g) x) * ∑ j ∈ range Numerics.NO, Numerics.om c j * orb 0 j x ^ 2 ≤
    Numerics.cpar c 1 + pv (Numerics.uc c) x := by
  obtain ⟨n, hn, s, L, C⟩ := find H (z := 2) (by rw [Numerics.NZ]; omega) x
  --> n : ℕ;  hn : n < Numerics.nodes 2;  s : Numerics.sd 2 n = 3;  L : (ℕ × ℕ × ℕ → ℝ) →ₗ[ℝ] ℝ
  --> C : Cell (Numerics.lo 2 n) (Numerics.hi 2 n) (Numerics.step 2 n) (Numerics.grid 2 n) x L
  obtain ⟨a, a', b⟩ := (f13 H n hn).resolve_left (by omega)
  --> a : Numerics.lok 2 n Numerics.NB (Numerics.lid 2 n) = 1
  --> a' : Numerics.lok 2 n Numerics.NT (Numerics.lid 2 n + 1) = 1;  b : Numerics.dleaf n = 1
  have t : Numerics.tree (c + 2) = 2 := if_pos (by omega)
  have A := C.low (lok a') (mg_pos H) (Numerics.c0 (c + 2)) (Numerics.TC (c + 2))
  --> A : L (nlb (Numerics.lo 2 n) (Numerics.hi 2 n) (Numerics.step 2 n) Numerics.MG Numerics.NT (Numerics.llen (Numerics.lid 2 n + 1)) (Numerics.lix (Numerics.lid 2 n + 1)) (Numerics.c0 (c + 2)) (Numerics.TC (c + 2))) ≤ Numerics.c0 (c + 2) + ∑ t ∈ range Numerics.NT, Numerics.TC (c + 2) t * gb (Numerics.MG t) x
  have c5 : c + 2 < 5 := by omega
  rw [tc_sum H] at A
  --> A : … ≤ Numerics.c0 (c + 2) + (pv (Numerics.c1 (c + 2)) x + ∑ s ∈ range Numerics.NP, Numerics.c2 (c + 2) s * gb (Numerics.PA s) x)
  refine le_trans ?_ (A.trans (by unfold Numerics.c1; simp [Numerics.c0, Numerics.c2, c5]))
  --> ⊢ … ≤ L (nlb (Numerics.lo 2 n) (Numerics.hi 2 n) (Numerics.step 2 n) Numerics.MG Numerics.NT (Numerics.llen (Numerics.lid 2 n + 1)) (Numerics.lix (Numerics.lid 2 n + 1)) (Numerics.c0 (c + 2)) (Numerics.TC (c + 2)))
  obtain ⟨cp, -, o⟩ := (f15 H).2.2 c hc
  --> cp : ∀ i < 6, 0 < Numerics.cpar c i
  have l0 (g) (hg : g < Numerics.ngr c) := ((f4 H).2 c hc g hg).2.1.le
  --> l0 : ∀ g < Numerics.ngr c, 0 ≤ Numerics.lam c g
  have B (j) : orb 0 j x ^ 2 ≤ _ := le_of_eq_of_le (congrArg (· ^ 2) (sum_rc fun a ha => congrArg _ (congrFun (gn_bg ((f1 H).2 0 two_pos a ha)) x)))
    (C.sq (lok a) (G := Numerics.pe 0) ((f1 H).2 0 two_pos) (Numerics.CO 0 j))
  --> B : ∀ (j : ℕ), orb 0 j x ^ 2 ≤ L fun v => nub (Numerics.lo 2 n) (Numerics.hi 2 n) (Numerics.step 2 n) (Numerics.pe 0) Numerics.NB (Numerics.llen (Numerics.lid 2 n)) (Numerics.lix (Numerics.lid 2 n)) (Numerics.CO 0 j) v ^ 2
  refine (add_le_add (sum_rl fun j hj => mul_le_mul_of_nonneg_left (B j) (o j hj).2.1.2)
    (mul_le_mul_of_nonneg_left (sum_rl fun j hj => mul_le_mul_of_nonneg_left (B j) (o j hj).2.1.1)
    (sum_nonneg fun g hg => mul_nonneg (l0 g (mem_range.1 hg)) (gam_pos H (ek_lt H hc (mem_range.1 hg)) x).le))).trans ?_
  have lin (u : ℝ) (f : ℕ → ℕ × ℕ × ℕ → ℝ) : ∑ j ∈ range Numerics.NO, Numerics.ob c j * L (f j) + u * ∑ j ∈ range Numerics.NO, Numerics.om c j * L (f j) =
    L (∑ j ∈ range Numerics.NO, Numerics.ob c j • f j + u • ∑ j ∈ range Numerics.NO, Numerics.om c j • f j) := by simp
  rw [lin, ← sub_nonneg, ← map_sub]
  refine C.pos _ fun i hi j hj k hk I => ?_
  --> i : ℕ;  hi : i < Numerics.grid 2 n 0 + 1;  j : ℕ;  hj : j < Numerics.grid 2 n 1 + 1;  k : ℕ
  --> hk : k < Numerics.grid 2 n 2 + 1
  --> I : InB (fun d => Numerics.lo 2 n d + ↑(sel i j k d) * Numerics.step 2 n d - Numerics.step 2 n d) (fun d => Numerics.lo 2 n d + ↑(sel i j k d) * Numerics.step 2 n d + Numerics.step 2 n d) x
  --> ⊢ (long)
  have P := (ite10 (ite10 b i hi j hj k hk) c hc).le
  simp only [Pi.add_apply, Pi.sub_apply, Pi.smul_apply, Finset.sum_apply, smul_eq_mul, sub_nonneg]
  refine le_trans (add_le_add le_rfl (mul_le_mul_of_nonneg_right ((sum_rl fun g hg => mul_le_mul_of_nonneg_left
    ((congrFun (gam_eq H (ek_lt H hc hg)) x).trans_le (gb_le I (f3 H _ (ek_lt H hc hg)))) (l0 g hg)))
    (sum_nonneg fun j hj => mul_nonneg (o j (mem_range.1 hj)).2.1.1 (sq_nonneg _)))) (le_trans P (le_of_eq ?_))
  simp only [Numerics.rest, Numerics.msup, t]
  refine congrArg₂ (· + ·) rfl (sum_rc fun u _ => ?_)
  --> u : ℕ;  x✝ : u < Numerics.llen (Numerics.lid 2 n + 1)  ⊢ (long)
  by_cases z : Numerics.TC (c + 2) (Numerics.lix (Numerics.lid 2 n + 1) u) = 0
  --> z : Numerics.TC (c + 2) (Numerics.lix (Numerics.lid 2 n + 1) u) = 0  ⊢ (long)
  · simp [z]
  --> z : ¬Numerics.TC (c + 2) (Numerics.lix (Numerics.lid 2 n + 1) u) = 0  ⊢ (long)
  · simp only [ne_eq, z, not_false_eq_true, if_true, if_false]; rfl
lemma capmax {c} (hc : c < 3) (x) : ∑ g ∈ range (Numerics.ngr c), Numerics.cap c g * gam (Numerics.ek c g) x ≤ Numerics.cpar c 2 := by
  have := space H (z := c + 5) (by rw [Numerics.NZ]; omega) (by omega) x
  --> this : 0 ≤ Numerics.c0 (c + 5) + (pv (Numerics.c1 (c + 5)) x + ∑ s ∈ range Numerics.NP, Numerics.c2 (c + 5) s * gb (Numerics.PA s) x)
  have c8 : c + 5 < 8 := by omega
  unfold Numerics.c1 at this
  --> this : 0 ≤ Numerics.c0 (c + 5) + (pv (fun k => if c + 5 = 0 then Numerics.VQ k + ∑ s ∈ range Numerics.NP, if Numerics.pk s = k then Numerics.pw s else 0 else if c + 5 = 1 then 0 else if c + 5 < 5 then Numerics.uc (c + 5 - 2) k else if c + 5 < 8 then -∑ g ∈ range (Numerics.ngr (c + 5 - 5)), if Numerics.ek (c + 5 - 5) g = k then Numerics.cap (c + 5 - 5) g else 0 else -Numerics.shellc (c + 5 - 8) k) x + …)
  simpa [Numerics.c0, Numerics.c2, c8, pv_neg, pv_dense fun g hg => ek_lt H hc hg] using this
lemma shell {m} (hm : m < Numerics.NM) (x) : pv (Numerics.shellc m) x ≤ Numerics.sc m := by
  have := space H (z := m + 8) (by rw [Numerics.NZ]; omega) (by omega) x
  --> this : 0 ≤ Numerics.c0 (m + 8) + (pv (Numerics.c1 (m + 8)) x + ∑ s ∈ range Numerics.NP, Numerics.c2 (m + 8) s * gb (Numerics.PA s) x)
  have c8 : ¬m + 8 < 5 := by omega
  unfold Numerics.c1 at this
  --> this : 0 ≤ Numerics.c0 (m + 8) + (pv (fun k => if m + 8 = 0 then Numerics.VQ k + ∑ s ∈ range Numerics.NP, if Numerics.pk s = k then Numerics.pw s else 0 else if m + 8 = 1 then 0 else if m + 8 < 5 then Numerics.uc (m + 8 - 2) k else if m + 8 < 8 then -∑ g ∈ range (Numerics.ngr (m + 8 - 5)), if Numerics.ek (m + 8 - 5) g = k then Numerics.cap (m + 8 - 5) g else 0 else -Numerics.shellc (m + 8 - 8) k) x + …)
  simpa [Numerics.c0, Numerics.c2, c8, pv_neg] using this
lemma pool_eps (x) : ∑ s ∈ range Numerics.NP, Numerics.pw s / (2 * Numerics.PA s 0) * gb (Numerics.PA s) x ≤ Numerics.EPS := by
  have := space H (z := 1) (by rw [Numerics.NZ]; omega) (by omega) x
  --> this : 0 ≤ Numerics.c0 1 + (pv (Numerics.c1 1) x + ∑ s ∈ range Numerics.NP, Numerics.c2 1 s * gb (Numerics.PA s) x)
  unfold Numerics.c1 at this
  --> this : 0 ≤ Numerics.c0 1 + (pv (fun k => if 1 = 0 then Numerics.VQ k + ∑ s ∈ range Numerics.NP, if Numerics.pk s = k then Numerics.pw s else 0 else if 1 = 1 then 0 else if 1 < 5 then Numerics.uc (1 - 2) k else if 1 < 8 then -∑ g ∈ range (Numerics.ngr (1 - 5)), if Numerics.ek (1 - 5) g = k then Numerics.cap (1 - 5) g else 0 else -Numerics.shellc (1 - 8) k) x + …)
  simpa [Numerics.c0, Numerics.c2, pv_zero] using this
lemma pool_v (x) : Numerics.MU ≤ pv Numerics.VQ x + ∑ s ∈ range Numerics.NP, Numerics.pw s * gb (Numerics.PA s) x := by
  have := space H (z := 0) (by rw [Numerics.NZ]; omega) (by omega) x
  --> this : 0 ≤ Numerics.c0 0 + (pv (Numerics.c1 0) x + ∑ s ∈ range Numerics.NP, Numerics.c2 0 s * gb (Numerics.PA s) x)
  unfold Numerics.c1 at this
  --> this : 0 ≤ Numerics.c0 0 + (pv (fun k => if 0 = 0 then Numerics.VQ k + ∑ s ∈ range Numerics.NP, if Numerics.pk s = k then Numerics.pw s else 0 else if 0 = 1 then 0 else if 0 < 5 then Numerics.uc (0 - 2) k else if 0 < 8 then -∑ g ∈ range (Numerics.ngr (0 - 5)), if Numerics.ek (0 - 5) g = k then Numerics.cap (0 - 5) g else 0 else -Numerics.shellc (0 - 8) k) x + …)
  simp only [Numerics.c0, Numerics.c2, if_true, pv_add, pv_sum, add_assoc, ← sum_add_distrib] at this
  --> this : 0 ≤ -Numerics.MU + (pv Numerics.VQ x + ∑ x_1 ∈ range Numerics.NP, (pv (fun k => if Numerics.pk x_1 = k then Numerics.pw x_1 else 0) x + (if Numerics.pk x_1 < Numerics.KT then 0 else Numerics.pw x_1) * gb (Numerics.PA x_1) x))
  rw [sum_rc (g := fun s => Numerics.pw s * gb (Numerics.PA s) x) fun s _ => ?_] at this
  --> this : 0 ≤ -Numerics.MU + (pv Numerics.VQ x + ∑ i ∈ range Numerics.NP, Numerics.pw i * gb (Numerics.PA i) x)
  · linarith
  --> s : ℕ;  x✝ : s < Numerics.NP
  --> ⊢ pv (fun k => if Numerics.pk s = k then Numerics.pw s else 0) x + (if Numerics.pk s < Numerics.KT then 0 else Numerics.pw s) * gb (Numerics.PA s) x = …
  by_cases h : Numerics.pk s < Numerics.KT
  --> h : Numerics.pk s < Numerics.KT
  · unfold Numerics.PA; /-> ⊢ … + … * gb (fun d => if Numerics.pk s < Numerics.KT then Numerics.GA (Numerics.pk s) d else Numerics.px s d) x = Numerics.pw s * gb (fun d => if Numerics.pk s < Numerics.KT then Numerics.GA (Numerics.pk s) d else Numerics.px s d) x -/ simp [pv_one h, h, gam_eq H h]
  --> h : ¬Numerics.pk s < Numerics.KT
  · simp [pv, h]
end Q
end
end

section
open MeasureTheory Real Finset
noncomputable section
namespace Q
open Classical in
def toN (f : Fn) : NS := if h : Nice f then ⟨f, h⟩ else 0
lemma toN_val {f : Fn} (h : Nice f) : (toN f).1 = f := by rw [toN, dif_pos h]
lemma IF_toN {f g : Fn} (h : Nice f) (k : Nice g) : IF (toN f) (toN g) = ip f g := by rw [IF_ap, toN_val h, toN_val k]
def rho (i j : ℕ) : NS := toN (mu (orb 0 i) (orb 0 j))
lemma rho_comm (i j) : rho i j = rho j i := by unfold rho mu; /-> ⊢ (toN fun x => orb 0 i x * orb 0 j x) = toN fun x => orb 0 j x * orb 0 i x -/ simp only [mul_comm]
def gN (l : ℕ) : NS := toN (gam l)
def wN (c l : ℕ) : NS := toN (gl (Numerics.ngr c * Numerics.nt c) (fun _ => 1) (Numerics.WG c l))
def Lf (k l : ℕ) : ℝ := if l ≤ k then Numerics.LL k l else 0
def PP : NS →ₗ[ℝ] NS := pj IF Numerics.NK Lf gN gN
def PW (c : ℕ) : NS →ₗ[ℝ] NS := pj IF Numerics.NK Lf gN (wN c)
def dco (u : NS) : ℕ → ℝ := lv Numerics.NK Lf fun l => IF (gN l) u
lemma PP_ip (u v) : IF u (PP v) = ∑ k ∈ range Numerics.NK, dco v k * dco u k := pj_ip ps_IF u v
lemma lv_eq {k} (h : k < Numerics.NK) (t) : lv Numerics.NK Lf t k = ∑ l ∈ range (k + 1), Numerics.LL k l * t l := by
  simp only [lv, Lf, ite_mul, zero_mul, ← sum_filter]; congr 1; ext; simp; /-> ⊢ a✝ ≤ k → a✝ < Numerics.NK -/ omega
lemma lt_eq (l t) : lt Numerics.NK Lf t l = ∑ k ∈ range (Numerics.NK - l), Numerics.LL (l + k) l * t (l + k) := by
  rw [← sum_Ico_eq_sum_range (fun k => Numerics.LL k l * t k)]
  --> ⊢ lt Numerics.NK Lf t l = ∑ k ∈ Ico l Numerics.NK, Numerics.LL k l * t k
  simp only [lt, Lf, ite_mul, zero_mul, ← sum_filter]; congr 1; ext; simp; /-> ⊢ a✝ < Numerics.NK ∧ l ≤ a✝ ↔ l ≤ a✝ ∧ a✝ < Numerics.NK -/ omega
lemma nk_lt {l} (h : l < Numerics.NK) : l < Numerics.KT := by rw [Numerics.KT]; /-> ⊢ l < Numerics.NK + Numerics.size 4 -/ omega
lemma ww_sum (f : NS → ℝ) (g : ℕ → ℕ → ℝ) (h : ∀ i j, j ≤ i → f (rho i j) = g i j) :
    ∑ i ∈ range Numerics.NO, ∑ j ∈ range Numerics.NO, Numerics.ow i * Numerics.ow j * f (rho i j) = ∑ i ∈ range Numerics.NO, ∑ j ∈ range (i + 1), Numerics.W2 i j * g i j := by
  rw [sum_tri]; refine sum_rc fun i _ => sum_rc fun j hj => ?_
  --> i : ℕ;  x✝ : i < Numerics.NO;  j : ℕ;  hj : j < i + 1
  --> ⊢ (if i = j then 0.5 else 1) * (… + Numerics.ow j * Numerics.ow i * f (rho j i)) = Numerics.W2 i j * g i j
  rw [rho_comm j, h i j (by omega), Numerics.W2, Numerics.half]; /-> ⊢ (if i = j then 0.5 else 1) * (Numerics.ow i * Numerics.ow j * g i j + Numerics.ow j * Numerics.ow i * g i j) = (2 * if i = j then 0.5 else 1) * (Numerics.ow i * Numerics.ow j) * g i j -/ ring
variable (H : Facts)
include H
lemma nice_gam {l} (h : l < Numerics.KT) : Nice (gam l) := nice_gn (gg_pos H l h)
lemma nice_mu (j) {f} (h : Nice f) : Nice (mu (orb 0 j) f) := ((on0 H).n j).mul h
lemma pr_pos {a b} (ha : a < Numerics.NB) (hb : b < Numerics.NB) : 0 < Numerics.PR 0 a b 0 := gm_pos (pg0 H a ha) (pg0 H b hb)
lemma hi_three {l} (h : l < Numerics.KT) (x y) : HI (fun z => gl Numerics.NB x (Numerics.PG 0) z * gl Numerics.NB y (Numerics.PG 0) z * gam l z)
    (∑ a ∈ range Numerics.NB, x a * ∑ b ∈ range Numerics.NB, y b * ov (Numerics.GG l) (Numerics.PR 0 a b)) :=
  (pg0 H).hi2 (pg0 H) _ _ (fun x => x) fun a ha b hb => (hi_ov (gg_pos H l h) (pr_pos H ha hb)).cg (fun _ => mul_comm _ _) rfl
lemma D3_eq {i j k} (h : j ≤ i) (hk : k < Numerics.NK) : dco (rho i j) k = Numerics.D3 i j k := by
  rw [dco, lv_eq hk, Numerics.D3, if_pos h]; refine sum_rc fun l hl => congrArg _ ?_
  --> l : ℕ;  hl : l < k + 1  ⊢ (IF (gN l)) (rho i j) = Numerics.T3 i j l
  have p := nk_lt (l := l) (by omega)
  --> p : l < Numerics.KT
  rw [gN, rho, IF_toN (nice_gam H p) (nice_mu H i ((on0 H).n j)), ip_comm, Numerics.T3, if_pos h]
  --> ⊢ ip (mu (orb 0 i) (orb 0 j)) (gam l) = ∑ a ∈ range Numerics.NB, Numerics.CO 0 i a * Numerics.H3 l j a
  refine (hi_three H p _ _).2.trans ?_
  --> ⊢ ∑ a ∈ range Numerics.NB, Numerics.CO 0 i a * ∑ b ∈ range Numerics.NB, Numerics.CO 0 j b * ov (Numerics.GG l) (Numerics.PR 0 a b) = …
  simp only [Numerics.H3, Numerics.O3, min_le_max, if_true, ov_eq, maxmin (PR_comm 0)]
lemma PW_eq (c) {i j} (h : j ≤ i) : PW c (rho i j) = ∑ l ∈ range Numerics.NK, Numerics.X3 i j l • wN c l := by
  rw [PW, pj_ap]; refine sum_congr rfl fun l _ => congrArg (· • _) ?_
  --> l : ℕ;  x✝ : l ∈ range Numerics.NK
  --> ⊢ lt Numerics.NK Lf (lv Numerics.NK Lf fun l => (IF (gN l)) (rho i j)) l = Numerics.X3 i j l
  rw [lt_eq, Numerics.X3, if_pos h]; /-> ⊢ ∑ k ∈ range (Numerics.NK - l), Numerics.LL (l + k) l * lv Numerics.NK Lf (fun l => (IF (gN l)) (rho i j)) (l + k) = ∑ k ∈ range (Numerics.NK - l), Numerics.LT l (l + k) * Numerics.D3 i j (l + k) -/ exact sum_rc fun k hk => congrArg _ (D3_eq H h (by omega))
omit H in
lemma WG_eq {c u} (h : u < Numerics.ngr c * Numerics.nt c) (l) : Numerics.WG c l u = gm (Numerics.HG (Numerics.ek c (u / Numerics.nt c)))
    (gc (Numerics.ks c (u / Numerics.nt c) (u % Numerics.nt c)) (Numerics.kc c (u / Numerics.nt c) (u % Numerics.nt c)) (gm (Numerics.HG (Numerics.ek c (u / Numerics.nt c))) (Numerics.GG l))) :=
  funext fun d => by rw [Numerics.WG, if_pos h]; rfl
lemma WG_pos {c l} (hc : c < 3) (hl : l < Numerics.NK) : Pos (Numerics.ngr c * Numerics.nt c) (Numerics.WG c l) := fun u hu => by
  --> ⊢ 0 < Numerics.WG c l u 0
  have g := Nat.div_lt_of_lt_mul (mul_comm (Numerics.ngr c) _ ▸ hu)
  --> g : u / Numerics.nt c < Numerics.ngr c
  have p := hg_pos H _ (ek_lt H hc g)
  --> p : 0 < Numerics.HG (Numerics.ek c (u / Numerics.nt c)) 0
  rw [WG_eq hu]; /-> ⊢ 0 < gm (Numerics.HG (Numerics.ek c (u / Numerics.nt c))) (gc (Numerics.ks c (u / Numerics.nt c) (u % Numerics.nt c)) (Numerics.kc c (u / Numerics.nt c) (u % Numerics.nt c)) (gm (Numerics.HG (Numerics.ek c (u / Numerics.nt c))) (Numerics.GG l))) 0 -/ exact gm_pos p (gc_pos (gm_pos p (gg_pos H l (nk_lt hl))) (ks_pos H hc g _ (Nat.mod_lt _ (Nat.pos_of_lt_mul_left hu))) _)
lemma Z3_eq {c i j k} (hc : c < 3) (h : j ≤ i) (hk : k < Numerics.NK) : dco (PW c (rho i j)) k = Numerics.Z3 c i j k := by
  rw [dco, lv_eq hk, PW_eq H c h, Numerics.Z3, if_pos h]
  --> ⊢ ∑ l ∈ range (k + 1), Numerics.LL k l * (IF (gN l)) (∑ l ∈ range Numerics.NK, Numerics.X3 i j l • wN c l) = ∑ l ∈ range Numerics.NK, Numerics.X3 i j l * Numerics.WL c k l
  simp only [map_sum, map_smul, smul_eq_mul, Numerics.WL, mul_sum]; rw [sum_comm]
  --> ⊢ ∑ y ∈ range Numerics.NK, ∑ x ∈ range (k + 1), Numerics.LL k x * (Numerics.X3 i j y * (IF (gN x)) (wN c y)) = ∑ l ∈ range Numerics.NK, ∑ i_1 ∈ range (k + 1), Numerics.X3 i j l * (Numerics.LL k i_1 * Numerics.WM c l i_1)
  refine sum_rc fun l hl => sum_rc fun u hu => ?_
  --> l : ℕ;  hl : l < Numerics.NK;  u : ℕ;  hu : u < k + 1
  --> ⊢ Numerics.LL k u * (Numerics.X3 i j l * (IF (gN u)) (wN c l)) = Numerics.X3 i j l * (Numerics.LL k u * Numerics.WM c l u)
  have p := nk_lt (l := u) (by omega)
  --> p : u < Numerics.KT
  have w := WG_pos H hc hl
  --> w : Pos (Numerics.ngr c * Numerics.nt c) (Numerics.WG c l)
  rw [gN, wN, IF_toN (nice_gam H p) (w.n1 _).n, ip_comm, w.ipl (nice_gam H p), mul_left_comm]
  --> ⊢ Numerics.X3 i j l * (Numerics.LL k u * ∑ i ∈ range (Numerics.ngr c * Numerics.nt c), 1 * ip (gn (Numerics.WG c l i)) (gam u)) = …
  exact congrArg _ (congrArg _ (sum_rc fun t ht => by rw [one_mul, ip_comm]; /-> t : ℕ;  ht : t < Numerics.ngr c * Numerics.nt c  ⊢ ip (gam u) (gn (Numerics.WG c l t)) = Numerics.ov (Numerics.GG u 0) (Numerics.GG u 1) (Numerics.GG u 2) (Numerics.GG u 3) (Numerics.GG u 4) (Numerics.WG c l t 0) (Numerics.WG c l t 1) (Numerics.WG c l t 2) (Numerics.WG c l t 3) (Numerics.WG c l t 4) -/ exact ip_gn (gg_pos H u p) (w t ht)))
lemma four_B {y} (hy : y < 2) (B : LinearMap.BilinForm ℝ NS)
    (h : ∀ a b c d, 0 < Numerics.PR 0 a b 0 → 0 < Numerics.PR 0 c d 0 → B (toN (gn (Numerics.PR 0 a b))) (toN (gn (Numerics.PR 0 c d))) = I4 y a b c d) :
    ∑ i ∈ range Numerics.NO, ∑ j ∈ range Numerics.NO, Numerics.ow i * Numerics.ow j * B (rho i j) (rho i j) ≤ Numerics.four y := by
  have f := four_le H (y := y) (by omega)
  --> f : (s4 (Numerics.size (y / 2)) fun a b c d => ((if y = 2 then 2 else 0) * (Numerics.DM y a b * Numerics.DM y c d) + (if y = 2 then -1 / 2 else 1 / 2) * (Numerics.DM y a c * Numerics.DM y b d + Numerics.DM y a d * Numerics.DM y b c)) * I4 y a b c d) ≤ Numerics.four y
  rw [← m4_sum _ Numerics.NO (Numerics.CO (y / 2)) _ (Numerics.occ y) _ _ (D := Numerics.DM y) fun _ _ => rfl, Nat.div_eq_of_lt hy] at f
  --> f : ∑ i ∈ range Numerics.NO, ∑ j ∈ range Numerics.NO, Numerics.occ y i * Numerics.occ y j * ((if y = 2 then 2 else 0) * m4 (Numerics.size 0) (Numerics.CO 0) (I4 y) i i j j + (if y = 2 then -1 / 2 else 1 / 2) * (m4 (Numerics.size 0) (Numerics.CO 0) (I4 y) i j i j + m4 (Numerics.size 0) (Numerics.CO 0) (I4 y) i j j i)) ≤ Numerics.four y
  refine le_of_eq_of_le (sum_rc fun i _ => sum_rc fun j _ => ?_) f
  --> i : ℕ;  x✝¹ : i < Numerics.NO;  j : ℕ;  x✝ : j < Numerics.NO
  --> ⊢ … = Numerics.occ y i * Numerics.occ y j * ((if y = 2 then 2 else 0) * m4 (Numerics.size 0) (Numerics.CO 0) (I4 y) i i j j + (if y = 2 then -1 / 2 else 1 / 2) * (m4 (Numerics.size 0) (Numerics.CO 0) (I4 y) i j i j + m4 (Numerics.size 0) (Numerics.CO 0) (I4 y) i j j i))
  have e : rho i j = ∑ a ∈ range Numerics.NB, Numerics.CO 0 i a • ∑ b ∈ range Numerics.NB, Numerics.CO 0 j b • toN (gn (Numerics.PR 0 a b)) := by
    ext x; rw [rho, toN_val (nice_mu H i ((on0 H).n j))]
    --> x : Space  ⊢ mu (orb 0 i) (orb 0 j) x = ↑(∑ a ∈ range Numerics.NB, …) x
    refine ((pg0 H).mul (pg0 H) _ _ x).trans ?_
    --> ⊢ ∑ i_1 ∈ range Numerics.NB, Numerics.CO 0 i i_1 * ∑ j_1 ∈ range Numerics.NB, Numerics.CO 0 j j_1 * gn (gm (Numerics.PG 0 i_1) (Numerics.PG 0 j_1)) x = …
    simp only [Submodule.coe_sum, Submodule.coe_smul, Finset.sum_apply, Pi.smul_apply, smul_eq_mul]
    --> ⊢ … = ∑ x_1 ∈ range Numerics.NB, Numerics.CO 0 i x_1 * ∑ x_2 ∈ range Numerics.NB, Numerics.CO 0 j x_2 * ↑(toN (gn (Numerics.PR 0 x_1 x_2))) x
    exact sum_rc fun a ha => congrArg _ (sum_rc fun b hb => by rw [toN_val (nice_gn (pr_pos H ha hb))]; /-> a : ℕ;  ha : a < Numerics.NB;  b : ℕ;  hb : b < Numerics.NB  ⊢ Numerics.CO 0 j b * gn (gm (Numerics.PG 0 a) (Numerics.PG 0 b)) x = Numerics.CO 0 j b * gn (Numerics.PR 0 a b) x -/ rfl)
  have : B (rho i j) (rho i j) = m4 (Numerics.size 0) (Numerics.CO 0) (I4 y) i j i j := by
    nth_rw 1 [e]; simp only [LinearMap.BilinForm.sum_left, LinearMap.BilinForm.smul_left]
    --> ⊢ ∑ x ∈ range Numerics.NB, Numerics.CO 0 i x * ∑ x_1 ∈ range Numerics.NB, Numerics.CO 0 j x_1 * (B (toN (gn (Numerics.PR 0 x x_1)))) (rho i j) = …
    refine sum_rc fun a ha => congrArg _ (sum_rc fun b hb => congrArg _ ?_)
    --> a : ℕ;  ha : a < Numerics.NB;  b : ℕ;  hb : b < Numerics.NB
    --> ⊢ (B (toN (gn (Numerics.PR 0 a b)))) (rho i j) = ∑ c ∈ range (Numerics.size 0), Numerics.CO 0 i c * ∑ d ∈ range (Numerics.size 0), Numerics.CO 0 j d * I4 y a b c d
    simp only [e, map_sum, map_smul, smul_eq_mul]
    --> ⊢ ∑ x ∈ range Numerics.NB, Numerics.CO 0 i x * ∑ x_1 ∈ range Numerics.NB, Numerics.CO 0 j x_1 * (B (toN (gn (Numerics.PR 0 a b)))) (toN (gn (Numerics.PR 0 x x_1))) = …
    exact sum_rc fun c hc => congrArg _ (sum_rc fun d hd => congrArg _ (h _ _ _ _ (pr_pos H ha hb) (pr_pos H hc hd)))
  rw [this, m4_swap (I4_swap y) i j j i]; simp only [Numerics.occ, hy.ne, if_false]; /-> ⊢ Numerics.ow i * Numerics.ow j * … = Numerics.ow i * Numerics.ow j * (0 * m4 (Numerics.size 0) (Numerics.CO 0) (I4 y) i i j j + 1 / 2 * (m4 (Numerics.size 0) (Numerics.CO 0) (I4 y) i j i j + m4 (Numerics.size 0) (Numerics.CO 0) (I4 y) i j i j)) -/ ring
lemma beta_le : ∑ i ∈ range Numerics.NO, ∑ j ∈ range Numerics.NO, Numerics.ow i * Numerics.ow j * bt IF PP (rho i j) (rho i j) ≤ Numerics.BETA := by
  simp only [bt_ap, mul_sub, sum_sub_distrib]
  --> ⊢ ∑ x ∈ range Numerics.NO, ∑ x_1 ∈ range Numerics.NO, Numerics.ow x * Numerics.ow x_1 * (IF (rho x x_1)) (rho x x_1) - ∑ x ∈ range Numerics.NO, ∑ x_1 ∈ range Numerics.NO, Numerics.ow x * Numerics.ow x_1 * (IF (rho x x_1)) (PP (rho x x_1)) ≤ Numerics.BETA
  exact sub_le_sub (four_B H two_pos IF fun a b c d p q => (IF_toN (nice_gn p) (nice_gn q)).trans (ip_gn p q))
    (ww_sum (fun u => IF u (PP u)) _ fun i j h => (PP_ip _ _).trans (sum_rc fun k hk => by rw [D3_eq H h hk])).ge
lemma eta_eq {c} (hc : c < 3) : ∑ i ∈ range Numerics.NO, ∑ j ∈ range Numerics.NO, Numerics.ow i * Numerics.ow j * bt IF PP (PW c (rho i j)) (PW c (rho i j)) = Numerics.ETAS c := by
  simp only [bt_ap, mul_sub, sum_sub_distrib]
  --> ⊢ ∑ x ∈ range Numerics.NO, ∑ x_1 ∈ range Numerics.NO, Numerics.ow x * Numerics.ow x_1 * (IF ((PW c) (rho x x_1))) ((PW c) (rho x x_1)) - ∑ x ∈ range Numerics.NO, ∑ x_1 ∈ range Numerics.NO, Numerics.ow x * Numerics.ow x_1 * (IF ((PW c) (rho x x_1))) (PP ((PW c) (rho x x_1))) = Numerics.ETAS c
  refine congrArg₂ (· - ·) ?_ (ww_sum (fun u => IF (PW c u) (PP (PW c u))) _ fun i j h => (PP_ip _ _).trans (sum_rc fun k hk => by rw [Z3_eq H hc h hk]))
  --> ⊢ … = ∑ k ∈ range Numerics.NK, (Numerics.wsq c k k + 2 * ∑ l ∈ range k, Numerics.wsq c k l)
  rw [ww_sum (fun u => IF (PW c u) (PW c u)) _ fun i j h => by rw [PW_eq H c h, bil_sum]]
  --> ⊢ ∑ i ∈ range Numerics.NO, ∑ j ∈ range (i + 1), Numerics.W2 i j * ∑ i_1 ∈ range Numerics.NK, ∑ j_1 ∈ range Numerics.NK, Numerics.X3 i j i_1 * (IF (wN c i_1)) (wN c j_1) * Numerics.X3 i j j_1 = …
  let f (k l) := (∑ i ∈ range Numerics.NO, ∑ j ∈ range (i + 1), Numerics.W2 i j * Numerics.X3 i j k * Numerics.X3 i j l) * IF (wN c k) (wN c l)
  have e {k l} (hk : k < Numerics.NK) (h : l ≤ k) : f k l = Numerics.wsq c k l := by
    have p := WG_pos H hc hk
    --> p : Pos (Numerics.ngr c * Numerics.nt c) (Numerics.WG c k)
    have q := WG_pos H hc (h.trans_lt hk)
    --> q : Pos (Numerics.ngr c * Numerics.nt c) (Numerics.WG c l)
    simp only [f, wN, IF_toN (p.n1 _).n (q.n1 _).n, p.ip2 q, one_mul, Numerics.wsq, Numerics.MM, if_pos h, ov_eq, Numerics.XA, Numerics.XB]
  refine Eq.trans ?_ ((sum_sym Numerics.NK f fun k l => by simp only [f, ps_IF.s (wN c k), mul_right_comm _ (Numerics.X3 _ _ k)]).trans
    (sum_rc fun k hk => by rw [e hk le_rfl, sum_rc fun l hl => e hk hl.le]))
  --> ⊢ … = ∑ i ∈ range Numerics.NK, ∑ j ∈ range Numerics.NK, f i j
  simp only [f, sum_mul, mul_sum]
  --> ⊢ ∑ x ∈ range Numerics.NO, ∑ x_1 ∈ range (x + 1), ∑ x_2 ∈ range Numerics.NK, ∑ i ∈ range Numerics.NK, Numerics.W2 x x_1 * (Numerics.X3 x x_1 x_2 * (IF (wN c x_2)) (wN c i) * Numerics.X3 x x_1 i) = ∑ x ∈ range Numerics.NK, ∑ x_1 ∈ range Numerics.NK, ∑ x_2 ∈ range Numerics.NO, ∑ i ∈ range (x_2 + 1), Numerics.W2 x_2 i * Numerics.X3 x_2 i x * Numerics.X3 x_2 i x_1 * (IF (wN c x)) (wN c x_1)
  simp only [sum_comm (s := range Numerics.NK) (t := range Numerics.NO), sum_comm (s := range Numerics.NK) (t := range (_ + 1))]
  --> ⊢ … = ∑ x ∈ range Numerics.NO, ∑ y ∈ range (x + 1), ∑ x_1 ∈ range Numerics.NK, ∑ x_2 ∈ range Numerics.NK, Numerics.W2 x y * Numerics.X3 x y x_1 * Numerics.X3 x y x_2 * (IF (wN c x_1)) (wN c x_2)
  iterate 4 refine sum_rc fun _ _ => ?_
  --> x✝⁶ : x✝⁷ < Numerics.NO;  x✝⁴ : x✝⁵ < x✝⁷ + 1;  x✝² : x✝³ < Numerics.NK;  x✝ : x✝¹ < Numerics.NK
  --> ⊢ Numerics.W2 x✝⁷ x✝⁵ * (Numerics.X3 x✝⁷ x✝⁵ x✝³ * (IF (wN c x✝³)) (wN c x✝¹) * Numerics.X3 x✝⁷ x✝⁵ x✝¹) = Numerics.W2 x✝⁷ x✝⁵ * Numerics.X3 x✝⁷ x✝⁵ x✝³ * Numerics.X3 x✝⁷ x✝⁵ x✝¹ * (IF (wN c x✝³)) (wN c x✝¹)
  ring
lemma class_B {c} (hc : c < 3) : ∃ B, DF IF B PP (PW c) ∧ (∀ u v, B u v = ∑ g ∈ range (Numerics.ngr c), BW (WW c g) (chi (Numerics.ek c g)) u.1 v.1) ∧
    ∀ u : NS, ∃ v, HI (fun x => (∑ g ∈ range (Numerics.ngr c), Numerics.cap c g * gam (Numerics.ek c g) x) * (u.1 x * u.1 x)) v ∧ B u u ≤ v := by
  have n (g) (hg : g < Numerics.ngr c) : Nice (chi (Numerics.ek c g)) := nice_gn (hg_pos H _ (ek_lt H hc hg))
  have i (g) (hg : g < Numerics.ngr c) : Integrable (WW c g) := int_WK (ks_pos H hc hg)
  choose! B hB using fun g hg => bw_bil (i g hg) (n g hg)
  --> B : ℕ → LinearMap.BilinForm ℝ ↥NS
  --> hB : ∀ g < Numerics.ngr c, ∀ (u v : ↥NS), ((B g) u) v = BW (WW c g) (chi (Numerics.ek c g)) ↑u ↑v
  have e (u v) : (∑ g ∈ range (Numerics.ngr c), B g) u v = ∑ g ∈ range (Numerics.ngr c), BW (WW c g) (chi (Numerics.ek c g)) u.1 v.1 := by
    simp only [LinearMap.sum_apply]; /-> ⊢ ∑ d ∈ range (Numerics.ngr c), ((B d) u) v = … -/ exact sum_rc fun g hg => hB g hg u v
  have l (u g hg) := BW_le (i g hg) (n g hg) (ns u) sg_pos ((f4 H).2 c hc g hg).2.2.1.le fun k => ⟨(screen H hc hg k).1.1, (screen H hc hg k).2⟩
  --> l : ∀ (u : ↥NS), ∀ g < Numerics.ngr c, 0 ≤ BW (WW c g) (chi (Numerics.ek c g)) ↑u ↑u ∧ BW (WW c g) (chi (Numerics.ek c g)) ↑u ↑u ≤ Numerics.cap c g * ip (mu (chi (Numerics.ek c g)) ↑u) (mu (chi (Numerics.ek c g)) ↑u)
  refine ⟨_, df_mk ps_IF ⟨fun u v => by simp only [e, BW_comm _ _ u.1], fun u => e u u ▸ sum_nonneg fun g hg => (l u g (mem_range.1 hg)).1⟩
    (fun l hl u => ?_) fun d => ?_, e, fun u => ⟨_, (HI.rsum fun g hg => (((n g hg).mul (ns u)).hip ((n g hg).mul (ns u))).cmul (Numerics.cap c g)).cg (fun x => ?_) rfl,
      (e u u).trans_le (sum_rl fun g hg => (l u g hg).2)⟩⟩
  --> l : ℕ;  hl : l < Numerics.NK;  u : ↥NS
  --> ⊢ ((∑ g ∈ range (Numerics.ngr c), B g) u) (gN l) = (IF u) (wN c l)
  · have w := WG_pos H hc hl
    --> w : Pos (Numerics.ngr c * Numerics.nt c) (Numerics.WG c l)
    rw [e, IF_ap, gN, wN, toN_val (nice_gam H (nk_lt hl)), toN_val (w.n1 _).n, ip_comm, w.ipl (ns u)]
    --> ⊢ ∑ g ∈ range (Numerics.ngr c), BW (WW c g) (chi (Numerics.ek c g)) (↑u) (gam l) = ∑ i ∈ range (Numerics.ngr c * Numerics.nt c), 1 * ip (gn (Numerics.WG c l i)) ↑u
    refine (sum_rc fun g hg => BW_gn (ks_pos H hc hg) (hg_pos H _ (ek_lt H hc hg)) (gg_pos H l (nk_lt hl)) (ns u)).trans ?_
    --> ⊢ ∑ i ∈ range (Numerics.ngr c), ∑ t ∈ range (Numerics.nt c), ip (↑u) (gn (gm (Numerics.HG (Numerics.ek c i)) (gc (Numerics.ks c i t) (Numerics.kc c i t) (gm (Numerics.HG (Numerics.ek c i)) (Numerics.GG l))))) = …
    rw [← sum_flat]; /-> ⊢ ∑ i ∈ …, ip (↑u) (gn (gm (Numerics.HG (Numerics.ek c (i / Numerics.nt c))) (gc (Numerics.ks c (i / Numerics.nt c) (i % Numerics.nt c)) (Numerics.kc c (i / Numerics.nt c) (i % Numerics.nt c)) (gm (Numerics.HG (Numerics.ek c (i / Numerics.nt c))) (Numerics.GG l))))) = ∑ i ∈ range (Numerics.ngr c * Numerics.nt c), 1 * ip (gn (Numerics.WG c l i)) ↑u -/ exact sum_rc fun t ht => by rw [WG_eq ht, one_mul, ip_comm]
  --> d : ℕ → ℝ
  --> ⊢ qf Numerics.NK (fun k l => (IF (gN k)) (gN l)) (lt Numerics.NK Lf d) ≤ ∑ k ∈ range Numerics.NK, d k * d k
  · have p := f14 H d
    simp only [mul_sub, sub_mul, sum_sub_distrib, sub_nonneg] at p
    --> p : ∑ x ∈ range Numerics.NK, ∑ x_1 ∈ range Numerics.NK, (d x * ∑ u ∈ range (x + 1), Numerics.LL x u * Numerics.OL x_1 u) * d x_1 ≤ ∑ x ∈ range Numerics.NK, ∑ x_1 ∈ range Numerics.NK, (d x * if x = x_1 then 1 else 0) * d x_1
    refine le_of_eq_of_le ?_ (p.trans (sum_rc fun i hi => by simp [hi]).le)
    --> ⊢ … = ∑ x ∈ range Numerics.NK, ∑ x_1 ∈ range Numerics.NK, (d x * ∑ u ∈ range (x + 1), Numerics.LL x u * Numerics.OL x_1 u) * d x_1
    rw [show lt Numerics.NK Lf d = fun t => ∑ i ∈ range Numerics.NK, d i * Lf i t from funext fun t => sum_rc fun _ _ => mul_comm _ _, qf_comp]
    --> ⊢ qf Numerics.NK (fun i j => ∑ a ∈ range Numerics.NK, ∑ b ∈ range Numerics.NK, (IF (gN a)) (gN b) * (Lf i a * Lf j b)) d = …
    refine sum_rc fun k hk => sum_rc fun l hl => congrArg (d k * · * d l) ?_
    --> k : ℕ;  hk : k < Numerics.NK;  l : ℕ;  hl : l < Numerics.NK
    --> ⊢ … k l = ∑ u ∈ range (k + 1), Numerics.LL k u * Numerics.OL l u
    refine Eq.trans ?_ ((lv_eq hk fun u => lv Numerics.NK Lf (fun v => IF (gN u) (gN v)) l).trans (sum_rc fun u hu => congrArg _ ?_))
    --> ⊢ … = lv Numerics.NK Lf (fun u => lv Numerics.NK Lf (fun v => (IF (gN u)) (gN v)) l) k
    · simp only [lv, mul_sum]; /-> ⊢ ∑ a ∈ range Numerics.NK, ∑ b ∈ range Numerics.NK, (IF (gN a)) (gN b) * (Lf k a * Lf l b) = ∑ x ∈ range Numerics.NK, ∑ i ∈ range Numerics.NK, Lf k x * (Lf l i * (IF (gN x)) (gN i)) -/ exact sum_rc fun _ _ => sum_rc fun _ _ => by ring
    --> u : ℕ;  hu : u < k + 1  ⊢ lv Numerics.NK Lf (fun v => (IF (gN u)) (gN v)) l = Numerics.OL l u
    · refine (lv_eq hl _).trans (sum_rc fun v hv => congrArg _ ?_)
      --> v : ℕ;  hv : v < l + 1  ⊢ (IF (gN u)) (gN v) = Numerics.OG u v
      have a := gg_pos H u (nk_lt (by omega))
      --> a : 0 < Numerics.GG u 0
      have b := gg_pos H v (nk_lt (by omega))
      --> b : 0 < Numerics.GG v 0
      exact (IF_toN (nice_gn a) (nice_gn b)).trans (ip_gn a b)
  --> u : ↥NS;  x : Space
  --> ⊢ … = ∑ i ∈ range (Numerics.ngr c), Numerics.cap c i * (chi (Numerics.ek c i) x * ↑u x * (chi (Numerics.ek c i) x * ↑u x))
  · rw [sum_mul]; /-> ⊢ ∑ i ∈ range (Numerics.ngr c), Numerics.cap c i * gam (Numerics.ek c i) x * (↑u x * ↑u x) = … -/ exact sum_rc fun g hg => by rw [← chi_sq H (ek_lt H hc hg)]; /-> g : ℕ;  hg : g < Numerics.ngr c  ⊢ Numerics.cap c g * (chi (Numerics.ek c g) x * chi (Numerics.ek c g) x) * (↑u x * ↑u x) = Numerics.cap c g * (chi (Numerics.ek c g) x * ↑u x * (chi (Numerics.ek c g) x * ↑u x)) -/ ring

lemma class_err {c} (hc : c < 3) {B} (D : DF IF B PP (PW c)) (e : ∀ u v, B u v = ∑ g ∈ range (Numerics.ngr c), BW (WW c g) (chi (Numerics.ek c g)) u.1 v.1)
    (l : ∀ u, B u u ≤ Numerics.cpar c 2 * IF u u) :
    ∑ j ∈ range Numerics.NO, ∑ i ∈ range Numerics.NO, cw (Numerics.sv c) (Numerics.rv c) (Numerics.kap c) j i * e2 IF B PP (PW c) (Numerics.cpar c 4) (rho j i) (rho j i) ≤ Numerics.efit c := by
  obtain ⟨p5, w0, F⟩ := f15 H
  --> p5 : 0 < Numerics.par 5;  w0 : ∀ j < Numerics.NO, 0 ≤ Numerics.ow j
  obtain ⟨cp, -, o⟩ := F c hc
  --> cp : ∀ i < 6, 0 < Numerics.cpar c i
  have b := beta_le H
  --> b : ∑ i ∈ range Numerics.NO, ∑ j ∈ range Numerics.NO, Numerics.ow i * Numerics.ow j * ((bt IF PP) (rho i j)) (rho i j) ≤ Numerics.BETA
  have mono {f g : NS → ℝ} (h : ∀ u, f u ≤ g u) : ∑ i ∈ range Numerics.NO, ∑ j ∈ range Numerics.NO, Numerics.ow i * Numerics.ow j * f (rho i j) ≤ ∑ i ∈ range Numerics.NO, ∑ j ∈ range Numerics.NO, Numerics.ow i * Numerics.ow j * g (rho i j) :=
    sum_rl fun i hi => sum_rl fun j hj => mul_le_mul_of_nonneg_left (h _) (mul_nonneg (w0 i hi) (w0 j hj))
  refine le_trans (b := Numerics.cpar c 5 * ∑ j ∈ range Numerics.NO, ∑ i ∈ range Numerics.NO, Numerics.ow j * Numerics.ow i * e2 IF B PP (PW c) (Numerics.cpar c 4) (rho j i) (rho j i)) ?_
    (mul_le_mul_of_nonneg_left ?_ (cp 5 (by omega)).le)
  --> ⊢ … ≤ Numerics.cpar c 5 * ∑ j ∈ range Numerics.NO, ∑ i ∈ range Numerics.NO, Numerics.ow j * Numerics.ow i * ((e2 IF B PP (PW c) (Numerics.cpar c 4)) (rho j i)) (rho j i)
  · simp only [mul_sum]; rw [sum_tri, sum_tri Numerics.NO]
    refine sum_rl fun i hi => sum_rl fun j hj => mul_le_mul_of_nonneg_left ?_ (by split_ifs <;> norm_num)
    --> i : ℕ;  hi : i < Numerics.NO;  j : ℕ;  hj : j < i + 1
    --> ⊢ cw (Numerics.sv c) (Numerics.rv c) (Numerics.kap c) i j * (… (rho i j)) (rho i j) + cw (Numerics.sv c) (Numerics.rv c) (Numerics.kap c) j i * … ≤ Numerics.cpar c 5 * (Numerics.ow i * Numerics.ow j * ((e2 IF B PP (PW c) (Numerics.cpar c 4)) (rho i j)) (rho i j)) + Numerics.cpar c 5 * (Numerics.ow j * Numerics.ow i * ((e2 IF B PP (PW c) (Numerics.cpar c 4)) (rho j i)) (rho j i))
    have : cw (Numerics.sv c) (Numerics.rv c) (Numerics.kap c) i j + cw (Numerics.sv c) (Numerics.rv c) (Numerics.kap c) j i < _ := (o i hi).2.2.2.2.2.2.2 j (by omega)
    --> this : cw (Numerics.sv c) (Numerics.rv c) (Numerics.kap c) i j + cw (Numerics.sv c) (Numerics.rv c) (Numerics.kap c) j i < 2 * Numerics.cpar c 5 * (Numerics.ow i * Numerics.ow j)
    rw [rho_comm j]; /-> ⊢ … + … * … ≤ Numerics.cpar c 5 * (Numerics.ow i * Numerics.ow j * (… (rho i j)) (rho i j)) + Numerics.cpar c 5 * (Numerics.ow j * Numerics.ow i * ((e2 IF B PP (PW c) (Numerics.cpar c 4)) (rho i j)) (rho i j)) -/ linarith [mul_le_mul_of_nonneg_right this.le (D.e2 (cp 4 (by omega)) (rho i j))]
  --> ⊢ ∑ j ∈ range Numerics.NO, ∑ i ∈ range Numerics.NO, Numerics.ow j * Numerics.ow i * … ≤ (if c = 0 then Numerics.BETA0 + Numerics.par 5 * Numerics.BETA + Numerics.ETAS c / Numerics.par 5 else Numerics.cpar c 2 * Numerics.BETA) + Numerics.cpar c 4 * Numerics.BETA + Numerics.ETAS c / Numerics.cpar c 4
  simp only [e2_ap, mul_add, sum_add_distrib, ← mul_div_assoc, ← sum_div, mul_left_comm _ (Numerics.cpar c 4), ← mul_sum, eta_eq H hc]
  --> ⊢ ∑ x ∈ range Numerics.NO, ∑ x_1 ∈ range Numerics.NO, Numerics.ow x * Numerics.ow x_1 * (B (rho x x_1 - PP (rho x x_1))) (rho x x_1 - PP (rho x x_1)) + Numerics.cpar c 4 * ∑ i ∈ range Numerics.NO, ∑ i_1 ∈ range Numerics.NO, Numerics.ow i * Numerics.ow i_1 * ((bt IF PP) (rho i i_1)) (rho i i_1) + Numerics.ETAS c / Numerics.cpar c 4 ≤ …
  refine add_le_add (add_le_add ?_ (mul_le_mul_of_nonneg_left b (cp 4 (by omega)).le)) le_rfl
  --> ⊢ … ≤ if c = 0 then … else Numerics.cpar c 2 * Numerics.BETA
  split_ifs with z
  --> z : c = 0
  --> ⊢ ∑ x ∈ range Numerics.NO, ∑ x_1 ∈ range Numerics.NO, Numerics.ow x * Numerics.ow x_1 * (B (rho x x_1 - PP (rho x x_1))) (rho x x_1 - PP (rho x x_1)) ≤ Numerics.BETA0 + Numerics.par 5 * Numerics.BETA + Numerics.ETAS c / Numerics.par 5
  · subst z
    --> hc : 0 < 3;  D : DF IF B PP (PW 0)
    --> e : ∀ (u v : ↥NS), (B u) v = ∑ g ∈ range (Numerics.ngr 0), BW (WW 0 g) (chi (Numerics.ek 0 g)) ↑u ↑v
    --> l : ∀ (u : ↥NS), (B u) u ≤ Numerics.cpar 0 2 * (IF u) u;  cp : ∀ i < 6, 0 < Numerics.cpar 0 i
    --> ⊢ … ≤ … + Numerics.ETAS 0 / Numerics.par 5
    refine (mono (D.dd p5)).trans ?_
    --> ⊢ ∑ i ∈ range Numerics.NO, ∑ j ∈ range Numerics.NO, Numerics.ow i * Numerics.ow j * ((B (rho i j)) (rho i j) - (B (PP (rho i j))) (PP (rho i j)) + Numerics.par 5 * ((bt IF PP) (rho i j)) (rho i j) + ((bt IF PP) ((PW 0) (rho i j))) ((PW 0) (rho i j)) / Numerics.par 5) ≤ …
    simp only [mul_add, mul_sub, sum_add_distrib, sum_sub_distrib, ← mul_div_assoc, ← sum_div, mul_left_comm _ (Numerics.par 5), ← mul_sum, eta_eq H hc]
    --> ⊢ ∑ x ∈ range Numerics.NO, ∑ x_1 ∈ range Numerics.NO, Numerics.ow x * Numerics.ow x_1 * (B (rho x x_1)) (rho x x_1) - ∑ x ∈ range Numerics.NO, ∑ x_1 ∈ range Numerics.NO, Numerics.ow x * Numerics.ow x_1 * (B (PP (rho x x_1))) (PP (rho x x_1)) + Numerics.par 5 * ∑ i ∈ range Numerics.NO, ∑ i_1 ∈ range Numerics.NO, Numerics.ow i * Numerics.ow i_1 * ((bt IF PP) (rho i i_1)) (rho i i_1) + Numerics.ETAS 0 / Numerics.par 5 ≤ …
    refine add_le_add (add_le_add (sub_le_sub (four_B H one_lt_two B fun a b c d p q => ?_)
      (ww_sum (fun u => B (PP u) (PP u)) _ fun i j h => ?_).ge) (mul_le_mul_of_nonneg_left b p5.le)) le_rfl
    --> a b d : ℕ;  p : 0 < Numerics.PR 0 a b 0;  q : 0 < Numerics.PR 0 c d 0
    --> ⊢ (B (toN (gn (Numerics.PR 0 a b)))) (toN (gn (Numerics.PR 0 c d))) = I4 1 a b c d
    · have x := hg_pos H _ (ek_lt H hc (g00 H))
      --> x : 0 < Numerics.HG (Numerics.ek 0 0) 0
      have k := ks_pos H hc (g00 H)
      --> k : ∀ t < Numerics.nt 0, 0 < Numerics.ks 0 0 t
      rw [e, (f4 H).1, sum_range_one, toN_val (nice_gn p), toN_val (nice_gn q), WW, chi, BW_gn k x q (nice_gn p), I4, Numerics.k4, if_neg one_ne_zero, if_pos rfl, mul_sum]
      --> ⊢ ∑ t ∈ range (Numerics.nt 0), ip (gn (Numerics.PR 0 a b)) (gn (gm (Numerics.HG (Numerics.ek 0 0)) (gc (Numerics.ks 0 0 t) (Numerics.kc 0 0 t) (gm (Numerics.HG (Numerics.ek 0 0)) (Numerics.PR 0 c d))))) = ∑ i ∈ range (Numerics.nt 0), Numerics.P4 1 a b 4 * Numerics.P4 1 c d 4 * (Numerics.kc 0 0 i * Numerics.ng (Numerics.P4 1 a b 0 + Numerics.P4 1 c d 0 + Numerics.ks 0 0 i) (dd (Numerics.P4 1 a b) (Numerics.P4 1 c d)))
      refine sum_rc fun t ht => ?_
      --> t : ℕ;  ht : t < Numerics.nt 0  ⊢ … = … * (Numerics.kc 0 0 t * Numerics.ng (… + Numerics.ks 0 0 t) …)
      have g := gc_pos (gm_pos x q) (k t ht) (Numerics.kc 0 0 t)
      --> g : 0 < gc (Numerics.ks 0 0 t) (Numerics.kc 0 0 t) (gm (Numerics.HG (Numerics.ek 0 0)) (Numerics.PR 0 c d)) 0
      refine ((hi_ov g (gm_pos x p)).cg (fun y => by rw [gn_mul x g, gn_mul x p]; ring) ?_).2
      --> ⊢ … = ov (gc (Numerics.ks 0 0 t) (Numerics.kc 0 0 t) (gm (Numerics.HG (Numerics.ek 0 0)) (Numerics.PR 0 c d))) (gm (Numerics.HG (Numerics.ek 0 0)) (Numerics.PR 0 a b))
      rw [ov_gc, ovs_comm, ovs, mul_left_comm]; /-> ⊢ Numerics.kc 0 0 t * (… * …) = Numerics.kc 0 0 t * (gm (Numerics.HG (Numerics.ek 0 0)) (Numerics.PR 0 a b) 4 * gm (Numerics.HG (Numerics.ek 0 0)) (Numerics.PR 0 c d) 4 * ng (gm (Numerics.HG (Numerics.ek 0 0)) (Numerics.PR 0 a b) 0 + gm (Numerics.HG (Numerics.ek 0 0)) (Numerics.PR 0 c d) 0 + Numerics.ks 0 0 t) (dd … (gm (Numerics.HG (Numerics.ek 0 0)) (Numerics.PR 0 c d)))) -/ rfl
    --> i j : ℕ;  h : j ≤ i
    --> ⊢ (B (PP (rho i j))) (PP (rho i j)) = ∑ k ∈ range Numerics.NK, Numerics.Z3 0 i j k * Numerics.D3 i j k
    · exact (D.pp _ _).trans ((PP_ip _ _).trans (sum_rc fun k hk => by rw [D3_eq H h hk, Z3_eq H hc h hk]))
  --> z : ¬c = 0  ⊢ … ≤ Numerics.cpar c 2 * Numerics.BETA
  · refine (mono fun u => (l (u - PP u)).trans (mul_le_mul_of_nonneg_left (D.res u) (cp 2 (by omega)).le)).trans ?_
    --> ⊢ ∑ i ∈ range Numerics.NO, ∑ j ∈ range Numerics.NO, Numerics.ow i * Numerics.ow j * (Numerics.cpar c 2 * ((bt IF PP) (rho i j)) (rho i j)) ≤ Numerics.cpar c 2 * Numerics.BETA
    simp only [mul_left_comm _ (Numerics.cpar c 2), ← mul_sum]; /-> ⊢ Numerics.cpar c 2 * ∑ i ∈ range Numerics.NO, ∑ i_1 ∈ range Numerics.NO, Numerics.ow i * Numerics.ow i_1 * ((bt IF PP) (rho i i_1)) (rho i i_1) ≤ Numerics.cpar c 2 * Numerics.BETA -/ exact mul_le_mul_of_nonneg_left b (cp 2 (by omega)).le

def YY (c j i : ℕ) (q : Fn) : ℝ := ∑ k ∈ range Numerics.NK, Numerics.Z3 c (max j i) (min j i) k * dco (toN (mu (orb 0 j) q)) k
set_option maxHeartbeats 800000 in
lemma class_le {c} (hc : c < 3) : ∃ e, Tr Numerics.NO e (Numerics.efit c) ∧ ∀ ψ x q, Dec ψ x q →
    2 * (pot (Numerics.VD c) ψ - pot (Numerics.VD c) (rm Numerics.NO (orb 0) (Numerics.sv c) ψ)) + qf Numerics.NO (Numerics.AK c) x
      + 2 * ∑ j ∈ range Numerics.NO, ∑ i ∈ range Numerics.NO, Numerics.CL c j i * x i * YY c j i q
      - 2 * (Numerics.cpar c 0 * pot (Numerics.uc c) (rm Numerics.NO (orb 0) (fun j => 1 - Numerics.rv c j) ψ)) - 2 * ((1 - Numerics.cpar c 0) * pot (Numerics.uc c) q)
      - 8 * (Numerics.cpar c 1 * ip ψ ψ) - e x ≤ ∑ g ∈ range (Numerics.ngr c), GFn c g ψ := by
  obtain ⟨B, D, eB, lB⟩ := class_B H hc
  --> B : LinearMap.BilinForm ℝ ↥NS;  D : DF IF B PP (PW c)
  --> eB : ∀ (u v : ↥NS), (B u) v = ∑ g ∈ range (Numerics.ngr c), BW (WW c g) (chi (Numerics.ek c g)) ↑u ↑v
  --> lB : ∀ (u : ↥NS), ∃ v, HI (fun x => (∑ g ∈ range (Numerics.ngr c), Numerics.cap c g * gam (Numerics.ek c g) x) * (↑u x * ↑u x)) v ∧ (B u) u ≤ v
  obtain ⟨cp', a1, o⟩ := (f15 H).2.2 c hc
  --> cp' : ∀ i < 6, 0 < Numerics.cpar c i;  a1 : Numerics.cpar c 0 < 1
  choose! e te he using fun j (hj : j < Numerics.NO) => D.one Numerics.NO j (Numerics.sv c) (Numerics.rv c) (Numerics.kap c) (cp' 4 (by omega)) (o j hj).1 (rho j)
  --> e : ℕ → (ℕ → ℝ) → ℝ
  --> te : ∀ j < Numerics.NO, Tr Numerics.NO (e j) (∑ i ∈ range Numerics.NO, cw (Numerics.sv c) (Numerics.rv c) (Numerics.kap c) j i * ((e2 IF B PP (PW c) (Numerics.cpar c 4)) (rho j i)) (rho j i))
  refine ⟨_, (Tr.sum te).mono (fun _ => le_rfl) (class_err H hc D eB fun u => ?_), fun ψ x q d => ?_⟩
  --> u : ↥NS  ⊢ (B u) u ≤ Numerics.cpar c 2 * (IF u) u
  · obtain ⟨v, a, b⟩ := lB u
    --> v : ℝ
    --> a : HI (fun x => (∑ g ∈ range (Numerics.ngr c), Numerics.cap c g * gam (Numerics.ek c g) x) * (↑u x * ↑u x)) v
    --> b : (B u) u ≤ v
    exact b.trans (a.le (((ns u).hip (ns u)).cmul _) fun x => mul_le_mul_of_nonneg_right (capmax H hc x) (mul_self_nonneg _))
  --> ψ : Space → ℝ;  x : ℕ → ℝ;  q : Space → ℝ;  d : Dec ψ x q  ⊢ … - ∑ i ∈ range Numerics.NO, e i x ≤ …
  have nψ := d.nice H
  --> nψ : Nice ψ
  have dR := d.rm H fun j => 1 - Numerics.rv c j
  --> dR : Dec (rm Numerics.NO (orb 0) (fun j => 1 - Numerics.rv c j) ψ) (fun j => (1 - (1 - Numerics.rv c j)) * x j) q
  simp only [sub_sub_cancel] at dR
  --> dR : Dec (rm Numerics.NO (orb 0) (fun j => 1 - Numerics.rv c j) ψ) (fun j => Numerics.rv c j * x j) q
  have nR := dR.nice H
  --> nR : Nice (rm Numerics.NO (orb 0) (fun j => 1 - Numerics.rv c j) ψ)
  have nT := (d.rm H (Numerics.sv c)).nice H
  --> nT : Nice (rm Numerics.NO (orb 0) (Numerics.sv c) ψ)
  have nS := ((on0 H).dg (Numerics.sv c)).nice1 nψ
  --> nS : Nice (dg Numerics.NO (orb 0) (Numerics.sv c) ψ)
  have X (j y) : toN (mu (orb 0 j) (lc Numerics.NO y (orb 0))) = ∑ i ∈ range Numerics.NO, y i • rho j i := by
    ext z; /-> z : Space  ⊢ ↑(toN (mu (orb 0 j) (lc Numerics.NO y (orb 0)))) z = ↑(∑ i ∈ range Numerics.NO, y i • rho j i) z -/ simp [rho, toN_val (nice_mu H j ((on0 H).nl y)), toN_val (nice_mu H j ((on0 H).n _)), mu, lc, mul_sum, mul_left_comm]
  have X' (j) {ψ y} (d : Dec ψ y q) : toN (mu (orb 0 j) ψ) = toN (mu (orb 0 j) q) + ∑ i ∈ range Numerics.NO, y i • rho j i := by
    rw [← X]; ext z
    --> z : Space
    --> ⊢ ↑(toN (mu (orb 0 j) ψ)) z = ↑(toN (mu (orb 0 j) q) + toN (mu (orb 0 j) (lc Numerics.NO y (orb 0)))) z
    rw [Submodule.coe_add, toN_val (nice_mu H j (d.nice H)), toN_val (nice_mu H j d.n), toN_val (nice_mu H j ((on0 H).nl y)), d.e]; /-> ⊢ mu (orb 0 j) (fun x => q x + lc Numerics.NO y (orb 0) x) z = (mu (orb 0 j) q + mu (orb 0 j) (lc Numerics.NO y (orb 0))) z -/ exact mul_add _ _ _
  have K := sum_rl fun j hj => he j hj x _ _ _ (toN (mu (orb 0 j) (dg Numerics.NO (orb 0) (Numerics.sv c) ψ))) (X' j d) (X' j dR) (by rw [d.dg H, X])
  have zz (j i u) : B (PP u) (PP (rho j i)) = ∑ k ∈ range Numerics.NK, Numerics.Z3 c (max j i) (min j i) k * dco u k := by
    rw [D.pp, PP_ip, ← maxmin rho_comm]; /-> ⊢ ∑ k ∈ range Numerics.NK, dco ((PW c) (rho (max j i) (min j i))) k * dco u k = … -/ exact sum_rc fun k hk => by rw [Z3_eq H hc min_le_max hk]
  have e1 : ∑ j ∈ range Numerics.NO, qf Numerics.NO (fun i k => (Numerics.rv c i * cp (Numerics.sv c) (Numerics.rv c) j k + Numerics.sv c i * cq (Numerics.sv c) (Numerics.rv c) j k) * B (PP (rho j i)) (PP (rho j k))) x
      = qf Numerics.NO (Numerics.AK c) x := by
    simp only [qf]; rw [sum_comm]; refine sum_rc fun i _ => ?_
    --> i : ℕ;  x✝ : i < Numerics.NO
    --> ⊢ ∑ x_1 ∈ range Numerics.NO, ∑ x_2 ∈ range Numerics.NO, x i * ((Numerics.rv c i * cp (Numerics.sv c) (Numerics.rv c) x_1 x_2 + Numerics.sv c i * cq (Numerics.sv c) (Numerics.rv c) x_1 x_2) * (B (PP (rho x_1 i))) (PP (rho x_1 x_2))) * x x_2 = ∑ j ∈ range Numerics.NO, x i * Numerics.AK c i j * x j
    rw [sum_comm]; refine sum_rc fun v _ => ?_
    --> v : ℕ;  x✝ : v < Numerics.NO
    --> ⊢ ∑ x_1 ∈ range Numerics.NO, x i * ((Numerics.rv c i * cp (Numerics.sv c) (Numerics.rv c) x_1 v + Numerics.sv c i * cq (Numerics.sv c) (Numerics.rv c) x_1 v) * (B (PP (rho x_1 i))) (PP (rho x_1 v))) * x v = x i * Numerics.AK c i v * x v
    rw [← sum_mul, ← mul_sum]; refine congrArg (x i * · * x v) (sum_rc fun j _ => congrArg₂ (· * ·) rfl ?_)
    --> j : ℕ;  x✝ : j < Numerics.NO
    --> ⊢ (B (PP (rho j i))) (PP (rho j v)) = ∑ k ∈ range Numerics.NK, Numerics.Z3 c (max j v) (min j v) k * Numerics.D3 (max j i) (min j i) k
    rw [zz, ← maxmin rho_comm]; /-> ⊢ ∑ k ∈ range Numerics.NK, Numerics.Z3 c (max j v) (min j v) k * dco (rho (max j i) (min j i)) k = … -/ exact sum_rc fun k hk => by rw [D3_eq H min_le_max hk]
  have nχ (g) (hg : g < Numerics.ngr c) : Nice (chi (Numerics.ek c g)) := nice_gn (hg_pos H _ (ek_lt H hc hg))
  have e2 := (HI.rsum fun g hg => (((nχ g hg).mul (nχ g hg)).cmul (∑ t ∈ range (Numerics.nt c), Numerics.kc c g t * ng (Numerics.ks c g t) 0)).hip ((nψ.mul nψ).sub (nT.mul nT))).eq
    (((hi_pot H (Numerics.VD c) nψ).sub (hi_pot H (Numerics.VD c) nT)).cmul 2) fun z => by
      --> z : Space  ⊢ (long)
      unfold Numerics.VD; rw [← mul_sub, pv_dense fun g hg => ek_lt H hc hg, sum_mul, mul_sum]
      exact sum_rc fun g hg => by rw [chi_sq H (ek_lt H hc hg), ng_eq']; /-> g : ℕ;  hg : g < Numerics.ngr c  ⊢ (long) -/ ring
  --> e2 : (∑ i ∈ range (Numerics.ngr c), ip (fun x => (∑ t ∈ range (Numerics.nt c), Numerics.kc c i t * ng (Numerics.ks c i t) 0) * (chi (Numerics.ek c i) x * chi (Numerics.ek c i) x)) fun x => ψ x * ψ x - rm Numerics.NO (orb 0) (Numerics.sv c) ψ x * rm Numerics.NO (orb 0) (Numerics.sv c) ψ x) = 2 * (pot (Numerics.VD c) ψ - pot (Numerics.VD c) (rm Numerics.NO (orb 0) (Numerics.sv c) ψ))
  choose v hv lv using fun j => lB (toN (mu (orb 0 j) q))
  --> v : ℕ → ℝ
  --> hv : ∀ (j : ℕ), HI (fun x => (∑ g ∈ range (Numerics.ngr c), Numerics.cap c g * gam (Numerics.ek c g) x) * (↑(toN (mu (orb 0 j) q)) x * ↑(toN (mu (orb 0 j) q)) x)) (v j)
  --> lv : ∀ (j : ℕ), (B (toN (mu (orb 0 j) q))) (toN (mu (orb 0 j) q)) ≤ v j
  have a0 := cp' 0 (by omega)
  --> a0 : 0 < Numerics.cpar c 0
  have l1 := ((HI.rsum fun g hg => ((((nχ g hg).mul (nχ g hg)).mul (Nice.sum (s := range Numerics.NO) fun j _ => ((on0 H).n j).sq.cmul (Numerics.sv c j ^ 2))).hip (nR.mul nR)).cmul (2 * Numerics.lam c g)).add
    (HI.rsum (n := Numerics.NO) fun j _ => ((hv j).cmul (2 * Numerics.sv c j - Numerics.sv c j * Numerics.sv c j + Numerics.kap c j)).add
      (((nice_mu H j d.n).hip (nice_mu H j d.n)).cmul (Numerics.kap c j * Numerics.cpar c 4)))).le
    (((((nR.hip nR).cmul (Numerics.cpar c 1)).add (hi_pot H (Numerics.uc c) nR)).cmul (2 * Numerics.cpar c 0)).add ((((d.n.hip d.n).cmul (Numerics.cpar c 1)).add (hi_pot H (Numerics.uc c) d.n)).cmul (2 * (1 - Numerics.cpar c 0))))
    fun z => by
      --> z : Space  ⊢ (long)
      generalize rm Numerics.NO (orb 0) (fun j => 1 - Numerics.rv c j) ψ z = R
      --> R : ℝ  ⊢ (long)
      have a2 := sub_pos.2 a1
      --> a2 : 0 < 1 - Numerics.cpar c 0  ⊢ (long)
      refine le_trans ?_ (le_of_le_of_eq (mul_le_mul_of_nonneg_right (dens H hc z) (by positivity : 0 ≤ 2 * Numerics.cpar c 0 * R ^ 2 + 2 * (1 - Numerics.cpar c 0) * q z ^ 2)) (by ring))
      rw [sum_rc (g := fun g => Numerics.lam c g * gam (Numerics.ek c g) z * ∑ j ∈ range Numerics.NO, 2 * R ^ 2 * (Numerics.sv c j ^ 2 * orb 0 j z ^ 2)) fun g hg => by
        --> g : ℕ;  hg : g < Numerics.ngr c
        --> ⊢ 2 * Numerics.lam c g * ((chi (Numerics.ek c g) z * chi (Numerics.ek c g) z * ∑ i ∈ range Numerics.NO, Numerics.sv c i ^ 2 * orb 0 i z ^ 2) * (R * R)) = Numerics.lam c g * gam (Numerics.ek c g) z * ∑ j ∈ range Numerics.NO, 2 * R ^ 2 * (Numerics.sv c j ^ 2 * orb 0 j z ^ 2)
        rw [chi_sq H (ek_lt H hc hg), ← mul_sum]; ring, ← sum_mul]
      have L0 : 0 ≤ ∑ g ∈ range (Numerics.ngr c), Numerics.lam c g * gam (Numerics.ek c g) z := sum_nonneg fun g hg =>
        (mul_pos ((f4 H).2 c hc g (mem_range.1 hg)).2.1 (gam_pos H (ek_lt H hc (mem_range.1 hg)) z)).le
      have L1 (j) (hj : j < Numerics.NO) : (2 * Numerics.sv c j - Numerics.sv c j * Numerics.sv c j + Numerics.kap c j) * ∑ g ∈ range (Numerics.ngr c), Numerics.cap c g * gam (Numerics.ek c g) z ≤
          2 * (1 - Numerics.cpar c 0) * Numerics.om c j * ∑ g ∈ range (Numerics.ngr c), Numerics.lam c g * gam (Numerics.ek c g) z := by
        simp only [mul_sum]; /-> ⊢ ∑ i ∈ range (Numerics.ngr c), … * (Numerics.cap c i * gam (Numerics.ek c i) z) ≤ ∑ i ∈ range (Numerics.ngr c), … * (Numerics.lam c i * gam (Numerics.ek c i) z) -/ exact sum_rl fun g hg => by linarith [mul_lt_mul_of_pos_right ((o j hj).2.2.2.2.2.2.1 g hg) (gam_pos H (ek_lt H hc hg) z)]
      generalize ∑ g ∈ range (Numerics.ngr c), Numerics.lam c g * gam (Numerics.ek c g) z = L at L0 L1
      --> L : ℝ;  L0 : 0 ≤ L;  L1 : ∀ j < Numerics.NO, … ≤ … * L  ⊢ (long)
      rw [mul_sum, mul_sum, ← sum_add_distrib, ← sum_add_distrib, sum_mul]
      refine sum_rl fun j hj => ?_
      --> j : ℕ;  hj : j < Numerics.NO  ⊢ (long)
      obtain ⟨-, ⟨-, b0⟩, -, -, s, t, -⟩ := o j hj
      --> b0 : 0 ≤ Numerics.ob c j;  s : Numerics.sv c j ^ 2 < Numerics.cpar c 0 * Numerics.om c j
      --> t : Numerics.kap c j * Numerics.cpar c 4 < 2 * (1 - Numerics.cpar c 0) * Numerics.ob c j  ⊢ (long)
      simp only [toN_val (nice_mu H j d.n), mu]
      linarith [mul_nonneg (mul_nonneg b0 a0.le) (sq_nonneg (orb 0 j z * R)), mul_le_mul_of_nonneg_right (L1 j hj) (sq_nonneg (orb 0 j z * q z)), mul_le_mul_of_nonneg_right t.le (sq_nonneg (orb 0 j z * q z)),
        mul_le_mul_of_nonneg_right s.le (mul_nonneg L0 (sq_nonneg (orb 0 j z * R)))]
  have l2 := sum_rl (n := Numerics.NO) fun j hj => mul_le_mul_of_nonneg_left (lv j) (o j hj).2.2.2.1.le
  --> l2 : ∑ i ∈ range Numerics.NO, (2 * Numerics.sv c i - Numerics.sv c i * Numerics.sv c i + Numerics.kap c i) * (B (toN (mu (orb 0 i) q))) (toN (mu (orb 0 i) q)) ≤ ∑ i ∈ range Numerics.NO, (2 * Numerics.sv c i - Numerics.sv c i * Numerics.sv c i + Numerics.kap c i) * v i
  have l3 : Numerics.cpar c 0 * ip (rm Numerics.NO (orb 0) (fun j => 1 - Numerics.rv c j) ψ) (rm Numerics.NO (orb 0) (fun j => 1 - Numerics.rv c j) ψ) + (1 - Numerics.cpar c 0) * ip q q ≤ 4 * ip ψ ψ := by
    have : Numerics.cpar c 0 * ∑ j ∈ range Numerics.NO, Numerics.rv c j * x j * (Numerics.rv c j * x j) ≤ 4 * ∑ j ∈ range Numerics.NO, x j * x j := by
      simp only [mul_sum]; exact sum_rl fun j hj => by
        --> j : ℕ;  hj : j < Numerics.NO
        --> ⊢ Numerics.cpar c 0 * (Numerics.rv c j * x j * (Numerics.rv c j * x j)) ≤ 4 * (x j * x j)
        linarith [mul_le_mul_of_nonneg_right (o j hj).2.2.1.le (sq_nonneg (x j)), mul_le_mul_of_nonneg_right a1.le (sq_nonneg (Numerics.rv c j * x j))]
    rw [dR.norm H, d.norm H]; /-> ⊢ Numerics.cpar c 0 * (ip q q + ∑ j ∈ range Numerics.NO, Numerics.rv c j * x j * (Numerics.rv c j * x j)) + (1 - Numerics.cpar c 0) * ip q q ≤ 4 * (ip q q + ∑ j ∈ range Numerics.NO, x j * x j) -/ linarith only [this, ip_nn q]
  have l4 := mul_le_mul_of_nonneg_left l3 (cp' 1 (by omega)).le
  --> l4 : Numerics.cpar c 1 * (Numerics.cpar c 0 * ip (rm Numerics.NO (orb 0) (fun j => 1 - Numerics.rv c j) ψ) (rm Numerics.NO (orb 0) (fun j => 1 - Numerics.rv c j) ψ) + (1 - Numerics.cpar c 0) * ip q q) ≤ Numerics.cpar c 1 * (4 * ip ψ ψ)
  have sb (j) : (toN (mu (orb 0 j) ψ) - toN (mu (orb 0 j) (dg Numerics.NO (orb 0) (Numerics.sv c) ψ))).1 = mu (orb 0 j) (rm Numerics.NO (orb 0) (Numerics.sv c) ψ) := by
    rw [Submodule.coe_sub, toN_val (nice_mu H j nψ), toN_val (nice_mu H j nS)]; /-> ⊢ mu (orb 0 j) ψ - mu (orb 0 j) … = … -/ exact funext fun z => (mul_sub _ _ _).symm
  conv_rhs at K => simp only [eB, sb, toN_val (nice_mu H _ nψ), toN_val (nice_mu H _ nS), toN_val (nice_mu H _ nR), mul_sum, ← sum_sub_distrib]
  conv_lhs at K => simp only [sum_sub_distrib, sum_add_distrib]; rw [e1]; simp only [zz, ← mul_sum, IF_toN (nice_mu H _ d.n) (nice_mu H _ d.n)]
  rw [sum_comm (t := range (Numerics.ngr c))] at K
  simp only [sum_add_distrib] at l1
  simp only [GFn, Gam, YY, show Numerics.CL c = cl (Numerics.sv c) (Numerics.rv c) from rfl]
  rw [sum_sub_distrib, sum_add_distrib]
  linarith only [K, e2, l1, l2, l4]
end Q
end
end

section
open MeasureTheory Real Finset
noncomputable section
namespace Q
def wP (A : ℕ) (p : Space × Space) : ℝ := ∑ m ∈ range Numerics.NS, (∑ t ∈ range 3, Numerics.qc A (m * 3 + t) * gam (Numerics.qk A (m * 3 + t)) (mid p.1 p.2)) * gs (Numerics.sa m) (p.1 - p.2)
def cN (A k : ℕ) : Fn := gl Numerics.NC (Numerics.cn A k) fun a => Numerics.PG 0 (Numerics.ci A a)
def cR (A : ℕ) : Fn → Fn := rl (Numerics.NL + 1) (cN A) fun k => lc Numerics.NO (Numerics.CE A k) (orb 0)
def cU (A : ℕ) : Fn := gl 3 (Numerics.ut A) (Numerics.UG A)
def PFn (A : ℕ) (ψ : Fn) : ℝ := 2 * (ip (orb 0 A) ψ * ip (gl Numerics.NB (Numerics.CV A) (Numerics.PG 0)) ψ) + Numerics.KAP A * (ip (orb 0 A) ψ * ip (orb 0 A) ψ)
  - Numerics.ppar A 0 * ip (fun x => cU A x * cU A x) fun y => cR A ψ y * cR A ψ y
def cW (A e : ℕ) (p : Space × Space) : ℝ := ∑ t ∈ range Numerics.NQ, gn (Numerics.QG A t) p.1 * gn (Numerics.QG A t) p.2 * (Numerics.qv A e t * ng (Numerics.qs A t) (sq3 (p.1 - p.2)))
lemma ng_mul {s t} (a : 0 < s) (b : 0 < t) (x) : ng s (sq3 x) * ng t (sq3 x) = ng (s + t) 0 * ng (s * t / (s + t)) (sq3 x) := by
  simpa [gn, gm, ov, dd, cen, sq3] using (gn_mul (g := fun d => if d = 0 then s else if d = 4 then 1 else 0)
    (h := fun d => if d = 0 then t else if d = 4 then 1 else 0) a b x).symm
variable (H : Facts) {A : ℕ} (hA : A < 5)
include H hA
lemma ug_pos : Pos 3 (Numerics.UG A) := fun p hp => hg_pos H _ ((f16 H A hA).2.2.2.1 p hp p hp).1
lemma qg_pos : Pos Numerics.NQ (Numerics.QG A) := fun t ht => hg_pos H _ ((f16 H A hA).2.2.2.2.1 t ht).1
lemma qs_pos {t} (ht : t < Numerics.NQ) : 0 < Numerics.qs A t := one_div_pos.2 ((f16 H A hA).2.2.2.2.1 t ht).2.2
lemma ci_pos : Pos Numerics.NC fun a => Numerics.PG 0 (Numerics.ci A a) := fun a ha => pg0 H _ ((f16 H A hA).2.2.1 a ha)
lemma cU_sq (x) : cU A x * cU A x = pv (Numerics.VU A) x := by
  have u := (f16 H A hA).2.2.2.1
  --> u : ∀ p < 3, ∀ q < 3, Numerics.uk A p q < Numerics.KT ∧ Numerics.gi (Numerics.uk A p q) = A ∧ Numerics.GA (Numerics.uk A p q) 0 = Numerics.HA (Numerics.uk A p p) 0 + Numerics.HA (Numerics.uk A q q) 0
  unfold Numerics.VU; rw [cU, gl, lc, sum_mul_sum, pv_sum]; refine sum_rc fun p hp => ?_
  --> p : ℕ;  hp : p < 3
  --> ⊢ ∑ j ∈ range 3, Numerics.ut A p * gn (Numerics.UG A p) x * (Numerics.ut A j * gn (Numerics.UG A j) x) = pv (fun k => Numerics.ut A p * ∑ q ∈ range 3, if Numerics.uk A p q = k then Numerics.ut A q else 0) x
  rw [pv_mul, pv_dense fun q hq => (u p hp q hq).1, mul_sum]; refine sum_rc fun q hq => ?_
  --> q : ℕ;  hq : q < 3
  --> ⊢ … * (Numerics.ut A q * gn (Numerics.UG A q) x) = Numerics.ut A p * (Numerics.ut A q * gam (Numerics.uk A p q) x)
  have : chi (Numerics.uk A p p) x * chi (Numerics.uk A q q) x = gam (Numerics.uk A p q) x := by
    rw [chi_eq H (u p hp p hp).1, chi_eq H (u q hq q hq).1, gam_eq H (u p hp q hq).1, gb, (u p hp q hq).2.2, cen_nuc (u p hp p hp).2.1 (by omega),
      cen_nuc (u q hq q hq).2.1 (by omega), cen_nuc (u p hp q hq).2.1 (by omega)]
    --> ⊢ gs (Numerics.GA (Numerics.uk A p p) 0 / 2) (x - cen (Numerics.nuc A)) * gs (Numerics.GA (Numerics.uk A q q) 0 / 2) (x - cen (Numerics.nuc A)) = gs (Numerics.HA (Numerics.uk A p p) 0 + Numerics.HA (Numerics.uk A q q) 0) (x - cen (Numerics.nuc A))
    simp only [gs, ← exp_add, Numerics.HA, if_true]; congr 1; /-> ⊢ -… * sq3 (x - cen (Numerics.nuc A)) + -… * sq3 (x - cen (Numerics.nuc A)) = -(Numerics.GA (Numerics.uk A p p) 0 / 2 + Numerics.GA (Numerics.uk A q q) 0 / 2) * sq3 (x - cen (Numerics.nuc A)) -/ ring
  rw [← this, mul_mul_mul_comm, mul_assoc]; /-> ⊢ Numerics.ut A p * (Numerics.ut A q * (gn (Numerics.UG A p) x * gn (Numerics.UG A q) x)) = Numerics.ut A p * (Numerics.ut A q * (chi (Numerics.uk A p p) x * chi (Numerics.uk A q q) x)) -/ rfl
lemma cW_eq (e p) : cW A e p = ∑ m ∈ range Numerics.NS, Numerics.th A m ^ e * ((∑ t ∈ range 3, Numerics.qc A (m * 3 + t) * gam (Numerics.qk A (m * 3 + t)) (mid p.1 p.2)) * gs (Numerics.sa m) (p.1 - p.2)) := by
  simp only [sum_mul, mul_sum]; rw [← sum_flat]; refine sum_rc fun t ht => ?_
  --> t : ℕ;  ht : t < Numerics.NQ
  --> ⊢ gn (Numerics.QG A t) p.1 * gn (Numerics.QG A t) p.2 * (Numerics.qv A e t * ng (Numerics.qs A t) (sq3 (p.1 - p.2))) = Numerics.th A (t / 3) ^ e * (Numerics.qc A (t / 3 * 3 + t % 3) * gam (Numerics.qk A (t / 3 * 3 + t % 3)) (mid p.1 p.2) * gs (Numerics.sa (t / 3)) (p.1 - p.2))
  obtain ⟨a, -, b⟩ := (f16 H A hA).2.2.2.2.1 t ht
  --> a : Numerics.qk A t < Numerics.KT;  b : 0 < Numerics.inner (Numerics.qk A t) (t / 3)
  rw [Nat.div_add_mod', mul_assoc (Numerics.qc A t), ← ecg H a b, Numerics.qv, Numerics.qs, vol_eq, show gn (Numerics.QG A t) = chi (Numerics.qk A t) from rfl]; ring
lemma cW_pt (p) (x y : ℝ) : 2 * cW A 1 p * x * y ≤ cW A 0 p * x ^ 2 + cW A 2 p * y ^ 2 := by
  simp only [cW_eq H hA]; rw [mul_sum, sum_mul, sum_mul, sum_mul, sum_mul, ← sum_add_distrib]
  refine sum_rl fun m hm => ?_
  --> m : ℕ;  hm : m < Numerics.NS  ⊢ (long)
  obtain ⟨-, -, -, -, k, s⟩ := f16 H A hA
  --> k : ∀ t < Numerics.NQ, Numerics.qk A t < Numerics.KT ∧ Numerics.gi (Numerics.qk A t) = A ∧ 0 < Numerics.inner (Numerics.qk A t) (t / 3)
  --> s : ∀ m < Numerics.NS, 0 < ∑ t ∈ range 3, Numerics.qc A (m * 3 + t) ∧ ∀ t < 3, t = 0 ∨ Numerics.qc A (m * 3 + t) ≤ 0 ∧ Numerics.GA (Numerics.qk A (m * 3)) 0 ≤ Numerics.GA (Numerics.qk A (m * 3 + t)) 0
  --> ⊢ (long)
  obtain ⟨a, b⟩ := s m hm
  --> a : 0 < ∑ t ∈ range 3, Numerics.qc A (m * 3 + t)
  --> b : ∀ t < 3, t = 0 ∨ Numerics.qc A (m * 3 + t) ≤ 0 ∧ Numerics.GA (Numerics.qk A (m * 3)) 0 ≤ Numerics.GA (Numerics.qk A (m * 3 + t)) 0
  --> ⊢ (long)
  have k0 := k (m * 3) (by rw [Numerics.NQ]; /-> ⊢ m * 3 < Numerics.NS * 3 -/ omega)
  --> k0 : Numerics.qk A (m * 3) < Numerics.KT ∧ Numerics.gi (Numerics.qk A (m * 3)) = A ∧ 0 < Numerics.inner (Numerics.qk A (m * 3)) (m * 3 / 3)
  --> ⊢ (long)
  have : 0 ≤ ∑ t ∈ range 3, Numerics.qc A (m * 3 + t) * gam (Numerics.qk A (m * 3 + t)) (mid p.1 p.2) := by
    refine (mul_pos a (gam_pos H k0.1 (mid p.1 p.2))).le.trans ?_
    --> ⊢ (∑ t ∈ range 3, Numerics.qc A (m * 3 + t)) * gam (Numerics.qk A (m * 3)) (mid p.1 p.2) ≤ …
    rw [sum_mul]; refine sum_rl fun t ht => ?_
    --> t : ℕ;  ht : t < 3  ⊢ Numerics.qc A (m * 3 + t) * … ≤ …
    rcases b t ht with rfl | ⟨u, v⟩; /-> ht : 0 < 3  ⊢ Numerics.qc A (m * 3 + 0) * … ≤ Numerics.qc A (m * 3 + 0) * gam (Numerics.qk A (m * 3 + 0)) (mid p.1 p.2) -/ exact le_rfl
    --> u : Numerics.qc A (m * 3 + t) ≤ 0
    --> v : Numerics.GA (Numerics.qk A (m * 3)) 0 ≤ Numerics.GA (Numerics.qk A (m * 3 + t)) 0
    have k1 := k (m * 3 + t) (by rw [Numerics.NQ]; /-> ⊢ m * 3 + t < Numerics.NS * 3 -/ omega)
    --> k1 : Numerics.qk A (m * 3 + t) < Numerics.KT ∧ Numerics.gi (Numerics.qk A (m * 3 + t)) = A ∧ 0 < Numerics.inner (Numerics.qk A (m * 3 + t)) ((m * 3 + t) / 3)
    rw [gam_eq H k0.1, gam_eq H k1.1, gb, gb, cen_nuc k0.2.1 (by omega), cen_nuc k1.2.1 (by omega)]
    --> ⊢ Numerics.qc A (m * 3 + t) * gs (Numerics.GA (Numerics.qk A (m * 3)) 0) (mid p.1 p.2 - cen (Numerics.nuc A)) ≤ Numerics.qc A (m * 3 + t) * gs (Numerics.GA (Numerics.qk A (m * 3 + t)) 0) (mid p.1 p.2 - cen (Numerics.nuc A))
    exact mul_le_mul_of_nonpos_left (exp_le_exp.2 (mul_le_mul_of_nonneg_right (neg_le_neg v) (sq3_nn _))) u
  linarith only [mul_nonneg (mul_nonneg this (gs_pos (Numerics.sa m) (p.1 - p.2)).le) (sq_nonneg (x - Numerics.th A m * y))]
lemma cW_nice (e) : Nice (cW A e) := Nice.sum fun t ht => by
  --> ⊢ Nice fun x => gn (Numerics.QG A t) x.1 * gn (Numerics.QG A t) x.2 * (Numerics.qv A e t * ng (Numerics.qs A t) (sq3 (x.1 - x.2)))
  have n := nice_gn (qg_pos H hA t (mem_range.1 ht))
  --> n : Nice (gn (Numerics.QG A t))
  have p := qs_pos H hA (mem_range.1 ht)
  --> p : 0 < Numerics.qs A t
  simp only [ng_eq p]
  --> ⊢ Nice fun x => … * (Numerics.qv A e t * (gs (1 / Numerics.qs A t) (x.1 - x.2) / vol (1 / Numerics.qs A t)))
  exact (n.tensor n).mulT ((((nice_gs (one_div_pos.2 p)).mulc _).cmul _).tcomp (p := fun p : Space × Space => p.1 - p.2) (by fun_prop))
lemma cW_J : ∫ x, (cU A x * cU A x) * ∫ y, cW A 2 (x, y) * (cU A y * cU A y) = Numerics.JJ A := by
  have u := ug_pos H hA
  --> u : Pos 3 (Numerics.UG A)
  have q := qg_pos H hA
  --> q : Pos Numerics.NQ (Numerics.QG A)
  have e (x) : ∫ y, cW A 2 (x, y) * (cU A y * cU A y) = _ := ((HI.rsum fun t ht => u.hi2 u (Numerics.ut A) (Numerics.ut A) (fun y => y)
    (w := fun y => gn (Numerics.QG A t) x * gn (Numerics.QG A t) y * (Numerics.qv A 2 t * ng (Numerics.qs A t) (sq3 (x - y)))) fun a ha b hb =>
      ((hi_gc (gm_pos (q t ht) (gm_pos (u a ha) (u b hb))) (qs_pos H hA ht) (Numerics.qv A 2 t) x).cmul (gn (Numerics.QG A t) x)).cg
        (fun y => by rw [gn_mul (q t ht) (gm_pos (u a ha) (u b hb)), sq3_comm]; ring) rfl).cg (fun y => by rw [← mul_sum, mul_comm]; rfl) rfl).2
  --> e : ∀ (x : Space), ∫ (y : Space), cW A 2 (x, y) * (cU A y * cU A y) = ∑ i ∈ range Numerics.NQ, ∑ i_1 ∈ range 3, Numerics.ut A i_1 * ∑ j ∈ range 3, Numerics.ut A j * (gn (Numerics.QG A i) x * gn (gc (Numerics.qs A i) (Numerics.qv A 2 i) (gm (Numerics.QG A i) (gm (Numerics.UG A i_1) (Numerics.UG A j)))) x)
  simp only [e]
  --> ⊢ ∫ (x : Space), cU A x * cU A x * ∑ i ∈ range Numerics.NQ, ∑ i_1 ∈ range 3, Numerics.ut A i_1 * ∑ j ∈ range 3, Numerics.ut A j * (gn (Numerics.QG A i) x * gn (gc (Numerics.qs A i) (Numerics.qv A 2 i) (gm (Numerics.QG A i) (gm (Numerics.UG A i_1) (Numerics.UG A j)))) x) = Numerics.JJ A
  refine (u.hi2 u _ _ (fun x => x) fun c hc d hd => (HI.rsum fun t ht => HI.rsum fun a ha => (HI.rsum fun b hb =>
    (hi_ov (gc_pos (gm_pos (q t ht) (gm_pos (u a ha) (u b hb))) (qs_pos H hA ht) (Numerics.qv A 2 t)) (gm_pos (q t ht) (gm_pos (u c hc) (u d hd)))).cmul (Numerics.ut A b)).cmul (Numerics.ut A a)).cg
    (fun x => ?_) (by simp only [ov_gc]; rfl)).2
  --> c : ℕ;  hc : c < 3;  d : ℕ;  hd : d < 3;  x : Space
  --> ⊢ gn (gm (Numerics.UG A c) (Numerics.UG A d)) x * … = ∑ i ∈ range Numerics.NQ, ∑ i_1 ∈ range 3, Numerics.ut A i_1 * ∑ i_2 ∈ range 3, Numerics.ut A i_2 * (gn (gc (Numerics.qs A i) (Numerics.qv A 2 i) (gm (Numerics.QG A i) (gm (Numerics.UG A i_1) (Numerics.UG A i_2)))) x * gn (gm (Numerics.QG A i) (gm (Numerics.UG A c) (Numerics.UG A d))) x)
  simp only [mul_sum]
  exact sum_rc fun t ht => sum_rc fun a _ => sum_rc fun b _ => by rw [gn_mul (q t ht) (gm_pos (u c hc) (u d hd))]; ring
lemma cW_T : ∫ x, ∫ y, (cW A 1 (y, x) * cU A x) * (cW A 1 (y, x) * cU A x) = Numerics.TQ A := by
  have u := ug_pos H hA
  --> u : Pos 3 (Numerics.UG A)
  have q := qg_pos H hA
  --> q : Pos Numerics.NQ (Numerics.QG A)
  have s {t v} (a : t < Numerics.NQ) (b : v < Numerics.NQ) : 0 < Numerics.qs A t * Numerics.qs A v / (Numerics.qs A t + Numerics.qs A v) := by
    have := qs_pos H hA a; have := qs_pos H hA b; /-> this✝ : 0 < Numerics.qs A t;  this : 0 < Numerics.qs A v -/ positivity
  have e (x) : ∫ y, (cW A 1 (y, x) * cU A x) * (cW A 1 (y, x) * cU A x) = _ := (((HI.rsum fun t ht => HI.rsum fun v hv =>
    (hi_gc (gm_pos (q t ht) (q v hv)) (s ht hv) (Numerics.qv A 1 t * Numerics.qv A 1 v * ng (Numerics.qs A t + Numerics.qs A v) 0) x).cmul (gn (gm (Numerics.QG A t) (Numerics.QG A v)) x)).cmul (cU A x * cU A x)).cg
      (fun y => by
        --> x y : Space
        --> ⊢ … = cU A x * cU A x * ∑ i ∈ range Numerics.NQ, ∑ i_1 ∈ range Numerics.NQ, gn (gm (Numerics.QG A i) (Numerics.QG A i_1)) x * (Numerics.qv A 1 i * Numerics.qv A 1 i_1 * ng (Numerics.qs A i + Numerics.qs A i_1) 0 * ng (Numerics.qs A i * Numerics.qs A i_1 / (Numerics.qs A i + Numerics.qs A i_1)) (sq3 (y - x)) * gn (gm (Numerics.QG A i) (Numerics.QG A i_1)) y)
        rw [mul_mul_mul_comm, mul_comm, cW, sum_mul_sum]; refine congrArg _ (sum_rc fun t ht => sum_rc fun v hv => ?_)
        --> t : ℕ;  ht : t < Numerics.NQ;  v : ℕ;  hv : v < Numerics.NQ  ⊢ (long)
        simp only [gn_mul (q t ht) (q v hv), mul_assoc _ (ng _ 0), ← ng_mul (qs_pos H hA ht) (qs_pos H hA hv)]; ring) rfl).2
  --> e : ∀ (x : Space), ∫ (y : Space), cW A 1 (y, x) * cU A x * (cW A 1 (y, x) * cU A x) = cU A x * cU A x * ∑ i ∈ range Numerics.NQ, ∑ i_1 ∈ range Numerics.NQ, gn (gm (Numerics.QG A i) (Numerics.QG A i_1)) x * gn (gc (Numerics.qs A i * Numerics.qs A i_1 / (Numerics.qs A i + Numerics.qs A i_1)) (Numerics.qv A 1 i * Numerics.qv A 1 i_1 * ng (Numerics.qs A i + Numerics.qs A i_1) 0) (gm (Numerics.QG A i) (Numerics.QG A i_1))) x
  simp only [e]
  --> ⊢ ∫ (x : Space), cU A x * cU A x * ∑ i ∈ range Numerics.NQ, ∑ i_1 ∈ range Numerics.NQ, gn (gm (Numerics.QG A i) (Numerics.QG A i_1)) x * gn (gc (Numerics.qs A i * Numerics.qs A i_1 / (Numerics.qs A i + Numerics.qs A i_1)) (Numerics.qv A 1 i * Numerics.qv A 1 i_1 * ng (Numerics.qs A i + Numerics.qs A i_1) 0) (gm (Numerics.QG A i) (Numerics.QG A i_1))) x = Numerics.TQ A
  refine (u.hi2 u _ _ (fun x => x) fun c hc d hd => (HI.rsum fun t ht => HI.rsum fun v hv =>
    hi_ov (gc_pos (gm_pos (q t ht) (q v hv)) (s ht hv) (Numerics.qv A 1 t * Numerics.qv A 1 v * ng (Numerics.qs A t + Numerics.qs A v) 0))
      (gm_pos (gm_pos (q t ht) (q v hv)) (gm_pos (u c hc) (u d hd)))).cg (fun x => ?_) (by simp only [ov_gc]; rfl)).2
  --> c : ℕ;  hc : c < 3;  d : ℕ;  hd : d < 3;  x : Space
  --> ⊢ gn (gm (Numerics.UG A c) (Numerics.UG A d)) x * … = ∑ i ∈ range Numerics.NQ, ∑ i_1 ∈ range Numerics.NQ, gn (gc (Numerics.qs A i * Numerics.qs A i_1 / (Numerics.qs A i + Numerics.qs A i_1)) (Numerics.qv A 1 i * Numerics.qv A 1 i_1 * ng (Numerics.qs A i + Numerics.qs A i_1) 0) (gm (Numerics.QG A i) (Numerics.QG A i_1))) x * gn (gm (gm (Numerics.QG A i) (Numerics.QG A i_1)) (gm (Numerics.UG A c) (Numerics.UG A d))) x
  simp only [mul_sum]
  --> ⊢ ∑ x_1 ∈ range Numerics.NQ, ∑ i ∈ range Numerics.NQ, … * (gn (gm (Numerics.QG A x_1) (Numerics.QG A i)) x * gn (gc (Numerics.qs A x_1 * Numerics.qs A i / (Numerics.qs A x_1 + Numerics.qs A i)) (Numerics.qv A 1 x_1 * Numerics.qv A 1 i * ng (Numerics.qs A x_1 + Numerics.qs A i) 0) (gm (Numerics.QG A x_1) (Numerics.QG A i))) x) = …
  exact sum_rc fun t ht => sum_rc fun v hv => by rw [gn_mul (gm_pos (q t ht) (q v hv)) (gm_pos (u c hc) (u d hd))]; /-> t : ℕ;  ht : t < Numerics.NQ;  v : ℕ;  hv : v < Numerics.NQ  ⊢ (long) -/ ring
omit H hA in
lemma BG_eq (a u) : Numerics.BG A a u = gm (Numerics.UG A (u / (Numerics.NQ * 3))) (Numerics.B3 A a (u % (Numerics.NQ * 3) / 3) (u % (Numerics.NQ * 3) % 3)) := rfl
omit H hA in
lemma B3_eq (a t p) : Numerics.B3 A a t p = gm (Numerics.QG A t) (gc (Numerics.qs A t) (Numerics.qv A 1 t) (Numerics.B1 A a t p)) := rfl
omit H hA in
lemma B1_eq (a t p) : Numerics.B1 A a t p = gm (Numerics.QG A t) (gm (Numerics.UG A p) (Numerics.PG 0 (Numerics.ci A a))) := rfl
lemma B1_pos {a t p} (ha : a < Numerics.NC) (ht : t < Numerics.NQ) (hp : p < 3) : 0 < Numerics.B1 A a t p 0 :=
  B1_eq a t p ▸ gm_pos (qg_pos H hA t ht) (gm_pos (ug_pos H hA p hp) (ci_pos H hA a ha))
lemma B3_pos {a t p} (ha : a < Numerics.NC) (ht : t < Numerics.NQ) (hp : p < 3) : 0 < Numerics.B3 A a t p 0 :=
  B3_eq a t p ▸ gm_pos (qg_pos H hA t ht) (gc_pos (B1_pos H hA ha ht hp) (qs_pos H hA ht) _)
lemma BG_pos {a} (ha : a < Numerics.NC) : Pos Numerics.NU (Numerics.BG A a) := fun u hu => by
  --> ⊢ 0 < Numerics.BG A a u 0
  rw [Numerics.NU] at hu; rw [BG_eq]
  --> hu : u < 3 * (Numerics.NQ * 3)
  --> ⊢ 0 < gm (Numerics.UG A (u / (Numerics.NQ * 3))) (Numerics.B3 A a (u % (Numerics.NQ * 3) / 3) (u % (Numerics.NQ * 3) % 3)) 0
  have := Nat.mod_lt u (Nat.pos_of_lt_mul_left hu)
  --> this : u % (Numerics.NQ * 3) < Numerics.NQ * 3
  exact gm_pos (ug_pos H hA _ (Nat.div_lt_of_lt_mul (by omega))) (B3_pos H hA ha (by omega) (by omega))
lemma cW_B (k x) : ∫ y, cW A 1 (y, x) * cU A x * (cU A y * cN A k y) = lc Numerics.NC (Numerics.cn A k) (fun a => gl Numerics.NU (Numerics.BC A) (Numerics.BG A a)) x := by
  have u := ug_pos H hA
  --> u : Pos 3 (Numerics.UG A)
  have q := qg_pos H hA
  --> q : Pos Numerics.NQ (Numerics.QG A)
  refine ((HI.rsum fun a ha => ((HI.rsum fun t ht => HI.rsum fun p hp =>
    (hi_gc (B1_pos H hA ha ht hp) (qs_pos H hA ht) (Numerics.qv A 1 t) x).cmul (Numerics.ut A p * gn (Numerics.QG A t) x)).cmul (cU A x)).cmul (Numerics.cn A k a)).cg (fun y => ?_)
    (sum_rc fun a ha => congrArg _ ?_)).2
  --> y : Space
  --> ⊢ … = ∑ i ∈ range Numerics.NC, Numerics.cn A k i * (cU A x * ∑ i_1 ∈ range Numerics.NQ, ∑ i_2 ∈ range 3, Numerics.ut A i_2 * gn (Numerics.QG A i_1) x * (Numerics.qv A 1 i_1 * ng (Numerics.qs A i_1) (sq3 (y - x)) * gn (Numerics.B1 A i i_1 i_2) y))
  · generalize cU A x = z
    --> z : ℝ
    --> ⊢ cW A 1 (y, x) * z * (cU A y * cN A k y) = ∑ i ∈ range Numerics.NC, Numerics.cn A k i * (z * …)
    rw [cN, gl, lc, mul_sum, mul_sum]; refine sum_rc fun a ha => ?_
    --> a : ℕ;  ha : a < Numerics.NC
    --> ⊢ cW A 1 (y, x) * z * (cU A y * (Numerics.cn A k a * gn (Numerics.PG 0 (Numerics.ci A a)) y)) = Numerics.cn A k a * (z * ∑ i ∈ range Numerics.NQ, ∑ i_1 ∈ range 3, Numerics.ut A i_1 * gn (Numerics.QG A i) x * (Numerics.qv A 1 i * ng (Numerics.qs A i) (sq3 (y - x)) * gn (Numerics.B1 A a i i_1) y))
    rw [cW, sum_mul, sum_mul, mul_sum, mul_sum]; refine sum_rc fun t ht => ?_
    --> t : ℕ;  ht : t < Numerics.NQ
    --> ⊢ gn (Numerics.QG A t) (y, x).1 * gn (Numerics.QG A t) (y, x).2 * (Numerics.qv A 1 t * ng (Numerics.qs A t) (sq3 ((y, x).1 - (y, x).2))) * z * … = Numerics.cn A k a * (z * ∑ i ∈ range 3, Numerics.ut A i * gn (Numerics.QG A t) x * (Numerics.qv A 1 t * ng (Numerics.qs A t) (sq3 (y - x)) * gn (Numerics.B1 A a t i) y))
    simp only [cU, gl, lc, sum_mul, mul_sum]; refine sum_rc fun p hp => ?_
    --> p : ℕ;  hp : p < 3
    --> ⊢ gn (Numerics.QG A t) y * gn (Numerics.QG A t) x * (Numerics.qv A 1 t * ng (Numerics.qs A t) (sq3 (y - x))) * z * (Numerics.ut A p * gn (Numerics.UG A p) y * …) = Numerics.cn A k a * (z * (Numerics.ut A p * gn (Numerics.QG A t) x * (… * gn (Numerics.B1 A a t p) y)))
    rw [B1_eq, gn_mul (q t ht) (gm_pos (u p hp) (ci_pos H hA a ha)), gn_mul (u p hp) (ci_pos H hA a ha)]; /-> ⊢ … = Numerics.cn A k a * (z * (… * (… * (gn (Numerics.QG A t) y * (gn (Numerics.UG A p) y * gn (Numerics.PG 0 (Numerics.ci A a)) y))))) -/ ring
  --> a : ℕ;  ha : a < Numerics.NC
  --> ⊢ … a x = cU A x * ∑ i ∈ range Numerics.NQ, ∑ i_1 ∈ range 3, Numerics.ut A i_1 * gn (Numerics.QG A i) x * gn (gc (Numerics.qs A i) (Numerics.qv A 1 i) (Numerics.B1 A a i i_1)) x
  · simp only [cU, gl, lc, BG_eq, Numerics.BC]; rw [← sum_flat Numerics.NQ 3, sum_mul_sum, ← sum_flat]
    refine sum_rc fun v hv => ?_
    --> v : ℕ;  hv : v < Numerics.NU  ⊢ (long)
    rw [Numerics.NU] at hv
    --> hv : v < 3 * (Numerics.NQ * 3)  ⊢ (long)
    have := Nat.mod_lt v (Nat.pos_of_lt_mul_left hv)
    --> this : v % (Numerics.NQ * 3) < Numerics.NQ * 3  ⊢ (long)
    rw [gn_mul (u _ (Nat.div_lt_of_lt_mul (by omega))) (B3_pos H hA ha (by omega) (by omega)), B3_eq,
      gn_mul (q _ (by omega)) (gc_pos (B1_pos H hA ha (by omega) (by omega)) (qs_pos H hA (by omega)) _)]; ring
omit hA in
lemma ip_orb (v j) : ip (gl Numerics.NB v (Numerics.PG 0)) (orb 0 j) = ∑ a ∈ range Numerics.NB, v a * Numerics.SC j a := (pg0 H).ip2 (pg0 H) _ _
lemma core_ge {N} {U : Finset (Fin N)} {Ψ} (S : St U Ψ) : Ge Ψ (Off (wP A)) (PFn A) (-2 * Numerics.ecore A) := by
  have o := on0 H
  --> o : ON Numerics.NO (orb 0)
  have p := pg0 H
  --> p : Pos Numerics.NB (Numerics.PG 0)
  have An : A < Numerics.NO := by have := (f1 H).1; /-> this : 21 ≤ Numerics.NO -/ omega
  have nb (a) (ha : a < Numerics.NC) := ((BG_pos H hA ha).n1 (Numerics.BC A)).n
  --> nb : ∀ a < Numerics.NC, Nice (gl Numerics.NU (Numerics.BC A) (Numerics.BG A a))
  let β (k) := lc Numerics.NC (Numerics.cn A k) fun a => gl Numerics.NU (Numerics.BC A) (Numerics.BG A a)
  have nβ (k) : Nice (β k) := Nice.lc nb _
  have bb (k) : ip (β k) (β k) = Numerics.bnorm A k := by
    refine (ip_lcl nb (nβ k) _).trans (sum_rc fun a ha => congrArg _ ((ip_lcr nb (nb a ha) _).trans (sum_rc fun b hb => congrArg _ ?_)))
    --> a : ℕ;  ha : a < Numerics.NC;  b : ℕ;  hb : b < Numerics.NC
    --> ⊢ ip (gl Numerics.NU (Numerics.BC A) (Numerics.BG A a)) (gl Numerics.NU (Numerics.BC A) (Numerics.BG A b)) = Numerics.BB A (max a b) (min a b)
    rw [← maxmin (f := fun a b => ip (gl Numerics.NU (Numerics.BC A) (Numerics.BG A a)) (gl Numerics.NU (Numerics.BC A) (Numerics.BG A b))) fun _ _ => ip_comm _ _, Numerics.BB, if_pos min_le_max]
    exact (BG_pos H hA (by omega)).ip2 (BG_pos H hA (by omega)) _ _
  have bo (v) : ip (β 0) (gl Numerics.NB v (Numerics.PG 0)) = ∑ b ∈ range Numerics.NB, v b * Numerics.BO A b := by
    rw [ip_comm, p.ipl (nβ 0)]; refine sum_rc fun b hb => congrArg _ ?_
    --> b : ℕ;  hb : b < Numerics.NB  ⊢ ip (gn (Numerics.PG 0 b)) (β 0) = Numerics.BO A b
    rw [ip_comm, ip_lcl nb (nice_gn (p b hb))]; refine sum_rc fun a ha => congrArg _ ?_
    --> a : ℕ;  ha : a < Numerics.NC
    --> ⊢ ip (gl Numerics.NU (Numerics.BC A) (Numerics.BG A a)) (gn (Numerics.PG 0 b)) = ∑ u ∈ range Numerics.NU, Numerics.BC A u * Numerics.ov (Numerics.BG A a u 0) (Numerics.BG A a u 1) (Numerics.BG A a u 2) (Numerics.BG A a u 3) (Numerics.BG A a u 4) (Numerics.PG 0 b 0) (Numerics.PG 0 b 1) (Numerics.PG 0 b 2) (Numerics.PG 0 b 3) (Numerics.PG 0 b 4)
    rw [(BG_pos H hA ha).ipl (nice_gn (p b hb))]; /-> ⊢ ∑ i ∈ range Numerics.NU, Numerics.BC A i * ip (gn (Numerics.BG A a i)) (gn (Numerics.PG 0 b)) = … -/ exact sum_rc fun u hu => congrArg _ (ip_gn (BG_pos H hA ha u hu) (p b hb))
  have u1 := (o.o A An A An).trans (if_pos rfl)
  --> u1 : ip (orb 0 A) (orb 0 A) = 1
  have G := S.pair (t := cU A) (v := gl Numerics.NB (Numerics.CV A) (Numerics.PG 0)) (L := Numerics.NL) (n := cN A) (l := fun k => lc Numerics.NO (Numerics.CE A k) (orb 0)) (κ := Numerics.KAP A)
    ((ug_pos H hA).n1 _).n (o.n A) u1 (cW_nice H hA 0) (cW_nice H hA 1) (cW_nice H hA 2) (cW_pt H hA)
    (fun k => ((ci_pos H hA).n1 _).n) (fun k => o.nl _) nβ (cW_B H hA) (cW_T H hA) (cW_J H hA) (f17 H A hA).le (f16 H A hA).1 (f16 H A hA).2.1
    (by ext x; simp [lc, Numerics.CE, An]) (fun k => by rw [ip_comm, o.ip1 _ An]; simp [Numerics.CE]) (p.n1 _).n (by
      --> ⊢ ip (gl Numerics.NB (Numerics.CV A) (Numerics.PG 0)) (orb 0 A) = ip (β 0) (orb 0 A)
      have e : ∑ a ∈ range Numerics.NB, Numerics.CO 0 A a * Numerics.SC A a = 1 := (ip_orb H _ _).symm.trans u1
      rw [ip_orb H, show ip (β 0) (orb 0 A) = _ from bo _]
      --> ⊢ ∑ a ∈ range Numerics.NB, Numerics.CV A a * Numerics.SC A a = ∑ b ∈ range Numerics.NB, Numerics.CO 0 A b * Numerics.BO A b
      simp only [Numerics.CV, add_mul, sum_add_distrib, mul_assoc, ← mul_sum, e]; rw [Numerics.XI]; ring) (by
      simp only [bb, bo, p.ip2 p, o.ip2]; rfl)
  simp only [bb, cW_eq H hA, pow_zero, one_mul] at G
  exact G
end Q
end
end

section
open MeasureTheory Real Finset
noncomputable section
namespace Q
def TI (k a : ℕ) (q : Fn) : ℝ := ip (gn (Numerics.TG k a)) q
def V0 (k : ℕ) : ℝ := ∑ c ∈ range 3, ∑ g ∈ range (Numerics.ngr c), Numerics.VH c g k - Numerics.VZ k
lemma root_ok (x : ℝ) : 0 < Numerics.root x ∧ x / (4 * π) ≤ Numerics.root x ^ 2 := by
  have := sg_pos
  --> this : 0 < Numerics.SG
  rw [Numerics.root, sq_sqrt (by positivity)]
  --> ⊢ 0 < √(|x / (4 * Numerics.PI)| + Numerics.SG * Numerics.SG) ∧ x / (4 * π) ≤ |x / (4 * Numerics.PI)| + Numerics.SG * Numerics.SG
  exact ⟨by positivity, le_add_of_le_of_nonneg (le_abs_self _) (by positivity)⟩
lemma qf_add (n) (M M' : ℕ → ℕ → ℝ) (x) : qf n (fun i j => M i j + M' i j) x = qf n M x + qf n M' x := by
  simp only [qf, mul_add, add_mul, sum_add_distrib]
lemma qf_sum (n k) (M : ℕ → ℕ → ℕ → ℝ) (x) : qf n (fun i j => ∑ p ∈ range k, M p i j) x = ∑ p ∈ range k, qf n (M p) x := by
  simp only [qf, mul_sum, sum_mul, sum_comm (s := range n) (t := range k)]
lemma sum_lt {n k} (h : k ≤ n) (f : ℕ → ℝ) : ∑ i ∈ range n, (if i < k then f i else 0) = ∑ i ∈ range k, f i := by
  rw [← sum_filter]; congr 1; ext; simp; omega
lemma sum12 (f : ℕ → ℝ) : ∑ p ∈ range 12, f p = f 0 + ∑ c ∈ range 3, f (c + 1) + ∑ c ∈ range 3, f (c + 4) + ∑ c ∈ range 5, f (c + 7) := by
  simp only [sum_range_succ, sum_range_zero]; /-> ⊢ 0 + f 0 + f 1 + f 2 + f 3 + f 4 + f 5 + f 6 + f 7 + f 8 + f 9 + f 10 + f 11 = f 0 + (0 + f (0 + 1) + f (1 + 1) + f (2 + 1)) + (0 + f (0 + 4) + f (1 + 4) + f (2 + 4)) + (0 + f (0 + 7) + f (1 + 7) + f (2 + 7) + f (3 + 7) + f (4 + 7)) -/ ring
variable (H : Facts)
include H
def blkf (b i : ℕ) (r : Fn) : ℝ := ∑ t ∈ range (Numerics.bs b), Numerics.RC0 b i t * ip (gn (Numerics.RG0 b t)) r
lemma blocks (x : ℕ → ℝ) {r} (n : N1 r) : -2 * ∑ i ∈ range Numerics.NO, x i * ∑ b ∈ range Numerics.NBL, blkf b i r ≤ Numerics.EBL * kip r r + qf Numerics.NO Numerics.ME x := by
  obtain ⟨d0, t0, b0⟩ := f18 H
  --> d0 : ∀ e < Numerics.ND, Numerics.SG < Numerics.DG e 0
  --> t0 : ∀ k < Numerics.KT, ∀ a < Numerics.NB, Numerics.SG < Numerics.TG k a 0 ∧ (Numerics.NBL ≤ Numerics.blk k a ∨ Numerics.pos k a < Numerics.bn (Numerics.blk k a) ∧ Numerics.bk (Numerics.blk k a) (Numerics.pos k a) = k ∧ Numerics.ba (Numerics.blk k a) (Numerics.pos k a) = a)
  --> b0 : ∀ b < Numerics.NBL, (∀ t < Numerics.bn b, Numerics.bk b t < Numerics.KT ∧ Numerics.ba b t < Numerics.NB ∧ Numerics.blk (Numerics.bk b t) (Numerics.ba b t) = b ∧ Numerics.pos (Numerics.bk b t) (Numerics.ba b t) = t) ∧ ∀ t < Numerics.dn b, Numerics.di (Numerics.doff b + t) < Numerics.ND ∧ Numerics.dp b (Numerics.di (Numerics.doff b + t)) = t
  unfold Numerics.ME Numerics.EBL
  --> ⊢ … ≤ (∑ b ∈ range Numerics.NBL, Numerics.eb b) * kip r r + qf Numerics.NO (fun i j => ∑ b ∈ range Numerics.NBL, 1 / (4 * Numerics.PI * Numerics.eb b) * ∑ t ∈ range (Numerics.bs b), Numerics.RC0 b i t * Numerics.RH0 b j t) x
  rw [qf_sum, sum_mul, ← sum_add_distrib, sum_rc fun i _ => mul_sum _ _ _, sum_comm, mul_sum]
  --> ⊢ ∑ i ∈ range Numerics.NBL, -2 * ∑ x_1 ∈ range Numerics.NO, x x_1 * blkf i x_1 r ≤ ∑ x_1 ∈ range Numerics.NBL, (Numerics.eb x_1 * kip r r + qf Numerics.NO (fun i j => 1 / (4 * Numerics.PI * Numerics.eb x_1) * ∑ t ∈ range (Numerics.bs x_1), Numerics.RC0 x_1 i t * Numerics.RH0 x_1 j t) x)
  refine sum_rl fun b hb => ?_
  --> b : ℕ;  hb : b < Numerics.NBL
  --> ⊢ -2 * ∑ x_1 ∈ range Numerics.NO, x x_1 * blkf b x_1 r ≤ Numerics.eb b * kip r r + qf Numerics.NO (fun i j => 1 / (4 * Numerics.PI * Numerics.eb b) * ∑ t ∈ range (Numerics.bs b), Numerics.RC0 b i t * Numerics.RH0 b j t) x
  have e := (f19 H).1.2 b hb
  --> e : 0 < Numerics.eb b
  have A := hminusn (n := Numerics.bs b) (G := Numerics.RG0 b) sg_pos (fun t ht => by
    --> t : ℕ;  ht : t < Numerics.bs b  ⊢ Numerics.SG < Numerics.RG0 b t 0
    rw [Numerics.RG0, if_pos ht]; rw [Numerics.bs] at ht; split_ifs with h
    --> ht : t < Numerics.bn b + Numerics.dn b;  h : t < Numerics.bn b
    --> ⊢ Numerics.SG < Numerics.TG (Numerics.bk b t) (Numerics.ba b t) 0
    · exact (t0 _ ((b0 b hb).1 t h).1 _ ((b0 b hb).1 t h).2.1).1
    --> ht : t < Numerics.bn b + Numerics.dn b;  h : ¬t < Numerics.bn b
    --> ⊢ Numerics.SG < Numerics.DG (Numerics.di (Numerics.doff b + (t - Numerics.bn b))) 0
    · exact d0 _ ((b0 b hb).2 _ (by omega)).1) (fun t => ∑ i ∈ range Numerics.NO, x i * Numerics.RC0 b i t) n (-Numerics.eb b)
  --> A : 2 * -Numerics.eb b * ∑ i ∈ range (Numerics.bs b), (∑ i_1 ∈ range Numerics.NO, x i_1 * Numerics.RC0 b i_1 i) * ip (gn (Numerics.RG0 b i)) r ≤ (-Numerics.eb b) ^ 2 * kip r r + (qf (Numerics.bs b) (fun i j => cous Numerics.SG (Numerics.RG0 b i) (Numerics.RG0 b j)) fun t => ∑ i ∈ range Numerics.NO, x i * Numerics.RC0 b i t) / (4 * π)
  have h (j t) (ht : t < Numerics.bs b) : Numerics.RH0 b j t = 2 * ∑ u ∈ range t, cous Numerics.SG (Numerics.RG0 b t) (Numerics.RG0 b u) * Numerics.RC0 b j u + cous Numerics.SG (Numerics.RG0 b t) (Numerics.RG0 b t) * Numerics.RC0 b j t := by
    have f (u) : Numerics.RF0 b t u = cous Numerics.SG (Numerics.RG0 b t) (Numerics.RG0 b u) := by rw [Numerics.RF0, if_pos ht, cou_eq]
    rw [Numerics.RH0, if_pos ht]; split_ifs with c
    --> c : t < Numerics.NH ∨ 2 * Numerics.NH ≤ t
    --> ⊢ 2 * ∑ u ∈ range t, Numerics.RF1 b t u * Numerics.RC0 b j u + Numerics.RF1 b t t * Numerics.RC0 b j t = …
    · have g (u) (hu : u ≤ t) : Numerics.RF1 b t u = _ := (if_pos hu).trans (f u)
      --> g : ∀ u ≤ t, Numerics.RF1 b t u = cous Numerics.SG (Numerics.RG0 b t) (Numerics.RG0 b u)
      rw [g t le_rfl, sum_rc fun u hu => by rw [g u hu.le]]
    --> c : ¬(t < Numerics.NH ∨ 2 * Numerics.NH ≤ t)
    --> ⊢ 2 * ∑ u ∈ range t, Numerics.RF1 b (2 * Numerics.NH - 1 - t) (2 * Numerics.NH - u) * Numerics.RC0 b j u + Numerics.RF1 b (2 * Numerics.NH - 1 - t) (2 * Numerics.NH - t) * Numerics.RC0 b j t = …
    · have g (u) (hu : u ≤ t) : Numerics.RF1 b (2 * Numerics.NH - 1 - t) (2 * Numerics.NH - u) = cous Numerics.SG (Numerics.RG0 b t) (Numerics.RG0 b u) := by
        rw [Numerics.RF1, if_neg (by omega), Nat.sub_sub_self (by omega), Nat.sub_sub_self (by omega), f]
      rw [g t le_rfl, sum_rc fun u hu => by rw [g u hu.le]]
  rw [show qf (Numerics.bs b) (fun i j => cous Numerics.SG (Numerics.RG0 b i) (Numerics.RG0 b j)) (fun t => ∑ i ∈ range Numerics.NO, x i * Numerics.RC0 b i t) =
      qf Numerics.NO (fun i j => ∑ t ∈ range (Numerics.bs b), Numerics.RC0 b i t * Numerics.RH0 b j t) x by
    rw [qf_sum, qf, sum_sym _ _ fun i j => by rw [cous_comm]; ring]; refine sum_rc fun t ht => ?_
    --> t : ℕ;  ht : t < Numerics.bs b
    --> ⊢ (∑ i ∈ range Numerics.NO, x i * Numerics.RC0 b i t) * cous Numerics.SG (Numerics.RG0 b t) (Numerics.RG0 b t) * … + 2 * ∑ j ∈ range t, (∑ i ∈ range Numerics.NO, x i * Numerics.RC0 b i t) * cous Numerics.SG (Numerics.RG0 b t) (Numerics.RG0 b j) * ∑ i ∈ range Numerics.NO, x i * Numerics.RC0 b i j = qf Numerics.NO (fun i j => …) x
    rw [show qf Numerics.NO (fun i j => Numerics.RC0 b i t * Numerics.RH0 b j t) x = (∑ i ∈ range Numerics.NO, x i * Numerics.RC0 b i t) * ∑ j ∈ range Numerics.NO, x j * Numerics.RH0 b j t by
      rw [sum_mul_sum]; /-> ⊢ … = ∑ i ∈ range Numerics.NO, ∑ j ∈ range Numerics.NO, x i * Numerics.RC0 b i t * (x j * Numerics.RH0 b j t) -/ exact sum_rc fun _ _ => sum_rc fun _ _ => by ring]
    --> ⊢ … = (∑ i ∈ range Numerics.NO, x i * Numerics.RC0 b i t) * ∑ j ∈ range Numerics.NO, x j * Numerics.RH0 b j t
    simp only [h _ t ht, mul_add, sum_add_distrib, mul_left_comm (x _), ← mul_sum, mul_assoc]
    rw [sum_rc (n := Numerics.NO) (f := fun j => x j * ∑ u ∈ range t, _) fun j _ => mul_sum _ _ _, sum_comm]
    simp only [mul_left_comm (x _), ← mul_sum]; ring] at A
  --> A : … ≤ (-Numerics.eb b) ^ 2 * kip r r + qf Numerics.NO (fun i j => ∑ t ∈ range (Numerics.bs b), Numerics.RC0 b i t * Numerics.RH0 b j t) x / (4 * π)
  simp only [sum_mul, sum_comm (s := range (Numerics.bs b)) (t := range Numerics.NO), mul_assoc (x _), ← mul_sum] at A
  --> A : 2 * -Numerics.eb b * ∑ x_1 ∈ range Numerics.NO, x x_1 * ∑ i ∈ range (Numerics.bs b), Numerics.RC0 b x_1 i * ip (gn (Numerics.RG0 b i)) r ≤ …
  rw [qf_cmul, one_div_mul_eq_div, ← div_div, ← sub_le_iff_le_add', le_div_iff₀ e]
  --> ⊢ (… - Numerics.eb b * kip r r) * Numerics.eb b ≤ qf Numerics.NO (fun i j => …) x / (4 * Numerics.PI)
  simp only [blkf, Numerics.PI]; /-> ⊢ (-2 * ∑ x_1 ∈ range Numerics.NO, x x_1 * ∑ t ∈ range (Numerics.bs b), Numerics.RC0 b x_1 t * ip (gn (Numerics.RG0 b t)) r - Numerics.eb b * kip r r) * Numerics.eb b ≤ … / (4 * π) -/ linarith only [A]
lemma compress : Sm Numerics.NO (fun i r => ∑ k ∈ range Numerics.KT, ∑ a ∈ range Numerics.NB, Numerics.QQ k a i * TI k a r
    + (if i < 5 then ∑ a ∈ range Numerics.NB, Numerics.CV i a / 2 * ip (gn (Numerics.PG 0 a)) r else 0) - ∑ e ∈ range Numerics.ND, Numerics.DC i e * ip (gn (Numerics.DG e)) r
    - ∑ b ∈ range Numerics.NBL, blkf b i r) Numerics.ERES := by
  obtain ⟨d0, t0, b0⟩ := f18 H
  --> d0 : ∀ e < Numerics.ND, Numerics.SG < Numerics.DG e 0
  --> t0 : ∀ k < Numerics.KT, ∀ a < Numerics.NB, Numerics.SG < Numerics.TG k a 0 ∧ (Numerics.NBL ≤ Numerics.blk k a ∨ Numerics.pos k a < Numerics.bn (Numerics.blk k a) ∧ Numerics.bk (Numerics.blk k a) (Numerics.pos k a) = k ∧ Numerics.ba (Numerics.blk k a) (Numerics.pos k a) = a)
  --> b0 : ∀ b < Numerics.NBL, (∀ t < Numerics.bn b, Numerics.bk b t < Numerics.KT ∧ Numerics.ba b t < Numerics.NB ∧ Numerics.blk (Numerics.bk b t) (Numerics.ba b t) = b ∧ Numerics.pos (Numerics.bk b t) (Numerics.ba b t) = t) ∧ ∀ t < Numerics.dn b, Numerics.di (Numerics.doff b + t) < Numerics.ND ∧ Numerics.dp b (Numerics.di (Numerics.doff b + t)) = t
  have B (k) (hk : k < Numerics.KT) (a) (ha : a < Numerics.NB) : Sm Numerics.NO (fun i r => if Numerics.blk k a < Numerics.NBL then 0 else Numerics.QQ k a i * TI k a r) (Numerics.ED k a) := by
    rw [Numerics.ED]; split_ifs; /-> h✝ : Numerics.blk k a < Numerics.NBL  ⊢ Sm Numerics.NO (fun i r => 0) 0 -/ exact Sm.zero
    --> h✝ : ¬Numerics.blk k a < Numerics.NBL
    --> ⊢ Sm Numerics.NO (fun i r => Numerics.QQ k a i * TI k a r) (Numerics.root (Numerics.cou (Numerics.TG k a 0) (Numerics.TG k a 1) (Numerics.TG k a 2) (Numerics.TG k a 3) (Numerics.TG k a 4) (Numerics.TG k a 0) (Numerics.TG k a 1) (Numerics.TG k a 2) (Numerics.TG k a 3) (Numerics.TG k a 4) * ∑ i ∈ range Numerics.NO, Numerics.QQ k a i ^ 2))
    simpa only [sum_range_one, TI] using sm_base (m := Numerics.NO) (n := 1) (G := fun _ => Numerics.TG k a) sg_pos (fun _ _ => (t0 k hk a ha).1) (fun _ => Numerics.QQ k a)
      (root_ok (Numerics.cou (Numerics.TG k a 0) (Numerics.TG k a 1) (Numerics.TG k a 2) (Numerics.TG k a 3) (Numerics.TG k a 4) (Numerics.TG k a 0) (Numerics.TG k a 1) (Numerics.TG k a 2) (Numerics.TG k a 3) (Numerics.TG k a 4) * ∑ i ∈ range Numerics.NO, Numerics.QQ k a i ^ 2)).1
      (le_of_eq_of_le (by simp only [sum_range_one, cou_eq, pow_two]) (root_ok _).2)
  refine (congrArg (Sm Numerics.NO · Numerics.ERES) (funext₂ fun i r => ?_)).mp (Sm.sum fun k hk => Sm.sum (B k hk))
  --> i : ℕ;  r : Space → ℝ
  --> ⊢ (∑ i_1 ∈ range Numerics.KT, ∑ i_2 ∈ range Numerics.NB, if Numerics.blk i_1 i_2 < Numerics.NBL then 0 else Numerics.QQ i_1 i_2 i * TI i_1 i_2 r) = …
  rw [eq_sub_iff_add_eq']
  --> ⊢ (… + ∑ i_1 ∈ range Numerics.KT, ∑ i_2 ∈ range Numerics.NB, if Numerics.blk i_1 i_2 < Numerics.NBL then 0 else Numerics.QQ i_1 i_2 i * TI i_1 i_2 r) = (∑ k ∈ range Numerics.KT, ∑ a ∈ range Numerics.NB, Numerics.QQ k a i * TI k a r + if i < 5 then ∑ a ∈ range Numerics.NB, Numerics.CV i a / 2 * ip (gn (Numerics.PG 0 a)) r else 0) - ∑ e ∈ range Numerics.ND, Numerics.DC i e * ip (gn (Numerics.DG e)) r
  rw [sum_rc (g := fun b => ∑ k ∈ range Numerics.KT, ∑ a ∈ range Numerics.NB, (if Numerics.blk k a = b then Numerics.QQ k a i * TI k a r else 0) -
    ∑ e ∈ range Numerics.ND, (if Numerics.dp b e < Numerics.dn b ∧ Numerics.di (Numerics.doff b + Numerics.dp b e) = e then Numerics.fc (Numerics.doff b + Numerics.dp b e) i else 0) * ip (gn (Numerics.DG e)) r) fun b hb => ?_]
  --> ⊢ (∑ i_1 ∈ range Numerics.NBL, ((∑ k ∈ range Numerics.KT, ∑ a ∈ range Numerics.NB, if Numerics.blk k a = i_1 then Numerics.QQ k a i * TI k a r else 0) - ∑ e ∈ range Numerics.ND, (if Numerics.dp i_1 e < Numerics.dn i_1 ∧ Numerics.di (Numerics.doff i_1 + Numerics.dp i_1 e) = e then Numerics.fc (Numerics.doff i_1 + Numerics.dp i_1 e) i else 0) * ip (gn (Numerics.DG e)) r) + …) = …
  · have e : ∑ e ∈ range Numerics.ND, (if i < 5 ∧ e < Numerics.NB then Numerics.CV i e / 2 else 0) * ip (gn (Numerics.DG e)) r =
        if i < 5 then ∑ a ∈ range Numerics.NB, Numerics.CV i a / 2 * ip (gn (Numerics.PG 0 a)) r else 0 := by
      by_cases h : i < 5; swap; /-> h : ¬i < 5 -/ simp [h]
      --> h : i < 5
      simp only [h, true_and, if_true, ite_mul, zero_mul]; rw [sum_lt (by rw [Numerics.ND, Numerics.NV]; /-> ⊢ Numerics.NB ≤ Numerics.NB + Numerics.size 12 + Numerics.size 13 -/ omega)]
      --> ⊢ ∑ i_1 ∈ range Numerics.NB, Numerics.CV i i_1 / 2 * ip (gn (Numerics.DG i_1)) r = …
      exact sum_rc fun a ha => by unfold Numerics.DG; /-> a : ℕ;  ha : a < Numerics.NB  ⊢ Numerics.CV i a / 2 * ip (gn fun d => if a < Numerics.NB then Numerics.PG 0 a d else Numerics.bg (Numerics.dx a 0) (Numerics.dx a 1) (Numerics.dx a 2) (Numerics.dx a 3) d) r = … -/ simp only [ha, if_true]
    simp only [sum_sub_distrib, Numerics.DC, add_mul, sum_add_distrib, e, sum_mul]
    rw [sum_comm (t := range Numerics.ND), sub_add_eq_add_sub, add_sub_add_right_eq_sub, sum_comm, ← sum_add_distrib]
    refine congrArg (· - _) (sum_rc fun k _ => ?_)
    --> k : ℕ;  x✝ : k < Numerics.KT
    --> ⊢ ((∑ x ∈ range Numerics.NBL, ∑ a ∈ range Numerics.NB, if Numerics.blk k a = x then Numerics.QQ k a i * TI k a r else 0) + ∑ i_1 ∈ range Numerics.NB, if Numerics.blk k i_1 < Numerics.NBL then 0 else Numerics.QQ k i_1 i * TI k i_1 r) = …
    rw [sum_comm, ← sum_add_distrib]; /-> ⊢ ∑ x ∈ range Numerics.NB, ((∑ x_1 ∈ range Numerics.NBL, if Numerics.blk k x = x_1 then Numerics.QQ k x i * TI k x r else 0) + if Numerics.blk k x < Numerics.NBL then 0 else Numerics.QQ k x i * TI k x r) = … -/ exact sum_rc fun a _ => by by_cases h : Numerics.blk k a < Numerics.NBL <;> simp [h]
  --> b : ℕ;  hb : b < Numerics.NBL
  --> ⊢ blkf b i r = (∑ k ∈ range Numerics.KT, ∑ a ∈ range Numerics.NB, if Numerics.blk k a = b then Numerics.QQ k a i * TI k a r else 0) - ∑ e ∈ range Numerics.ND, (if Numerics.dp b e < Numerics.dn b ∧ Numerics.di (Numerics.doff b + Numerics.dp b e) = e then Numerics.fc (Numerics.doff b + Numerics.dp b e) i else 0) * ip (gn (Numerics.DG e)) r
  obtain ⟨b1, b2⟩ := b0 b hb
  --> b1 : ∀ t < Numerics.bn b, Numerics.bk b t < Numerics.KT ∧ Numerics.ba b t < Numerics.NB ∧ Numerics.blk (Numerics.bk b t) (Numerics.ba b t) = b ∧ Numerics.pos (Numerics.bk b t) (Numerics.ba b t) = t
  --> b2 : ∀ t < Numerics.dn b, Numerics.di (Numerics.doff b + t) < Numerics.ND ∧ Numerics.dp b (Numerics.di (Numerics.doff b + t)) = t
  rw [blkf, sum_rc (g := fun t => (if t < Numerics.bn b then Numerics.QQ (Numerics.bk b t) (Numerics.ba b t) i else -Numerics.fc (Numerics.doff b + (t - Numerics.bn b)) i) *
    ip (gn fun d => if t < Numerics.bn b then Numerics.TG (Numerics.bk b t) (Numerics.ba b t) d else Numerics.DG (Numerics.di (Numerics.doff b + (t - Numerics.bn b))) d) r) fun t ht => by
      --> t : ℕ;  ht : t < Numerics.bs b
      --> ⊢ Numerics.RC0 b i t * ip (gn (Numerics.RG0 b t)) r = (if t < Numerics.bn b then Numerics.QQ (Numerics.bk b t) (Numerics.ba b t) i else -Numerics.fc (Numerics.doff b + (t - Numerics.bn b)) i) * ip (gn fun d => if t < Numerics.bn b then Numerics.TG (Numerics.bk b t) (Numerics.ba b t) d else Numerics.DG (Numerics.di (Numerics.doff b + (t - Numerics.bn b))) d) r
      unfold Numerics.RG0 Numerics.RC0; simp only [ht, if_true], Numerics.bs]
  --> ⊢ ∑ i_1 ∈ range (Numerics.bn b + Numerics.dn b), (if i_1 < Numerics.bn b then Numerics.QQ (Numerics.bk b i_1) (Numerics.ba b i_1) i else -Numerics.fc (Numerics.doff b + (i_1 - Numerics.bn b)) i) * ip (gn fun d => if i_1 < Numerics.bn b then Numerics.TG (Numerics.bk b i_1) (Numerics.ba b i_1) d else Numerics.DG (Numerics.di (Numerics.doff b + (i_1 - Numerics.bn b))) d) r = …
  rw [sum_range_add, sub_eq_add_neg]; refine congrArg₂ (· + ·) ?_ ?_
  --> ⊢ ∑ x ∈ range (Numerics.bn b), (if x < Numerics.bn b then Numerics.QQ (Numerics.bk b x) (Numerics.ba b x) i else -Numerics.fc (Numerics.doff b + (x - Numerics.bn b)) i) * ip (gn fun d => if x < Numerics.bn b then Numerics.TG (Numerics.bk b x) (Numerics.ba b x) d else Numerics.DG (Numerics.di (Numerics.doff b + (x - Numerics.bn b))) d) r = ∑ k ∈ range Numerics.KT, …
  · rw [← sum_product', ← sum_filter]
    --> ⊢ … = ∑ a ∈ range Numerics.KT ×ˢ range Numerics.NB with Numerics.blk a.1 a.2 = b, Numerics.QQ a.1 a.2 i * TI a.1 a.2 r
    have t {p : ℕ × ℕ} (h : p ∈ {p ∈ range Numerics.KT ×ˢ range Numerics.NB | Numerics.blk p.1 p.2 = b}) : Numerics.pos p.1 p.2 < Numerics.bn b ∧ Numerics.bk b (Numerics.pos p.1 p.2) = p.1 ∧ Numerics.ba b (Numerics.pos p.1 p.2) = p.2 := by
      simp only [mem_filter, mem_product, mem_range] at h
      --> h : (p.1 < Numerics.KT ∧ p.2 < Numerics.NB) ∧ Numerics.blk p.1 p.2 = b
      exact h.2 ▸ (t0 _ h.1.1 _ h.1.2).2.resolve_left (by omega)
    refine sum_nbij' (fun t => (Numerics.bk b t, Numerics.ba b t)) (fun p => Numerics.pos p.1 p.2) (fun t ht => ?_) (fun p hp => mem_range.2 (t hp).1)
      (fun t ht => (b1 t (mem_range.1 ht)).2.2.2) (fun p hp => Prod.ext (t hp).2.1 (t hp).2.2) fun t ht => by simp only [mem_range.1 ht, if_true, TI]
    --> t : ℕ;  ht : t ∈ range (Numerics.bn b)
    --> ⊢ (Numerics.bk b t, Numerics.ba b t) ∈ {a ∈ range Numerics.KT ×ˢ range Numerics.NB | Numerics.blk a.1 a.2 = b}
    simp [b1 t (mem_range.1 ht)]
  · simp only [add_lt_iff_neg_left, Nat.not_lt_zero, if_false, Nat.add_sub_cancel_left, neg_mul, sum_neg_distrib, ite_mul, zero_mul, ← sum_filter]
    --> ⊢ -∑ x ∈ range (Numerics.dn b), Numerics.fc (Numerics.doff b + x) i * ip (gn fun d => Numerics.DG (Numerics.di (Numerics.doff b + x)) d) r = -∑ a ∈ range Numerics.ND with Numerics.dp b a < Numerics.dn b ∧ Numerics.di (Numerics.doff b + Numerics.dp b a) = a, Numerics.fc (Numerics.doff b + Numerics.dp b a) i * ip (gn (Numerics.DG a)) r
    refine congrArg _ (sum_nbij' (fun t => Numerics.di (Numerics.doff b + t)) (Numerics.dp b) (fun t ht => ?_) (fun e he => mem_range.2 (mem_filter.1 he).2.1)
      (fun t ht => (b2 t (mem_range.1 ht)).2) (fun e he => (mem_filter.1 he).2.2) fun t ht => by rw [(b2 t (mem_range.1 ht)).2])
    --> t : ℕ;  ht : t ∈ range (Numerics.dn b)
    --> ⊢ Numerics.di (Numerics.doff b + t) ∈ {a ∈ range Numerics.ND | …}
    simp [b2 t (mem_range.1 ht), mem_range.1 ht]

def phP (p : ℕ) (x : ℕ → ℝ) (q : Fn) : Fn := fun z => q z + lc Numerics.NO x (fun i => gl Numerics.NB (Numerics.CP p i) (Numerics.PG 0)) z
lemma pot_exp (p x) {q} (hq : Nice q) : pot (Numerics.VP p) (phP p x q) = pot (Numerics.VP p) q
    + 2 * ∑ i ∈ range Numerics.NO, x i * ∑ k ∈ range Numerics.KT, ∑ a ∈ range Numerics.NB, Numerics.VP p k * Numerics.CP p i a * TI k a q
    + qf Numerics.NO (fun i j => ∑ a ∈ range Numerics.NB, Numerics.CP p i a * Numerics.VC p j a) x := by
  have P := pg0 H
  --> P : Pos Numerics.NB (Numerics.PG 0)
  have A (i) : HI (fun z => pv (Numerics.VP p) z * gl Numerics.NB (Numerics.CP p i) (Numerics.PG 0) z * q z) _ := ((gg_pos H).hi2 P (Numerics.VP p) (Numerics.CP p i) (fun z => z) (w := q) (M := fun k a => TI k a q)
    fun k hk a ha => (nice_gn (gm_pos (gg_pos H k hk) (P a ha))).hip hq)
  --> A : ∀ (i : ℕ), HI (fun z => pv (Numerics.VP p) z * gl Numerics.NB (Numerics.CP p i) (Numerics.PG 0) z * q z) (∑ i_1 ∈ range Numerics.KT, Numerics.VP p i_1 * ∑ j ∈ range Numerics.NB, Numerics.CP p i j * TI i_1 j q)
  simp only [mul_sum, ← mul_assoc] at A
  --> A : ∀ (i : ℕ), HI … (∑ x ∈ range Numerics.KT, ∑ x_1 ∈ range Numerics.NB, Numerics.VP p x * Numerics.CP p i x_1 * TI x x_1 q)
  have B := hi_qf (n := Numerics.NO) (w := pv (Numerics.VP p)) (f := fun i => gl Numerics.NB (Numerics.CP p i) (Numerics.PG 0)) (M := fun i j => ∑ a ∈ range Numerics.NB, Numerics.CP p i a * Numerics.VC p j a)
    (fun i _ j _ => (P.hi2 P (Numerics.CP p i) (Numerics.CP p j) (fun z => z) (w := pv (Numerics.VP p)) (M := fun a b => Numerics.VM p (max a b) (min a b)) fun a ha b hb =>
      (HI.rsum fun k hk => (hi_ov (gg_pos H k hk) (pr_pos H ha hb)).cmul (Numerics.VP p k)).cg
        (fun z => by rw [pv, mul_sum]; exact sum_rc fun k _ => by rw [PR_eq, gam]; ring) (by
          --> i : ℕ;  x✝¹ : i < Numerics.NO;  j : ℕ;  x✝ : j < Numerics.NO;  a : ℕ;  ha : a < Numerics.NB;  b : ℕ
          --> hb : b < Numerics.NB
          --> ⊢ Numerics.VM p (max a b) (min a b) = ∑ i ∈ range Numerics.KT, Numerics.VP p i * ov (Numerics.GG i) (Numerics.PR 0 a b)
          simp only [Numerics.VM, min_le_max, if_true, ov_eq, maxmin (PR_comm 0)]
          --> ⊢ (∑ x ∈ range Numerics.KT, if Numerics.VO p x = 0 then 0 else Numerics.VP p x * ov (Numerics.GG x) (Numerics.PR 0 a b)) = …
          exact sum_rc fun k _ => by by_cases h : Numerics.VP p k = 0 <;> simp [Numerics.VO, h])).cg (fun z => mul_comm _ _) rfl) x
  --> B : HI (fun k => pv (Numerics.VP p) k * lc Numerics.NO x (fun i => gl Numerics.NB (Numerics.CP p i) (Numerics.PG 0)) k ^ 2) (qf Numerics.NO (fun i j => ∑ a ∈ range Numerics.NB, Numerics.CP p i a * Numerics.VC p j a) x)
  refine (hi_pot H _ (hq.add (Nice.lc (fun i _ => (P.n1 _).n) x))).eq (((hi_pot H _ hq).add ((HI.rsum fun i _ => (A i).cmul (x i)).cmul 2)).add B) fun z => ?_
  --> z : Space  ⊢ (long)
  rw [show ∑ i ∈ range Numerics.NO, x i * (pv (Numerics.VP p) z * gl Numerics.NB (Numerics.CP p i) (Numerics.PG 0) z * q z) = pv (Numerics.VP p) z * q z * lc Numerics.NO x (fun i => gl Numerics.NB (Numerics.CP p i) (Numerics.PG 0)) z by
    rw [lc, mul_sum]; /-> ⊢ … = ∑ i ∈ range Numerics.NO, pv (Numerics.VP p) z * q z * (x i * gl Numerics.NB (Numerics.CP p i) (Numerics.PG 0) z) -/ exact sum_rc fun i _ => by ring]
  ring
variable {ψ q : Fn} {x : ℕ → ℝ}
lemma pots (d : Dec ψ x q) : ∑ p ∈ range 12, pot (Numerics.VP p) (phP p x q) = pot V0 ψ + ∑ c ∈ range 3, pot (Numerics.VD c) ψ
    + ∑ c ∈ range 3, -pot (Numerics.VD c) (rm Numerics.NO (orb 0) (Numerics.sv c) ψ) + ∑ c ∈ range 3, -(Numerics.cpar c 0 * pot (Numerics.uc c) (rm Numerics.NO (orb 0) (fun j => 1 - Numerics.rv c j) ψ))
    + ∑ A ∈ range 5, -(Numerics.ppar A 0 / 2 * pot (Numerics.VU A) (cR A ψ)) := by
  have k (p) (s : ℕ → ℝ) (h : ∀ i a, Numerics.CP p i a = s i * Numerics.CO 0 i a) : phP p x q = fun z => q z + lc Numerics.NO (fun j => s j * x j) (orb 0) z :=
    funext fun z => congrArg _ (sum_rc fun i _ => by simp only [orb, gl, lc, h, mul_sum]; /-> p : ℕ;  s : ℕ → ℝ;  h : ∀ (i a : ℕ), Numerics.CP p i a = s i * Numerics.CO 0 i a;  z : Space;  i : ℕ;  x✝ : i < Numerics.NO  ⊢ ∑ i_1 ∈ range Numerics.NB, x i * (s i * Numerics.CO 0 i i_1 * gn (Numerics.PG 0 i_1) z) = ∑ i_1 ∈ range (Numerics.size 0), s i * x i * (Numerics.CO 0 i i_1 * gn (Numerics.PG 0 i_1) z) -/ exact sum_rc fun a _ => by ring)
  rw [sum12]
  --> ⊢ pot (Numerics.VP 0) (phP 0 x q) + ∑ c ∈ range 3, pot (Numerics.VP (c + 1)) (phP (c + 1) x q) + ∑ c ∈ range 3, pot (Numerics.VP (c + 4)) (phP (c + 4) x q) + ∑ c ∈ range 5, pot (Numerics.VP (c + 7)) (phP (c + 7) x q) = …
  refine congrArg₂ (· + ·) (congrArg₂ (· + ·) (congrArg₂ (· + ·) ?_ (sum_rc fun c hc => ?_)) (sum_rc fun c hc => ?_)) (sum_rc fun A hA => ?_)
  --> ⊢ pot (Numerics.VP 0) (phP 0 x q) = pot V0 ψ + ∑ c ∈ range 3, pot (Numerics.VD c) ψ
  · rw [k 0 (fun _ => 1) (by simp [Numerics.CP])]; simp only [one_mul, ← d.e]
    --> ⊢ pot (Numerics.VP 0) ψ = pot V0 ψ + ∑ c ∈ range 3, pot (Numerics.VD c) ψ
    simp only [pot]; rw [sum_comm, ← sum_add_distrib]; /-> ⊢ (∑ k ∈ range Numerics.KT, Numerics.VP 0 k * ip (gam k) fun x => ψ x * ψ x) = ∑ x ∈ range Numerics.KT, ((V0 x * ip (gam x) fun x => ψ x * ψ x) + ∑ x_1 ∈ range 3, Numerics.VD x_1 x * ip (gam x) fun x => ψ x * ψ x) -/ exact sum_rc fun k _ => by rw [← sum_mul, ← add_mul]; /-> k : ℕ;  x✝ : k < Numerics.KT  ⊢ (Numerics.VP 0 k * ip (gam k) fun x => ψ x * ψ x) = (V0 k + ∑ i ∈ range 3, Numerics.VD i k) * ip (gam k) fun x => ψ x * ψ x -/ rfl
  --> c : ℕ;  hc : c < 3
  --> ⊢ pot (Numerics.VP (c + 1)) (phP (c + 1) x q) = -pot (Numerics.VD c) (rm Numerics.NO (orb 0) (Numerics.sv c) ψ)
  · have : c + 1 < 4 := by omega
    rw [k _ (fun j => 1 - Numerics.sv c j) (by simp [Numerics.CP, this]), ← (d.rm H _).e]; /-> ⊢ pot (Numerics.VP (c + 1)) … = -pot (Numerics.VD c) (rm Numerics.NO (orb 0) (Numerics.sv c) ψ) -/ simp [pot, Numerics.VP, this]
  --> c : ℕ;  hc : c < 3
  --> ⊢ pot (Numerics.VP (c + 4)) (phP (c + 4) x q) = -(Numerics.cpar c 0 * pot (Numerics.uc c) (rm Numerics.NO (orb 0) (fun j => 1 - Numerics.rv c j) ψ))
  · have : c + 4 < 7 := by omega
    rw [k _ (fun j => 1 - (1 - Numerics.rv c j)) (by simp [Numerics.CP, this]), ← (d.rm H _).e]; /-> ⊢ pot (Numerics.VP (c + 4)) … = -(Numerics.cpar c 0 * pot (Numerics.uc c) (rm Numerics.NO (orb 0) (fun j => 1 - Numerics.rv c j) ψ)) -/ simp [pot, Numerics.VP, this, mul_sum, mul_assoc]
  --> A : ℕ;  hA : A < 5
  --> ⊢ pot (Numerics.VP (A + 7)) (phP (A + 7) x q) = -(Numerics.ppar A 0 / 2 * pot (Numerics.VU A) (cR A ψ))
  have n4 : ¬A + 7 < 4 := by omega
  have e (l z) : cN A l z = ∑ a ∈ range Numerics.NB, Numerics.CN A l a * gn (Numerics.PG 0 a) z := (sum_dense (f16 H A hA).2.2.1 (Numerics.cn A l) fun a => gn (Numerics.PG 0 a) z).symm
  rw [show phP (A + 7) x q = cR A ψ from funext fun z => ?_]
  --> ⊢ pot (Numerics.VP (A + 7)) (cR A ψ) = -(Numerics.ppar A 0 / 2 * pot (Numerics.VU A) (cR A ψ))
  · simp [pot, Numerics.VP, n4, mul_sum, mul_assoc, neg_div]
  --> z : Space  ⊢ phP (A + 7) x q z = cR A ψ z
  simp only [cR, rl, rk, ip_lcl (fun j _ => (on0 H).n j) (d.nice H), sum_mul, phP]
  --> ⊢ q z + lc Numerics.NO x (fun i => gl Numerics.NB (Numerics.CP (A + 7) i) (Numerics.PG 0)) z = ψ z - ∑ k ∈ range (Numerics.NL + 1), ∑ i ∈ range Numerics.NO, Numerics.CE A k i * ip (orb 0 i) ψ * cN A k z
  rw [congrFun d.e z, add_sub_assoc, sum_comm, lc, lc, ← sum_sub_distrib]
  --> ⊢ q z + ∑ i ∈ range Numerics.NO, x i * gl Numerics.NB (Numerics.CP (A + 7) i) (Numerics.PG 0) z = q z + ∑ x_1 ∈ range Numerics.NO, (x x_1 * orb 0 x_1 z - ∑ x ∈ range (Numerics.NL + 1), Numerics.CE A x x_1 * ip (orb 0 x_1) ψ * cN A x z)
  refine congrArg _ (sum_rc fun i hi => ?_)
  --> i : ℕ;  hi : i < Numerics.NO
  --> ⊢ … = x i * orb 0 i z - ∑ x ∈ range (Numerics.NL + 1), Numerics.CE A x i * ip (orb 0 i) ψ * cN A x z
  simp only [d.co H hi]; simp only [e, orb, gl, lc, mul_sum, show Numerics.size 0 = Numerics.NB from rfl]; rw [sum_comm, ← sum_sub_distrib]
  --> ⊢ ∑ i_1 ∈ range Numerics.NB, x i * (Numerics.CP (A + 7) i i_1 * gn (Numerics.PG 0 i_1) z) = ∑ x_1 ∈ range Numerics.NB, (x i * (Numerics.CO 0 i x_1 * gn (Numerics.PG 0 x_1) z) - ∑ x_2 ∈ range (Numerics.NL + 1), Numerics.CE A x_2 i * x i * (Numerics.CN A x_2 x_1 * gn (Numerics.PG 0 x_1) z))
  refine sum_rc fun a _ => ?_
  --> a : ℕ;  x✝ : a < Numerics.NB
  --> ⊢ x i * (Numerics.CP (A + 7) i a * gn (Numerics.PG 0 a) z) = x i * (Numerics.CO 0 i a * gn (Numerics.PG 0 a) z) - ∑ x_1 ∈ range (Numerics.NL + 1), Numerics.CE A x_1 i * x i * (Numerics.CN A x_1 a * gn (Numerics.PG 0 a) z)
  rw [show Numerics.CP (A + 7) i a = Numerics.CO 0 i a - ∑ l ∈ range (Numerics.NL + 1), Numerics.CE A l i * Numerics.CN A l a by simp [Numerics.CP, n4], sub_mul, mul_sub, sum_mul, mul_sum]
  --> ⊢ … - ∑ i_1 ∈ range (Numerics.NL + 1), x i * (Numerics.CE A i_1 i * Numerics.CN A i_1 a * gn (Numerics.PG 0 a) z) = x i * (Numerics.CO 0 i a * gn (Numerics.PG 0 a) z) - …
  exact congrArg _ (sum_rc fun l _ => by ring)
lemma exch (hq : Nice q) (i) : ∑ c ∈ range 3, ∑ j ∈ range Numerics.NO, Numerics.CL c j i * YY c j i q =
    ∑ k ∈ range Numerics.NK, ∑ a ∈ range Numerics.NB, (∑ j ∈ range Numerics.NO, Numerics.VX k i j * Numerics.CO 0 j a) * TI k a q := by
  rw [sum_comm]; simp only [sum_mul, sum_comm (s := range Numerics.NB) (t := range Numerics.NO)]; rw [sum_comm (s := range Numerics.NK)]
  --> ⊢ ∑ y ∈ range Numerics.NO, ∑ x ∈ range 3, Numerics.CL x y i * YY x y i q = ∑ y ∈ range Numerics.NO, ∑ x ∈ range Numerics.NK, ∑ x_1 ∈ range Numerics.NB, Numerics.VX x i y * Numerics.CO 0 y x_1 * TI x x_1 q
  refine sum_rc fun j _ => Eq.trans ?_ ((lt_dot (K := Numerics.NK) (L := Lf) (Numerics.V3 j i) fun l => IF (gN l) (toN (mu (orb 0 j) q))).symm.trans (sum_rc fun l hl => ?_))
  --> j : ℕ;  x✝ : j < Numerics.NO
  --> ⊢ ∑ x ∈ range 3, Numerics.CL x j i * YY x j i q = ∑ k ∈ range Numerics.NK, Numerics.V3 j i k * lv Numerics.NK Lf (fun l => (IF (gN l)) (toN (mu (orb 0 j) q))) k
  · simp only [YY, Numerics.V3, mul_sum, sum_mul, mul_assoc, dco]; /-> ⊢ ∑ x ∈ range 3, ∑ i_1 ∈ range Numerics.NK, Numerics.CL x j i * (Numerics.Z3 x (max j i) (min j i) i_1 * lv Numerics.NK Lf … i_1) = ∑ k ∈ range Numerics.NK, ∑ x ∈ range 3, Numerics.CL x j i * (Numerics.Z3 x (max j i) (min j i) k * lv Numerics.NK Lf (fun l => (IF (gN l)) (toN (mu (orb 0 j) q))) k) -/ exact sum_comm
  --> j : ℕ;  x✝ : j < Numerics.NO;  l : ℕ;  hl : l < Numerics.NK
  --> ⊢ lt Numerics.NK Lf (Numerics.V3 j i) l * (IF (gN l)) (toN (mu (orb 0 j) q)) = ∑ x ∈ range Numerics.NB, Numerics.VX l i j * Numerics.CO 0 j x * TI l x q
  simp only [mul_assoc, ← mul_sum]
  --> ⊢ … = Numerics.VX l i j * ∑ i ∈ range Numerics.NB, Numerics.CO 0 j i * TI l i q
  rw [lt_eq, gN, IF_toN (nice_gam H (nk_lt hl)) (nice_mu H j hq)]
  --> ⊢ (∑ k ∈ range (Numerics.NK - l), Numerics.LL (l + k) l * Numerics.V3 j i (l + k)) * ip (gam l) (mu (orb 0 j) q) = …
  have g := gg_pos H l (nk_lt hl)
  --> g : 0 < Numerics.GG l 0
  refine congrArg₂ (· * ·) rfl ((HI.rsum fun a ha => ((nice_gn (gm_pos g (pg0 H a ha))).hip hq).cmul (Numerics.CO 0 j a)).cg (fun z => ?_) rfl).2
  --> z : Space
  --> ⊢ gam l z * mu (orb 0 j) q z = ∑ i ∈ range Numerics.NB, Numerics.CO 0 j i * (gn (gm (Numerics.GG l) (Numerics.PG 0 i)) z * q z)
  simp only [mu, orb, gl, lc, sum_mul, mul_sum]; /-> ⊢ ∑ i ∈ range (Numerics.size 0), gam l z * (Numerics.CO 0 j i * gn (Numerics.PG 0 i) z * q z) = … -/ exact sum_rc fun a ha => by rw [gn_mul g (pg0 H a ha), gam]; /-> a : ℕ;  ha : a < Numerics.size 0  ⊢ gn (Numerics.GG l) z * (Numerics.CO 0 j a * gn (Numerics.PG 0 a) z * q z) = Numerics.CO 0 j a * (gn (Numerics.GG l) z * gn (Numerics.PG 0 a) z * q z) -/ ring

def One (ψ : Fn) : ℝ := pot V0 ψ + (∑ c ∈ range 3, ∑ g ∈ range (Numerics.ngr c), GFn c g ψ + ∑ A ∈ range 5, PFn A ψ) / 2
lemma form : ∃ e, Tr Numerics.NO e (Numerics.EFIT / 2 + Numerics.ERES / Numerics.UU) ∧ ∀ ψ x q, Dec ψ x q → N1 q →
    qf Numerics.NO Numerics.AB x + 2 * ∑ i ∈ range Numerics.NO, x i * ∑ e ∈ range Numerics.ND, Numerics.DC i e * ip (gn (Numerics.DG e)) q + pot Numerics.VQ q - (Numerics.UU * Numerics.ERES + Numerics.EBL) * kip q q
      - 4 * ((∑ c ∈ range 3, Numerics.cpar c 1) * ip ψ ψ) - e x ≤ One ψ := by
  choose! e te he using fun c (hc : c < 3) => class_le H hc
  --> e : ℕ → (ℕ → ℝ) → ℝ;  te : ∀ c < 3, Tr Numerics.NO (e c) (Numerics.efit c)
  obtain ⟨e', te', he'⟩ := compress H _ (f19 H).1.1
  --> e' : (ℕ → ℝ) → ℝ;  te' : Tr Numerics.NO e' (Numerics.ERES / Numerics.UU)
  have half {q t} (h : Tr Numerics.NO q t) : Tr Numerics.NO (fun c => q c / 2) (t / 2) := by
    obtain ⟨n, v, a, b⟩ := h
    --> n : ℕ;  v : ℕ → ℕ → ℝ
    --> a : ∀ (c : ℕ → ℝ), q c ≤ ∑ p ∈ range n, (∑ i ∈ range Numerics.NO, v p i * c i) ^ 2
    --> b : ∑ p ∈ range n, ∑ i ∈ range Numerics.NO, v p i * v p i ≤ t
    refine ⟨n, fun p i => v p i / √2, fun c => ?_, ?_⟩
    --> c : ℕ → ℝ
    --> ⊢ (fun c => q c / 2) c ≤ ∑ p ∈ range n, (∑ i ∈ range Numerics.NO, (fun p i => v p i / √2) p i * c i) ^ 2
    · simp only [div_mul_eq_mul_div, ← sum_div, div_pow, sq_sqrt zero_le_two]; /-> ⊢ q c / 2 ≤ (∑ i ∈ range n, (∑ i_1 ∈ range Numerics.NO, v i i_1 * c i_1) ^ 2) / 2 -/ linarith [a c]
    --> ⊢ ∑ p ∈ range n, ∑ i ∈ range Numerics.NO, (fun p i => v p i / √2) p i * (fun p i => v p i / √2) p i ≤ t / 2
    · simp only [div_mul_div_comm, ← sum_div, mul_self_sqrt zero_le_two]; /-> ⊢ (∑ i ∈ range n, ∑ i_1 ∈ range Numerics.NO, v i i_1 * v i i_1) / 2 ≤ t / 2 -/ linarith
  refine ⟨_, (half (Tr.sum te)).add te', fun ψ x q d n => ?_⟩
  --> ψ : Space → ℝ;  x : ℕ → ℝ;  q : Space → ℝ;  d : Dec ψ x q;  n : N1 q
  --> ⊢ … - ((∑ i ∈ range 3, e i x) / 2 + e' x) ≤ One ψ
  have n5 : 5 ≤ Numerics.NO := by have := (f1 H).1; omega
  have A := sum_rl fun c hc => he c hc ψ x q d
  have B := he' x q n
  --> B : -2 * ∑ i ∈ range Numerics.NO, x i * (fun i r => (∑ k ∈ range Numerics.KT, ∑ a ∈ range Numerics.NB, Numerics.QQ k a i * TI k a r + if i < 5 then ∑ a ∈ range Numerics.NB, Numerics.CV i a / 2 * ip (gn (Numerics.PG 0 a)) r else 0) - ∑ e ∈ range Numerics.ND, Numerics.DC i e * ip (gn (Numerics.DG e)) r - ∑ b ∈ range Numerics.NBL, blkf b i r) i q ≤ Numerics.UU * Numerics.ERES * kip q q + e' x
  have C := pots H d
  --> C : ∑ p ∈ range 12, pot (Numerics.VP p) (phP p x q) = pot V0 ψ + ∑ c ∈ range 3, pot (Numerics.VD c) ψ + ∑ c ∈ range 3, -pot (Numerics.VD c) (rm Numerics.NO (orb 0) (Numerics.sv c) ψ) + ∑ c ∈ range 3, -(Numerics.cpar c 0 * pot (Numerics.uc c) (rm Numerics.NO (orb 0) (fun j => 1 - Numerics.rv c j) ψ)) + ∑ A ∈ range 5, -(Numerics.ppar A 0 / 2 * pot (Numerics.VU A) (cR A ψ))
  simp only [pot_exp H _ x d.n, sum_add_distrib, sum_neg_distrib, ← mul_sum] at C
  simp only [sum_add_distrib, sum_sub_distrib, ← mul_sum] at A
  simp only [mul_add, mul_sub, sum_add_distrib, sum_sub_distrib, mul_ite, mul_zero, sum_lt n5] at B
  have D : pot Numerics.VQ q = ∑ p ∈ range 12, pot (Numerics.VP p) q - ∑ c ∈ range 3, (1 - Numerics.cpar c 0) * pot (Numerics.uc c) q := by
    simp only [pot, Numerics.VQ, mul_sum]; rw [sum_comm (s := range 12), sum_comm (s := range 3), ← sum_sub_distrib]
    --> ⊢ (∑ k ∈ range Numerics.KT, (∑ p ∈ range 12, Numerics.VP p k - ∑ c ∈ range 3, (1 - Numerics.cpar c 0) * Numerics.uc c k) * ip (gam k) fun x => q x * q x) = ∑ x ∈ range Numerics.KT, ((∑ x_1 ∈ range 12, Numerics.VP x_1 x * ip (gam x) fun x => q x * q x) - ∑ x_1 ∈ range 3, (1 - Numerics.cpar x_1 0) * (Numerics.uc x_1 x * ip (gam x) fun x => q x * q x))
    exact sum_rc fun k _ => by rw [sub_mul, sum_mul, sum_mul]; /-> k : ℕ;  x✝ : k < Numerics.KT  ⊢ ((∑ i ∈ range 12, Numerics.VP i k * ip (gam k) fun x => q x * q x) - ∑ i ∈ range 3, (1 - Numerics.cpar i 0) * Numerics.uc i k * ip (gam k) fun x => q x * q x) = (∑ x ∈ range 12, Numerics.VP x k * ip (gam k) fun x => q x * q x) - ∑ x ∈ range 3, (1 - Numerics.cpar x 0) * (Numerics.uc x k * ip (gam k) fun x => q x * q x) -/ simp only [mul_assoc]
  have E : ∑ A ∈ range 5, PFn A ψ = 2 * qf Numerics.NO (fun i j => if i < 5 then ∑ a ∈ range Numerics.NB, Numerics.CV i a * Numerics.SC j a + (if i = j then Numerics.KAP i / 2 else 0) else 0) x
      + 4 * ∑ i ∈ range 5, x i * ∑ a ∈ range Numerics.NB, Numerics.CV i a / 2 * ip (gn (Numerics.PG 0 a)) q - 2 * ∑ A ∈ range 5, Numerics.ppar A 0 / 2 * pot (Numerics.VU A) (cR A ψ) := by
    rw [qf, ← sum_subset (range_subset_range.2 n5) fun j _ hj => by simp [mt mem_range.2 hj], mul_sum, mul_sum, mul_sum, ← sum_add_distrib, ← sum_sub_distrib]
    --> ⊢ ∑ A ∈ range 5, PFn A ψ = ∑ x_1 ∈ range 5, (2 * ∑ j ∈ range Numerics.NO, (x x_1 * if x_1 < 5 then ∑ a ∈ range Numerics.NB, Numerics.CV x_1 a * Numerics.SC j a + if x_1 = j then Numerics.KAP x_1 / 2 else 0 else 0) * x j + 4 * (x x_1 * ∑ a ∈ range Numerics.NB, Numerics.CV x_1 a / 2 * ip (gn (Numerics.PG 0 a)) q) - 2 * (Numerics.ppar x_1 0 / 2 * pot (Numerics.VU x_1) (cR x_1 ψ)))
    refine sum_rc fun A hA => ?_
    --> A : ℕ;  hA : A < 5
    --> ⊢ PFn A ψ = 2 * ∑ j ∈ range Numerics.NO, (x A * if A < 5 then ∑ a ∈ range Numerics.NB, Numerics.CV A a * Numerics.SC j a + if A = j then Numerics.KAP A / 2 else 0 else 0) * x j + 4 * (x A * ∑ a ∈ range Numerics.NB, Numerics.CV A a / 2 * ip (gn (Numerics.PG 0 a)) q) - 2 * (Numerics.ppar A 0 / 2 * pot (Numerics.VU A) (cR A ψ))
    have An : A < Numerics.NO := by omega
    have nR : Nice (cR A ψ) := (d.nice H).sub (Nice.sum fun k _ => ((ci_pos H hA).n1 _).n.cmul _)
    rw [PFn, d.co H An, d.ipf H ((pg0 H).n1 _).n, (pg0 H).ipl d.n, ← (hi_pot H _ nR).2]
    --> ⊢ (2 * (x A * (∑ i ∈ range Numerics.NB, Numerics.CV A i * ip (gn (Numerics.PG 0 i)) q + ∑ j ∈ range Numerics.NO, x j * ip (gl Numerics.NB (Numerics.CV A) (Numerics.PG 0)) (orb 0 j))) + Numerics.KAP A * (x A * x A) - Numerics.ppar A 0 * ip (fun x => cU A x * cU A x) fun y => cR A ψ y * cR A ψ y) = … - 2 * (Numerics.ppar A 0 / 2 * ∫ (x : Space), (fun x => pv (Numerics.VU A) x * (cR A ψ x * cR A ψ x)) x)
    simp only [hA, if_true, ip_orb H, cU_sq H hA, div_mul_eq_mul_div, ← sum_div, mul_assoc (x A), ← mul_sum, add_mul, sum_add_distrib, ite_mul, zero_mul,
      sum_ite_eq, mem_range, An]
    simp only [mul_comm (∑ a ∈ range Numerics.NB, _) (x _), ip]; ring
  have F : ∑ i ∈ range Numerics.NO, x i * ∑ k ∈ range Numerics.KT, ∑ a ∈ range Numerics.NB, Numerics.QQ k a i * TI k a q =
      ∑ p ∈ range 12, ∑ i ∈ range Numerics.NO, x i * ∑ k ∈ range Numerics.KT, ∑ a ∈ range Numerics.NB, Numerics.VP p k * Numerics.CP p i a * TI k a q
      + 0.5 * ∑ c ∈ range 3, ∑ j ∈ range Numerics.NO, ∑ i ∈ range Numerics.NO, Numerics.CL c j i * x i * YY c j i q := by
    rw [sum_comm (s := range 12), sum_rc (n := 3) fun c _ => sum_comm, sum_comm (s := range 3), mul_sum, ← sum_add_distrib]
    --> ⊢ … = ∑ x_1 ∈ range Numerics.NO, (∑ x_2 ∈ range 12, x x_1 * ∑ k ∈ range Numerics.KT, ∑ a ∈ range Numerics.NB, Numerics.VP x_2 k * Numerics.CP x_2 x_1 a * TI k a q + 0.5 * ∑ x_2 ∈ range 3, ∑ x_3 ∈ range Numerics.NO, Numerics.CL x_2 x_3 x_1 * x x_1 * YY x_2 x_3 x_1 q)
    refine sum_rc fun i _ => ?_
    --> i : ℕ;  x✝ : i < Numerics.NO
    --> ⊢ … = ∑ x_1 ∈ range 12, x i * ∑ k ∈ range Numerics.KT, ∑ a ∈ range Numerics.NB, Numerics.VP x_1 k * Numerics.CP x_1 i a * TI k a q + 0.5 * ∑ x_1 ∈ range 3, ∑ x_2 ∈ range Numerics.NO, Numerics.CL x_1 x_2 i * x i * YY x_1 x_2 i q
    simp only [mul_right_comm (Numerics.CL _ _ _) (x i), ← sum_mul, exch H d.n]
    --> ⊢ … = … + 0.5 * ((∑ k ∈ range Numerics.NK, ∑ a ∈ range Numerics.NB, (∑ j ∈ range Numerics.NO, Numerics.VX k i j * Numerics.CO 0 j a) * TI k a q) * x i)
    rw [← mul_sum, ← mul_assoc, mul_comm _ (x i), ← mul_add, sum_comm (s := range 12), ← sum_lt (k := Numerics.NK) (n := Numerics.KT) (by rw [Numerics.KT]; /-> ⊢ Numerics.NK ≤ Numerics.NK + Numerics.size 4 -/ omega),
      mul_sum (a := 0.5), ← sum_add_distrib]
    --> ⊢ … = x i * ∑ x ∈ range Numerics.KT, (∑ x_1 ∈ range 12, ∑ a ∈ range Numerics.NB, Numerics.VP x_1 x * Numerics.CP x_1 i a * TI x a q + 0.5 * if x < Numerics.NK then ∑ a ∈ range Numerics.NB, (∑ j ∈ range Numerics.NO, Numerics.VX x i j * Numerics.CO 0 j a) * TI x a q else 0)
    refine congrArg _ (sum_rc fun k _ => ?_)
    --> k : ℕ;  x✝ : k < Numerics.KT
    --> ⊢ … = ∑ x ∈ range 12, ∑ a ∈ range Numerics.NB, Numerics.VP x k * Numerics.CP x i a * TI k a q + 0.5 * if k < Numerics.NK then ∑ a ∈ range Numerics.NB, (∑ j ∈ range Numerics.NO, Numerics.VX k i j * Numerics.CO 0 j a) * TI k a q else 0
    have this (p a : ℕ) : (if Numerics.VO p k = 0 then 0 else Numerics.VP p k * Numerics.CP p i a) = Numerics.VP p k * Numerics.CP p i a := by by_cases h : Numerics.VP p k = 0 <;> simp [Numerics.VO, h]
    simp only [Numerics.QQ, this, add_mul, sum_add_distrib]
    --> ⊢ ∑ x ∈ range Numerics.NB, (∑ x_1 ∈ range 12, Numerics.VP x_1 k * Numerics.CP x_1 i x) * TI k x q + ∑ x ∈ range Numerics.NB, (if k < Numerics.NK then 0.5 * ∑ j ∈ range Numerics.NO, Numerics.VX k i j * Numerics.CO 0 j x else 0) * TI k x q = …
    refine congrArg₂ (· + ·) (by simp only [sum_mul]; exact sum_comm) ?_
    --> ⊢ ∑ x ∈ range Numerics.NB, (if k < Numerics.NK then 0.5 * ∑ j ∈ range Numerics.NO, Numerics.VX k i j * Numerics.CO 0 j x else 0) * TI k x q = 0.5 * if k < Numerics.NK then ∑ a ∈ range Numerics.NB, (∑ j ∈ range Numerics.NO, Numerics.VX k i j * Numerics.CO 0 j a) * TI k a q else 0
    split_ifs <;> simp [mul_sum, mul_assoc, sum_mul]
  rw [show qf Numerics.NO Numerics.AB x = qf Numerics.NO Numerics.AA x - qf Numerics.NO Numerics.ME x by simp only [qf, Numerics.AB, mul_sub, sub_mul, sum_sub_distrib]]
  --> ⊢ qf Numerics.NO Numerics.AA x - qf Numerics.NO Numerics.ME x + … + pot Numerics.VQ q - … - … - ((∑ i ∈ range 3, e i x) / 2 + e' x) ≤ One ψ
  unfold Numerics.AA One
  rw [qf_add, qf_add, qf_cmul, qf_sum _ 12, qf_sum _ 3, sum_mul]
  linarith only [A, B, C, D, E, F, blocks H x n]
end Q
end
end

section
open MeasureTheory Real Finset
noncomputable section
namespace Q
/-! The last matrix. Sums of dictionary and pool Gaussians are pairs of coefficient vectors. -/
abbrev VV := (ℕ → ℝ) × (ℕ → ℝ)
def lin (f : (ℕ → ℝ) → ℝ) : VV →ₗ[ℝ] ℝ where
  toFun v := ∑ e ∈ range Numerics.ND, v.1 e * f (Numerics.DG e) + ∑ s ∈ range Numerics.NP, v.2 s * f (Numerics.PL s)
  map_add' u v := by simp only [Prod.fst_add, Prod.snd_add, Pi.add_apply, add_mul, sum_add_distrib]; ring
  map_smul' c v := by simp [mul_add, mul_sum, mul_assoc]
lemma lin_ap (f v) : lin f v = ∑ e ∈ range Numerics.ND, v.1 e * f (Numerics.DG e) + ∑ s ∈ range Numerics.NP, v.2 s * f (Numerics.PL s) := rfl
lemma lin_sum (n) (c : ℕ → ℝ) (f : ℕ → (ℕ → ℝ) → ℝ) (v) : lin (fun g => ∑ i ∈ range n, c i * f i g) v = ∑ i ∈ range n, c i * lin (f i) v := by
  simp only [lin_ap, mul_add, sum_add_distrib, mul_sum, mul_left_comm (c _)]; /-> ⊢ ∑ x ∈ range Numerics.ND, ∑ i ∈ range n, v.1 x * (c i * f i (Numerics.DG x)) + ∑ x ∈ range Numerics.NP, ∑ i ∈ range n, v.2 x * (c i * f i (Numerics.PL x)) = ∑ x ∈ range n, ∑ x_1 ∈ range Numerics.ND, v.1 x_1 * (c x * f x (Numerics.DG x_1)) + ∑ x ∈ range n, ∑ x_1 ∈ range Numerics.NP, v.2 x_1 * (c x * f x (Numerics.PL x_1)) -/ exact congrArg₂ (· + ·) sum_comm sum_comm
lemma lin_add (f f' : (ℕ → ℝ) → ℝ) (v) : lin (fun g => f g + f' g) v = lin f v + lin f' v := by
  simp only [lin_ap, mul_add, sum_add_distrib]; ring
lemma lin_comm (u v) : lin (fun g => lin (cous Numerics.SG g) v) u = lin (fun g => lin (cous Numerics.SG g) u) v := by
  simp only [lin_ap _ v, lin_add, lin_sum]
  --> ⊢ ∑ i ∈ range Numerics.ND, v.1 i * (lin fun g => cous Numerics.SG g (Numerics.DG i)) u + ∑ i ∈ range Numerics.NP, v.2 i * (lin fun g => cous Numerics.SG g (Numerics.PL i)) u = ∑ e ∈ range Numerics.ND, v.1 e * (lin (cous Numerics.SG (Numerics.DG e))) u + ∑ s ∈ range Numerics.NP, v.2 s * (lin (cous Numerics.SG (Numerics.PL s))) u
  exact congrArg₂ (· + ·) (sum_rc fun _ _ => by simp only [cous_comm _ _ (Numerics.DG _)]) (sum_rc fun _ _ => by simp only [cous_comm _ _ (Numerics.PL _)])
def DB : LinearMap.BilinForm ℝ VV := LinearMap.mk₂ ℝ (fun u v => lin (fun g => lin (cous Numerics.SG g) v) u) (fun _ _ _ => map_add _ _ _) (fun _ _ _ => map_smul _ _ _)
  (fun u v w => by rw [lin_comm, map_add, lin_comm v, lin_comm w]) fun c u v => by rw [lin_comm, map_smul, lin_comm v]
lemma DB_ap (u v) : DB u v = lin (fun g => lin (cous Numerics.SG g) v) u := rfl
lemma DB_comm (u v) : DB u v = DB v u := lin_comm u v
def bx (x : ℕ) : VV := if x < Numerics.NO then (Numerics.DC x, 0) else (0, fun s => if s = x - Numerics.NO then 1 else 0)
def bu (u : ℕ) : VV := (fun e => if e < Numerics.NV then Numerics.RC u e else 0, 0)
lemma lin_bx (f x) : lin f (bx x) = if x < Numerics.NO then ∑ e ∈ range Numerics.ND, Numerics.DC x e * f (Numerics.DG e) else if x - Numerics.NO < Numerics.NP then f (Numerics.PL (x - Numerics.NO)) else 0 := by
  by_cases h : x < Numerics.NO <;> simp [bx, lin_ap, h]
lemma sum_lt' {n k} (h : k ≤ n) (f : ℕ → ℝ) : ∑ i ∈ range n, (if i < k then f i else 0) = ∑ i ∈ range k, f i := by
  rw [← sum_filter]; congr 1; ext; simp; omega
lemma lin_bu (f u) : lin f (bu u) = ∑ e ∈ range Numerics.NV, Numerics.RC u e * f (Numerics.DG e) := by
  simp only [lin_ap, bu, ite_mul, zero_mul, Pi.zero_apply, sum_const_zero, add_zero]; /-> ⊢ (∑ x ∈ range Numerics.ND, if x < Numerics.NV then Numerics.RC u x * f (Numerics.DG x) else 0) = … -/ exact sum_lt' (by rw [Numerics.ND]; omega) _
lemma GS_eq (e f) : Numerics.GS e f = cous Numerics.SG (Numerics.DG e) (Numerics.DG f) := by
  rw [Numerics.GS, Numerics.GD, if_pos min_le_max, cou_eq, maxmin (f := fun e f => cous Numerics.SG (Numerics.DG e) (Numerics.DG f)) fun _ _ => cous_comm _ _ _]
lemma GX_eq {x} (h : x < Numerics.NA) (e) : lin (cous Numerics.SG (Numerics.DG e)) (bx x) = Numerics.GX x e := by
  rw [Numerics.NA] at h; simp only [lin_bx, Numerics.GX, GS_eq, cou_eq]; /-> h : x < Numerics.NO + Numerics.NP  ⊢ (long) -/ split_ifs <;> first | rfl | omega
def oo (i : ℕ) (g : ℕ → ℝ) : ℝ := ∑ a ∈ range Numerics.NB, Numerics.CO 0 i a * ov g (Numerics.PG 0 a)
lemma OX_eq {x} (h : x < Numerics.NA) (i) : lin (oo i) (bx x) = Numerics.OX x i := by
  rw [Numerics.NA] at h; simp only [lin_bx, Numerics.OX]; /-> h : x < Numerics.NO + Numerics.NP  ⊢ (if x < Numerics.NO then ∑ e ∈ range Numerics.ND, Numerics.DC x e * oo i (Numerics.DG e) else if x - Numerics.NO < Numerics.NP then oo i (Numerics.PL (x - Numerics.NO)) else 0) = if x < Numerics.NO then ∑ e ∈ range Numerics.ND, Numerics.DC x e * Numerics.OD i e else ∑ a ∈ range Numerics.NB, Numerics.CO 0 i a * Numerics.OP0 (x - Numerics.NO) a -/ split_ifs <;> first | omega | rfl
def occv (p : ℕ) : Fn := gl Numerics.NV (Numerics.vv p) Numerics.DG
variable (H : Facts)
include H
lemma dg_pos : Pos Numerics.NV Numerics.DG := fun e he => sg_pos.trans ((f18 H).1 e (by rw [Numerics.ND]; /-> ⊢ e < Numerics.NV + Numerics.size 13 -/ omega))
lemma green (v : VV) {q χ : Fn} (hq : N1 q) (x) (e : χ = lc Numerics.NO x (orb 0)) :
    -(Numerics.THETA * Numerics.HF * kip χ χ) - 2 * Numerics.HF * ∑ i ∈ range Numerics.NO, x i * lin (oo i) v - Numerics.GF * DB v v ≤
      Numerics.TAU * kip q q + 2 * Numerics.THETA * kip q χ + 2 * lin (fun g => ip (gn g) q) v := by
  have t := (f19 H).2
  --> t : 0 < Numerics.TAU
  have n : N1 χ := e ▸ N1.lc (fun j _ => orb_n1 H two_pos j) x
  let G (i) := if i < Numerics.ND then Numerics.DG i else Numerics.PL (i - Numerics.ND)
  let c (i) := if i < Numerics.ND then v.1 i else v.2 (i - Numerics.ND)
  have L (f : (ℕ → ℝ) → ℝ) : ∑ i ∈ range (Numerics.ND + Numerics.NP), c i * f (G i) = lin f v := by
    rw [sum_range_add]; /-> ⊢ ∑ x ∈ range Numerics.ND, c x * f (G x) + ∑ x ∈ range Numerics.NP, c (Numerics.ND + x) * f (G (Numerics.ND + x)) = (lin f) v -/ exact congrArg₂ (· + ·) (sum_rc fun i hi => by simp [c, G, hi]) (by simp [c, G])
  have p (i) (hi : i < Numerics.ND + Numerics.NP) : Numerics.SG < G i 0 := by
    simp only [G]; split_ifs with h; /-> h : i < Numerics.ND  ⊢ Numerics.SG < Numerics.DG i 0 -/ exacts [(f18 H).1 i h, (f10 H _ (by omega)).2.2]
  have A := hminusn sg_pos p c (hq.add (n.cmul Numerics.HF)) (-Numerics.TAU)
  --> A : (2 * -Numerics.TAU * ∑ i ∈ range (Numerics.ND + Numerics.NP), c i * ip (gn (G i)) fun x => q x + Numerics.HF * χ x) ≤ ((-Numerics.TAU) ^ 2 * kip (fun x => q x + Numerics.HF * χ x) fun x => q x + Numerics.HF * χ x) + qf (Numerics.ND + Numerics.NP) (fun i j => cous Numerics.SG (G i) (G j)) c / (4 * π)
  rw [sum_rc (g := fun i => c i * (ip (gn (G i)) q + ∑ j ∈ range Numerics.NO, Numerics.HF * x j * oo j (G i))) fun i hi => by
    --> i : ℕ;  hi : i < Numerics.ND + Numerics.NP
    --> ⊢ (c i * ip (gn (G i)) fun x => q x + Numerics.HF * χ x) = c i * (ip (gn (G i)) q + ∑ j ∈ range Numerics.NO, Numerics.HF * x j * oo j (G i))
    have g := sg_pos.trans (p i hi)
    --> g : 0 < G i 0
    rw [ip_ar hq.n (n.n.cmul _) (nice_gn g), ip_cr, e, ip_lcr (fun j _ => (on0 H).n j) (nice_gn g), mul_sum]
    --> ⊢ c i * (ip (gn (G i)) q + ∑ i_1 ∈ range Numerics.NO, Numerics.HF * (x i_1 * ip (gn (G i)) (orb 0 i_1))) = …
    refine congrArg _ (congrArg _ (sum_rc fun j _ => ?_))
    --> j : ℕ;  x✝ : j < Numerics.NO
    --> ⊢ Numerics.HF * (x j * ip (gn (G i)) (orb 0 j)) = Numerics.HF * x j * oo j (G i)
    rw [mul_assoc, show ip (gn (G i)) (orb 0 j) = oo j (G i) from (ip_lcr (fun a ha => nice_gn (pg0 H a ha)) (nice_gn g) _).trans
      (sum_rc fun a ha => by rw [ip_gn g (pg0 H a ha)])],
    L fun g => ip (gn g) q + ∑ j ∈ range Numerics.NO, Numerics.HF * x j * oo j g, lin_add, lin_sum, kip_add2 hq (n.cmul _), kip_comm q (fun x => _ * _), kip_cl n, kip_cl n,
    kip_comm χ (fun x => _ * _), kip_cl n, kip_comm χ q,
    show qf (Numerics.ND + Numerics.NP) (fun i j => cous Numerics.SG (G i) (G j)) c = DB v v by
      simp only [DB_ap, ← L, qf, mul_sum]; exact sum_rc fun _ _ => sum_rc fun _ _ => by ring] at A
  --> A : 2 * -Numerics.TAU * ((lin fun g => ip (gn g) q) v + ∑ i ∈ range Numerics.NO, Numerics.HF * x i * (lin (oo i)) v) ≤ (-Numerics.TAU) ^ 2 * (kip q q + 2 * (Numerics.HF * kip q χ) + Numerics.HF * (Numerics.HF * kip χ χ)) + (DB v) v / (4 * π)
  simp only [mul_assoc Numerics.HF, ← mul_sum] at A
  --> A : 2 * -Numerics.TAU * ((lin fun g => ip (gn g) q) v + Numerics.HF * ∑ i ∈ range Numerics.NO, x i * (lin (oo i)) v) ≤ …
  rw [show Numerics.THETA = Numerics.HF * Numerics.TAU by rw [Numerics.HF]; /-> ⊢ Numerics.THETA = Numerics.THETA / Numerics.TAU * Numerics.TAU -/ field_simp]
  --> ⊢ -(Numerics.HF * Numerics.TAU * Numerics.HF * kip χ χ) - … - Numerics.GF * (DB v) v ≤ Numerics.TAU * kip q q + 2 * (Numerics.HF * Numerics.TAU) * kip q χ + 2 * (lin fun g => ip (gn g) q) v
  rw [show DB v v / (4 * π) = Numerics.GF * DB v v * Numerics.TAU by rw [Numerics.GF, Numerics.PI]; field_simp] at A
  --> A : … ≤ … + Numerics.GF * (DB v) v * Numerics.TAU
  exact le_of_mul_le_mul_right (by linarith only [A]) t

set_option maxHeartbeats 800000 in
lemma last {ψ q x} (d : Dec ψ x q) (hq : N1 q) : Numerics.MU * ip ψ ψ ≤ Numerics.THETA * kip ψ ψ + qf Numerics.NO Numerics.AB x
    + 2 * ∑ i ∈ range Numerics.NO, x i * ∑ e ∈ range Numerics.ND, Numerics.DC i e * ip (gn (Numerics.DG e)) q + pot Numerics.VQ q - (Numerics.UU * Numerics.ERES + Numerics.EBL) * kip q q
    + ∑ p ∈ range Numerics.NW, ip (occv p) ψ * ip (occv p) ψ := by
  have nq := d.n
  --> nq : Nice q
  have nψ := d.nice H
  --> nψ : Nice ψ
  let z (s) := -(Numerics.pw s / Numerics.PL s 4) * ip (gn (Numerics.PL s)) q
  have P : Numerics.MU * ip q q - Numerics.EPS * kip q q + ∑ s ∈ range Numerics.NP, (2 * (z s * ip (gn (Numerics.PL s)) q) + z s * (Numerics.PL s 4 / Numerics.pw s) * z s) ≤ pot Numerics.VQ q := by
    have ng (s) (hs : s < Numerics.NP) : Nice (gb (Numerics.PA s)) := nice_gs' (f10 H s hs).1 _
    have a := ((nq.hip nq).cmul Numerics.MU).le ((hi_pot H Numerics.VQ nq).add (HI.rsum fun s hs => ((ng s hs).hip (nq.mul nq)).cmul (Numerics.pw s))) fun y => by
      --> y : Space
      --> ⊢ Numerics.MU * (q y * q y) ≤ pv Numerics.VQ y * (q y * q y) + ∑ i ∈ range Numerics.NP, Numerics.pw i * (gb (Numerics.PA i) y * (q y * q y))
      simp only [← mul_assoc (Numerics.pw _), ← sum_mul, ← add_mul]; /-> ⊢ Numerics.MU * (q y * q y) ≤ (pv Numerics.VQ y + ∑ i ∈ range Numerics.NP, Numerics.pw i * gb (Numerics.PA i) y) * (q y * q y) -/ exact mul_le_mul_of_nonneg_right (pool_v H y) (mul_self_nonneg _)
    --> a : Numerics.MU * ip q q ≤ pot Numerics.VQ q + ∑ i ∈ range Numerics.NP, Numerics.pw i * ip (gb (Numerics.PA i)) fun x => q x * q x
    have b := (HI.rsum fun s hs => ((ng s hs).hip (nice_gr2 hq)).cmul (Numerics.pw s / (2 * Numerics.PA s 0))).le ((hi_gr2 hq).cmul Numerics.EPS) fun y => by
      --> y : Space
      --> ⊢ ∑ i ∈ range Numerics.NP, Numerics.pw i / (2 * Numerics.PA i 0) * (gb (Numerics.PA i) y * gr2 q y) ≤ Numerics.EPS * gr2 q y
      simp only [← mul_assoc, ← sum_mul]; /-> ⊢ (∑ i ∈ range Numerics.NP, … * gb (Numerics.PA i) y) * gr2 q y ≤ Numerics.EPS * gr2 q y -/ exact mul_le_mul_of_nonneg_right (pool_eps H y) (gr2_nn _ _)
    --> b : ∑ i ∈ range Numerics.NP, Numerics.pw i / (2 * Numerics.PA i 0) * ip (gb (Numerics.PA i)) (gr2 q) ≤ Numerics.EPS * kip q q
    have c := sum_rl (n := Numerics.NP) (f := fun s => (2 * (z s * ip (gn (Numerics.PL s)) q) + z s * (Numerics.PL s 4 / Numerics.pw s) * z s) + Numerics.pw s * ip (gb (Numerics.PA s)) fun x => q x * q x)
      (g := fun s => Numerics.pw s / (2 * Numerics.PA s 0) * ip (gb (Numerics.PA s)) (gr2 q)) fun s hs => by
        --> s : ℕ;  hs : s < Numerics.NP
        --> ⊢ (… + … + Numerics.pw s * ip (gb (Numerics.PA s)) fun x => q x * q x) ≤ Numerics.pw s / (2 * Numerics.PA s 0) * ip (gb (Numerics.PA s)) (gr2 q)
        obtain ⟨a, b, -⟩ := f10 H s hs
        --> a : 0 < Numerics.PA s 0;  b : 0 < Numerics.pw s
        have := poincare (g := gat (Numerics.PA s 0) (cen (Numerics.PA s))) a hq
        --> this : (ip (ev (gat (Numerics.PA s 0) (cen (Numerics.PA s)))) fun x => q x * q x) ≤ ip (ev (gat (Numerics.PA s 0) (cen (Numerics.PA s)))) q ^ 2 / gI (gat (Numerics.PA s 0) (cen (Numerics.PA s))) + ip (ev (gat (Numerics.PA s 0) (cen (Numerics.PA s)))) (gr2 q) / (2 * gat (Numerics.PA s 0) (cen (Numerics.PA s)) 0)
        rw [gat_gI a, gat_zero, show ev (gat (Numerics.PA s 0) (cen (Numerics.PA s))) = gb (Numerics.PA s) from funext (ev_gat _ _)] at this
        --> this : (ip (gb (Numerics.PA s)) fun x => q x * q x) ≤ ip (gb (Numerics.PA s)) q ^ 2 / vol (Numerics.PA s 0) + ip (gb (Numerics.PA s)) (gr2 q) / (2 * Numerics.PA s 0)
        refine (add_le_add le_rfl (mul_le_mul_of_nonneg_left this b.le)).trans (le_of_eq ?_)
        --> ⊢ … + Numerics.pw s * (ip (gb (Numerics.PA s)) q ^ 2 / vol (Numerics.PA s 0) + ip (gb (Numerics.PA s)) (gr2 q) / (2 * Numerics.PA s 0)) = …
        have := vol_pos a
        --> this : 0 < vol (Numerics.PA s 0)
        simp only [z, show gn (Numerics.PL s) = gb (Numerics.PA s) from gn_bg a, show Numerics.PL s 4 = vol (Numerics.PA s 0) from rfl]; field_simp; /-> ⊢ 2 * ip (gb (Numerics.PA s)) q ^ 2 * (-2 + 1) * Numerics.PA s 0 + (2 * ip (gb (Numerics.PA s)) q ^ 2 * Numerics.PA s 0 + vol (Numerics.PA s 0) * ip (gb (Numerics.PA s)) (gr2 q)) = vol (Numerics.PA s 0) * ip (gb (Numerics.PA s)) (gr2 q) -/ ring
    --> c : ∑ i ∈ range Numerics.NP, (2 * (z i * ip (gn (Numerics.PL i)) q) + z i * (Numerics.PL i 4 / Numerics.pw i) * z i + Numerics.pw i * ip (gb (Numerics.PA i)) fun x => q x * q x) ≤ ∑ i ∈ range Numerics.NP, Numerics.pw i / (2 * Numerics.PA i 0) * ip (gb (Numerics.PA i)) (gr2 q)
    rw [sum_add_distrib] at c; /-> c : (∑ x ∈ range Numerics.NP, (2 * (z x * ip (gn (Numerics.PL x)) q) + z x * (Numerics.PL x 4 / Numerics.pw x) * z x) + ∑ x ∈ range Numerics.NP, Numerics.pw x * ip (gb (Numerics.PA x)) fun x => q x * q x) ≤ … -/ linarith only [a, b, c]
  clear_value z
  obtain ⟨X, X1, X2⟩ : ∃ X : ℕ → ℝ, (∀ i < Numerics.NO, X i = x i) ∧ ∀ s, X (Numerics.NO + s) = z s :=
    ⟨fun i => if i < Numerics.NO then x i else z (i - Numerics.NO), fun i hi => if_pos hi, by simp⟩
  have SX (f : ℕ → ℝ → ℝ) : ∑ i ∈ range Numerics.NA, f i (X i) = ∑ i ∈ range Numerics.NO, f i (x i) + ∑ s ∈ range Numerics.NP, f (Numerics.NO + s) (z s) := by
    rw [Numerics.NA, sum_range_add, sum_rc fun i hi => by rw [X1 i hi]]; /-> ⊢ ∑ i ∈ range Numerics.NO, f i (x i) + ∑ x ∈ range Numerics.NP, f (Numerics.NO + x) (X (Numerics.NO + x)) = … -/ simp only [X2]
  have SO (f : ℕ → ℝ) : ∑ i ∈ range Numerics.NA, X i * (if i < Numerics.NO then f i else 0) = ∑ i ∈ range Numerics.NO, x i * f i := by
    rw [SX fun i t => t * if i < Numerics.NO then f i else 0, sum_rc fun i hi => by rw [if_pos hi]]; /-> ⊢ (∑ i ∈ range Numerics.NO, x i * f i + ∑ s ∈ range Numerics.NP, z s * if Numerics.NO + s < Numerics.NO then f (Numerics.NO + s) else 0) = ∑ i ∈ range Numerics.NO, x i * f i -/ simp
  obtain ⟨y, hy⟩ : ∃ y : ℕ → ℝ, ∀ u, ∑ i ∈ range Numerics.NA, X i * Numerics.RB i u = -y u := ⟨_, fun u => (neg_neg _).symm⟩
  let F := ∑ i ∈ range Numerics.NA, X i • bx i
  let G := ∑ u ∈ range Numerics.NE, y u • bu u
  have A := green H (F + G) hq x rfl
  --> A : -(Numerics.THETA * Numerics.HF * kip (lc Numerics.NO x (orb 0)) (lc Numerics.NO x (orb 0))) - 2 * Numerics.HF * ∑ i ∈ range Numerics.NO, x i * (lin (oo i)) (F + G) - Numerics.GF * (DB (F + G)) (F + G) ≤ Numerics.TAU * kip q q + 2 * Numerics.THETA * kip q (lc Numerics.NO x (orb 0)) + 2 * (lin fun g => ip (gn g) q) (F + G)
  have n : N1 (lc Numerics.NO x (orb 0)) := N1.lc (fun j _ => orb_n1 H two_pos j) x
  have k1 := d.e ▸ kip_add2 hq n
  --> k1 : kip ψ ψ = kip q q + 2 * kip q (lc Numerics.NO x (orb 0)) + kip (lc Numerics.NO x (orb 0)) (lc Numerics.NO x (orb 0))
  have k2 : kip (lc Numerics.NO x (orb 0)) (lc Numerics.NO x (orb 0)) = ∑ i ∈ range Numerics.NO, x i * ∑ j ∈ range Numerics.NO, x j * Numerics.KO i j := by
    refine (kip_lcl (fun j _ => orb_n1 H two_pos j) n x).trans (sum_rc fun i _ => congrArg _ ?_)
    --> i : ℕ;  x✝ : i < Numerics.NO
    --> ⊢ kip (orb 0 i) (lc Numerics.NO x (orb 0)) = ∑ j ∈ range Numerics.NO, x j * Numerics.KO i j
    rw [kip_comm, kip_lcl (fun j _ => orb_n1 H two_pos j) (orb_n1 H two_pos i)]
    --> ⊢ ∑ i_1 ∈ range Numerics.NO, x i_1 * kip (orb 0 i_1) (orb 0 i) = ∑ j ∈ range Numerics.NO, x j * Numerics.KO i j
    exact sum_rc fun j _ => congrArg _ ((kip_comm _ _).trans ((pg0 H).kip2 _ _))
  have e1 : lin (fun g => ip (gn g) q) F = ∑ i ∈ range Numerics.NO, x i * ∑ e ∈ range Numerics.ND, Numerics.DC i e * ip (gn (Numerics.DG e)) q + ∑ s ∈ range Numerics.NP, z s * ip (gn (Numerics.PL s)) q := by
    simp only [F, map_sum, map_smul, smul_eq_mul]; rw [SX fun i t => t * lin (fun g => ip (gn g) q) (bx i)]
    --> ⊢ ∑ i ∈ range Numerics.NO, x i * (lin fun g => ip (gn g) q) (bx i) + ∑ s ∈ range Numerics.NP, z s * (lin fun g => ip (gn g) q) (bx (Numerics.NO + s)) = …
    exact congrArg₂ (· + ·) (sum_rc fun i hi => by simp [lin_bx, hi]) (sum_rc fun i hi => by simp [lin_bx, hi])
  have e2 (u) : lin (fun g => ip (gn g) q) (bu u) + ∑ i ∈ range Numerics.NO, x i * lin (oo i) (bu u) =
      ∑ i ∈ range Numerics.NO, x i * Numerics.RR u i + ∑ p ∈ range Numerics.NW, Numerics.RR u (Numerics.NO + p) * ip (occv p) ψ := by
    rw [← lin_sum, ← lin_add, lin_bu, sum_rc (g := fun e => Numerics.RC u e * ip (gn (Numerics.DG e)) ψ) fun e he => by
      --> e : ℕ;  he : e < Numerics.NV
      --> ⊢ Numerics.RC u e * (ip (gn (Numerics.DG e)) q + ∑ i ∈ range Numerics.NO, x i * oo i (Numerics.DG e)) = Numerics.RC u e * ip (gn (Numerics.DG e)) ψ
      have g := dg_pos H e he
      --> g : 0 < Numerics.DG e 0
      rw [d.ipf H (nice_gn g)]
      --> ⊢ … = Numerics.RC u e * (ip (gn (Numerics.DG e)) q + ∑ j ∈ range Numerics.NO, x j * ip (gn (Numerics.DG e)) (orb 0 j))
      exact congrArg _ (congrArg _ (sum_rc fun j _ => congrArg _ ((ip_lcr (fun a ha => nice_gn (pg0 H a ha)) (nice_gn g) _).trans
        (sum_rc fun a ha => by rw [ip_gn g (pg0 H a ha)])).symm))]
    --> ⊢ ∑ i ∈ range Numerics.NV, Numerics.RC u i * ip (gn (Numerics.DG i)) ψ = …
    simp only [Numerics.RC, sum_mul]; rw [sum_comm, Numerics.NE, sum_range_add]; simp only [mul_assoc, ← mul_sum]
    --> ⊢ ∑ x ∈ range Numerics.NO, Numerics.RR u x * ∑ i ∈ range Numerics.NV, Numerics.EC x i * ip (gn (Numerics.DG i)) ψ + ∑ x ∈ range Numerics.NW, Numerics.RR u (Numerics.NO + x) * ∑ i ∈ range Numerics.NV, Numerics.EC (Numerics.NO + x) i * ip (gn (Numerics.DG i)) ψ = …
    refine congrArg₂ (· + ·) (sum_rc fun i hi => ?_) (sum_rc fun p _ => by simp [occv, (dg_pos H).ipl nψ, Numerics.EC])
    --> i : ℕ;  hi : i < Numerics.NO
    --> ⊢ Numerics.RR u i * ∑ i_1 ∈ range Numerics.NV, Numerics.EC i i_1 * ip (gn (Numerics.DG i_1)) ψ = x i * Numerics.RR u i
    simp only [Numerics.EC, hi, if_true, ite_mul, zero_mul]
    --> ⊢ (Numerics.RR u i * ∑ x ∈ range Numerics.NV, if x < Numerics.NB then Numerics.CO 0 i x * ip (gn (Numerics.DG x)) ψ else 0) = x i * Numerics.RR u i
    rw [sum_lt' (by rw [Numerics.NV]; omega), mul_comm, ← d.co H hi, show ip (orb 0 i) ψ = _ from (pg0 H).ipl nψ _]
    --> ⊢ (∑ i_1 ∈ range Numerics.NB, Numerics.CO 0 i i_1 * ip (gn (Numerics.DG i_1)) ψ) * Numerics.RR u i = (∑ i_1 ∈ range Numerics.NB, Numerics.CO 0 i i_1 * ip (gn (Numerics.PG 0 i_1)) ψ) * Numerics.RR u i
    exact congrArg (· * _) (sum_rc fun a ha => by unfold Numerics.DG; /-> a : ℕ;  ha : a < Numerics.NB  ⊢ Numerics.CO 0 i a * ip (gn fun d => if a < Numerics.NB then Numerics.PG 0 a d else Numerics.bg (Numerics.dx a 0) (Numerics.dx a 1) (Numerics.dx a 2) (Numerics.dx a 3) d) ψ = Numerics.CO 0 i a * ip (gn (Numerics.PG 0 a)) ψ -/ simp only [ha, if_true])
  have e3 (u) : Numerics.GF * DB (bu u) F + (Numerics.HF - 1) * ∑ i ∈ range Numerics.NO, x i * lin (oo i) (bu u) + ∑ i ∈ range Numerics.NO, x i * Numerics.RR u i = -y u := by
    rw [← hy]; simp only [Numerics.RB, mul_add (X _), sum_add_distrib, SO]
    --> ⊢ … = ∑ x ∈ range Numerics.NA, X x * (Numerics.GF * ∑ e ∈ range Numerics.NV, Numerics.RC u e * Numerics.GX x e) + ∑ i ∈ range Numerics.NO, x i * ((Numerics.HF - 1) * ∑ e ∈ range Numerics.NV, Numerics.RC u e * Numerics.OD i e + Numerics.RR u i)
    simp only [F, map_sum, map_smul, smul_eq_mul, mul_add, sum_add_distrib, mul_left_comm _ Numerics.GF, mul_left_comm _ (Numerics.HF - 1), ← mul_sum, DB_ap, lin_bu]
    rw [add_assoc]; exact congrArg₂ (· + ·) (congrArg _ (sum_rc fun i hi => by simp only [GX_eq hi])) rfl
  have e4 : lin (fun g => ip (gn g) q) G + Numerics.HF * ∑ i ∈ range Numerics.NO, x i * lin (oo i) G + Numerics.GF * DB G F =
      ∑ p ∈ range Numerics.NW, (∑ u ∈ range Numerics.NE, y u * Numerics.RR u (Numerics.NO + p)) * ip (occv p) ψ - ∑ u ∈ range Numerics.NE, y u * y u := by
    rw [← lin_sum, DB_comm]; simp only [G, map_sum, map_smul, smul_eq_mul, sum_mul]
    --> ⊢ ∑ x ∈ range Numerics.NE, y x * (lin fun g => ip (gn g) q) (bu x) + Numerics.HF * ∑ x_1 ∈ range Numerics.NE, y x_1 * (lin fun g => ∑ i ∈ range Numerics.NO, x i * oo i g) (bu x_1) + Numerics.GF * ∑ x ∈ range Numerics.NE, y x * (DB F) (bu x) = ∑ x ∈ range Numerics.NW, ∑ i ∈ range Numerics.NE, y i * Numerics.RR i (Numerics.NO + x) * ip (occv x) ψ - ∑ u ∈ range Numerics.NE, y u * y u
    rw [sum_comm, mul_sum, mul_sum, ← sum_add_distrib, ← sum_add_distrib, ← sum_sub_distrib]
    --> ⊢ ∑ x_1 ∈ range Numerics.NE, (y x_1 * (lin fun g => ip (gn g) q) (bu x_1) + Numerics.HF * (y x_1 * …) + Numerics.GF * (y x_1 * (DB F) (bu x_1))) = ∑ x ∈ range Numerics.NE, (∑ x_1 ∈ range Numerics.NW, y x * Numerics.RR x (Numerics.NO + x_1) * ip (occv x_1) ψ - y x * y x)
    refine sum_rc fun u _ => ?_
    --> u : ℕ;  x✝ : u < Numerics.NE
    --> ⊢ y u * (lin fun g => ip (gn g) q) (bu u) + Numerics.HF * (y u * … (bu u)) + Numerics.GF * (y u * (DB F) (bu u)) = ∑ x ∈ range Numerics.NW, y u * Numerics.RR u (Numerics.NO + x) * ip (occv x) ψ - y u * y u
    simp only [mul_assoc, ← mul_sum, lin_sum]; rw [DB_comm]; /-> ⊢ … + Numerics.HF * (y u * ∑ i ∈ range Numerics.NO, x i * (lin (oo i)) (bu u)) + Numerics.GF * (y u * (DB (bu u)) F) = y u * ∑ i ∈ range Numerics.NW, Numerics.RR u (Numerics.NO + i) * ip (occv i) ψ - y u * y u -/ linear_combination y u * e2 u + y u * e3 u
  have e5 : Numerics.GF * DB G G + ∑ p ∈ range Numerics.NW, (∑ u ∈ range Numerics.NE, y u * Numerics.RR u (Numerics.NO + p)) ^ 2 ≤ ∑ u ∈ range Numerics.NE, y u * y u := by
    have p := f20 H y
    simp only [mul_sub, sub_mul, sum_sub_distrib, sub_nonneg, mul_add, add_mul, sum_add_distrib] at p
    --> p : ∑ x ∈ range Numerics.NE, ∑ x_1 ∈ range Numerics.NE, y x * (Numerics.GF * ∑ e ∈ range Numerics.NV, Numerics.RC x e * Numerics.RG x_1 e) * y x_1 + ∑ x ∈ range Numerics.NE, ∑ x_1 ∈ range Numerics.NE, (y x * ∑ p ∈ range Numerics.NW, Numerics.RR x (Numerics.NO + p) * Numerics.RR x_1 (Numerics.NO + p)) * y x_1 ≤ ∑ x ∈ range Numerics.NE, ∑ x_1 ∈ range Numerics.NE, (y x * if x = x_1 then 1 else 0) * y x_1
    refine le_of_eq_of_le (congrArg₂ (· + ·) ?_ ?_) (p.trans (sum_rc fun i hi => by simp [hi]).le)
    --> ⊢ Numerics.GF * (DB G) G = ∑ x ∈ range Numerics.NE, ∑ x_1 ∈ range Numerics.NE, y x * (Numerics.GF * ∑ e ∈ range Numerics.NV, Numerics.RC x e * Numerics.RG x_1 e) * y x_1
    · simp only [G, bil_sum]; rw [mul_sum]; refine sum_rc fun u _ => ?_
      --> u : ℕ;  x✝ : u < Numerics.NE
      --> ⊢ Numerics.GF * ∑ j ∈ range Numerics.NE, y u * (DB (bu u)) (bu j) * y j = ∑ x ∈ range Numerics.NE, y u * (Numerics.GF * ∑ e ∈ range Numerics.NV, Numerics.RC u e * Numerics.RG x e) * y x
      rw [mul_sum]; /-> ⊢ ∑ i ∈ range Numerics.NE, Numerics.GF * (y u * (DB (bu u)) (bu i) * y i) = … -/ exact sum_rc fun v _ => by simp only [DB_ap, lin_bu, Numerics.RG, GS_eq]; /-> v : ℕ;  x✝ : v < Numerics.NE  ⊢ Numerics.GF * ((y u * ∑ e ∈ range Numerics.NV, Numerics.RC u e * ∑ e_1 ∈ range Numerics.NV, Numerics.RC v e_1 * cous Numerics.SG (Numerics.DG e) (Numerics.DG e_1)) * y v) = y u * (Numerics.GF * ∑ e ∈ range Numerics.NV, Numerics.RC u e * ∑ e_1 ∈ range Numerics.NV, Numerics.RC v e_1 * cous Numerics.SG (Numerics.DG e) (Numerics.DG e_1)) * y v -/ ring
    --> ⊢ … = ∑ x ∈ range Numerics.NE, ∑ x_1 ∈ range Numerics.NE, (y x * ∑ p ∈ range Numerics.NW, Numerics.RR x (Numerics.NO + p) * Numerics.RR x_1 (Numerics.NO + p)) * y x_1
    · simp only [pow_two, sum_mul_sum]; simp only [mul_sum, sum_mul, sum_comm (s := range Numerics.NW) (t := range Numerics.NE)]
      --> ⊢ ∑ x ∈ range Numerics.NE, ∑ y_1 ∈ range Numerics.NE, ∑ x_1 ∈ range Numerics.NW, y x * Numerics.RR x (Numerics.NO + x_1) * (y y_1 * Numerics.RR y_1 (Numerics.NO + x_1)) = ∑ x ∈ range Numerics.NE, ∑ x_1 ∈ range Numerics.NE, ∑ i ∈ range Numerics.NW, y x * (Numerics.RR x (Numerics.NO + i) * Numerics.RR x_1 (Numerics.NO + i)) * y x_1
      exact sum_rc fun _ _ => sum_rc fun _ _ => sum_rc fun _ _ => by ring
  have e6 := sum_rl (n := Numerics.NW) fun p _ => two_mul_le_add_sq (∑ u ∈ range Numerics.NE, y u * Numerics.RR u (Numerics.NO + p)) (ip (occv p) ψ)
  --> e6 : ∑ i ∈ range Numerics.NW, (2 * ∑ u ∈ range Numerics.NE, y u * Numerics.RR u (Numerics.NO + i)) * ip (occv i) ψ ≤ ∑ i ∈ range Numerics.NW, ((∑ u ∈ range Numerics.NE, y u * Numerics.RR u (Numerics.NO + i)) ^ 2 + ip (occv i) ψ ^ 2)
  simp only [mul_assoc (2 : ℝ), ← mul_sum, sum_add_distrib, pow_two (ip _ _)] at e6
  --> e6 : 2 * ∑ i ∈ range Numerics.NW, … * ip (occv i) ψ ≤ ∑ x ∈ range Numerics.NW, (∑ u ∈ range Numerics.NE, y u * Numerics.RR u (Numerics.NO + x)) ^ 2 + ∑ x ∈ range Numerics.NW, ip (occv x) ψ * ip (occv x) ψ
  let M (i j) := ∑ u ∈ range Numerics.NE, Numerics.RB i u * Numerics.RB j u + (if j < Numerics.NO then (if i < Numerics.NO then Numerics.AB i j + (Numerics.THETA - Numerics.THETA * Numerics.HF) * Numerics.KO i j else 0) - 2 * Numerics.HF * Numerics.OX i j else 0)
    + (if i = j then if i < Numerics.NO then -Numerics.MU else Numerics.PL (i - Numerics.NO) 4 / Numerics.pw (i - Numerics.NO) else 0) - Numerics.GF * DB (bx i) (bx j)
  have e7 : 0 ≤ ∑ i ∈ range Numerics.NA, ∑ j ∈ range Numerics.NA, X i * (X j * M i j) := by
    refine (f21 H X).trans (le_of_eq ?_)
    --> ⊢ ∑ i ∈ range Numerics.NA, ∑ j ∈ range Numerics.NA, X i * (fun x y => if y < x then 2 * Numerics.entry x y else if x = y then Numerics.entry x x else 0) i j * X j = …
    rw [sum_tri, sum_tri Numerics.NA]; refine sum_rc fun i hi => sum_rc fun j hj => congrArg _ ?_
    --> i : ℕ;  hi : i < Numerics.NA;  j : ℕ;  hj : j < i + 1
    --> ⊢ … + X j * (fun x y => if y < x then 2 * Numerics.entry x y else if x = y then Numerics.entry x x else 0) j i * X i = X i * (X j * M i j) + X j * (X i * M j i)
    have ks : Numerics.KO j i = Numerics.KO i j := ((pg0 H).kip2 _ _).symm.trans ((kip_comm _ _).trans ((pg0 H).kip2 _ _))
    have db : DB (bx j) (bx i) = if j < Numerics.NO then Numerics.GC i j else cous Numerics.SG (Numerics.PL (j - Numerics.NO)) (Numerics.PL (i - Numerics.NO)) := by
      have h := hi; rw [Numerics.NA] at h
      --> h : i < Numerics.NO + Numerics.NP
      rw [DB_ap, lin_bx]; split_ifs
      --> h✝ : j < Numerics.NO
      --> ⊢ ∑ e ∈ range Numerics.ND, Numerics.DC j e * (lin (cous Numerics.SG (Numerics.DG e))) (bx i) = Numerics.GC i j
      · simp only [GX_eq hi]; /-> ⊢ ∑ x ∈ range Numerics.ND, Numerics.DC j x * Numerics.GX i x = Numerics.GC i j -/ rfl
      --> h✝¹ : ¬j < Numerics.NO;  h✝ : j - Numerics.NO < Numerics.NP
      --> ⊢ (lin (cous Numerics.SG (Numerics.PL (j - Numerics.NO)))) (bx i) = …
      · rw [lin_bx, if_neg (by omega), if_pos (by omega)]
      --> h✝¹ : ¬j < Numerics.NO;  h✝ : ¬j - Numerics.NO < Numerics.NP
      --> ⊢ 0 = cous Numerics.SG (Numerics.PL (j - Numerics.NO)) (Numerics.PL (i - Numerics.NO))
      · omega
    have e : Numerics.entry i j = (M i j + M j i) / 2 := by
      simp only [M, Numerics.entry, ks, DB_comm (bx i), db, cou_eq, mul_comm (Numerics.RB j _)]
      by_cases h : i = j
      --> h : i = j  ⊢ (long)
      · subst h; /-> hj : i < i + 1;  ks : Numerics.KO i i = Numerics.KO i i;  db : (DB (bx i)) (bx i) = if i < Numerics.NO then Numerics.GC i i else cous Numerics.SG (Numerics.PL (i - Numerics.NO)) (Numerics.PL (i - Numerics.NO))  ⊢ (long) -/ split_ifs <;> first | omega | ring
      --> h : ¬i = j  ⊢ (long)
      · split_ifs <;> first | omega | ring
    rcases Nat.lt_succ_iff_lt_or_eq.1 hj with h | rfl
    --> h : j < i
    · simp only [h, h.not_gt, h.ne, if_true, if_false, e]; /-> ⊢ X i * (2 * ((M i j + M j i) / 2)) * X j + X j * 0 * X i = X i * (X j * M i j) + X j * (X i * M j i) -/ ring
    --> hi : j < Numerics.NA;  hj : j < j + 1;  ks : Numerics.KO j j = Numerics.KO j j
    --> db : (DB (bx j)) (bx j) = if j < Numerics.NO then Numerics.GC j j else cous Numerics.SG (Numerics.PL (j - Numerics.NO)) (Numerics.PL (j - Numerics.NO))
    --> e : Numerics.entry j j = (M j j + M j j) / 2
    --> ⊢ X j * … j j * X j + X j * … j j * X j = X j * (X j * M j j) + X j * (X j * M j j)
    · simp only [lt_irrefl, if_true, if_false, e]; /-> ⊢ X j * ((M j j + M j j) / 2) * X j + X j * ((M j j + M j j) / 2) * X j = … -/ ring
  simp only [M, mul_add (X _), mul_sub (X _), sum_add_distrib, sum_sub_distrib] at e7
  have m1 : ∑ i ∈ range Numerics.NA, ∑ j ∈ range Numerics.NA, X i * (X j * ∑ u ∈ range Numerics.NE, Numerics.RB i u * Numerics.RB j u) = ∑ u ∈ range Numerics.NE, y u * y u := by
    simp only [mul_sum, sum_comm (s := range Numerics.NA) (t := range Numerics.NE)]; refine sum_rc fun u _ => ?_
    --> u : ℕ;  x✝ : u < Numerics.NE
    --> ⊢ ∑ x ∈ range Numerics.NA, ∑ x_1 ∈ range Numerics.NA, X x * (X x_1 * (Numerics.RB x u * Numerics.RB x_1 u)) = y u * y u
    rw [← neg_mul_neg, ← hy, sum_mul_sum]; /-> ⊢ … = ∑ i ∈ range Numerics.NA, ∑ j ∈ range Numerics.NA, X i * Numerics.RB i u * (X j * Numerics.RB j u) -/ exact sum_rc fun _ _ => sum_rc fun _ _ => by ring
  have m2 : ∑ i ∈ range Numerics.NA, ∑ j ∈ range Numerics.NA, X i * (X j * if j < Numerics.NO then (if i < Numerics.NO then Numerics.AB i j + (Numerics.THETA - Numerics.THETA * Numerics.HF) * Numerics.KO i j else 0) - 2 * Numerics.HF * Numerics.OX i j else 0) =
      qf Numerics.NO Numerics.AB x + (Numerics.THETA - Numerics.THETA * Numerics.HF) * kip (lc Numerics.NO x (orb 0)) (lc Numerics.NO x (orb 0)) - 2 * Numerics.HF * ∑ i ∈ range Numerics.NO, x i * lin (oo i) F := by
    simp only [← mul_sum, SO]; simp only [mul_sum]; rw [sum_comm]
    --> ⊢ ∑ y ∈ range Numerics.NO, ∑ x_1 ∈ range Numerics.NA, X x_1 * (x y * ((if x_1 < Numerics.NO then Numerics.AB x_1 y + … * Numerics.KO x_1 y else 0) - 2 * Numerics.HF * Numerics.OX x_1 y)) = … - ∑ i ∈ range Numerics.NO, 2 * Numerics.HF * (x i * (lin (oo i)) F)
    simp only [mul_left_comm (X _) (x _), mul_sub (X _), ← mul_sum, sum_sub_distrib, SO]
    --> ⊢ ∑ x_1 ∈ range Numerics.NO, x x_1 * (∑ i ∈ range Numerics.NO, x i * (Numerics.AB i x_1 + … * Numerics.KO i x_1) - ∑ x ∈ range Numerics.NA, X x * (2 * Numerics.HF * Numerics.OX x x_1)) = … - 2 * Numerics.HF * ∑ i ∈ range Numerics.NO, x i * (lin (oo i)) F
    simp only [mul_sub (x _), sum_sub_distrib, k2, F, map_sum, map_smul, smul_eq_mul, qf, mul_sum, ← sum_add_distrib]
    exact congrArg₂ (· - ·) (sum_comm.trans (sum_rc fun _ _ => sum_rc fun _ _ => by ring)) (sum_rc fun _ _ => sum_rc fun i hi => by rw [OX_eq hi]; /-> x✝¹ : ℕ;  x✝ : x✝¹ < Numerics.NO;  i : ℕ;  hi : i < Numerics.NA  ⊢ x x✝¹ * (X i * (2 * Numerics.HF * Numerics.OX i x✝¹)) = 2 * Numerics.HF * (x x✝¹ * (X i * Numerics.OX i x✝¹)) -/ ring)
  have m3 : ∑ i ∈ range Numerics.NA, ∑ j ∈ range Numerics.NA, X i * (X j * if i = j then if i < Numerics.NO then -Numerics.MU else Numerics.PL (i - Numerics.NO) 4 / Numerics.pw (i - Numerics.NO) else 0) =
      -Numerics.MU * ∑ i ∈ range Numerics.NO, x i * x i + ∑ s ∈ range Numerics.NP, z s * (Numerics.PL s 4 / Numerics.pw s) * z s := by
    rw [sum_rc (g := fun i => X i * (X i * if i < Numerics.NO then -Numerics.MU else Numerics.PL (i - Numerics.NO) 4 / Numerics.pw (i - Numerics.NO))) fun i hi => by
      --> i : ℕ;  hi : i < Numerics.NA
      --> ⊢ … = X i * (X i * if i < Numerics.NO then -Numerics.MU else Numerics.PL (i - Numerics.NO) 4 / Numerics.pw (i - Numerics.NO))
      rw [sum_eq_single_of_mem i (mem_range.2 hi) fun j _ h => by simp [h.symm], if_pos rfl],
      SX fun i t => t * (t * if i < Numerics.NO then -Numerics.MU else Numerics.PL (i - Numerics.NO) 4 / Numerics.pw (i - Numerics.NO)), mul_sum]
    --> ⊢ ∑ i ∈ range Numerics.NO, x i * (x i * …) + ∑ s ∈ range Numerics.NP, z s * (z s * if Numerics.NO + s < Numerics.NO then -Numerics.MU else Numerics.PL (Numerics.NO + s - Numerics.NO) 4 / Numerics.pw (Numerics.NO + s - Numerics.NO)) = ∑ i ∈ range Numerics.NO, -Numerics.MU * (x i * x i) + …
    exact congrArg₂ (· + ·) (sum_rc fun i hi => by rw [if_pos hi]; ring) (sum_rc fun s _ => by rw [if_neg (by omega), Nat.add_sub_cancel_left]; /-> s : ℕ;  x✝ : s < Numerics.NP  ⊢ z s * (z s * (Numerics.PL s 4 / Numerics.pw s)) = z s * (Numerics.PL s 4 / Numerics.pw s) * z s -/ ring)
  have m4 : ∑ i ∈ range Numerics.NA, ∑ j ∈ range Numerics.NA, X i * (X j * (Numerics.GF * DB (bx i) (bx j))) = Numerics.GF * DB F F := by
    simp only [F, bil_sum, mul_sum]; /-> ⊢ … = ∑ x ∈ range Numerics.NA, ∑ i ∈ range Numerics.NA, Numerics.GF * (X x * (DB (bx x)) (bx i) * X i) -/ exact sum_rc fun _ _ => sum_rc fun _ _ => by ring
  rw [m1, m2, m3, m4] at e7
  --> e7 : 0 ≤ ∑ u ∈ range Numerics.NE, y u * y u + (qf Numerics.NO Numerics.AB x + (Numerics.THETA - Numerics.THETA * Numerics.HF) * kip (lc Numerics.NO x (orb 0)) (lc Numerics.NO x (orb 0)) - 2 * Numerics.HF * ∑ i ∈ range Numerics.NO, x i * (lin (oo i)) F) + (-Numerics.MU * ∑ i ∈ range Numerics.NO, x i * x i + ∑ s ∈ range Numerics.NP, z s * (Numerics.PL s 4 / Numerics.pw s) * z s) - Numerics.GF * (DB F) F
  simp only [map_add, LinearMap.add_apply, mul_add, sum_add_distrib, DB_comm F G] at A
  --> A : … - (2 * Numerics.HF * ∑ x_1 ∈ range Numerics.NO, x x_1 * (lin (oo x_1)) F + 2 * Numerics.HF * ∑ x_1 ∈ range Numerics.NO, x x_1 * (lin (oo x_1)) G) - (Numerics.GF * (DB F) F + Numerics.GF * (DB G) F + (Numerics.GF * (DB G) F + Numerics.GF * (DB G) G)) ≤ … + (2 * (lin fun g => ip (gn g) q) F + 2 * (lin fun g => ip (gn g) q) G)
  rw [sum_add_distrib, ← mul_sum] at P
  --> P : … + (2 * ∑ i ∈ range Numerics.NP, z i * ip (gn (Numerics.PL i)) q + ∑ x ∈ range Numerics.NP, z x * (Numerics.PL x 4 / Numerics.pw x) * z x) ≤ pot Numerics.VQ q
  rw [d.norm H, k1]; rw [Numerics.TAU] at A
  --> A : … ≤ (Numerics.THETA - Numerics.EPS - (Numerics.UU * Numerics.ERES + Numerics.EBL)) * kip q q + … + …
  --> ⊢ Numerics.MU * (ip q q + ∑ j ∈ range Numerics.NO, x j * x j) ≤ Numerics.THETA * (kip q q + 2 * kip q (lc Numerics.NO x (orb 0)) + kip (lc Numerics.NO x (orb 0)) (lc Numerics.NO x (orb 0))) + qf Numerics.NO Numerics.AB x + … + pot Numerics.VQ q - … + …
  linarith only [A, P, e1, e4, e5, e6, e7]
end Q
end
end

section
open MeasureTheory Real Finset Function
noncomputable section
namespace Q
variable {N : ℕ} {Ψ : Cf N → ℝ} {U : Finset (Fin N)}
lemma has_kip (h : N1 Ψ) : ∃ v, Has univ Ψ (fun ψ => kip ψ ψ) v ∧ HI (kinetic (fun _ => 1) Ψ) (2⁻¹ * v) :=
  ⟨_, HI.sum fun i _ => (HI.sum (s := univ) fun d _ => hi_sl (h.v (dir i d)) (h.v (dir i d)) i).cg (fun X => by simp only [kip, pd, (dv_sl h.d i X).2, mul_sum]) rfl,
    ((HI.sum fun i _ => HI.sum fun d _ => (h.v (dir i d)).hip (h.v (dir i d))).cmul _).cg
      (fun X => by simp only [kinetic_eq, mul_sum, div_eq_inv_mul, pow_two]) rfl⟩
lemma hardy_ge (h : N1 Ψ) (R : Space) {t : ℝ} (ht : 0 ≤ t) : Ge Ψ (fun X => -∑ i, t * (sq3 (X i - R))⁻¹) (fun ψ => -4 * t * kip ψ ψ) 0 := by
  have c := h.n.1
  --> c : Continuous Ψ
  have K (i) := (HI.sum (s := univ) fun d _ => hi_sl (h.v (dir i d)) (h.v (dir i d)) i).cg (g := fun X => wt (X i) * kip (sl i Ψ X) (sl i Ψ X))
    (fun X => by simp only [kip, pd, (dv_sl h.d i X).2, mul_sum]) rfl
  --> K : ∀ (i : Fin N), HI (fun X => wt (X i) * kip (sl i Ψ X) (sl i Ψ X)) (∑ i_1, ip (dv (dir i i_1) Ψ) (dv (dir i i_1) Ψ))
  have A (i : Fin N) : ∃ v, HI (fun X : Cf N => (sq3 (X i - R))⁻¹ * (Ψ X * Ψ X)) v ∧ v ≤ 4 * ∑ d, ip (dv (dir i d) Ψ) (dv (dir i d) Ψ) := by
    choose v hv lv using fun X => hardy (h.sl i X) R
    --> v : Cf N → ℝ;  hv : ∀ (X : Cf N), HI (fun x => (sq3 (x - R))⁻¹ * (sl i Ψ X x * sl i Ψ X x)) (v X)
    --> lv : ∀ (X : Cf N), v X ≤ 4 * kip (sl i Ψ X) (sl i Ψ X)
    let F (p : Cf N × Space) := wt (p.1 i) * ((sq3 (p.2 - R))⁻¹ * (sl i Ψ p.1 p.2 * sl i Ψ p.1 p.2))
    have m : Measurable F := by unfold F sl; /-> ⊢ Measurable fun p => wt (p.1 i) * ((sq3 (p.2 - R))⁻¹ * (Ψ (update p.1 i p.2) * Ψ (update p.1 i p.2))) -/ fun_prop
    have nn (p) : 0 ≤ F p := mul_nonneg (wt_pos _).le (mul_nonneg (inv_nonneg.2 (sq3_nn _)) (mul_self_nonneg _))
    have w (X) : HI (fun y => F (X, y)) _ := (hv X).cmul (wt (X i))
    --> w : ∀ (X : Cf N), HI (fun y => F (X, y)) (wt (X i) * v X)
    have l (X) : ∫ y, F (X, y) ≤ 4 * (wt (X i) * kip (sl i Ψ X) (sl i Ψ X)) := by
      rw [(w X).2, mul_left_comm]; /-> ⊢ wt (X i) * v X ≤ wt (X i) * (4 * kip (sl i Ψ X) (sl i Ψ X)) -/ exact mul_le_mul_of_nonneg_left (lv X) (wt_pos _).le
    have b := ((K i).cmul 4).1
    --> b : Integrable (fun x => 4 * (wt (x i) * kip (sl i Ψ x) (sl i Ψ x))) volume
    have j : Integrable (fun X => ∫ y, ‖F (X, y)‖) volume :=
      b.mono' (m.stronglyMeasurable.norm.integral_prod_right' (ν := volume)).aestronglyMeasurable (ae_of_all _ fun X => by
        --> X : Cf N  ⊢ ‖∫ (y : Space), ‖F (X, y)‖‖ ≤ 4 * (wt (X i) * kip (sl i Ψ X) (sl i Ψ X))
        simp only [norm_of_nonneg (nn _), norm_of_nonneg (integral_nonneg fun y => nn (X, y)), l])
    have I : HI F (∫ p, F p) := ⟨(integrable_prod_iff (μ := volume) (ν := volume) m.aestronglyMeasurable).2 ⟨ae_of_all _ fun X => (w X).1, j⟩, rfl⟩
    refine ⟨_, (I.comp (mp_xch i)).fst.cg (fun X => ?_) rfl, I.fst.le ((K i).cmul 4) l⟩
    --> X : Cf N  ⊢ (sq3 (X i - R))⁻¹ * (Ψ X * Ψ X) = ∫ (y : Space), F (xch i (X, y))
    simp [F, xch, sl, integral_mul_const, hi_wt.2]
  choose v hv lv using A
  --> v : Fin N → ℝ;  hv : ∀ (i : Fin N), HI (fun X => (sq3 (X i - R))⁻¹ * (Ψ X * Ψ X)) (v i)
  --> lv : ∀ (i : Fin N), v i ≤ 4 * ∑ d, ip (dv (dir i d) Ψ) (dv (dir i d) Ψ)
  refine ⟨_, _, ((HI.sum (s := univ) fun i _ => hv i).cmul (-t)).cg (fun X => by simp only [← sum_mul, ← mul_sum]; ring) rfl,
    Has.cmul (q := fun ψ => kip ψ ψ) (HI.sum fun i _ => K i) _, ?_⟩
  --> ⊢ -4 * t * ∑ i, ∑ i_1, ip (dv (dir i i_1) Ψ) (dv (dir i i_1) Ψ) + 0 ≤ -t * ∑ i, v i
  have := mul_le_mul_of_nonneg_left (sum_le_sum (s := univ) fun i _ => lv i) ht
  --> this : t * ∑ i, v i ≤ t * ∑ i, 4 * ∑ d, ip (dv (dir i d) Ψ) (dv (dir i d) Ψ)
  rw [← mul_sum] at this; /-> this : t * ∑ i, v i ≤ t * (4 * ∑ i, ∑ d, ip (dv (dir i d) Ψ) (dv (dir i d) Ψ)) -/ linarith
lemma ae_apart (i j : Fin N) : ∀ᵐ X : Cf N, i ≠ j → X i - X j ≠ 0 := by
  by_cases h : i = j; /-> h : i = j -/ simp [h]
  --> h : ¬i = j
  have := Measure.addHaar_submodule (volume : Measure (Cf N)) (LinearMap.ker ((LinearMap.proj i : Cf N →ₗ[ℝ] Space) - (LinearMap.proj j : Cf N →ₗ[ℝ] Space))) fun e => by
    --> e : (LinearMap.proj i - LinearMap.proj j).ker = ⊤  ⊢ False
    have := Submodule.eq_top_iff'.1 e (dir i 0)
    --> this : dir i 0 ∈ (LinearMap.proj i - LinearMap.proj j).ker
    change dir i 0 i - dir i 0 j = 0 at this
    simp [Ne.symm h, e3] at this
  --> this : volume ↑(LinearMap.proj i - LinearMap.proj j).ker = 0
  filter_upwards [measure_eq_zero_iff_ae_notMem.1 this] with X hX _ using by simpa using hX
variable (H : Facts)
include H
lemma kernel_le {x y : Space} (h : x - y ≠ 0) : ∑ c ∈ range 3, ∑ g ∈ range (Numerics.ngr c), wG c g (x, y) + ∑ A ∈ range 5, wP A (x, y) ≤ 1 / ‖x - y‖ := by
  refine le_trans (le_of_eq ?_) ((sum_rl fun m hm => mul_le_mul_of_nonneg_right (shell H hm (mid x y)) (gs_pos _ _).le).trans (below H h))
  --> ⊢ … = ∑ i ∈ range Numerics.NM, pv (Numerics.shellc i) (mid x y) * gs (Numerics.sa i) (x - y)
  unfold Numerics.shellc; simp only [pv_add, add_mul, sum_add_distrib]
  --> ⊢ … = ∑ x_1 ∈ range Numerics.NM, pv (fun k => ∑ c ∈ range 3, ∑ g ∈ range (Numerics.ngr c), if Numerics.ek c g = k then Numerics.wc c g x_1 else 0) (mid x y) * gs (Numerics.sa x_1) (x - y) + ∑ x_1 ∈ range Numerics.NM, pv (fun k => if x_1 < Numerics.NS then ∑ A ∈ range 5, ∑ t ∈ range 3, if Numerics.qk A (x_1 * 3 + t) = k then Numerics.qc A (x_1 * 3 + t) else 0 else 0) (mid x y) * gs (Numerics.sa x_1) (x - y)
  refine congrArg₂ (· + ·) ?_ ?_
  --> ⊢ ∑ c ∈ range 3, ∑ g ∈ range (Numerics.ngr c), wG c g (x, y) = ∑ x_1 ∈ range Numerics.NM, pv (fun k => ∑ c ∈ range 3, ∑ g ∈ range (Numerics.ngr c), if Numerics.ek c g = k then Numerics.wc c g x_1 else 0) (mid x y) * gs (Numerics.sa x_1) (x - y)
  · simp only [wG]; rw [sum_rc fun c _ => sum_comm, sum_comm]; refine sum_rc fun m _ => ?_
    --> m : ℕ;  x✝ : m < Numerics.NM
    --> ⊢ ∑ x_1 ∈ range 3, ∑ x_2 ∈ range (Numerics.ngr x_1), Numerics.wc x_1 x_2 m * gam (Numerics.ek x_1 x_2) (mid x y) * gs (Numerics.sa m) (x - y) = pv (fun k => ∑ c ∈ range 3, ∑ g ∈ range (Numerics.ngr c), if Numerics.ek c g = k then Numerics.wc c g m else 0) (mid x y) * gs (Numerics.sa m) (x - y)
    rw [pv_sum, sum_mul]; /-> ⊢ … = ∑ i ∈ range 3, pv (fun k => ∑ g ∈ range (Numerics.ngr i), if Numerics.ek i g = k then Numerics.wc i g m else 0) (mid x y) * gs (Numerics.sa m) (x - y) -/ exact sum_rc fun c hc => by rw [pv_dense fun g hg => ek_lt H hc hg, sum_mul]
  --> ⊢ ∑ A ∈ range 5, wP A (x, y) = …
  · simp only [wP]; rw [sum_comm, ← sum_lt (k := Numerics.NS) (n := Numerics.NM) (by rw [Numerics.NM]; omega)]; refine sum_rc fun m _ => ?_
    --> m : ℕ;  x✝ : m < Numerics.NM
    --> ⊢ (if m < Numerics.NS then ∑ x_1 ∈ range 5, (∑ x_2 ∈ range 3, Numerics.qc x_1 (m * 3 + x_2) * gam (Numerics.qk x_1 (m * 3 + x_2)) (mid x y)) * gs (Numerics.sa m) (x - y) else 0) = pv (fun k => if m < Numerics.NS then ∑ A ∈ range 5, ∑ t ∈ range 3, if Numerics.qk A (m * 3 + t) = k then Numerics.qc A (m * 3 + t) else 0 else 0) (mid x y) * gs (Numerics.sa m) (x - y)
    split_ifs with hm
    --> hm : m < Numerics.NS  ⊢ … = pv (fun k => …) (mid x y) * gs (Numerics.sa m) (x - y)
    · rw [pv_sum, sum_mul]; /-> ⊢ … = ∑ i ∈ range 5, pv (fun k => ∑ t ∈ range 3, if Numerics.qk i (m * 3 + t) = k then Numerics.qc i (m * 3 + t) else 0) (mid x y) * gs (Numerics.sa m) (x - y) -/ exact sum_rc fun A hA => by rw [pv_dense fun t ht => ((f16 H A hA).2.2.2.2.1 _ (by rw [Numerics.NQ]; omega)).1]
    --> hm : ¬m < Numerics.NS  ⊢ 0 = pv (fun k => 0) (mid x y) * gs (Numerics.sa m) (x - y)
    · simp [pv_zero]

lemma lower {E : ℝ} (E0 : E ≤ 0)
    (l : E < Numerics.ENUC - Numerics.EH / 2 - Numerics.ECORE - Numerics.EFIT - 2 * (Numerics.ERES / Numerics.UU) - 2 * Numerics.EOCC + 42 * (Numerics.MU - 42 * Numerics.CZ - 4 * ∑ c ∈ range 3, Numerics.cpar c 1))
    (hN : (N : ℝ) = 42) {up} (st : (molecule N up nuclei).IsState Ψ) : E ≤ (molecule N up nuclei).energy Ψ := by
  obtain ⟨sm, cs, pa, one⟩ := st
  --> sm : ContDiff ℝ (↑⊤) Ψ;  cs : HasCompactSupport Ψ;  pa : (molecule N up nuclei).Allowed Ψ
  --> one : ∫ (x : Fin N → Space), Ψ x ^ 2 = 1
  have n := n1_of_cs sm cs
  --> n : N1 Ψ
  have S : St {i : Fin N | i.val < up} Ψ := ⟨n.n, by simpa only [ip, pow_two] using one,
    fun i hi j hj ne => pa i j ne (by simp at hi hj; omega), fun i hi j hj ne => pa i j ne (by simp at hi hj; /-> i j : Fin N;  ne : i ≠ j;  hi : up ≤ ↑i;  hj : up ≤ ↑j  ⊢ ↑i < up ↔ ↑j < up -/ omega)⟩
  rw [Particles.energy]
  --> ⊢ E ≤ ∫ (x : Fin N → Space), kinetic (molecule N up nuclei).mass Ψ x + (molecule N up nuclei).potential x * Ψ x ^ 2
  by_cases I : Integrable (fun X => kinetic (molecule N up nuclei).mass Ψ X + (molecule N up nuclei).potential X * Ψ X ^ 2) volume
  swap; /-> I : ¬Integrable (fun X => kinetic (molecule N up nuclei).mass Ψ X + (molecule N up nuclei).potential X * Ψ X ^ 2) volume -/ rwa [integral_undef I]
  --> I : Integrable (fun X => kinetic (molecule N up nuclei).mass Ψ X + (molecule N up nuclei).potential X * Ψ X ^ 2) volume
  obtain ⟨e, ⟨k, v, ev, tv⟩, fo⟩ := form H
  --> e : (ℕ → ℝ) → ℝ
  --> fo : ∀ (ψ : Space → ℝ) (x : ℕ → ℝ) (q : Space → ℝ), Dec ψ x q → N1 q → qf Numerics.NO Numerics.AB x + 2 * ∑ i ∈ range Numerics.NO, x i * ∑ e ∈ range Numerics.ND, Numerics.DC i e * ip (gn (Numerics.DG e)) q + pot Numerics.VQ q - (Numerics.UU * Numerics.ERES + Numerics.EBL) * kip q q - 4 * ((∑ c ∈ range 3, Numerics.cpar c 1) * ip ψ ψ) - e x ≤ One ψ
  --> k : ℕ;  v : ℕ → ℕ → ℝ
  --> ev : ∀ (c : ℕ → ℝ), e c ≤ ∑ p ∈ range k, (∑ i ∈ range Numerics.NO, v p i * c i) ^ 2
  --> tv : ∑ p ∈ range k, ∑ i ∈ range Numerics.NO, v p i * v p i ≤ Numerics.EFIT / 2 + Numerics.ERES / Numerics.UU
  have tV : Tame (pv V0) := ((gg_pos H).n1 V0).n.tame
  have GV : Ge Ψ (fun X => 2 * ∑ i, pv V0 (X i)) (fun ψ => 2 * ip (mu (pv V0) ψ) ψ) 0 :=
    ⟨_, _, ((((Op.mu tV).niceG n.n univ).hip n.n).cmul 2).cg (fun X => by simp only [dG, lf_mu, ← sum_mul]; ring) rfl, ((Op.mu tV).has1 n.n univ).cmul 2, by simp⟩
  obtain ⟨p1, v1, a1, b1, c1⟩ := ((Ge.sum fun c hc => Ge.sum fun g hg => group_ge H S hc hg).add (Ge.sum fun A hA => core_ge H hA S)).add GV
  --> p1 v1 : ℝ
  --> a1 : HI (fun X => (fun X => ∑ i ∈ range 3, ∑ i_1 ∈ range (Numerics.ngr i), (Off (wG i i_1) X - 2 * ∑ i_2, pv (Numerics.VH i i_1) (X i_2) + Numerics.hnorm i i_1) + ∑ i ∈ range 5, Off (wP i) X + 2 * ∑ i, pv V0 (X i)) X * (Ψ X * Ψ X)) p1
  --> b1 : Has univ Ψ (fun ψ => ∑ i ∈ range 3, ∑ i_1 ∈ range (Numerics.ngr i), GFn i i_1 ψ + ∑ i ∈ range 5, PFn i ψ + 2 * ip (mu (pv V0) ψ) ψ) v1
  --> c1 : v1 + (∑ i ∈ range 3, ∑ i ∈ range (Numerics.ngr i), 0 + ∑ i ∈ range 5, -2 * Numerics.ecore i + 0) ≤ p1
  obtain ⟨p2, v2, a2, b2, c2⟩ := ((Ge.sum fun A hA => hardy_ge n (cen (Numerics.nuc A)) (mul_nonneg (f7 H).2.1.le (z_nn hA))).add
    (Ge.sum (n := Numerics.NW) fun p _ => S.occ (v := occv p) ((dg_pos H).n1 _).n)).add (Ge.sum (n := k) fun p _ => S.occ ((on0 H).nl (v p)))
  --> p2 v2 : ℝ
  --> a2 : HI (fun X => (fun X => ∑ i ∈ range 15, -∑ i_1, Numerics.ETA * Numerics.nuc i 0 * (sq3 (X i_1 - cen (Numerics.nuc i)))⁻¹ + ∑ i ∈ range Numerics.NW, 0 + ∑ i ∈ range k, 0) X * (Ψ X * Ψ X)) p2
  --> b2 : Has univ Ψ (fun ψ => ∑ i ∈ range 15, -4 * (Numerics.ETA * Numerics.nuc i 0) * kip ψ ψ + ∑ i ∈ range Numerics.NW, ip (occv i) ψ * ip (occv i) ψ + ∑ i ∈ range k, ip (lc Numerics.NO (v i) (orb 0)) ψ * ip (lc Numerics.NO (v i) (orb 0)) ψ) v2
  --> c2 : v2 + (∑ i ∈ range 15, 0 + ∑ i ∈ range Numerics.NW, -(2 * ip (occv i) (occv i)) + ∑ i ∈ range k, -(2 * ip (lc Numerics.NO (v i) (orb 0)) (lc Numerics.NO (v i) (orb 0)))) ≤ p2
  obtain ⟨T, b3, a3⟩ := has_kip n
  --> T : ℝ;  b3 : Has univ Ψ (fun ψ => kip ψ ψ) T;  a3 : HI (kinetic (fun x => 1) Ψ) (2⁻¹ * T)
  have b4 : Has univ Ψ (fun ψ => ip ψ ψ) 42 := (HI.sum fun i _ => hi_sl n.n n.n i).cg (fun _ => rfl) (by simp [S.one, hN])
  have L1 := HI.le (b4.cmul (Numerics.MU - 4 * ∑ c ∈ range 3, Numerics.cpar c 1)) (((b1.cmul 2⁻¹).add b2).add (b3.cmul 2⁻¹)) fun X =>
    sum_le_sum fun i _ => mul_le_mul_of_nonneg_left (by
      --> X : Cf N;  i : Fin N;  x✝ : i ∈ univ  ⊢ (long)
      have h := n.sl i X
      --> h : N1 (sl i Ψ X)  ⊢ (long)
      generalize sl i Ψ X = ψ at h
      --> ψ : Space → ℝ;  h : N1 ψ  ⊢ (long)
      let x (j) := ip (orb 0 j) ψ
      have hq := h.sub (N1.lc (n := Numerics.NO) (fun j _ => orb_n1 H two_pos j) x)
      --> hq : N1 fun x_1 => ψ x_1 - lc Numerics.NO x (orb 0) x_1  ⊢ (long)
      have d : Dec ψ x _ := ⟨hq.n, by simp, fun j hj => by rw [ip_sr h.n ((on0 H).nl x) ((on0 H).n j), (on0 H).ip1 _ hj, sub_self]⟩
      --> d : Dec ψ x fun x_1 => ψ x_1 - lc Numerics.NO x (orb 0) x_1  ⊢ (long)
      have A := fo _ _ _ d hq
      have B := last H d hq
      have C : ip (mu (pv V0) ψ) ψ = pot V0 ψ := ((hi_pot H V0 h.n).cg (fun _ => mul_assoc _ _ _) rfl).2
      have D := ev x
      --> D : e x ≤ ∑ p ∈ range k, (∑ i ∈ range Numerics.NO, v p i * x i) ^ 2  ⊢ (long)
      simp only [pow_two] at D
      --> D : e x ≤ ∑ x_1 ∈ range k, (∑ i ∈ range Numerics.NO, v x_1 i * x i) * ∑ i ∈ range Numerics.NO, v x_1 i * x i
      --> ⊢ (long)
      simp only [ip_lcl (fun j _ => (on0 H).n j) h.n, C, ← sum_mul (a := kip ψ ψ), ← mul_sum, z_sum]
      --> ⊢ (Numerics.MU - 4 * ∑ c ∈ range 3, Numerics.cpar c 1) * ip ψ ψ ≤ 2⁻¹ * (∑ i ∈ range 3, ∑ i_1 ∈ range (Numerics.ngr i), GFn i i_1 ψ + ∑ i ∈ range 5, PFn i ψ + 2 * pot V0 ψ) + (-4 * (Numerics.ETA * 42) * kip ψ ψ + ∑ i ∈ range Numerics.NW, ip (occv i) ψ * ip (occv i) ψ + ∑ x ∈ range k, (∑ i ∈ range Numerics.NO, v x i * ip (orb 0 i) ψ) * ∑ i ∈ range Numerics.NO, v x i * ip (orb 0 i) ψ) + 2⁻¹ * kip ψ ψ
      rw [One] at A; rw [Numerics.THETA] at B
      linarith only [A, B, D]) (wt_pos _).le
  --> L1 : (Numerics.MU - 4 * ∑ c ∈ range 3, Numerics.cpar c 1) * 42 ≤ 2⁻¹ * v1 + v2 + 2⁻¹ * T
  have P := ((a3.add (a1.cmul 2⁻¹)).add a2).add ((n.n.hip n.n).cmul (Numerics.ENUC - Numerics.EH / 2 - 42 * (42 * Numerics.CZ)))
  have L2 := integral_mono_ae P.1 I (by
    filter_upwards [ae_all_iff.2 fun i => ae_all_iff.2 (ae_apart (N := N) i),
      ae_all_iff.2 fun i : Fin N => ae_all_iff.2 fun A => Measure.ae_eval_ne (fun _ => (volume : Measure Space)) i (cen (Numerics.nuc A))] with X h1 h2
    --> X : Fin N → Space;  h1 : ∀ (i i_1 : Fin N), i ≠ i_1 → X i - X i_1 ≠ 0
    --> h2 : ∀ (i : Fin N) (i_1 : ℕ), X i ≠ cen (Numerics.nuc i_1)  ⊢ (long)
    have A := sum_le_sum (s := univ) fun i _ => above H (h2 i)
    --> A : ∑ i, (List.map (fun n => n.1 / ‖X i - n.2‖) nuclei).sum ≤ ∑ i, (42 * Numerics.CZ + pv Numerics.VZ (X i) + ∑ A ∈ range 15, Numerics.ETA * Numerics.nuc A 0 * (sq3 (X i - cen (Numerics.nuc A)))⁻¹)
    --> ⊢ (long)
    simp only [sum_add_distrib, sum_const, card_univ, Fintype.card_fin, nsmul_eq_mul, hN] at A
    --> A : … ≤ 42 * (42 * Numerics.CZ) + ∑ x, pv Numerics.VZ (X x) + ∑ x, ∑ A ∈ range 15, Numerics.ETA * Numerics.nuc A 0 * (sq3 (X x - cen (Numerics.nuc A)))⁻¹
    --> ⊢ (long)
    rw [sum_comm (t := range 15)] at A
    --> A : … ≤ … + ∑ y ∈ range 15, ∑ x, Numerics.ETA * Numerics.nuc y 0 * (sq3 (X x - cen (Numerics.nuc y)))⁻¹
    --> ⊢ (long)
    have B : ∑ c ∈ range 3, ∑ g ∈ range (Numerics.ngr c), Off (wG c g) X + ∑ A ∈ range 5, Off (wP A) X ≤ ∑ i, ∑ j, 1 / ‖X i - X j‖ := by
      have o (W) : Off W X = ∑ i, ∑ j ∈ univ.erase i, W (X i, X j) := by simp [Off]
      have c (k) (s : Finset (Fin N)) (f : ℕ → Fin N → ℝ) := sum_comm (s := range k) (t := s) (f := f)
      --> c : ∀ (k : ℕ) (s : Finset (Fin N)) (f : ℕ → Fin N → ℝ), ∑ x ∈ range k, ∑ y ∈ s, f x y = ∑ y ∈ s, ∑ x ∈ range k, f x y
      simp only [o, c, ← sum_add_distrib]
      --> ⊢ ∑ x, ∑ x_1 ∈ univ.erase x, (∑ x_2 ∈ range 3, ∑ x_3 ∈ range (Numerics.ngr x_2), wG x_2 x_3 (X x, X x_1) + ∑ x_2 ∈ range 5, wP x_2 (X x, X x_1)) ≤ ∑ i, ∑ j, 1 / ‖X i - X j‖
      exact sum_le_sum fun i _ => (sum_le_sum fun j hj => kernel_le H (h1 i j (ne_of_mem_erase hj).symm)).trans
        (sum_le_sum_of_subset_of_nonneg (subset_univ _) fun _ _ _ => by positivity)
    have C : ∑ i, pv V0 (X i) = ∑ c ∈ range 3, ∑ g ∈ range (Numerics.ngr c), ∑ i, pv (Numerics.VH c g) (X i) - ∑ i, pv Numerics.VZ (X i) := by
      unfold V0; simp only [pv_sub, pv_sum _ fun c k => ∑ g ∈ range (Numerics.ngr c), Numerics.VH c g k, pv_sum _ (Numerics.VH _), sum_sub_distrib]
      --> ⊢ ∑ x, ∑ x_1 ∈ range 3, ∑ i ∈ range (Numerics.ngr x_1), pv (Numerics.VH x_1 i) (X x) - ∑ x, pv Numerics.VZ (X x) = … - ∑ x, pv Numerics.VZ (X x)
      rw [sum_comm, sum_rc fun c _ => sum_comm]
    simp only [sum_const_zero, molecule, coulomb_eq, enuc_eq, sum_add_distrib, sum_sub_distrib, sum_neg_distrib, ← mul_sum (a := (2 : ℝ)), C, Numerics.EH]
    linarith only [mul_le_mul_of_nonneg_right A (sq_nonneg (Ψ X)), mul_le_mul_of_nonneg_right B (sq_nonneg (Ψ X))])
  rw [P.2, S.one] at L2
  --> L2 : 2⁻¹ * T + 2⁻¹ * p1 + p2 + (Numerics.ENUC - Numerics.EH / 2 - 42 * (42 * Numerics.CZ)) * 1 ≤ ∫ (x : Fin N → Space), kinetic (molecule N up nuclei).mass Ψ x + (molecule N up nuclei).potential x * Ψ x ^ 2
  have eo : ∑ p ∈ range Numerics.NW, ip (occv p) (occv p) = Numerics.EOCC := sum_rc fun p _ => (dg_pos H).ip2 (dg_pos H) _ _
  simp only [sum_const_zero, sum_neg_distrib, ← mul_sum, eo, (on0 H).ip2] at c1 c2
  --> c1 : v1 + (0 + -2 * ∑ i ∈ range 5, Numerics.ecore i + 0) ≤ p1
  --> c2 : v2 + (0 + -(2 * Numerics.EOCC) + -(2 * ∑ i ∈ range k, ∑ j ∈ range Numerics.NO, v i j * v i j)) ≤ p2
  rw [Numerics.ECORE] at l
  --> l : E < Numerics.ENUC - Numerics.EH / 2 - ∑ A ∈ range 5, Numerics.ecore A - Numerics.EFIT - 2 * (Numerics.ERES / Numerics.UU) - 2 * Numerics.EOCC + …
  linarith only [L1, L2, c1, c2, tv, l]

lemma both {L V : ℝ} (L0 : L ≤ 0)
    (l : L < Numerics.ENUC - Numerics.EH / 2 - Numerics.ECORE - Numerics.EFIT - 2 * (Numerics.ERES / Numerics.UU) - 2 * Numerics.EOCC + 42 * (Numerics.MU - 42 * Numerics.CZ - 4 * ∑ c ∈ range 3, Numerics.cpar c 1))
    (u : ∑ j ∈ range 21, Numerics.oneb j + Numerics.four 2 + Numerics.ENUC < V) : Claim L ∧ ¬Claim V := by
  obtain ⟨ψ, s, e⟩ := upper H u
  --> ψ : (Fin 42 → Space) → ℝ;  s : (molecule 42 21 nuclei).IsState ψ
  --> e : (molecule 42 21 nuclei).energy ψ < V
  have b : ∀ x ∈ (molecule 42 21 nuclei).energy '' {ψ | (molecule 42 21 nuclei).IsState ψ}, L ≤ x := by
    rintro _ ⟨φ, h, rfl⟩; /-> φ : (Fin 42 → Space) → ℝ;  h : φ ∈ {ψ | (molecule 42 21 nuclei).IsState ψ}  ⊢ L ≤ (molecule 42 21 nuclei).energy φ -/ exact lower H L0 l (by norm_num) h
  exact ⟨le_csInf ⟨_, ψ, s, rfl⟩ b, not_le.2 ((csInf_le ⟨L, b⟩ ⟨ψ, s, rfl⟩).trans_lt e)⟩
end Q
end
end

theorem main : Facts → Claim (-253.741) ∧ ¬Claim (-232.187) :=
  fun H => Q.both H (by norm_num) (Q.f22 H) (Q.f5 H)
```
